# BeHeH₃⁵⁺: unpaired electrons: bounds proved in Lean

## Problem

I want rigorous lower and upper bounds on the number of effectively unpaired electrons in the ground state of BeHeH₃⁵⁺ in a linear arrangement. That is Σ n (2 − n) over the natural orbitals, whose occupations n, summed over spin, lie between 0 and 2. The Hamiltonian is the nonrelativistic Coulomb one, with fixed point nuclei, whose positions the Lean file below gives in bohr. If the lowest level is degenerate, I want the least value over its real wave functions.

## Result

The exact value is between 0.07376421 and 0.07820712. The bounds differ by 5.7% of the upper one.

## The claim in Lean 4

```lean
import Mathlib

open MeasureTheory

abbrev Space := EuclideanSpace ℝ (Fin 3)

/-- `N` quantum particles: their masses, their potential energy, and a condition on their wave function. -/
structure Particles (N : ℕ) where
  mass : Fin N → ℝ
  potential : (Fin N → Space) → ℝ
  Allowed : ((Fin N → Space) → ℝ) → Prop

def Particles.IsState {N : ℕ} (S : Particles N) (ψ : (Fin N → Space) → ℝ) : Prop :=
  ContDiff ℝ (⊤ : ℕ∞) ψ ∧ HasCompactSupport ψ ∧ S.Allowed ψ ∧ ∫ x, ψ x ^ 2 = 1

noncomputable def kinetic {N : ℕ} (mass : Fin N → ℝ) (ψ : (Fin N → Space) → ℝ)
    (x : Fin N → Space) : ℝ :=
  ∑ i, ∑ k, fderiv ℝ ψ x (Pi.single i (EuclideanSpace.single k 1)) ^ 2 / (2 * mass i)

noncomputable def Particles.energy {N : ℕ} (S : Particles N) (ψ : (Fin N → Space) → ℝ) : ℝ :=
  ∫ x, (kinetic S.mass ψ x + S.potential x * ψ x ^ 2)

noncomputable def Particles.groundEnergy {N : ℕ} (S : Particles N) : ℝ :=
  sInf (S.energy '' {ψ | S.IsState ψ})

/-- The Pauli principle for electrons, of which the first `up` have spin up and the rest spin down. -/
def Pauli {N : ℕ} (up : ℕ) (ψ : (Fin N → Space) → ℝ) : Prop :=
  ∀ i j : Fin N, i ≠ j → (i.val < up ↔ j.val < up) → ∀ x, ψ (x ∘ Equiv.swap i j) = -ψ x

/-- The Coulomb energy of electrons at `x`, among nuclei given as (charge, position). -/
noncomputable def coulomb {N : ℕ} (nuclei : List (ℝ × Space)) (x : Fin N → Space) : ℝ :=
  ∑ i, ((∑ j ∈ Finset.Iio i, 1 / ‖x i - x j‖) - (nuclei.map fun n => n.1 / ‖x i - n.2‖).sum)

/-- The Coulomb repulsion of the nuclei, with each pair counted once. -/
noncomputable def nuclearRepulsion : List (ℝ × Space) → ℝ
  | [] => 0
  | n :: rest => (rest.map fun m => n.1 * m.1 / ‖n.2 - m.2‖).sum + nuclearRepulsion rest

/-- `N` electrons, `up` of them with spin up, among fixed nuclei. -/
noncomputable def molecule (N up : ℕ) (nuclei : List (ℝ × Space)) : Particles N where
  mass _ := 1
  potential x := coulomb nuclei x + nuclearRepulsion nuclei
  Allowed := Pauli up

/-- The same particles, with a further condition on their wave function. -/
def Particles.restrict {N : ℕ} (S : Particles N) (P : ((Fin N → Space) → ℝ) → Prop) : Particles N :=
  { S with Allowed := fun ψ => S.Allowed ψ ∧ P ψ }

/-- The same particles, with `V` added to their potential energy. -/
def Particles.perturb {N : ℕ} (S : Particles N) (V : (Fin N → Space) → ℝ) : Particles N :=
  { S with potential := fun x => S.potential x + V x }

/-- The energy levels, by the min-max principle. They are counted from 0, with multiplicity. -/
noncomputable def Particles.level {N : ℕ} (S : Particles N) (k : ℕ) : ℝ :=
  sInf {E | ∃ ψ : Fin (k + 1) → (Fin N → Space) → ℝ, ∀ c : Fin (k + 1) → ℝ, ∑ a, c a ^ 2 = 1 →
    S.IsState (∑ a, c a • ψ a) ∧ S.energy (∑ a, c a • ψ a) ≤ E}

noncomputable def mean {N : ℕ} (f ψ : (Fin N → Space) → ℝ) : ℝ :=
  ∫ x, f x * ψ x ^ 2

/-- The value of `A` in the ground state, or its least value if there are several: the lower limit of
`A ψ` as the energy of `ψ` tends to the lowest. -/
noncomputable def Particles.groundValue {N : ℕ} (S : Particles N) (A : ((Fin N → Space) → ℝ) → ℝ) : ℝ :=
  sSup {a | ∃ ε > 0, ∀ ψ, S.IsState ψ → S.energy ψ ≤ S.groundEnergy + ε → a ≤ A ψ}

/-- The trace of 2γ - γ², where γ is the one-electron density matrix summed over spin. -/
noncomputable def unpaired {N : ℕ} (ψ : (Fin N → Space) → ℝ) : ℝ :=
  2 * N - ∑ i, ∑ j, ∫ x, ∫ y,
    ψ x * ψ y * ψ (Function.update x i (y j)) * ψ (Function.update y j (x i))

noncomputable def nuclei : List (ℝ × Space) :=
  [(4, !₂[0, 0, -1.292]), (2, !₂[0, 0, 0.843]), (1, !₂[0, 0, 3.079]),
   (1, !₂[0, 0, -4.462]), (1, !₂[0, 0, 4.866])]

noncomputable def quantity : ℝ :=
  (molecule 4 2 nuclei).groundValue unpaired

def Claim (bound : ℝ) : Prop :=
  bound ≤ quantity
```

## Numerical facts

These assertions were checked in ball arithmetic. The proof assumes them, as the proposition `Facts` about exact real numbers, with their definitions in the namespace `Numerics`. A body of `...` stands for an array in the certificate.

```python
bits = 128

# ---------- Gaussian integrals ----------
def RR(a: Nat) -> Real:
    return -1.292 if a == 0 else 0.843 if a == 1 else 3.079 if a == 2 else -4.462 if a == 3 else 4.866
def ZZ(a: Nat) -> Real:
    return 4 if a == 0 else 2 if a == 1 else 1
sp = sqrt(pi)
sp2 = sp / 2
# boys(0, t^2)
def fb(t: Real) -> Real:
    return boys(0, t * t) if abs(t) < 0.0000123456789 else sp2 * erf(t) / t
def up(n: Nat, x: Real, b: Real, e: Real) -> Real:
    return b if n == 0 else ((2 * n - 1) * up(n - 1, x, b, e) - e) / x
# The integral of (g - q u^2)^m (c0 + c1 u^2 + c2 u^4) exp(-x u^2) over [0, 1].
def pint(m: Nat, g: Real, q: Real, x: Real, c0: Real, c1: Real, c2: Real) -> Real:
    big = 1 if (0.00001234567 if m == 0 else 0.01234567 * m) < x else 0
    b = fb(sqrt(x)) if big == 1 else 0
    e = exp(-x) if big == 1 else 0
    @table(m + 3)
    def bb(n: Nat) -> Real:
        return up(n, 2 * x, b, e) if big == 1 else boys(n, x)
    return sum(choose(m, k) * g ** (m - k) * (-q) ** k * (c0 * bb(k) + c1 * bb(k + 1) + c2 * bb(k + 2)) for k in range(m + 1))
def rint(m: Nat, g: Real, q: Real, c: Real, x: Real) -> Real:
    return sqrt(c) / sp2 * (pint(m, g, q, x, 1.5 + x, -(1.5 + 2 * x), x) + (0 if m == 0 else m * q * pint(m - 1, g, q, x, 1, -2, 1)))
def mc(c: Nat) -> Nat:
    return (c + 1) // 2
def nf(m: Nat) -> Real:
    return 1 if m == 0 else factorial(m) / 2

# One electron: overlap, T, T^2, 1/r and r.
def s1(m: Nat, a: Real, z: Real, b: Real, y: Real) -> Real:
    return (sp / sqrt(a + b)) ** 3 * exp(-(a * b / (a + b) * (z - y) ** 2)) * nf(m) / (a + b) ** m
def o1(k: Nat, m: Nat, a: Real, z: Real, b: Real, y: Real) -> Real:
    u = a * b / (a + b)
    t = u * (3 + 2 * m - 2 * u * (z - y) ** 2)
    return s1(m, a, z, b, y) * (1 if k == 0 else t if k == 1 else t * t + 2 * u * u * (3 + 2 * m - 4 * u * (z - y) ** 2))
def c1(k: Nat, R: Real, m: Nat, a: Real, z: Real, b: Real, y: Real) -> Real:
    x = ((a * z + b * y) / (a + b) - R) ** 2 * (a + b)
    return s1(m, a, z, b, y) / sp2 * (sqrt(a + b) * pint(m, 1, 1, x, 1, 0, 0) if k == 0 else pint(m, 1, 1, x, 1.5 + m + x, -(1.5 + m + 2 * x), x) / sqrt(a + b))

# Two electrons: overlap (k = 0) and r12 (k = 1), with angular factors.
def z2(a: Real, b: Real, c: Real, s: Real, t: Real, A: Real, B: Real, C: Real, S: Real, T: Real) -> Real:
    D = (a + A) * (c + C) - (b + B) * (b + B)
    x = S - s
    y = T - t
    return (pi / sqrt(D)) ** 3 * exp(-(((A * C - B * B) * ((a * x + 2 * b * y) * x + c * y * y) + (a * c - b * b) * ((A * x + 2 * B * y) * x + C * y * y)) / D))
def o2(k: Nat, m: Nat, e: Nat, a: Real, b: Real, c: Real, s: Real, t: Real, f: Nat, A: Real, B: Real, C: Real, S: Real, T: Real) -> Real:
    D = (a + A) * (c + C) - (b + B) * (b + B)
    p = (c + C) / D
    q = -(b + B) / D
    r = (a + A) / D
    g = (p if f == 0 else q) if e == 0 else (q if f == 0 else r)
    w = p - 2 * q + r
    return z2(a, b, c, s, t, A, B, C, S, T) * nf(m) * (g ** m if k == 0 else rint(m, g, (p - q if e == 0 else q - r) * (p - q if f == 0 else q - r) / w, w, ((p - q) * (a * s + b * t + A * S + B * T) + (q - r) * (b * s + c * t + B * S + C * T)) ** 2 / w))
# Two electrons: T (k = 0), T^2 (1), the nuclear attraction (2) and distances (3 to 7) of the second electron.
def d2(k: Nat, a: Real, b: Real, c: Real, s: Real, t: Real, A: Real, B: Real, C: Real, S: Real, T: Real) -> Real:
    D = (a + A) * (c + C) - (b + B) * (b + B)
    p = (c + C) / D
    q = -(b + B) / D
    r = (a + A) / D
    u = a * s + b * t + A * S + B * T
    v = b * s + c * t + B * S + C * T
    x = p * u + q * v
    y = q * u + r * v
    def cov(i: Real, j: Real, I: Real, J: Real) -> Real:
        return i * (p * I + q * J) + j * (q * I + r * J)
    def one(i: Real, j: Real, d: Real, e: Real) -> Real:
        return 1.5 * cov(i, j, i, j) + (i * (x - d) + j * (y - e)) ** 2
    def two(i: Real, j: Real, I: Real, J: Real) -> Real:
        w = cov(i, j, I, J)
        return w * (1.5 * w + 2 * (i * (x - s) + j * (y - t)) * (I * (x - S) + J * (y - T)))
    return z2(a, b, c, s, t, A, B, C, S, T) * (
        3 * (a + c) - 2 * (one(a, b, s, t) + one(b, c, s, t)) if k == 0 else
        (3 * (a + c) - 2 * (one(a, b, s, t) + one(b, c, s, t))) * (3 * (A + C) - 2 * (one(A, B, S, T) + one(B, C, S, T)))
        + 4 * (two(a, b, A, B) + two(a, b, B, C) + two(b, c, A, B) + two(b, c, B, C)) if k == 1 else
        sum(ZZ(n) * fb((y - RR(n)) / sqrt(r)) for n in range(5)) / (sp2 * sqrt(r)) if k == 2 else
        rint(0, 0, 0, r, (y - RR(k - 3)) ** 2 / r))

# The overlap of a product of two orbitals with a geminal.
def cs(c: Nat) -> Nat:
    return 1 if c == 0 or c % 2 == 1 else 0
def a3(c: Nat, d: Nat, e: Nat) -> Real:
    return (real(cs(c) * cs(d) * cs(e) + ((1 - cs(c)) * cs(d) + cs(c) * (1 - cs(d))) * (1 - cs(e))) - (1 - cs(c)) * (1 - cs(d)) * cs(e)) if mc(c) + mc(d) == mc(e) else 0
@table(11, 11, 11)
def ang(c: Nat, d: Nat, e: Nat) -> Real:
    return ((1 if c + d + e == 0 else 0) + a3(c, d, e) + a3(c, e, d) + a3(d, e, c)) / 4
def ri(m: Nat, n: Nat, l: Nat, A: Real, S: Real, C: Real, T: Real, e: Nat, a: Real, b: Real, c: Real, s: Real, t: Real) -> Real:
    p = c + C
    r = a + A
    D = r * p - b * b
    x = S - s
    y = T - t
    u = p if e == 0 else -b
    v = -b if e == 0 else r
    return (pi / sqrt(D)) ** 3 * exp(-((A * C * ((a * x + 2 * b * y) * x + c * y * y) + (a * c - b * b) * (A * x * x + C * y * y)) / D)) * (
        factorial(l) * (u / D) ** m * (v / D) ** n if m + n == l else
        factorial(n) * (-b / D) ** m * (v / D) ** l if m + l == n else
        factorial(m) * (-b / D) ** n * (u / D) ** l)

# ---------- Orbitals, and a finite-rank lower bound on the one-electron operator ----------
def NX(m: Nat) -> Nat: ...
def NP(m: Nat) -> Nat: ...
def NO(m: Nat) -> Nat: ...
def NC(s: Nat, m: Nat) -> Nat: ...
def al(m: Nat, i: Nat) -> Real: ...
def ze(m: Nat, i: Nat) -> Real: ...
def Pb(m: Nat, l: Nat, i: Nat) -> Real: ...
def Xc(s: Nat, m: Nat, j: Nat, i: Nat) -> Real: ...
def yc(a: Nat, s: Nat, m: Nat, j: Nat, i: Nat) -> Real: ...
def Yc(s: Nat, m: Nat, j: Nat, l: Nat) -> Real: ...
def st(c: Nat) -> Nat: ...
def cl(p: Nat) -> Nat: ...
def be(p: Nat) -> Real: ...
def uu(i: Nat, p: Nat) -> Real: ...
def vv(p: Nat) -> Real: ...
def sd(a: Nat) -> Nat: ...
def sth(s: Nat) -> Real: ...
def snu(s: Nat) -> Real: ...
def seta(s: Nat) -> Real: ...
M = st(11)
def sz(s: Nat, a: Nat) -> Real:
    return ZZ(a) if s == 5 else sth(s) * (1.746 * (sd(s) + 1)) if s == a else 0
def sc(s: Nat) -> Real:
    return 1.65 if s == 5 else sth(s) * (1.746 ** 2 / 2)
@table(13, 6, NX(0), NX(0))
def omt(k: Nat, m: Nat, i: Nat, j: Nat) -> Real:
    return (o1(k, m, al(m, i), ze(m, i), al(m, j), ze(m, j)) if k < 3 else c1((k - 3) // 5, RR((k - 3) % 5), m, al(m, i), ze(m, i), al(m, j), ze(m, j))) if j <= i and i < NX(m) else 0
@table(6, 6, NC(5, 0), NX(0))
def Uc(s: Nat, m: Nat, j: Nat, i: Nat) -> Real:
    return sc(s) * Xc(s, m, j, i) - sum(sz(s, a) * yc(a, s, m, j, i) for a in range(5)) - sum(Yc(s, m, j, l) * Pb(m, l, i) for l in range(NC(5, m))) if j < NC(s, m) else 0
@table(8, 6, 6, NC(5, 0), NX(0))
def MX(k: Nat, s: Nat, m: Nat, j: Nat, i: Nat) -> Real:
    return sum(Xc(s, m, j, l) * omt(k, m, max(i, l), min(i, l)) for l in range(NX(m))) if j < NC(s, m) and i < NX(m) and (k < 3 or s == 5 or k == s + 3) else 0
@table(6, 6, 6, NC(5, 0), NX(0))
def MY(a: Nat, s: Nat, m: Nat, j: Nat, i: Nat) -> Real:
    return (sum(Uc(s, m, j, l) * omt(0, m, max(i, l), min(i, l)) for l in range(NX(m))) if a == 5 else sum(yc(a, s, m, j, l) * omt(a + 8, m, max(i, l), min(i, l)) for l in range(NX(m)))) if j < NC(s, m) and i < NX(m) and (a == 5 or s == 5 or a == s) else 0
def XX(k: Nat, s: Nat, m: Nat, j: Nat, l: Nat) -> Real:
    return sum(Xc(s, m, j, i) * MX(k, s, m, l, i) for i in range(NX(m)))
@table(6, 6, NC(5, 0), NC(5, 0))
def XV(s: Nat, m: Nat, j: Nat, l: Nat) -> Real:
    return sum(sz(s, a) * XX(a + 3, s, m, j, l) for a in range(5)) if j < NC(s, m) and l < NC(s, m) else 0
@table(6, 6, NC(5, 0), NC(5, 0))
def XA(s: Nat, m: Nat, j: Nat, l: Nat) -> Real:
    return sth(s) * XX(1, s, m, j, l) + sc(s) * XX(0, s, m, j, l) - XV(s, m, j, l) if j < NC(s, m) and l < NC(s, m) else 0
@table(6, 6, NC(5, 0), NC(5, 0))
def XE(s: Nat, m: Nat, j: Nat, l: Nat) -> Real:
    return ((sth(s) ** 2 * XX(2, s, m, j, l) + 2 * sth(s) * sum(Uc(s, m, j, i) * MX(1, s, m, l, i) for i in range(NX(m))) + sum(Uc(s, m, j, i) * MY(5, s, m, l, i) for i in range(NX(m)))) / seta(s)
        + (XV(s, m, j, l) + sum(sz(s, a) * (sum(yc(a, s, m, j, i) * MY(a, s, m, l, i) for i in range(NX(m))) - 2 * sum(yc(a, s, m, j, i) * MX(0, s, m, l, i) for i in range(NX(m)))) for a in range(5))) / snu(s)) if j < NC(s, m) and l < NC(s, m) else 0
@table(6, NC(5, 0), NC(5, 0))
def PX(m: Nat, l: Nat, j: Nat) -> Real:
    return sum(Pb(m, l, i) * MX(0, 5, m, j, i) for i in range(NX(m)))
@table(2, 11, NC(5, 0))
def uX(i: Nat, c: Nat, j: Nat) -> Real:
    return sum(uu(i, st(c) + l) * PX(mc(c), l, j) for l in range(NO(mc(c))))
@table(6, NO(0), NP(0))
def SP(m: Nat, j: Nat, i: Nat) -> Real:
    return sum(Pb(m, j, l) * omt(0, m, max(i, l), min(i, l)) for l in range(NP(m)))
assert all(0 < al(m, i) for m in range(6) for i in range(NX(m)))
assert all(NP(m) <= NX(m) and NO(m) <= NC(5, m) and all(i < NP(m) or Pb(m, l, i) == 0 for l in range(NO(m)) for i in range(NX(m))) for m in range(6))
assert st(0) == 0 and 2 <= M and all(st(c + 1) == st(c) + NO(mc(c)) and all(cl(st(c) + l) == c for l in range(NO(mc(c)))) for c in range(11))
assert all(cl(p) < 11 and st(cl(p)) <= p and p < st(cl(p)) + NO(mc(cl(p))) and st(cl(p)) + NO(mc(cl(p))) <= M for p in range(M))
assert all(c == 0 or uu(i, st(c) + l) == 0 for i in range(2) for c in range(11) for l in range(NO(mc(c))))
assert all(0 < sth(s) and 0 < snu(s) and 0 < seta(s) for s in range(6)) and sth(5) == 1
assert sum(sth(a) for a in range(5)) <= 1 and sum(sc(a) + seta(a) for a in range(5)) + seta(5) <= 1.65 and all((1.04 + snu(5)) * ZZ(a) <= (1 - snu(a)) * sz(a, a) for a in range(5))
assert all(sum(1 if i + j + k + e < sd(a) else 0 for i in range(sd(a)) for j in range(sd(a)) for k in range(sd(a)) for e in range(2)) == sum(NC(a, mc(c)) for c in range(11)) for a in range(5))
assert all(psd(NC(s, m), lambda j, l: -XA(s, m, j, l) - XE(s, m, j, l) - (0.000001 if j == l else 0)) for s in range(5) for m in range(6))
assert all(psd(NC(5, m), lambda j, l: PX(m, j, l) - (0.000001 if j == l else 0)) for m in range(6))
assert all(psd(NC(5, mc(c)), lambda j, l: XA(5, mc(c), j, l) - XE(5, mc(c), j, l) - t / 75 * XV(5, mc(c), j, l) - sum((be(st(c) + p) - t * vv(st(c) + p)) * PX(mc(c), p, j) * PX(mc(c), p, l) for p in range(NO(mc(c)))) - sum(uX(i, c, j) * uX(i, c, l) for i in range(2))) for c in range(11) for t in range(2))
assert all(psd(NO(m), lambda j, l: (real(1) if j == l else 0) - sum(Pb(m, j, i) * SP(m, l, i) for i in range(NP(m)))) for m in range(6))

# ---------- Two-electron functions, their Gram matrices and their orbital coefficients ----------
def dim(i: Nat) -> Nat: ...
def gm(u: Nat) -> Nat: ...
def ge(u: Nat) -> Nat: ...
def gp(u: Nat, i: Nat) -> Real: ...
def fm(j: Nat) -> Nat: ...
def flo(j: Nat) -> Nat: ...
def fl(j: Nat) -> Nat: ...
def fs(j: Nat) -> Nat: ...
def fc(j: Nat, u: Nat) -> Real: ...
def jb(k: Nat) -> Nat: ...
def fk(k: Nat) -> Nat: ...
def row(r: Nat, i: Nat) -> Nat: ...
def rof(k: Nat, u: Nat) -> Nat: ...
def hw(k: Nat, j: Nat, i: Nat) -> Nat: ...
def xo(l: Nat, m: Nat, n: Nat) -> Nat: ...
def xd(l: Nat, x: Nat, i: Nat) -> Nat: ...
def okt(c: Nat, p: Nat, q: Nat) -> Nat: ...
def wl(c: Nat, p: Nat) -> Nat: ...
def wn(c: Nat, p: Nat) -> Nat: ...
KG = dim(0)
NJ = dim(1)
NJP = dim(2)
NA = dim(3)
NF = dim(4)
@table(NJ)
def sg(j: Nat) -> Real:
    return 1 if fs(j) == 0 else -1
@table(2 * KG, 5)
def dp(u: Nat, i: Nat) -> Real:
    return gp(u // 2, i if u % 2 == 0 else 2 - i if i < 3 else 7 - i)
def de(u: Nat) -> Nat:
    return ge(u // 2) if u % 2 == 0 else 1 - ge(u // 2)
@table(NJ, 2 * dim(5))
def dc(j: Nat, u: Nat) -> Real:
    return fc(j, u // 2) if u % 2 == 0 else sg(j) * fc(j, u // 2)
def pk(k: Nat, m: Nat, u: Nat, v: Nat) -> Real:
    return o2(k, m, de(u), dp(u, 0), dp(u, 1), dp(u, 2), dp(u, 3), dp(u, 4), de(v), dp(v, 0), dp(v, 1), dp(v, 2), dp(v, 3), dp(v, 4)) if k < 2 else d2(k - 2, dp(u, 0), dp(u, 1), dp(u, 2), dp(u, 3), dp(u, 4), dp(v, 0), dp(v, 1), dp(v, 2), dp(v, 3), dp(v, 4))
# The next tables only memoize.
@table(dim(6), 128)
def pkt(r: Nat, i: Nat) -> Real:
    return pk(row(r, 0), row(r, 1), row(r, 2), row(r, 3) - i)
def pkm(k: Nat, m: Nat, u: Nat, v: Nat) -> Real:
    r = rof(k, u) + (u - v) // 128
    return pkt(r, (u - v) % 128) if row(r, 0) == k and row(r, 1) == m and row(r, 2) == u and row(r, 3) - (u - v) % 128 == v else pk(k, m, u, v)
def hs(k: Nat, j: Nat, v: Nat) -> Real:
    return sum(dc(j, u) * pkm(k, fm(j), max(2 * flo(j) + u, v), min(2 * flo(j) + u, v)) for u in range(2 * fl(j)))
@table(2 * KG, 10, NJ)
def hst(v: Nat, k: Nat, j: Nat) -> Real:
    return hs(k, j, v) if hw(k, j, 0) <= v and v < hw(k, j, 1) else 0
def GF(k: Nat, a: Nat, b: Nat) -> Real:
    return sum(dc(jb(b), v) * (hst(2 * flo(jb(b)) + v, k, jb(a)) if hw(k, jb(a), 0) <= 2 * flo(jb(b)) + v and 2 * flo(jb(b)) + v < hw(k, jb(a), 1) else hs(k, jb(a), 2 * flo(jb(b)) + v)) for v in range(2 * fl(jb(b)))) if fk(a) == fk(b) else 0
@table(dim(7), KG)
def Ov(x: Nat, u: Nat) -> Real:
    m = xd(gm(u), x, 0)
    n = xd(gm(u), x, 1)
    i = xd(gm(u), x, 2)
    j = xd(gm(u), x, 3)
    return ri(m, n, gm(u), al(m, i), ze(m, i), al(n, j), ze(n, j), ge(u), gp(u, 0), gp(u, 1), gp(u, 2), gp(u, 3), gp(u, 4)) if m < 6 else 0
@table(dim(7), NJP)
def C1(x: Nat, j: Nat) -> Real:
    return sum(fc(j, u) * Ov(x, flo(j) + u) for u in range(fl(j))) if xd(fm(j), x, 0) < 6 else 0
def mn(l: Nat, m: Nat, b: Nat) -> Nat:
    return m + l if b == 1 else (m - l) + (l - m)
@table(NJP, 6, 2, NP(0), NO(0))
def C2(j: Nat, m: Nat, b: Nat, i: Nat, q: Nat) -> Real:
    n = mn(fm(j), m, b)
    return sum(Pb(n, q, l) * C1(xo(fm(j), m, n) + i * NP(n) + l, j) for l in range(NP(n))) if n < 6 and i < NP(m) and q < NO(n) else 0
@table(NJP, 6, 2, NO(0), NO(0))
def C3(j: Nat, m: Nat, b: Nat, p: Nat, q: Nat) -> Real:
    return sum(Pb(m, p, i) * C2(j, m, b, i, q) for i in range(NP(m))) if p < NO(m) else 0
def FH(k: Nat, p: Nat, q: Nat) -> Real:
    return ang(cl(p), cl(q), fk(k)) * C3(jb(k), mc(cl(p)), 1 if mc(cl(q)) == mc(cl(p)) + mc(fk(k)) else 0, p - st(cl(p)), q - st(cl(q)))
@table(NF, M, M)
def FP(k: Nat, p: Nat, q: Nat) -> Real:
    return FH(k, p, q) + sg(jb(k)) * FH(k, q, p)
def FF(a: Nat, b: Nat) -> Real:
    return sum(FP(a, p, wl(fk(a), p) + q) * FP(b, p, wl(fk(a), p) + q) for p in range(M) for q in range(wn(fk(a), p)))
assert all(0 < gp(u, 0) and gp(u, 1) * gp(u, 1) < gp(u, 0) * gp(u, 2) for u in range(KG))
assert all(fk(k) < 11 and fm(jb(k)) == mc(fk(k)) and flo(jb(k)) + fl(jb(k)) <= KG for k in range(NA))
assert NF <= NA and all(fm(jb(k)) < 4 and all(gm(flo(jb(k)) + u) == fm(jb(k)) for u in range(fl(jb(k)))) for k in range(NF))
assert all(6 <= mn(l, m, b) or all(xd(l, xo(l, m, mn(l, m, b)) + i * NP(mn(l, m, b)) + j, t) == (m if t == 0 else mn(l, m, b) if t == 1 else i if t == 2 else j) for i in range(NP(m)) for j in range(NP(mn(l, m, b))) for t in range(4)) for l in range(4) for m in range(6) for b in range(2))
assert all(wl(c, p) + wn(c, p) <= M and all(okt(c, p, q) == 0 or wl(c, p) <= q and q < wl(c, p) + wn(c, p) for q in range(M)) for c in range(12) for p in range(M))
assert all(okt(fk(k), p, q) != 0 or FP(k, p, q) == 0 for k in range(NF) for p in range(M) for q in range(M))

# ---------- Two-body inequalities ----------
def llo(L: Nat) -> Nat: ...
def lln(L: Nat) -> Nat: ...
def lx(i: Nat) -> Nat: ...
def pos(p: Nat) -> Nat: ...
def grp(p: Nat) -> Nat: ...
def go(g: Nat) -> Nat: ...
def gn(g: Nat) -> Nat: ...
def gL(t: Nat) -> Nat: ...
def gx(t: Nat) -> Nat: ...
def gY(t: Nat, I: Nat, k: Nat) -> Real: ...
def gJ(t: Nat, g: Nat, f: Nat) -> Real: ...
def gb(t: Nat) -> Real: ...
def gT(t: Nat, e: Nat, c: Nat, i: Nat, j: Nat) -> Real: ...
def dj(d: Nat, t: Nat) -> Nat: ...
def dpar(d: Nat, i: Nat) -> Real: ...
def dga(d: Nat, p: Nat) -> Real: ...
NTY = dim(8)
@table(2, 2, lln(1), lln(1))
def GLs(k: Nat, L: Nat, a: Nat, b: Nat) -> Real:
    return GF(k, llo(L) + a, llo(L) + b) if a < lln(L) and b < lln(L) else 0
NG = dim(9)
NL = dim(10)
def k4(r: Nat) -> Nat:
    return r if r < 2 else (2 if pos(r) < NL else 3) if r < M else 4
def gix(L: Nat, k: Nat) -> Nat:
    return k if k < 4 else k + llo(L)
def VV(k: Nat, p: Nat, q: Nat) -> Real:
    return (uu(k, p) if q == 0 else 0) if k < 2 else (uu(k - 2, q) if p == 0 else 0) if k < 4 else FP(k - 4, p, q)
def vk(k: Nat) -> Nat:
    return 0 if k < 4 else fk(k - 4)
@table(11, 11, M)
def meet(c: Nat, d: Nat, p: Nat) -> Nat:
    return sum(okt(c, p, q) * okt(d, p, q) for q in range(M))
@table(dim(16), dim(16), NG, NG)
def VG(k: Nat, l: Nat, g: Nat, f: Nat) -> Real:
    c = vk(k)
    d = vk(l)
    def term(p: Nat, q: Nat) -> Real:
        return 0 if okt(c, p, q) == 0 else VV(k, p, q) * VV(l, p, q)
    def line(p: Nat) -> Real:
        o = go(f)
        return 0 if meet(c, d, p) == 0 else sum(term(p, lx(o + j)) for j in range(gn(f)))
    return sum(line(lx(go(g) + i)) for i in range(gn(g))) if k <= l else 0
@table(NTY, NG, NG)
def gw(t: Nat, g: Nat, f: Nat) -> Real:
    return 0 if g < 3 and f < 3 else 1 / -gJ(t, g, f)
@table(2, dim(16), dim(16))
def gP(L: Nat, k: Nat, l: Nat) -> Real:
    return GLs(0, L, k - 4, l - 4) - sum(VG(min(gix(L, k), gix(L, l)), max(gix(L, k), gix(L, l)), g, f) for g in range(NG) for f in range(NG)) if 4 <= k and 4 <= l and k < 4 + lln(L) and l < 4 + lln(L) else 0
@table(dim(16), dim(16), NTY)
def gK(k: Nat, l: Nat, t: Nat) -> Real:
    a = min(gix(gL(t), k), gix(gL(t), l))
    b = max(gix(gL(t), k), gix(gL(t), l))
    return sum(gw(t, g, f) * VG(a, b, g, f) for g in range(NG) for f in range(NG)) + gP(gL(t), k, l) / gb(t) if k < 4 + lln(gL(t)) and l < 4 + lln(gL(t)) else 0
@table(NTY, NL * NL, dim(16))
def gZ(t: Nat, I: Nat, k: Nat) -> Real:
    return 2 * VV(gix(gL(t), k), lx(I // NL), lx(I % NL)) - gY(t, I, k) - sum(gY(t, I, l) * gK(k, l, t) for l in range(4 + lln(gL(t)))) if k < 4 + lln(gL(t)) else 0
def gM(t: Nat, I: Nat, J: Nat) -> Real:
    return (sum(gY(t, I, k) * gZ(t, J, k) for k in range(4 + lln(gL(t)))) + ((gT(t, 0, k4(lx(I % NL)), I // NL, J // NL) if I % NL == J % NL else 0) + (gT(t, 1, k4(lx(I // NL)), I % NL, J % NL) if I // NL == J // NL else 0))
        - (gJ(t, grp(lx(I // NL)), grp(lx(I % NL))) if I == J else 0))
def Jt(t: Nat, p: Nat, q: Nat) -> Real:
    return gJ(t, grp(p), grp(q)) if p < M and q < M else -gb(t)
@table(M, M)
def u2(p: Nat, q: Nat) -> Real:
    return sum(uu(i, p) * uu(i, q) for i in range(2))
def gO(t: Nat, e: Nat, c: Nat, p: Nat, q: Nat) -> Real:
    return (gT(t, e, c, pos(p), pos(q)) if pos(p) < NL and pos(q) < NL and c < 3 else 0) + (u2(p, q) if c == 0 and gx(t) == 1 else 0)
# The cusp of a pair. dj(d, .) = Y, Z, S, f, five symmetric fits, five antisymmetric fits. dpar(d, .) = theta, eta, m, Cy, Cz
def Bm(p: Nat, q: Nat) -> Real:
    return (be(p) if p == q else 0) + sum(uu(i, p) * uu(i, q) for i in range(2))
def dG(d: Nat, k: Nat, a: Nat, b: Nat) -> Real:
    return GF(k, dj(d, a), dj(d, b))
def dA(d: Nat, a: Nat, b: Nat) -> Real:
    return dG(d, 2, a, b) + 3.3 * dG(d, 0, a, b) - 2 * dG(d, 4, a, b)
def dU(d: Nat, a: Nat) -> Real:
    return 3.3 + dpar(d, 2) if a == 0 else 0 if a == 1 else -1 if a == 2 else 1 if a == 3 else -2 * ZZ(a - 4)
def dErr(d: Nat) -> Real:
    return ((dG(d, 3, 0, 0) + 2 * sum(dU(d, a) * dG(d, 2, 0, a) for a in range(9)) + sum(dU(d, a) * sum(dU(d, b) * dG(d, 0, a, b) for b in range(9)) for a in range(9))) / dpar(d, 1)
        + 2 * ((dG(d, 4, 0, 0) + sum(ZZ(a) * (dG(d, a + 5, a + 4, a + 4) + 2 * dG(d, a + 5, a + 4, a + 9) + dG(d, a + 5, a + 9, a + 9) - 2 * dG(d, 0, a + 4, 0)) for a in range(5))) / (dpar(d, 0) / 100)))
def dt(d: Nat) -> Real:
    return dpar(d, 0) / (1 - dpar(d, 0))
def dK(d: Nat) -> Real:
    return (dA(d, 0, 0) + 2 * dA(d, 0, 1) - dt(d) * dA(d, 1, 1) - show(dErr(d)) - 2 * sum(dG(d, 0, 2, b) - dG(d, 0, 3, b) - dpar(d, 2) * dG(d, 0, 0, b) for b in range(2))
        - sum(dpar(d, 3 + b) * (dG(d, 0, b, b) - FF(dj(d, b), dj(d, b))) for b in range(2)) - dG(d, 1, 3, 3))
def dQ(d: Nat, g: Real, w: Real, b: Real, s: Nat, t: Nat) -> Real:
    return (w if s * t == 0 and s != t else -w) + b * (g if s == 0 and t == 0 else -dpar(d, 2) if s + t == 1 else dpar(d, 2 + s) if s == t else 0)
def dP(d: Nat, s: Nat, p: Nat, t: Nat, q: Nat) -> Real:
    return (dQ(d, dga(d, p), dpar(d, 1) + dpar(d, 0) * vv(p), 1, s, t) if p == q else 0) + Bm(p, q) * (-1 if s + t == 1 else 1 if s == 1 and t == 1 else dt(d) if s + t == 4 else 0)
@table(4, lln(1))
def dz(d: Nat, k: Nat) -> Real:
    return GF(1, dj(d, 3), llo(1) + k)
@table(4, 2, 2, M)
def du(d: Nat, a: Nat, i: Nat, p: Nat) -> Real:
    return sum(uu(i, q) * FP(dj(d, a), p, q) for q in range(M))
def dB(d: Nat, a: Nat, p: Nat, q: Nat) -> Real:
    return be(q) * FP(dj(d, a), p, q) + sum(uu(i, q) * du(d, a, i, p) for i in range(2))
def dW(d: Nat, q: Nat) -> Real:
    return dpar(d, 1) + 2 * dpar(d, 0) * vv(q)
def dLin(d: Nat, x: Real, p: Nat, q: Nat) -> Real:
    return -2 * dB(d, 0, p, q) - dpar(d, 2) * FP(dj(d, 0), p, q) - dW(d, q) * (x - FP(dj(d, 0), p, q) - FP(dj(d, 1), p, q))
def dCon(d: Nat, x: Real, p: Nat, q: Nat) -> Real:
    return 2 * dB(d, 0, p, q) * FP(dj(d, 0), p, q) + 2 * dt(d) * (dB(d, 1, p, q) * FP(dj(d, 1), p, q)) + dW(d, q) * (x ** 2 - (FP(dj(d, 0), p, q) + FP(dj(d, 1), p, q)) ** 2)
assert all(llo(L) + lln(L) <= NF and psd(lln(L), lambda a, b: (real(1) if a == b else 0) - GLs(1, L, a, b)) for L in range(2))
assert all(gL(t) < 2 and 0 < gb(t) and all(g < 3 and f < 3 or gJ(t, g, f) < 0 for g in range(NG) for f in range(NG)) and (gx(t) == 1 or all(gY(t, I, k) == 0 for k in range(4) for I in range(NL * NL))) and psd(NL * NL, lambda I, J: gM(t, I, J)) for t in range(NTY))
assert (all(lx(p) < M and pos(p) < M and pos(lx(p)) == p and lx(pos(p)) == p and grp(p) < NG and (grp(p) < 3 if pos(p) < NL else 3 <= grp(p) and 2 <= p) for p in range(M)) and NL <= M
    and go(0) == 0 and go(NG) == M and all(go(g + 1) == go(g) + gn(g) and all(grp(lx(go(g) + i)) == g for i in range(gn(g))) for g in range(NG)) and all(okt(0, p, q) != 0 or VV(k, p, q) == 0 for k in range(4) for p in range(M) for q in range(M)))
assert all(dj(d, t) < (NF if t < 3 else NA) and fk(dj(d, t)) == 0 and fs(jb(dj(d, t))) == (0 if t < 9 else 1) for d in range(4) for t in range(14))
assert all(0 < dpar(d, 0) and dpar(d, 0) < 1 and 0 < dpar(d, 1) and psd(3, lambda s, t: dQ(d, dga(d, M), dpar(d, 1), 1, s, t)) and psd(3 * M, lambda i, j: dP(d, i % 3, i // 3, j % 3, j // 3)) for d in range(4))

# ---------- The four-electron dual certificates: h = 0 for the upper bound, h = 1 for the lower ----------
def Pd(h: Nat, t: Nat, e: Nat, p: Nat, q: Nat) -> Real: ...
def Ps(t: Nat) -> Nat: ...
def Px(t: Nat, i: Nat) -> Real: ...
def vj(h: Nat, t: Nat, e: Nat) -> Nat: ...
def vy(t: Nat) -> Nat: ...
def ty(h: Nat, y: Nat, a: Nat, b: Nat) -> Nat: ...
def bl(h: Nat, y: Nat, a: Nat, b: Nat) -> Real: ...
def ju(h: Nat, a: Nat, b: Nat, c: Nat, p: Nat) -> Real: ...
def sr(c: Nat, i: Nat) -> Nat: ...
def sln(c: Nat, p: Nat, q: Nat) -> Nat: ...
def sup(c: Nat) -> Nat: ...
def kk(h: Nat, l: Nat) -> Real: ...
def rp(h: Nat, i: Nat) -> Real: ...
def EU() -> Real: ...
NT = dim(11)
NV = dim(12)
e0 = -6.6 - EU()
def kco(a: Nat) -> Nat:
    return 2 if a == 3 else a
def omg(y: Nat, a: Nat, b: Nat) -> Nat:
    return (4 if y == 0 else 2 if a < 2 else 0) * (2 if kco(a) < kco(b) else 1 if kco(a) == kco(b) else 0)
def ps(t: Nat) -> Real:
    return 1 if Ps(t) == 0 else -1
def xj(j: Nat, s: Real, o: Real, x: Real) -> Real:
    return o if j == 0 else x * (1 - s) if j == 1 else -s * o
@table(2, NT, 2, 2, M)
def Pu(h: Nat, t: Nat, e: Nat, i: Nat, p: Nat) -> Real:
    return sum(uu(i, q) * Pd(h, t, e, p, q) for q in range(M))
def PB1(h: Nat, t: Nat, e: Nat, p: Nat, q: Nat) -> Real:
    return be(q) * Pd(h, t, e, p, q) + sum(uu(i, q) * Pu(h, t, e, i, p) for i in range(2))
@table(2, NT, 2, M, M)
def PB(h: Nat, t: Nat, e: Nat, p: Nat, q: Nat) -> Real:
    return PB1(h, t, e, p, q) + ps(t) * PB1(h, t, e, q, p) + e0 / 2 * Pd(h, t, e, p, q)
@table(2, NF, NT, 2)
def FB(h: Nat, k: Nat, t: Nat, e: Nat) -> Real:
    return sum(Pd(h, t, e, p, wl(0, p) + q) * FP(k, p, wl(0, p) + q) for p in range(M) for q in range(wn(0, p)))
def AF(h: Nat, k: Nat, t: Nat, e: Nat, r: Nat, q: Nat) -> Real:
    return sum(Pd(h, t, e, r, wl(0, r) + p) * FP(k, q, wl(0, r) + p) for p in range(wn(0, r)))
@table(2, lln(1), NT, 2, 2, M)
def AF1(h: Nat, k: Nat, t: Nat, e: Nat, r: Nat, q: Nat) -> Real:
    return AF(h, llo(1) + k, t, e, r, q)
@table(2, lln(0), NT, 2, M, M)
def AF0(h: Nat, k: Nat, t: Nat, e: Nat, r: Nat, q: Nat) -> Real:
    return AF(h, llo(0) + k, t, e, r, q)
def Th(h: Nat, y: Nat, L: Nat, k: Nat, r: Nat, s: Nat) -> Real:
    return sum(xj(y, ps(t), Px(t, 0), Px(t, 1)) * Pd(h, t, e, r, s) * FB(h, llo(L) + k, t, 1 - e)
        + (sg(jb(llo(L) + k)) * xj(1 - y, ps(t), Px(t, 0), Px(t, 1)) - (ps(t) if y == 0 else 1) * Px(t, 0))
        * sum(Pd(h, t, 1 - e, s, wl(0, s) + q) * (AF0(h, k, t, e, r, wl(0, s) + q) if L == 0 else AF1(h, k, t, e, r, wl(0, s) + q)) for q in range(wn(0, s))) for t in range(NT) for e in range(2))
@table(2, 2, 2, M, lln(1))
def Th1(h: Nat, y: Nat, r: Nat, s: Nat, k: Nat) -> Real:
    return Th(h, y, 1, k, r, s)
@table(2, lln(0), M, M)
def Th0(h: Nat, k: Nat, r: Nat, s: Nat) -> Real:
    return 0 if r < 2 or s < 2 else Th(h, 0, 0, k, r, s)
@table(2, 2, 2, M, lln(1))
def Tp(h: Nat, y: Nat, r: Nat, s: Nat, k: Nat) -> Real:
    return Th1(h, y, r, s, k) - (dz(2 * h + r, k) if y == 0 and r == s else 0)
def nt(k: Nat) -> Nat:
    return NT if k < 3 else lln(0) if k == 3 else NV
def ts(k: Nat, t: Nat) -> Real:
    return ps(t) if k < 3 else 1 if k == 3 or vy(t) == 0 else -1
def tx(k: Nat, t: Nat, i: Nat) -> Real:
    return Px(t, i) if k < 3 else 1 if k == 3 or vy(t) // 2 == i else real(0)
@table(3, 5, dim(13))
def txj(j: Nat, k: Nat, t: Nat) -> Real:
    return xj(j, ts(k, t), tx(k, t, 0), tx(k, t, 1))
def TM(h: Nat, k: Nat, t: Nat, e: Nat, p: Nat, q: Nat) -> Real:
    return (PB(h, t, e, p, q) if k == e + 1 else Pd(h, t, e, p, q)) if k < 3 else (Th0(h, t, p, q) if e == 0 else FP(llo(0) + t, p, q)) if k == 3 else FP(vj(h, t, e), p, q)
def tn(h: Nat, k: Nat, j: Nat, r: Nat, s: Nat, p: Nat, q: Nat) -> Real:
    return 0 if okt(0, r, s) == 0 or okt(0, p, q) == 0 else sum(txj(j, k, t) * (TM(h, k, t, 0, r, s) * TM(h, k, t, 1, p, q) + TM(h, k, t, 1, r, s) * TM(h, k, t, 0, p, q)) for t in range(nt(k)))
def ten(h: Nat, k: Nat, r: Nat, s: Nat, p: Nat, q: Nat) -> Real:
    return tn(h, k, 0, r, s, p, q) + tn(h, k, 1, r, p, s, q) + tn(h, k, 2, r, q, s, p)
@table(2, 2, M, M)
def dL(h: Nat, i: Nat, p: Nat, q: Nat) -> Real:
    return FP(dj(2 * h + i, 2), p, q) + dLin(2 * h + i, ten(h, 0, i, i, p, q), p, q)
@table(M, M, lln(1))
def FT(p: Nat, q: Nat, k: Nat) -> Real:
    return FP(llo(1) + k, p, q)
def Ty(h: Nat, y: Nat, r: Nat, s: Nat, p: Nat, q: Nat) -> Real:
    a = sr(cl(s), 0)
    return omg(y, k4(r), k4(s)) * (sum(Tp(h, y, r, s, a + k) * FT(p, q, a + k) for k in range(sln(cl(s), p, q))) + (dL(h, r, p, q) if y == 0 and r == s else 0)) if r < 2 else 0
def Tz(h: Nat, r: Nat, s: Nat, p: Nat, q: Nat) -> Real:
    return Ty(h, 0, r, s, p, q) + Ty(h, 1, r, p, s, q) - (Ty(h, 0, r, q, p, s) + Ty(h, 1, r, p, q, s)) if r < 2 else 0
def OB(h: Nat, a: Nat, b: Nat, c: Nat, p: Nat, q: Nat) -> Real:
    return (4 * u2(p, q) + (4 * (be(p) - ju(h, a, b, c, p)) if p == q else 0) - omg(0, a, b) * gO(ty(h, 0, a, b), 0, c, p, q) - omg(0, b, a) * gO(ty(h, 0, b, a), 1, c, p, q)
        - omg(1, b, c) * (gO(ty(h, 1, b, c), 0, a, p, q) + gO(ty(h, 1, b, c), 1, a, p, q)))
@table(2, 2, 5, 5, M + 1, M + 1)
def Dt(h: Nat, y: Nat, a: Nat, b: Nat, p: Nat, q: Nat) -> Real:
    return (omg(y, a, b) * (Jt(ty(h, y, a, b), p, q) - (0 if p < M and q < M else bl(h, y, a, b) + (dga(2 * h + a, min(p, q)) if y == 0 and a == b and a < 2 else 0)) - (dW(2 * h + a, q) if p < M and q < M and y == 0 and a == b and a < 2 else 0))
        + (e0 + (4 * ju(h, a, b, k4(q), p) if p < M else 0) if y == 0 else 0))
def Dz(h: Nat, r: Nat, s: Nat, p: Nat, q: Nat) -> Real:
    return Dt(h, 0, k4(r), k4(s), p, q) + Dt(h, 1, k4(r), k4(p), s, q) + (Dt(h, 0, k4(r), k4(q), p, s) + Dt(h, 1, k4(r), k4(p), q, s))
def lev(r: Nat, s: Nat, p: Nat, q: Nat) -> Nat:
    return (0 if r < 2 else 1) + (0 if s < 2 else 1) + (0 if p < 2 else 1) + (0 if q < 2 else 1)
def dd(h: Nat, r: Nat, s: Nat, p: Nat, q: Nat) -> Real:
    return 1000000 if lev(r, s, p, q) == 0 or r == p and r < M or s == q and s < M else (Dz(h, r, s, p, q) + Dz(h, p, s, r, q) + Dz(h, s, r, q, p) + Dz(h, q, r, s, p)) / 8
def lag(d: Real, k: Real, La: Real, A: Real, B: Real, P: Real, v: Real) -> Real:
    a = A + B - k * P
    b = v - k * P
    return (a + B) * P - ((La - k) * a * a + (2 * k * a + (d - k) * b) * b) / ((d - k) * (La - k) - k * k)
def wt(r: Nat, s: Nat, p: Nat, q: Nat) -> Nat:
    return 12 // (4 - lev(r, s, p, q)) * (2 if s < q else 1)
def slice(h: Nat, r: Nat, s: Nat, p: Nat, q: Nat) -> Real:
    return wt(r, s, p, q) * lag(dd(h, r, s, p, q), kk(h, lev(r, s, p, q)), rp(h, 0), ten(h, 1, r, s, p, q) + ten(h, 2, r, s, p, q),
        ten(h, 3, r, s, p, q) + (Tz(h, r, s, p, q) - Tz(h, p, s, r, q) + Tz(h, s, r, q, p) - Tz(h, q, r, s, p)) / 8, ten(h, 0, r, s, p, q), ten(h, 4, r, s, p, q)) if s <= q else 0
@table(2, 2, M, M)
def slices(h: Nat, r: Nat, s: Nat, p: Nat) -> Real:
    return sum(slice(h, r, s, p, q) for q in range(M))
def TQ(h: Nat, k: Nat, t: Nat, e: Nat, p: Nat, q: Nat) -> Real:
    return 0 if p < 2 or q < 2 else TM(h, k, t, e, p, q)
def qd(h: Nat, k: Nat, t: Nat, e: Nat, l: Nat, u: Nat, f: Nat) -> Real:
    return sum(TQ(h, k, t, e, p, wl(0, p) + q) * TQ(h, l, u, f, p, wl(0, p) + q) for p in range(M) for q in range(wn(0, p)))
def qp(h: Nat, k: Nat, t: Nat, e: Nat, l: Nat, u: Nat, p: Nat, q: Nat) -> Real:
    return sum(TQ(h, k, t, e, p, wl(0, p) + s) * TQ(h, l, u, e, q, wl(0, p) + s) for s in range(wn(0, p)))
@table(2, 5, dim(13))
def qz(h: Nat, k: Nat, t: Nat) -> Nat:
    return (0 if sum(TQ(h, k, t, 0, p, q) ** 2 for p in range(M) for q in range(M)) == 0 else 1) if t < nt(k) else 0
@table(dim(13), dim(13), 2, 5, 5)
def qt(t: Nat, u: Nat, h: Nat, k: Nat, l: Nat) -> Real:
    return (2 * sum(txj(j, k, t) * txj(j, l, u) for j in range(3)) * (qd(h, k, t, 0, l, u, 0) * qd(h, k, t, 1, l, u, 1) + qd(h, k, t, 0, l, u, 1) * qd(h, k, t, 1, l, u, 0))
        + 8 * (txj(2, k, t) * txj(1, l, u) + txj(1, k, t) * txj(2, l, u) - txj(0, k, t) * txj(0, l, u))
        * sum(qp(h, k, t, 0, l, u, p, wl(0, p) + q) * qp(h, k, t, 1, l, u, wl(0, p) + q, p) for p in range(M) for q in range(wn(0, p)))) if l <= k and qz(h, k, t) != 0 and qz(h, l, u) != 0 else 0
def qg(h: Nat, k: Nat, l: Nat) -> Real:
    return sum(qt(t, u, h, max(k, l), min(k, l)) for t in range(nt(max(k, l))) for u in range(nt(min(k, l))))
def qc(d: Real, k: Real, La: Real, i: Nat, j: Nat) -> Real:
    def a(l: Nat) -> Real:
        return -k if l == 0 else 1 if l < 4 else real(0)
    def b(l: Nat) -> Real:
        return -k if l == 0 else 0 if l < 4 else real(1)
    return (a(i) + (1 if i == 3 else real(0)) if j == 0 else 0) - ((La - k) * a(i) * a(j) + (2 * k * a(i) + (d - k) * b(i)) * b(j)) / ((d - k) * (La - k) - k * k)
@table(2, NV, NV, 2, 2, 2)
def vG(h: Nat, t: Nat, u: Nat, e: Nat, f: Nat, w: Nat) -> Real:
    return GF(0, vj(h, t, e), vj(h, u, f)) if w == 0 else FF(vj(h, t, e), vj(h, u, f))
def vN(h: Nat, w: Nat) -> Real:
    return sum((5 if j == 1 else 2.5) * sum(2 * txj(j, 4, t) * txj(j, 4, u) * (vG(h, t, u, 0, 0, w) * vG(h, t, u, 1, 1, w) + vG(h, t, u, 0, 1, w) * vG(h, t, u, 1, 0, w)) for t in range(NV) for u in range(NV)) for j in range(3))
@table(lln(1), lln(1), 2)
def LK(a: Nat, b: Nat, L: Nat) -> Real:
    return GLs(0, L, a, b) - FF(llo(L) + a, llo(L) + b) if a < lln(L) and b < lln(L) and sup(fk(llo(L) + a)) == sup(fk(llo(L) + b)) else 0
@table(2, M, 2, M)
def Con(h: Nat, s: Nat, y: Nat, r: Nat) -> Real:
    d = 2 * h + r
    def ch() -> Real:
        return (dK(d) + sum(dz(d, k) ** 2 for k in range(lln(1))) + sum(dCon(d, ten(h, 0, r, r, p, q), p, q) for p in range(M) for q in range(M))
            - (2 * sum(Tp(h, y, r, s, k) * (GF(0, dj(d, 2), llo(1) + k) - FF(dj(d, 2), llo(1) + k)) for k in range(lln(1))) + (dG(d, 0, 2, 2) - FF(dj(d, 2), dj(d, 2)))) / bl(h, y, k4(r), k4(s)))
    return (-sum(Th1(h, y, r, s, k) ** 2 for k in range(lln(1))) - sum(Tp(h, y, r, s, a) * sum(Tp(h, y, r, s, b) * LK(a, b, 1) for b in range(lln(1))) for a in range(lln(1))) / bl(h, y, k4(r), k4(s)) + (ch() if y == 0 and r == s else 0) if r < 2 else
        -sum(Th0(h, k, r, s) ** 2 for k in range(lln(0))) - sum(Th0(h, a, r, s) * sum(Th0(h, b, r, s) * LK(a, b, 0) for b in range(lln(0))) for a in range(lln(0))) / bl(h, y, k4(r), k4(s)))
# rp(h, .) = Lambda, the gap of the quadruple excitations, the constant outside the orbital space
@table(2)
def dual(h: Nat) -> Real:
    return (show(sum(omg(y, k4(r), k4(s)) * Con(h, s, y, r) for y in range(2) for r in range(M) for s in range(M))) + show(sum(slices(h, r, s, p) for r in range(2) for s in range(M) for p in range(M)) / 3)
        + show(sum(qc(rp(h, 1), kk(h, 4), rp(h, 0), i, j) * qg(h, i, j) for i in range(5) for j in range(5))) - show(rp(h, 2) * (vN(h, 0) - vN(h, 1))))
def dmin(h: Nat, l: Nat, g: Nat) -> Real: ...
assert all(Pd(h, t, e, q, p) == ps(t) * Pd(h, t, e, p, q) for t in range(NT) for h in range(2) for e in range(2) for p in range(M) for q in range(M))
assert all(okt(0, p, q) != 0 or TM(h, k, t, e, p, q) == 0 for p in range(M) for h in range(2) for k in range(5) for t in range(nt(k)) for e in range(2) for q in range(M))
assert all(okt(0, p, q) != 0 or okt(0, p, s) == 0 or okt(0, q, s) == 0 for p in range(M) for q in range(M) for s in range(M))
assert all(vy(t) < 3 and vj(h, t, e) < NF and fk(vj(h, t, e)) == 0 and sg(jb(vj(h, t, e))) == ts(4, t) for h in range(2) for t in range(NV) for e in range(2)) and all(sg(jb(llo(0) + k)) == 1 and fk(llo(0) + k) == 0 for k in range(lln(0)))
assert all(sr(cl(s), 0) + sr(cl(s), 1) <= lln(1) and all(sr(cl(s), 0) <= k and k < sr(cl(s), 0) + sr(cl(s), 1) and sup(fk(llo(1) + k)) == sr(cl(s), 2) or Tp(h, y, r, s, k) == 0 for h in range(2) for y in range(2) for r in range(2) for k in range(lln(1))) for s in range(M))
assert all(ty(h, y, a, b) < NTY and gL(ty(h, y, a, b)) == (1 if a < 2 else 0) and 0 <= omg(y, a, b) and 0 < bl(h, y, a, b) for h in range(2) for y in range(2) for a in range(5) for b in range(5))
assert all(c < b or psd(M, lambda p, q: OB(x // 5, x % 5, b, c, p, q) + OB(x // 5, x % 5, c, b, p, q)) for x in range(10) for b in range(5) for c in range(5))
assert all(q < s or dmin(h, lev(r, s, p, q), 0 if s < M and p < M and q < M else 1) <= dd(h, r, s, p, q) for s in range(M + 1) for h in range(2) for r in range(2) for p in range(M + 1) for q in range(M + 1))
assert all(a < 2 or b < 2 or p < 2 or q < 2 or 2 * rp(h, 1) <= Dt(h, 0, a, b, p, q) + Dt(h, 0, b, a, q, p) for h in range(2) for a in range(5) for b in range(5) for p in range(M + 1) for q in range(M + 1))
assert all(0 <= rp(h, 2) and all(dmin(h, 4, g) <= rp(h, 1) for g in range(2)) and all(kk(h, l) < rp(h, 0) and all(0.001 <= dmin(h, l, g) and kk(h, l) * kk(h, l) < (dmin(h, l, g) - kk(h, l)) * (rp(h, 0) - kk(h, l)) for g in range(2))
    and -rp(h, 2) <= lag(dmin(h, l, 1), kk(h, l), rp(h, 0), 0, 0, 0, 1) for l in range(5)) for h in range(2))
assert all(0 <= dga(d, p) and (p == M or 0 <= dW(d, p)) for d in range(4) for p in range(M + 1))
assert all(sln(c, p, q) <= sr(c, 1) and all(k < sln(c, p, q) or FT(p, q, sr(c, 0) + k) == 0 for k in range(sr(c, 1))) for p in range(M) for q in range(M) for c in range(11))

# ---------- The four-electron trial functions, and the bounds ----------
def A4(k: Nat, a: Nat, b: Nat) -> Real: ...
def s4(k: Nat, a: Nat) -> Real: ...
def co4(h: Nat, k: Nat) -> Real: ...
def ob4(h: Nat, i: Nat) -> Real: ...
KP = dim(14)
def pt(j: Nat, i: Nat) -> Nat:
    return (281452064624640 if i == 0 else 181485201657765 if i == 1 else 79803940923870 if i == 2 else 20208746215035) // 4 ** j % 4
def pw(t: Nat, j: Nat) -> Nat:
    return (57819252014441424 if t == 0 else 30199076253317712 if t == 1 else 30595830118940112) // 5 ** j % 5
@table(3, 24)
def pW(t: Nat, j: Nat) -> Real:
    return 8 * (real(pw(t, j)) - 2)
@table(KP, 24, 4, 4)
def pA(k: Nat, j: Nat, a: Nat, b: Nat) -> Real:
    return A4(k, pt(j, a), pt(j, b))
@table(KP, 4)
def b4(k: Nat, a: Nat) -> Real:
    return sum(A4(k, a, b) * s4(k, b) for b in range(4))
@table(KP)
def q4(k: Nat) -> Real:
    return sum(s4(k, a) * b4(k, a) for a in range(4))
@table(KP, 24, 4)
def pb(k: Nat, j: Nat, a: Nat) -> Real:
    return b4(k, pt(j, a))
@table(2 * KG, 2)
def b2(u: Nat, a: Nat) -> Real:
    return dp(u, a) * dp(u, 3) + dp(u, a + 1) * dp(u, 4)
@table(2 * KG)
def q2(u: Nat) -> Real:
    return dp(u, 3) * b2(u, 0) + dp(u, 4) * b2(u, 1)
pi6 = pi ** 6
def z4(m00: Real, m01: Real, m02: Real, m03: Real, m11: Real, m12: Real, m13: Real, m22: Real, m23: Real, m33: Real, a: Real, b: Real, c: Real, d: Real, q: Real) -> Real:
    D = m00 * m11 - m01 * m01
    x = m11 * m02 - m01 * m12
    y = m00 * m12 - m01 * m02
    z = m11 * m03 - m01 * m13
    w = m00 * m13 - m01 * m03
    r = D * m22 - x * m02 - y * m12
    s = D * m23 - x * m03 - y * m13
    t = D * m33 - z * m03 - w * m13
    u = D * c - x * a - y * b
    v = D * d - z * a - w * b
    E = r * t - s * s
    F = E / D
    return pi6 / (F * sqrt(F)) * exp(((m11 * a - 2 * m01 * b) * a + m00 * b * b + ((t * u - 2 * s * v) * u + r * v * v) / E) / D - q)
def cof(m00: Real, m01: Real, m02: Real, m03: Real, m11: Real, m12: Real, m13: Real, m22: Real, m23: Real, m33: Real, i: Nat, j: Nat) -> Real:
    return (m11 * (m22 * m33 - m23 * m23) - m12 * (m12 * m33 - m23 * m13) + m13 * (m12 * m23 - m22 * m13) if i == 0 and j == 0 else
        -(m01 * (m22 * m33 - m23 * m23) - m12 * (m02 * m33 - m23 * m03) + m13 * (m02 * m23 - m22 * m03)) if i == 0 and j == 1 else
        m01 * (m12 * m33 - m23 * m13) - m11 * (m02 * m33 - m23 * m03) + m13 * (m02 * m13 - m12 * m03) if i == 0 and j == 2 else
        -(m01 * (m12 * m23 - m22 * m13) - m11 * (m02 * m23 - m22 * m03) + m12 * (m02 * m13 - m12 * m03)) if i == 0 and j == 3 else
        m00 * (m22 * m33 - m23 * m23) - m02 * (m02 * m33 - m23 * m03) + m03 * (m02 * m23 - m22 * m03) if i == 1 and j == 1 else
        -(m00 * (m12 * m33 - m23 * m13) - m01 * (m02 * m33 - m23 * m03) + m03 * (m02 * m13 - m12 * m03)) if i == 1 and j == 2 else
        m00 * (m12 * m23 - m22 * m13) - m01 * (m02 * m23 - m22 * m03) + m02 * (m02 * m13 - m12 * m03) if i == 1 and j == 3 else
        m00 * (m11 * m33 - m13 * m13) - m01 * (m01 * m33 - m13 * m03) + m03 * (m01 * m13 - m11 * m03) if i == 2 and j == 2 else
        -(m00 * (m11 * m23 - m12 * m13) - m01 * (m01 * m23 - m12 * m03) + m02 * (m01 * m13 - m11 * m03)) if i == 2 and j == 3 else
        m00 * (m11 * m22 - m12 * m12) - m01 * (m01 * m22 - m12 * m02) + m02 * (m01 * m12 - m11 * m02))
@table(KP, KP, 24)
def S44(k: Nat, l: Nat, j: Nat) -> Real:
    return z4(A4(k, 0, 0) + pA(l, j, 0, 0), A4(k, 0, 1) + pA(l, j, 0, 1), A4(k, 0, 2) + pA(l, j, 0, 2), A4(k, 0, 3) + pA(l, j, 0, 3), A4(k, 1, 1) + pA(l, j, 1, 1), A4(k, 1, 2) + pA(l, j, 1, 2), A4(k, 1, 3) + pA(l, j, 1, 3), A4(k, 2, 2) + pA(l, j, 2, 2), A4(k, 2, 3) + pA(l, j, 2, 3), A4(k, 3, 3) + pA(l, j, 3, 3), b4(k, 0) + pb(l, j, 0), b4(k, 1) + pb(l, j, 1), b4(k, 2) + pb(l, j, 2), b4(k, 3) + pb(l, j, 3), q4(k) + q4(l)) if l <= k else 0
# With ap = 1, Boys' function comes from a table of Taylor polynomials, whose error the proof bounds.
@table(512)
def bx(i: Nat) -> Real:
    return i / 4
@table(512)
def bcut(i: Nat) -> Real:
    return i / 4 - 0.1250123456789
@table(512, 11)
def bt(i: Nat, n: Nat) -> Real:
    return boys(n, bx(i)) / factorial(n)
def find(n: Nat, i: Nat, x: Real) -> Nat:
    return i if n == 0 else find(n - 1, i if x < bcut(i + 2 ** (n - 1)) else i + 2 ** (n - 1), x)
def horner(i: Nat, d: Real) -> Real:
    return bt(i, 0) + d * (bt(i, 1) + d * (bt(i, 2) + d * (bt(i, 3) + d * (bt(i, 4) + d * (bt(i, 5) + d * (bt(i, 6) + d * (bt(i, 7) + d * (bt(i, 8) + d * (bt(i, 9) + d * bt(i, 10))))))))))
def fa(ap: Nat, t: Real, r: Real) -> Real:
    x = t * t
    i = find(9, 0, x)
    d = bx(i) - x
    return horner(i, d) if ap == 1 and abs(d) < 0.129876 and 0.001 < r else fb(t)
def vne(ap: Nat, c: Real, x: Real) -> Real:
    r = sqrt(c)
    return sum(ZZ(n) * fa(ap, (x - RR(n)) / r, r) for n in range(5)) / r
def vee(ap: Nat, c: Real, x: Real) -> Real:
    r = sqrt(c)
    return fa(ap, x / r, r) / r
def H44(ap: Nat, k: Nat, l: Nat, j: Nat) -> Real:
    m00 = A4(k, 0, 0) + pA(l, j, 0, 0)
    m01 = A4(k, 0, 1) + pA(l, j, 0, 1)
    m02 = A4(k, 0, 2) + pA(l, j, 0, 2)
    m03 = A4(k, 0, 3) + pA(l, j, 0, 3)
    m11 = A4(k, 1, 1) + pA(l, j, 1, 1)
    m12 = A4(k, 1, 2) + pA(l, j, 1, 2)
    m13 = A4(k, 1, 3) + pA(l, j, 1, 3)
    m22 = A4(k, 2, 2) + pA(l, j, 2, 2)
    m23 = A4(k, 2, 3) + pA(l, j, 2, 3)
    m33 = A4(k, 3, 3) + pA(l, j, 3, 3)
    @table(4, 4)
    def J(a: Nat, b: Nat) -> Real:
        return cof(m00, m01, m02, m03, m11, m12, m13, m22, m23, m33, a, b) if a <= b else 0
    D = m00 * J(0, 0) + m01 * J(0, 1) + m02 * J(0, 2) + m03 * J(0, 3)
    @table(4, 4)
    def C(a: Nat, b: Nat) -> Real:
        return J(min(a, b), max(a, b)) / D
    @table(4)
    def mu(a: Nat) -> Real:
        return sum(C(a, b) * (b4(k, b) + pb(l, j, b)) for b in range(4))
    return sum(3 * A4(k, i, i) - 3 * sum(A4(k, i, a) * sum(C(a, b) * A4(k, i, b) for b in range(4)) for a in range(4)) - 2 * (sum(A4(k, i, a) * mu(a) for a in range(4)) - b4(k, i)) ** 2
        + (sum(vee(ap, C(i, i) - C(i, a) - (C(a, i) - C(a, a)), mu(i) - mu(a)) for a in range(i)) - vne(ap, C(i, i), mu(i))) / sp2 for i in range(4))
def G44(k: Nat, l: Nat, w: Nat) -> Real:
    return sum(pW(0, j) * (S44(k, l, j) * (1 if w == 0 else H44(0, k, l, j) - EU())) for j in range(24)) if l <= k else 0
@table(KP, KP, 3)
def G44a(k: Nat, l: Nat, w: Nat) -> Real:
    return G44(k, l, 0) if w == 0 else sum(pW(0, j) * (S44(k, l, j) * (H44(1, k, l, j) - EU())) if w == 1 else abs(pW(0, j) * S44(k, l, j)) * 0.000000000001 for j in range(24)) if l <= k else 0
@table(3, 2)
def prima(h: Nat, w: Nat) -> Real:
    return sum(co4(h, k) * co4(h, l) * G44a(max(k, l), min(k, l), w) + w * (abs(co4(h, k) * co4(h, l)) * G44a(max(k, l), min(k, l), 2)) for k in range(KP) for l in range(KP))
def prim(h: Nat, w: Nat) -> Real:
    return sum(co4(h, k) * sum(co4(h, l) * G44(max(k, l), min(k, l), w) for l in range(KP)) for k in range(KP))
def S22(u: Nat, v: Nat, l: Nat, j: Nat) -> Real:
    return z4(dp(u, 0) + pA(l, j, 0, 0), dp(u, 1) + pA(l, j, 0, 1), pA(l, j, 0, 2), pA(l, j, 0, 3), dp(u, 2) + pA(l, j, 1, 1), pA(l, j, 1, 2), pA(l, j, 1, 3), dp(v, 0) + pA(l, j, 2, 2), dp(v, 1) + pA(l, j, 2, 3), dp(v, 2) + pA(l, j, 3, 3),
        b2(u, 0) + pb(l, j, 0), b2(u, 1) + pb(l, j, 1), b2(v, 0) + pb(l, j, 2), b2(v, 1) + pb(l, j, 3), q2(u) + q2(v) + q4(l))
def G22(t: Nat, u: Nat, v: Nat, l: Nat) -> Real:
    return sum(pW(t, j) * S22(2 * u, 2 * v, l, j) for j in range(24))
def vr(x: Nat, i: Nat) -> Nat: ...
def vo(t: Nat) -> Nat: ...
@table(dim(15), KP)
def G22t(x: Nat, l: Nat) -> Real:
    return G22(vr(x, 0), vr(x, 1), vr(x, 2), l)
def G22m(x: Nat, t: Nat, u: Nat, v: Nat, l: Nat) -> Real:
    return G22t(x, l) if vr(x, 0) == t and vr(x, 1) == u and vr(x, 2) == v else G22(t, u, v, l)
def over(h: Nat) -> Real:
    return sum(sum(fc(jb(vj(h, t, 0)), u) * sum(fc(jb(vj(h, t, 1)), v) * sum(co4(h, l) * G22m(vo(t) + u * fl(jb(vj(h, t, 1))) + v, vy(t), flo(jb(vj(h, t, 0))) + u, flo(jb(vj(h, t, 1))) + v, l) for l in range(KP)) for v in range(fl(jb(vj(h, t, 1))))) for u in range(fl(jb(vj(h, t, 0))))) for t in range(NV))
# ob4(0, .) and ob4(1, .) = multiplier, s, alpha, beta, multiplier for the a priori bound; ob4(2, .) = the bound on the excitations, their typical number, their lower bound and its two multipliers
def kap(h: Nat, l: Nat) -> Real:
    s = ob4(h, 1)
    X = ob4(2, 0)
    r = 6 * X * (ob4(h, 2) if l == 1 else ob4(h, 3) if l == 3 else 0)
    return (4 - ob4(2, 1)) * l + ob4(2, 1) ** 2 / 2 - (4 * (1 - s) * (1 - X) if l == 1 else 0) + (1 / s - 1) * r if h == 0 else (4 * (1 + s) if l == 1 else 0) + (1 / s + 1) * r - (4 - 2 * (X + ob4(2, 2))) * l - 2 * X * ob4(2, 2)
def bd(h: Nat) -> Real: ...
assert all(all(A4(k, a, b) == A4(k, b, a) for a in range(4) for b in range(4)) and psd(4, lambda a, b: A4(k, a, b) - (0.000001 if a == b else 0)) for k in range(KP))
assert show(prima(2, 1)) < 0
assert all(show(prima(h, 0)) < show(4 * ten(h, 0, 0, 0, 1, 1) ** 2) and show(prima(h, 1)) + show(rp(h, 0) * prima(h, 0) + 2 * over(h)) <= show(dual(h)) for h in range(2))
assert all(0 <= ob4(h, 0) and 0 < ob4(h, 1) and ob4(h, 1) < 1 and 0 < ob4(h, 2) and 0 < ob4(h, 3) and 1 / ob4(h, 2) + 4 / (3 * ob4(h, 3)) <= 1 and 0 <= ob4(h, 4) and all(kap(h, l) <= bd(h) + ob4(h, 0) * kk(h, l) for l in range(5)) for h in range(2))
assert all(l <= ob4(2, 0) + ob4(0, 4) * kk(0, l) + ob4(1, 4) * kk(1, l) for l in range(5))
assert 0 <= ob4(2, 3) and 0 <= ob4(2, 4) and all(ob4(2, 2) <= l + ob4(2, 3) * kk(0, l) + ob4(2, 4) * kk(1, l) for l in range(5))
assert 0.07376421 <= -bd(1) and bd(0) < 0.07820712
```

The certificate's arrays, by value or by size: NX = [520, 410, 320, 250, 150, 80]; NP = [88, 54, 37, 23, 13, 5]; NO = [62, 44, 30, 19, 10, 4]; al: 6 × 520; ze: 6 × 520; NC: 6 × 6; Pb: 6 × 100 × 520; Xc: 6 × 6 × 100 × 520; yc: 5 × 6 × 6 × 100 × 520; Yc: 6 × 6 × 100 × 100; st = [0, 62, 106, 150, 180, 210, 229, 248, 258, 268, 272, 276]; cl: 276; be: 276; uu: 2 × 276; vv: 276; sd = [6, 5, 4, 4, 4]; sth = [0.37974683544265825, 0.22151898734155065, 0.1329113924049304, 0.1329113924049304, 0.1329113924049304, 1.0]; snu = [0.0519827632709866, 0.05198276327098678, 0.05198276327098696, 0.05198276327098696, 0.05198276327098696, 0.06]; seta = [0.008, 0.008, 0.008, 0.008, 0.008, 0.085]; gm: 2622; ge: 2622; gp: 2622 × 5; fc: 339 × 960; jb: 445; fk: 445; row: 121298 × 4; rof: 10 × 5244; hw: 10 × 339 × 2; xo: 4 × 6 × 6; xd: 4 × 15930 × 4; okt: 12 × 276 × 276; wl: 12 × 276; wn: 12 × 276; dj: 4 × 14; vj: 2 × 14 × 2; vy = [0, 0, 0, 0, 0, 0, 0, 0, 0, 0, 1, 1, 2, 2, 0]; fm: 339; flo: 339; fl: 339; fs: 339; llo = [0, 5]; lln = [5, 328]; lx: 276; pos: 276; grp: 276; go = [0, 1, 2, 19, 38, 47, 63, 85, 118, 162, 192, 236, 276]; gn = [1, 1, 17, 19, 9, 16, 22, 33, 44, 30, 44, 40]; gL = [1, 1, 1, 1, 1, 1, 1, 1, 0, 0, 1, 1, 1, 1, 1, 1, 1, 1, 1, 1, 1, 0, 0, 1, 1, 1, 1]; gx = [0, 1, 1, 1, 1, 1, 1, 1, 1, 1, 0, 0, 0, 0, 1, 1, 1, 1, 1, 1, 1, 1, 1, 0, 0, 0, 0]; gY: 27 × 361 × 332; gJ: 27 × 12 × 12; gb: 27; gT: 27 × 2 × 3 × 19 × 19; ty: 2 × 2 × 5 × 5; dpar: 4 × 5; dga: 4 × 277; Pd: 2 × 15 × 2 × 276 × 276; Ps = [0, 0, 0, 1, 1, 0, 0, 0, 1, 0, 0, 0, 0, 0, 0]; Px: 15 × 2; bl: 2 × 2 × 5 × 5; ju: 2 × 5 × 5 × 5 × 277; sr: 11 × 3; sup = [0, 1, 2, 0, 4, 5, 6, 7, 8, 9, 10]; sln: 11 × 276 × 276; kk: 2 × 5; rp: 2 × 3; EU = -23.46875; dmin: 2 × 5 × 2; A4: 708 × 4 × 4; s4: 708 × 4; co4: 3 × 708; ob4: 3 × 5; vr: 4078 × 3; vo = [0, 0, 990, 990, 1760, 1760, 2336, 2776, 3016, 3216, 3370, 3570, 3724, 3924]; bd = [0.07807929832849185, -0.07385811203106996]; dim = [2622, 339, 295, 445, 401, 960, 121298, 15930, 27, 12, 19, 15, 14, 15, 708, 4078, 337].

The calls to `show` printed:

```text
[1.493453845843818773381855e-6 +/- 7.04e-27]
[2.884042418124322166315346e-6 +/- 1.71e-28]
[5.344701413723964196906459e-6 +/- 5.50e-28]
[1.636913119690202827163490e-6 +/- 7.93e-27]
[3.745841335658987325594490e-5 +/- 2.52e-29]
[-0.0007902087763090788355237064 +/- 5.74e-29]
[-1.302521970066113346323862 +/- 1.94e-25]
[-5.145988687660018666781132 +/- 2.72e-25]
[0.0001046946444396513603719855 +/- 8.31e-29]
[-0.0004241393078249474753621998 +/- 3.10e-29]
[2.636926480607291622987640 +/- 4.96e-25]
[-5.241853709386956509646219 +/- 3.05e-25]
[-5.445261923647189169314074e-5 +/- 1.56e-32]
[1.002452683484328867522531 +/- 3.74e-25]
[1.001339232914804042325837 +/- 3.02e-25]
[-6.457941366752746487638846 +/- 1.51e-25]
[0.008602172212620381922095058 +/- 1.80e-28]
[-6.449338324915797681813774 +/- 1.17e-25]
[1.015726162517033843047673 +/- 3.95e-25]
[1.014750953972196293448456 +/- 8.26e-26]
[-2.628163997834795182453225 +/- 1.35e-25]
[0.02270694756578567053391030 +/- 1.72e-27]
[-2.605456062731929485494313 +/- 7.44e-26]
```

## Proof

Comments that start with `-->` or `/->` are Lean's own output: what is new in the first goal and its hypotheses before the next tactic, apart from very long entries. In them, … is a subterm that hasn't changed since that goal or hypothesis was last shown.

```lean
-- Left out here: 6 repetitive declarations (FactsNb, FactsNc, FactsNd, …, X).
open MeasureTheory Finset Real Filter Topology
noncomputable section
namespace S
section
variable {n : ℕ} {𝕜 : Type} [RCLike 𝕜]
def sq2 (x : X n) : ℝ := ∑ i, ∑ k, x i k ^ 2
lemma sq2_eq (x : X n) : sq2 x = ∑ i, ‖x i‖^2 := by
  simp [sq2, EuclideanSpace.norm_sq_eq]
lemma sq2_nonneg (x : X n) : 0 ≤ sq2 x := by unfold sq2; /-> ⊢ 0 ≤ ∑ i, ∑ k, (x i).ofLp k ^ 2 -/ positivity
@[fun_prop] lemma sq2_cont : Continuous (sq2 (n := n)) := by unfold sq2; /-> ⊢ Continuous fun x => ∑ i, ∑ k, (x i).ofLp k ^ 2 -/ fun_prop
lemma le_sq2 (x : X n) (i k) : x i k ^ 2 ≤ sq2 x :=
  (single_le_sum (f := fun k => x i k ^ 2) (fun _ _ => by positivity) (mem_univ k)).trans
    (single_le_sum (f := fun i => ∑ k, x i k ^ 2) (fun _ _ => by positivity) (mem_univ i))

@[fun_prop] def Pol (f : X n → 𝕜) : Prop := Continuous f ∧ ∀ a > 0, ∃ C, ∀ x, ‖f x‖ ≤ C * rexp (a * sq2 x)
def Dec (f : X n → 𝕜) : Prop := Continuous f ∧ ∃ a > 0, ∃ C, 0 ≤ C ∧ ∀ x, ‖f x‖ ≤ C * rexp (-a * sq2 x)

variable {f g f' g' : X n → 𝕜}
@[fun_prop] lemma Pol.const (c : 𝕜) : Pol (fun _ : X n => c) :=
  ⟨continuous_const, fun a ha => ⟨‖c‖, fun x => le_mul_of_one_le_right (norm_nonneg _) (one_le_exp (mul_nonneg ha.le (sq2_nonneg x)))⟩⟩
@[fun_prop] lemma Pol.add (hf : Pol f) (hg : Pol g) : Pol (fun x => f x + g x) := by
  refine ⟨hf.1.add hg.1, fun a ha => ?_⟩
  --> a : ℝ;  ha : a > 0  ⊢ ∃ C, ∀ (x : X n), ‖(fun x => f x + g x) x‖ ≤ C * rexp (a * sq2 x)
  obtain ⟨C, hC⟩ := hf.2 a ha
  --> C : ℝ;  hC : ∀ (x : X n), ‖f x‖ ≤ C * rexp (a * sq2 x)
  obtain ⟨D, hD⟩ := hg.2 a ha
  --> D : ℝ;  hD : ∀ (x : X n), ‖g x‖ ≤ D * rexp (a * sq2 x)
  exact ⟨C + D, fun x => by linarith [hC x, hD x, norm_add_le (f x) (g x)]⟩
@[fun_prop] lemma Pol.mul (hf : Pol f) (hg : Pol g) : Pol (fun x => f x * g x) := by
  refine ⟨hf.1.mul hg.1, fun a ha => ?_⟩
  --> a : ℝ;  ha : a > 0  ⊢ ∃ C, ∀ (x : X n), ‖(fun x => f x * g x) x‖ ≤ C * rexp (a * sq2 x)
  obtain ⟨C, hC⟩ := hf.2 (a/2) (by linarith)
  --> C : ℝ;  hC : ∀ (x : X n), ‖f x‖ ≤ C * rexp (a / 2 * sq2 x)
  obtain ⟨D, hD⟩ := hg.2 (a/2) (by linarith)
  --> D : ℝ;  hD : ∀ (x : X n), ‖g x‖ ≤ D * rexp (a / 2 * sq2 x)
  refine ⟨C * D, fun x => ?_⟩
  --> x : X n  ⊢ ‖(fun x => f x * g x) x‖ ≤ C * D * rexp (a * sq2 x)
  rw [norm_mul]
  --> ⊢ ‖f x‖ * ‖g x‖ ≤ C * D * rexp (a * sq2 x)
  refine (mul_le_mul (hC x) (hD x) (norm_nonneg _) ((norm_nonneg _).trans (hC x))).trans_eq ?_
  --> ⊢ C * rexp (a / 2 * sq2 x) * (D * rexp (a / 2 * sq2 x)) = C * D * rexp (a * sq2 x)
  rw [mul_mul_mul_comm, ← exp_add]; congr 2; /-> ⊢ a / 2 * sq2 x + a / 2 * sq2 x = a * sq2 x -/ ring
@[fun_prop] lemma Pol.neg (hf : Pol f) : Pol (fun x => - f x) := by simpa using (Pol.const (-1)).mul hf
@[fun_prop] lemma Pol.sub (hf : Pol f) (hg : Pol g) : Pol (fun x => f x - g x) := by
  simpa [sub_eq_add_neg] using hf.add hg.neg
@[fun_prop] lemma Pol.pow (hf : Pol f) (m : ℕ) : Pol (fun x => f x ^ m) := by
  induction m with
  --> ⊢ Pol fun x => f x ^ 0
  | zero => simpa using Pol.const (1:𝕜)
  --> ih : Pol fun x => f x ^ m  ⊢ Pol fun x => f x ^ (m + 1)
  | succ m ih => simpa [pow_succ] using ih.mul hf
@[fun_prop] lemma Pol.sum {ι : Type} (s : Finset ι) {f : ι → X n → 𝕜} (h : ∀ i, Pol (f i)) : Pol (fun x => ∑ i ∈ s, f i x) := by
  classical
  induction s using Finset.induction with
  --> ⊢ Pol fun x => ∑ i ∈ ∅, f i x
  | empty => simpa using Pol.const (0:𝕜)
  --> a : ι;  ha : a ∉ s;  ih : Pol fun x => ∑ i ∈ s, f i x  ⊢ Pol fun x => ∑ i ∈ insert a s, f i x
  | insert a s ha ih => simpa [sum_insert ha] using (h a).add ih
@[fun_prop] lemma Pol.ofReal {f : X n → ℝ} (hf : Pol f) : Pol (fun x => (f x : ℂ)) :=
  ⟨Complex.continuous_ofReal.comp hf.1, by simpa using hf.2⟩
@[fun_prop] lemma Pol.re {f : X n → ℂ} (hf : Pol f) : Pol (fun x => (f x).re) :=
  ⟨Complex.continuous_re.comp hf.1, fun a ha => (hf.2 a ha).imp fun C h x => (Complex.abs_re_le_norm _).trans (h x)⟩
@[fun_prop] lemma Pol.sqrt {f : X n → ℝ} (hf : Pol f) : Pol (fun x => √(f x)) := by
  refine ⟨hf.1.sqrt, fun a ha => (((Pol.const 1).add (hf.pow 2)).2 a ha).imp fun C h x => le_trans ?_ (h x)⟩
  --> a : ℝ;  ha : a > 0;  C : ℝ;  h : ∀ (x : X n), ‖(fun x => 1 + f x ^ 2) x‖ ≤ C * rexp (a * sq2 x)
  --> x : X n  ⊢ ‖(fun x => √(f x)) x‖ ≤ ‖(fun x => 1 + f x ^ 2) x‖
  rw [Real.norm_of_nonneg (sqrt_nonneg _), Real.norm_of_nonneg (by positivity), sqrt_le_iff]
  --> ⊢ 0 ≤ (fun x => 1 + f x ^ 2) x ∧ f x ≤ (fun x => 1 + f x ^ 2) x ^ 2
  exact ⟨by positivity, by nlinarith [sq_nonneg (f x - 1), sq_nonneg (f x ^2), sq_nonneg (f x)]⟩
lemma Pol.coord (i : Fin n) (k : Fin 3) : Pol (fun x : X n => x i k) := by
  refine ⟨by fun_prop, fun a ha => ⟨1 + 1/a, fun x => ?_⟩⟩
  --> a : ℝ;  ha : a > 0;  x : X n  ⊢ ‖(fun x => (x i).ofLp k) x‖ ≤ (1 + 1 / a) * rexp (a * sq2 x)
  have h1 := le_sq2 x i k
  --> h1 : (x i).ofLp k ^ 2 ≤ sq2 x
  have h0 := sq2_nonneg x
  --> h0 : 0 ≤ sq2 x
  calc ‖x i k‖ ≤ 1 + sq2 x := by rw [Real.norm_eq_abs]; /-> ⊢ |(x i).ofLp k| ≤ 1 + sq2 x -/ nlinarith [sq_abs (x i k), sq_nonneg (|x i k| - 1)]
    _ ≤ 1 + sq2 x + (1/a + a * sq2 x) := le_add_of_nonneg_right (by positivity)
    _ = (1 + 1/a) * (a * sq2 x + 1) := by field_simp; /-> ⊢ (1 + sq2 x) * a + (1 + sq2 x * a ^ 2) = (a + 1) * (sq2 x * a + 1) -/ ring
    _ ≤ _ := by gcongr; /-> ⊢ a * sq2 x + 1 ≤ rexp (a * sq2 x) -/ exact add_one_le_exp _

lemma Dec.pol (hf : Dec f) : Pol f := by
  obtain ⟨hc, b, hb, C, h0, hC⟩ := hf
  --> hc : Continuous[_, PseudoMetricSpace.toUniformSpace.toTopologicalSpace] f;  b : ℝ;  hb : b > 0;  C : ℝ
  --> h0 : 0 ≤ C;  hC : ∀ (x : X n), ‖f x‖ ≤ C * rexp (-b * sq2 x)
  refine ⟨hc, fun a ha => ⟨C, fun x => (hC x).trans ?_⟩⟩
  --> a : ℝ;  ha : a > 0;  x : X n  ⊢ C * rexp (-b * sq2 x) ≤ C * rexp (a * sq2 x)
  have := sq2_nonneg x
  --> this : 0 ≤ sq2 x
  gcongr; /-> ⊢ -b ≤ a -/ linarith
lemma Pol.dec (hf : Pol f) (hg : Dec g) : Dec (fun x => f x * g x) := by
  obtain ⟨hc, a, ha, D, h0, hD⟩ := hg
  --> hc : Continuous[_, PseudoMetricSpace.toUniformSpace.toTopologicalSpace] g;  a : ℝ;  ha : a > 0;  D : ℝ
  --> h0 : 0 ≤ D;  hD : ∀ (x : X n), ‖g x‖ ≤ D * rexp (-a * sq2 x)
  obtain ⟨C, hC⟩ := hf.2 (a/2) (by linarith)
  --> C : ℝ;  hC : ∀ (x : X n), ‖f x‖ ≤ C * rexp (a / 2 * sq2 x)
  have : 0 ≤ C := nonneg_of_mul_nonneg_left ((norm_nonneg _).trans (hC 0)) (exp_pos _)
  refine ⟨hf.1.mul hc, a/2, by linarith, C * D, by positivity, fun x => ?_⟩
  --> x : X n  ⊢ ‖(fun x => f x * g x) x‖ ≤ C * D * rexp (-(a / 2) * sq2 x)
  rw [norm_mul]
  --> ⊢ ‖f x‖ * ‖g x‖ ≤ C * D * rexp (-(a / 2) * sq2 x)
  refine (mul_le_mul (hC x) (hD x) (norm_nonneg _) ((norm_nonneg _).trans (hC x))).trans_eq ?_
  --> ⊢ C * rexp (a / 2 * sq2 x) * (D * rexp (-a * sq2 x)) = C * D * rexp (-(a / 2) * sq2 x)
  rw [mul_mul_mul_comm, ← exp_add]; congr 2; /-> ⊢ a / 2 * sq2 x + -a * sq2 x = -(a / 2) * sq2 x -/ ring
lemma Dec.mul (hf : Dec f) (hg : Dec g) : Dec (fun x => f x * g x) := hf.pol.dec hg
lemma Dec.cmul (hg : Dec g) (c : 𝕜) : Dec (fun x => c * g x) := (Pol.const c).dec hg
lemma Dec.zero : Dec (fun _ : X n => (0:𝕜)) := ⟨continuous_const, 1, one_pos, 0, by simp⟩
lemma Dec.add (hf : Dec f) (hg : Dec g) : Dec (fun x => f x + g x) := by
  obtain ⟨hc, a, ha, C, h0, hC⟩ := hf
  --> hc : Continuous[_, PseudoMetricSpace.toUniformSpace.toTopologicalSpace] f;  a : ℝ;  ha : a > 0;  C : ℝ
  --> h0 : 0 ≤ C;  hC : ∀ (x : X n), ‖f x‖ ≤ C * rexp (-a * sq2 x)
  obtain ⟨hd, b, hb, D, h1, hD⟩ := hg
  --> hd : Continuous[_, PseudoMetricSpace.toUniformSpace.toTopologicalSpace] g;  b : ℝ;  hb : b > 0;  D : ℝ
  --> h1 : 0 ≤ D;  hD : ∀ (x : X n), ‖g x‖ ≤ D * rexp (-b * sq2 x)
  refine ⟨hc.add hd, min a b, lt_min ha hb, C + D, by positivity, fun x => (norm_add_le _ _).trans ?_⟩
  --> x : X n  ⊢ ‖f x‖ + ‖g x‖ ≤ (C + D) * rexp (-min a b * sq2 x)
  have := sq2_nonneg x
  --> this : 0 ≤ sq2 x
  rw [add_mul]
  --> ⊢ ‖f x‖ + ‖g x‖ ≤ C * rexp (-min a b * sq2 x) + D * rexp (-min a b * sq2 x)
  refine add_le_add ((hC x).trans ?_) ((hD x).trans ?_) <;> gcongr <;> simp
lemma Dec.sum {ι : Type} (s : Finset ι) {f : ι → X n → 𝕜} (h : ∀ i, Dec (f i)) : Dec (fun x => ∑ i ∈ s, f i x) := …  -- left out, as it's much like another proof
lemma Dec.ofReal {f : X n → ℝ} (hf : Dec f) : Dec (fun x => (f x : ℂ)) :=
  ⟨Complex.continuous_ofReal.comp hf.1, by simpa using hf.2⟩
lemma dec_exp {a : ℝ} (ha : 0 < a) : Dec (fun x : X n => rexp (-a * sq2 x)) :=
  ⟨by fun_prop, a, ha, 1, by simp⟩

lemma int_exp {a : ℝ} (ha : 0 < a) : ∫ x : X n, rexp (-a * sq2 x) = (√(π / a) ^ 3) ^ n := by
  simp_rw [sq2_eq, mul_sum, exp_sum]
  --> ⊢ ∫ (x : X n), ∏ x_1, rexp (-a * ‖x x_1‖ ^ 2) = (√(π / a) ^ 3) ^ n
  rw [integral_fintype_prod_volume_eq_pow (fun v : Space => rexp (-a * ‖v‖^2)), GaussianFourier.integral_rexp_neg_mul_sq_norm ha]
  --> ⊢ ((π / a) ^ (↑(Module.finrank ℝ Space) / 2)) ^ Fintype.card (Fin n) = (√(π / a) ^ 3) ^ n
  simp only [Fintype.card_fin, finrank_euclideanSpace]
  --> ⊢ ((π / a) ^ (↑3 / 2)) ^ n = (√(π / a) ^ 3) ^ n
  rw [sqrt_eq_rpow, ← rpow_natCast _ 3, ← rpow_mul (by positivity)]; /-> ⊢ ((π / a) ^ (↑3 / 2)) ^ n = ((π / a) ^ (1 / 2 * ↑3)) ^ n -/ norm_num
lemma Dec.int (hf : Dec f) : Integrable f := by
  obtain ⟨hc, a, ha, C, h0, hC⟩ := hf
  --> hc : Continuous[_, PseudoMetricSpace.toUniformSpace.toTopologicalSpace] f;  a : ℝ;  ha : a > 0;  C : ℝ
  --> h0 : 0 ≤ C;  hC : ∀ (x : X n), ‖f x‖ ≤ C * rexp (-a * sq2 x)
  refine Integrable.mono' (Integrable.const_mul (.of_integral_ne_zero ?_) C) hc.aestronglyMeasurable (.of_forall hC)
  --> ⊢ ∫ (a_1 : X n), rexp (-a * sq2 a_1) ≠ 0
  rw [int_exp ha]; /-> ⊢ (√(π / a) ^ 3) ^ n ≠ 0 -/ positivity

def HD (f g : X n → 𝕜) (v : X n) : Prop := ∀ x, HasDerivAt (fun t : ℝ => f (x + t • v)) (g x) 0
variable {v : X n}
lemma HD.congr (h : HD f g v) (e : ∀ x, g x = g' x) : HD f g' v := fun x => e x ▸ h x
lemma HD.const (c : 𝕜) : HD (fun _ => c) (fun _ => 0) v := fun x => hasDerivAt_const _ _
lemma HD.add (hf : HD f f' v) (hg : HD g g' v) : HD (fun x => f x + g x) (fun x => f' x + g' x) v := fun x => (hf x).add (hg x)
lemma HD.mul (hf : HD f f' v) (hg : HD g g' v) : HD (fun x => f x * g x) (fun x => f' x * g x + f x * g' x) v := fun x =>
  ((hf x).fun_mul (hg x)).congr_deriv (by simp)
lemma HD.cmul (hf : HD f f' v) (c : 𝕜) : HD (fun x => c * f x) (fun x => c * f' x) v := fun x => (hf x).const_mul c
lemma HD.pow (hf : HD f f' v) (m : ℕ) : HD (fun x => f x ^ m) (fun x => m * f x ^ (m-1) * f' x) v := fun x =>
  ((hf x).fun_pow m).congr_deriv (by simp)
lemma HD.sum {ι : Type} (s : Finset ι) {f g : ι → X n → 𝕜} (h : ∀ i, HD (f i) (g i) v) :
    HD (fun x => ∑ i ∈ s, f i x) (fun x => ∑ i ∈ s, g i x) v := fun x => HasDerivAt.fun_sum fun i _ => h i x
lemma HD.ofReal {f g : X n → ℝ} (h : HD f g v) : HD (fun x => (f x : ℂ)) (fun x => (g x : ℂ)) v := fun x => (h x).ofReal_comp
lemma HD.re {f g : X n → ℂ} (h : HD f g v) : HD (fun x => (f x).re) (fun x => (g x).re) v := fun x =>
  Complex.reCLM.hasFDerivAt.comp_hasDerivAt 0 (h x)
lemma HD.exp {f g : X n → ℝ} (h : HD f g v) : HD (fun x => rexp (f x)) (fun x => g x * rexp (f x)) v := fun x =>
  (h x).exp.congr_deriv (by simp [mul_comm])
lemma hd_at {x : X n} {t : ℝ} {d : 𝕜} (h : HasDerivAt (fun s : ℝ => f (x + t • v + s • v)) d 0) :
    HasDerivAt (fun s : ℝ => f (x + s • v)) d t := by
  rw [← sub_self t] at h
  --> h : HasDerivAt (fun s => f (x + t • v + s • v)) d (t - t)
  refine (h.comp_sub_const t t).congr_of_eventuallyEq (.of_forall fun s => ?_)
  --> s : ℝ  ⊢ (fun s => f (x + s • v)) s = (fun x_1 => f (x + t • v + (x_1 - t) • v)) s
  simp [sub_smul]

lemma ibp0 (hf : Integrable f) (hg : Integrable g) (hm : Measurable g)
    (h : ∀ᵐ x, ∀ t : ℝ, HasDerivAt (fun s : ℝ => f (x + s • v)) (g (x + t • v)) t) : ∫ x, g x = 0 := by
  have I : Integrable (fun p : ℝ × X n => g (p.2 + p.1 • v)) ((volume.restrict (Set.Ioc 0 1)).prod volume) := by
    rw [integrable_prod_iff (by apply Measurable.aestronglyMeasurable; /-> ⊢ Measurable fun p => g (p.2 + p.1 • v) -/ exact hm.comp (by fun_prop))]
    --> ⊢ (∀ᵐ (x : ℝ) ∂volume.restrict (Set.Ioc 0 1), Integrable (fun y => g ((x, y).2 + (x, y).1 • v)) volume) ∧ Integrable (fun x => ∫ (y : X n), ‖g ((x, y).2 + (x, y).1 • v)‖) (volume.restrict (Set.Ioc 0 1))
    refine ⟨.of_forall fun t => hg.comp_add_right (t • v), ?_⟩
    --> ⊢ Integrable (fun x => ∫ (y : X n), ‖g ((x, y).2 + (x, y).1 • v)‖) (volume.restrict (Set.Ioc 0 1))
    simp only [integral_add_right_eq_self (fun x => ‖g x‖)]
    --> ⊢ Integrable (fun x => ∫ (x : X n), ‖g x‖ ∂volume) (volume.restrict (Set.Ioc 0 1))
    exact integrable_const _
  have e := integral_integral_swap (f := fun (t : ℝ) (x : X n) => g (x + t • v)) I
  --> e : ∫ (x : ℝ) in Set.Ioc 0 1, ∫ (y : X n), g (y + x • v) ∂volume ∂volume = ∫ (y : X n), ∫ (x : ℝ) in Set.Ioc 0 1, g (y + x • v) ∂volume ∂volume
  simp only [integral_add_right_eq_self, integral_const] at e
  --> e : (volume.restrict (Set.Ioc 0 1)).real Set.univ • ∫ (x : X n), g x ∂volume = …
  simp at e
  --> e : ∫ (x : X n), g x ∂volume = ∫ (y : X n), ∫ (x : ℝ) in Set.Ioc 0 1, g (y + x • v) ∂volume ∂volume
  rw [e, integral_congr_ae (g := fun x => f (x + v) - f x), integral_sub (hf.comp_add_right v) hf, integral_add_right_eq_self, sub_self]
  --> ⊢ (fun y => ∫ (x : ℝ) in Set.Ioc 0 1, g (y + x • v) ∂volume) =ᵐ[volume] fun x => f (x + v) - f x
  filter_upwards [h, I.prod_left_ae] with x hx hi
  --> x : X n;  hx : ∀ (t : ℝ), HasDerivAt (fun s => f (x + s • v)) (g (x + t • v)) t
  --> hi : Integrable (fun x_1 => g (x + x_1 • v)) (volume.restrict (Set.Ioc 0 1))
  --> ⊢ ∫ (x_1 : ℝ) in Set.Ioc 0 1, g (x + x_1 • v) ∂volume = f (x + v) - f x
  rw [← intervalIntegral.integral_of_le zero_le_one, intervalIntegral.integral_eq_sub_of_hasDerivAt (fun t _ => hx t)]
  --> ⊢ f (x + 1 • v) - f (x + 0 • v) = f (x + v) - f x
  · simp
  --> ⊢ IntervalIntegrable (fun t => g (x + t • v)) volume 0 1
  · exact (intervalIntegrable_iff_integrableOn_Ioc_of_le zero_le_one).2 hi

lemma ibp (hf : Pol f) (hf' : Pol f') (hg : Dec g) (hg' : Dec g') (h1 : HD f f' v) (h2 : HD g g' v) :
    ∫ x, f' x * g x = - ∫ x, f x * g' x := by
  have d := (hf'.dec hg).add (hf.dec hg')
  --> d : Dec fun x => f' x * g x + f x * g' x
  have := ibp0 (v := v) (hf.dec hg).int d.int d.1.measurable (.of_forall fun x t => hd_at (f := fun x => f x * g x) (h1.mul h2 _))
  --> this : ∫ (x : X n), f' x * g x + f x * g' x = 0
  rw [integral_add (hf'.dec hg).int (hf.dec hg').int] at this
  --> this : (∫ (a : X n), f' a * g a) + ∫ (a : X n), f a * g' a = 0
  exact eq_neg_of_add_eq_zero_left this

def ev (i : Fin n) (k : Fin 3) : X n := Pi.single i (EuclideanSpace.single k 1)
lemma ev_apply (i j : Fin n) (k l : Fin 3) : ev i k j l = if j = i then (if l = k then 1 else 0) else 0 := by
  by_cases h : j = i <;> simp [ev, h]
def ez (k : Fin 3) : ℝ := if k = 2 then 1 else 0
def lf (w : Fin n → ℝ) (R : ℝ) (k : Fin 3) (x : X n) : ℝ := ∑ i, w i * x i k - R * ez k
def r2 (w : Fin n → ℝ) (R : ℝ) (x : X n) : ℝ := ∑ k, lf w R k x ^ 2
@[fun_prop] lemma pol_lf (w : Fin n → ℝ) (R k) : Pol (lf w R k) :=
  (Pol.sum _ fun i => (Pol.const _).mul (Pol.coord i k)).sub (Pol.const _)
@[fun_prop] lemma pol_r2 (w : Fin n → ℝ) (R) : Pol (r2 w R) := Pol.sum _ fun k => (pol_lf w R k).pow 2
lemma r2_nonneg (w : Fin n → ℝ) (R x) : 0 ≤ r2 w R x := by unfold r2; /-> ⊢ 0 ≤ ∑ k, lf w R k x ^ 2 -/ positivity
lemma hd_lf (w : Fin n → ℝ) (R k) (v : X n) : HD (lf w R k) (fun _ => lf w 0 k v) v := fun x => by
  --> ⊢ HasDerivAt (fun t => lf w R k (x + t • v)) ((fun x => lf w 0 k v) x) 0
  have : ∀ t : ℝ, lf w R k (x + t • v) = lf w R k x + t * lf w 0 k v := fun t => by
    --> t : ℝ  ⊢ lf w R k (x + t • v) = lf w R k x + t * lf w 0 k v
    simp [lf, mul_add, sum_add_distrib, mul_sum, mul_left_comm t]; /-> ⊢ ∑ x_1, w x_1 * (x x_1).ofLp k + ∑ x, w x * (t * (v x).ofLp k) - R * ez k = ∑ x_1, w x_1 * (x x_1).ofLp k - R * ez k + ∑ x, w x * (t * (v x).ofLp k) -/ ring
  simp only [this]
  --> ⊢ HasDerivAt (fun t => lf w R k x + t * lf w 0 k v) (lf w 0 k v) 0
  exact (hasDerivAt_mul_const _).const_add _
lemma lf_ev (w : Fin n → ℝ) (k i l) : lf w 0 k (ev i l) = if k = l then w i else 0 := by
  simp [lf, ev_apply]
end

section
set_option maxHeartbeats 1000000
open Matrix
variable {n : ℕ}
abbrev Mat (n : ℕ) := Matrix (Fin n) (Fin n) ℝ
def cx (s : Fin n → ℝ) (x : X n) (k : Fin 3) : Fin n → ℝ := fun i => x i k - s i * ez k
def qf (A : Mat n) (s : Fin n → ℝ) (x : X n) : ℝ := ∑ k, cx s x k ⬝ᵥ A *ᵥ cx s x k
def gs (A : Mat n) (s : Fin n → ℝ) (x : X n) : ℝ := rexp (- qf A s x)
variable {A B C : Mat n}
lemma pd_T (h : A.PosDef) : Aᵀ = A := by simpa using h.1.eq
lemma pd_sym (h : A.PosDef) (u v : Fin n → ℝ) : u ⬝ᵥ A *ᵥ v = v ⬝ᵥ A *ᵥ u := by
  rw [dotProduct_mulVec, ← mulVec_transpose, pd_T h, dotProduct_comm]
open scoped MatrixOrder in
lemma psd_fac (h : A.PosSemidef) : ∃ B : Mat n, A = Bᵀ * B := by
  obtain ⟨B, hB⟩ := CStarAlgebra.nonneg_iff_eq_star_mul_self.mp h.nonneg
  exact ⟨B, hB⟩
lemma fac_q (B : Mat n) (u : Fin n → ℝ) : u ⬝ᵥ (Bᵀ * B) *ᵥ u = ∑ i, (B *ᵥ u) i ^ 2 := by
  rw [← mulVec_mulVec, dotProduct_mulVec, vecMul_transpose]; /-> ⊢ B *ᵥ u ⬝ᵥ B *ᵥ u = ∑ i, (B *ᵥ u) i ^ 2 -/ simp [dotProduct, sq]
lemma lf_cx (w s : Fin n → ℝ) (R k) (x : X n) : lf w R k x = w ⬝ᵥ cx s x k + (w ⬝ᵥ s - R) * ez k := by
  simp [lf, cx, dotProduct, mul_sub, sub_mul, sum_mul, mul_assoc]

lemma dec_gs (h : A.PosDef) (s) : Dec (gs A s) := by
  obtain ⟨B, rfl⟩ := psd_fac h.posSemidef
  --> B : Mat n;  h : (Bᵀ * B).PosDef  ⊢ Dec (gs (Bᵀ * B) s)
  have hB : IsUnit B.det := by have := h.det_pos; simp at this; /-> this : ¬det B = 0 -/ simpa using this
  set K := ∑ i, ∑ j, B⁻¹ i j ^ 2 + 1 with hK
  have K0 : 0 < K := by positivity
  have h1 : ∀ u : Fin n → ℝ, ∑ i, u i ^ 2 ≤ K * (u ⬝ᵥ (Bᵀ * B) *ᵥ u) := fun u => by
    --> u : Fin n → ℝ  ⊢ ∑ i, u i ^ 2 ≤ K * u ⬝ᵥ (Bᵀ * B) *ᵥ u
    rw [fac_q, hK, add_mul, sum_mul]
    --> ⊢ ∑ i, u i ^ 2 ≤ ∑ i, (∑ j, B⁻¹ i j ^ 2) * ∑ i, (B *ᵥ u) i ^ 2 + 1 * ∑ i, (B *ᵥ u) i ^ 2
    refine le_add_of_le_of_nonneg (sum_le_sum fun i _ => ?_) (by positivity)
    --> i : Fin n;  x✝ : i ∈ univ  ⊢ u i ^ 2 ≤ (∑ j, B⁻¹ i j ^ 2) * ∑ i, (B *ᵥ u) i ^ 2
    have : u i = (B⁻¹ *ᵥ (B *ᵥ u)) i := by rw [mulVec_mulVec, nonsing_inv_mul _ hB, one_mulVec]
    rw [this]; /-> ⊢ (B⁻¹ *ᵥ B *ᵥ u) i ^ 2 ≤ (∑ j, B⁻¹ i j ^ 2) * ∑ i, (B *ᵥ u) i ^ 2 -/ exact sum_mul_sq_le_sq_mul_sq univ (fun j => B⁻¹ i j) (B *ᵥ u)
  set c := ∑ k, ∑ i, (s i * ez k)^2 with hc
  refine ⟨by unfold gs qf cx; fun_prop, 1/(2*K), by positivity, rexp (c/K), by positivity, fun x => ?_⟩
  --> x : X n  ⊢ ‖gs (Bᵀ * B) s x‖ ≤ rexp (c / K) * rexp (-(1 / (2 * K)) * sq2 x)
  have : sq2 x ≤ 2 * (K * qf (Bᵀ * B) s x + c) := by
    rw [sq2, sum_comm, qf, hc, mul_sum, ← sum_add_distrib, mul_sum]
    --> ⊢ ∑ y, ∑ x_1, (x x_1).ofLp y ^ 2 ≤ ∑ i, 2 * (K * cx s x i ⬝ᵥ (Bᵀ * B) *ᵥ cx s x i + ∑ i_1, (s i_1 * ez i) ^ 2)
    refine sum_le_sum fun k _ => ?_
    --> k : Fin 3;  x✝ : k ∈ univ
    --> ⊢ ∑ x_1, (x x_1).ofLp k ^ 2 ≤ 2 * (K * cx s x k ⬝ᵥ (Bᵀ * B) *ᵥ cx s x k + ∑ i, (s i * ez k) ^ 2)
    grw [← h1]
    --> ⊢ ∑ x_1, (x x_1).ofLp k ^ 2 ≤ 2 * (∑ i, cx s x k i ^ 2 + ∑ i, (s i * ez k) ^ 2)
    rw [← sum_add_distrib, mul_sum]
    --> ⊢ ∑ x_1, (x x_1).ofLp k ^ 2 ≤ ∑ i, 2 * (cx s x k i ^ 2 + (s i * ez k) ^ 2)
    exact sum_le_sum fun i _ => by simp only [cx]; /-> i : Fin n;  x✝ : i ∈ univ  ⊢ (x i).ofLp k ^ 2 ≤ 2 * (((x i).ofLp k - s i * ez k) ^ 2 + (s i * ez k) ^ 2) -/ nlinarith [sq_nonneg (x i k - 2 * (s i * ez k))]
  rw [gs, Real.norm_of_nonneg (exp_pos _).le, ← exp_add, exp_le_exp]
  --> ⊢ -qf (Bᵀ * B) s x ≤ c / K + -(1 / (2 * K)) * sq2 x
  field_simp; /-> ⊢ -(qf (Bᵀ * B) s x * K * 2) ≤ c * 2 + -sq2 x -/ linarith

def lmap (B : Mat n) : X n →ₗ[ℝ] X n where
  toFun x i := WithLp.toLp 2 fun k => (B *ᵥ fun j => x j k) i
  map_add' x y := by ext i k; /-> i : Fin n;  k : Fin 3  ⊢ (WithLp.toLp 2 fun k => (B *ᵥ fun j => ((x + y) j).ofLp k) i).ofLp k = (((fun i => WithLp.toLp 2 fun k => (B *ᵥ fun j => (x j).ofLp k) i) + fun i => WithLp.toLp 2 fun k => (B *ᵥ fun j => (y j).ofLp k) i) i).ofLp k -/ simp [mulVec, dotProduct, mul_add, sum_add_distrib]
  map_smul' c x := by ext i k; /-> i : Fin n;  k : Fin 3  ⊢ (WithLp.toLp 2 fun k => (B *ᵥ fun j => ((c • x) j).ofLp k) i).ofLp k = (((RingHom.id ℝ) c • fun i => WithLp.toLp 2 fun k => (B *ᵥ fun j => (x j).ofLp k) i) i).ofLp k -/ simp [mulVec, dotProduct, mul_sum, mul_left_comm]
def trE : (Fin 3 → Fin n → ℝ) ≃ₗ[ℝ] X n where
  toFun y i := WithLp.toLp 2 fun k => y k i
  invFun x k i := x i k
  map_add' _ _ := rfl
  map_smul' _ _ := rfl
@[simp] lemma trE_apply (y : Fin 3 → Fin n → ℝ) (i k) : trE y i k = y k i := rfl
lemma lmap_det (B : Mat n) : LinearMap.det (lmap B) = B.det ^ 3 := by
  have : lmap B = (trE (n := n)).toLinearMap ∘ₗ (LinearMap.pi fun k : Fin 3 => (toLin' B) ∘ₗ LinearMap.proj k) ∘ₗ (trE (n := n)).symm.toLinearMap := rfl
  rw [this, LinearMap.det_conj, LinearMap.det_pi]; /-> ⊢ ∏ i, LinearMap.det (toLin' B) = det B ^ 3 -/ simp

def nz (A : Mat n) : ℝ := (√π ^ n / √A.det) ^ 3
lemma nz_pos (h : A.PosDef) : 0 < nz A := by have := h.det_pos; unfold nz; positivity
lemma int_gs (h : A.PosDef) (s) : ∫ x, gs A s x = nz A := by
  obtain ⟨B, rfl⟩ := psd_fac h.posSemidef
  --> B : Mat n;  h : (Bᵀ * B).PosDef  ⊢ ∫ (x : X n), gs (Bᵀ * B) s x = nz (Bᵀ * B)
  have hB : B.det ≠ 0 := by have := h.det_pos; /-> this : 0 < (Bᵀ * B).det -/ simpa using this
  rw [← integral_add_right_eq_self _ (trE fun k i => s i * ez k)]
  --> ⊢ ∫ (x : X n), gs (Bᵀ * B) s (x + trE fun k i => s i * ez k) ∂volume = nz (Bᵀ * B)
  have : ∀ x : X n, gs (Bᵀ * B) s (x + trE fun k i => s i * ez k) = rexp (-1 * sq2 (lmap B x)) := fun x => by
    --> x : X n  ⊢ gs (Bᵀ * B) s (x + trE fun k i => s i * ez k) = rexp (-1 * sq2 ((lmap B) x))
    simp only [gs, qf, fac_q, sq2, neg_one_mul]; rw [sum_comm]; unfold cx; /-> ⊢ rexp (-∑ y, ∑ x_1, (B *ᵥ fun i => ((x + trE fun k i => s i * ez k) i).ofLp x_1 - s i * ez x_1) y ^ 2) = rexp (-∑ x_1, ∑ x_2, ((lmap B) x x_1).ofLp x_2 ^ 2) -/ simp [lmap]
  simp only [this]
  --> ⊢ ∫ (x : X n), rexp (-1 * sq2 ((lmap B) x)) ∂volume = nz (Bᵀ * B)
  rw [← integral_map (f := fun y => rexp (-1 * sq2 y)) (lmap B).continuous_of_finiteDimensional.aemeasurable (by fun_prop),
    Measure.map_linearMap_addHaar_eq_smul_addHaar _ (by simp [lmap_det, hB]), integral_smul_measure, int_exp one_pos, lmap_det,
    ENNReal.toReal_ofReal (abs_nonneg _)]
  --> ⊢ |(det B ^ 3)⁻¹| • (√(π / 1) ^ 3) ^ n = nz (Bᵀ * B)
  simp [nz, sqrt_mul_self_eq_abs]; /-> ⊢ (|det B| ^ 3)⁻¹ * (√π ^ 3) ^ n = (√π ^ n / |det B|) ^ 3 -/ ring

def IsG (g : X n → ℝ) (Z : ℝ) (μ : Fin n → ℝ) (C : Mat n) : Prop :=
  ∃ A : Mat n, A.PosDef ∧ A * C = 1 ∧ g = fun x => Z / nz A * gs A μ x
variable {g : X n → ℝ} {Z : ℝ} {μ : Fin n → ℝ}
lemma IsG.dec (h : IsG g Z μ C) : Dec g := by obtain ⟨A, hA, -, rfl⟩ := h; /-> A : Mat n;  hA : PosDef A  ⊢ Dec fun x => Z / nz A * gs A μ x -/ exact (dec_gs hA _).cmul _
lemma IsG.int (h : IsG g Z μ C) : ∫ x, g x = Z := by
  obtain ⟨A, hA, -, rfl⟩ := h; /-> A : Mat n;  hA : PosDef A  ⊢ ∫ (x : X n), (fun x => Z / nz A * gs A μ x) x = Z -/ rw [integral_const_mul, int_gs hA, div_mul_cancel₀ _ (nz_pos hA).ne']
lemma IsG.pd (h : IsG g Z μ C) : C.PosDef := by
  obtain ⟨A, hA, h, -⟩ := h; rw [← inv_eq_right_inv h]; /-> A : Mat n;  hA : PosDef A;  h : A * C = 1  ⊢ A⁻¹.PosDef -/ exact hA.inv
lemma IsG.cmul (h : IsG g Z μ C) (c : ℝ) : IsG (fun x => c * g x) (c * Z) μ C := by
  obtain ⟨A, hA, h, rfl⟩ := h; /-> A : Mat n;  hA : PosDef A;  h : A * C = 1  ⊢ IsG (fun x => c * (fun x => Z / nz A * gs A μ x) x) (c * Z) μ C -/ exact ⟨A, hA, h, by ext; /-> x✝ : X n  ⊢ c * (fun x => Z / nz A * gs A μ x) x✝ = c * Z / nz A * gs A μ x✝ -/ ring⟩

lemma qf_shift (h : A.PosDef) (s μ) (x : X n) :
    qf A s x = qf A μ x + 2 * (cx μ x 2 ⬝ᵥ A *ᵥ (μ - s)) + (μ - s) ⬝ᵥ A *ᵥ (μ - s) := by
  have : ∀ k, cx s x k = cx μ x k + ez k • (μ - s) := fun k => by ext i; simp [cx]; /-> k : Fin 3;  i : Fin n  ⊢ (x i).ofLp k - s i * ez k = (x i).ofLp k - μ i * ez k + ez k * (μ i - s i) -/ ring
  generalize μ - s = d at *
  --> d : Fin n → ℝ;  this : ∀ (k : Fin 3), cx s x k = cx μ x k + ez k • d
  --> ⊢ qf A s x = qf A μ x + 2 * cx μ x 2 ⬝ᵥ A *ᵥ d + d ⬝ᵥ A *ᵥ d
  simp [qf, this, Fin.sum_univ_three, ez, mulVec_add, pd_sym h d (cx μ x 2)]; /-> ⊢ cx μ x 0 ⬝ᵥ A *ᵥ cx μ x 0 + cx μ x 1 ⬝ᵥ A *ᵥ cx μ x 1 + (cx μ x 2 ⬝ᵥ A *ᵥ cx μ x 2 + cx μ x 2 ⬝ᵥ A *ᵥ d + (cx μ x 2 ⬝ᵥ A *ᵥ d + d ⬝ᵥ A *ᵥ d)) = cx μ x 0 ⬝ᵥ A *ᵥ cx μ x 0 + cx μ x 1 ⬝ᵥ A *ᵥ cx μ x 1 + cx μ x 2 ⬝ᵥ A *ᵥ cx μ x 2 + 2 * cx μ x 2 ⬝ᵥ A *ᵥ d + d ⬝ᵥ A *ᵥ d -/ ring

lemma isG_mul (hA : A.PosDef) (hB : B.PosDef) (hC : (A + B) * C = 1) (s t : Fin n → ℝ) (hμ : μ = C *ᵥ (A *ᵥ s + B *ᵥ t)) :
    IsG (fun x => gs A s x * gs B t x) (nz (A + B) * rexp ((s - t) ⬝ᵥ A *ᵥ (μ - s))) μ C := by
  refine ⟨A + B, hA.add hB, hC, funext fun x => ?_⟩
  --> x : X n
  --> ⊢ gs A s x * gs B t x = nz (A + B) * rexp ((s - t) ⬝ᵥ A *ᵥ (μ - s)) / nz (A + B) * gs (A + B) μ x
  have h1 : (A + B) *ᵥ μ = A *ᵥ s + B *ᵥ t := by rw [hμ, mulVec_mulVec, hC, one_mulVec]
  have h2 : B *ᵥ (μ - t) = - A *ᵥ (μ - s) := by
    rw [add_mulVec] at h1; simp only [mulVec_sub, neg_mulVec]; /-> h1 : A *ᵥ μ + B *ᵥ μ = A *ᵥ s + B *ᵥ t  ⊢ B *ᵥ μ - B *ᵥ t = -(A *ᵥ μ) - -(A *ᵥ s) -/ linear_combination h1
  have h3 : qf (A + B) μ x = qf A μ x + qf B μ x := by simp [qf, add_mulVec, sum_add_distrib]
  rw [mul_div_cancel_left₀ _ (nz_pos (hA.add hB)).ne']
  --> ⊢ gs A s x * gs B t x = rexp ((s - t) ⬝ᵥ A *ᵥ (μ - s)) * gs (A + B) μ x
  simp only [gs, ← exp_add, qf_shift hA s μ, qf_shift hB t μ, h2, h3, neg_mulVec, dotProduct_neg, sub_dotProduct]
  --> ⊢ rexp (-(qf A μ x + 2 * cx μ x 2 ⬝ᵥ A *ᵥ (μ - s) + (μ ⬝ᵥ A *ᵥ (μ - s) - s ⬝ᵥ A *ᵥ (μ - s))) + -(qf B μ x + 2 * -(cx μ x 2 ⬝ᵥ A *ᵥ (μ - s)) + -(μ ⬝ᵥ A *ᵥ (μ - s) - t ⬝ᵥ A *ᵥ (μ - s)))) = rexp (s ⬝ᵥ A *ᵥ (μ - s) - t ⬝ᵥ A *ᵥ (μ - s) + -(qf A μ x + qf B μ x))
  congr 1; /-> ⊢ … + … = … + -(qf A μ x + qf B μ x) -/ ring

lemma IsG.upd (h : IsG g Z μ C) (w : Fin n → ℝ) (R : ℝ) {c d T : ℝ} (hc : c = w ⬝ᵥ C *ᵥ w) (hd : d = w ⬝ᵥ μ - R) (hT : 0 ≤ T) :
    IsG (fun x => g x * rexp (-r2 w R x * T)) (Z / √(1 + T * c)^3 * rexp (-(T / (1 + T * c)) * d^2))
      (μ - (T / (1 + T * c) * d) • C *ᵥ w) (C - (T / (1 + T * c)) • vecMulVec (C *ᵥ w) (C *ᵥ w)) := by
  have hC := h.pd
  --> hC : PosDef C
  have c0 : 0 ≤ c := by simpa [hc] using hC.posSemidef.dotProduct_mulVec_nonneg w
  obtain ⟨A, hA, hAC, rfl⟩ := h
  --> A : Mat n;  hA : PosDef A;  hAC : A * C = 1
  --> ⊢ IsG (fun x => (fun x => Z / nz A * gs A μ x) x * rexp (-r2 w R x * T)) … … …
  have hτ : T / (1 + T * c) * (1 + T * c) = T := by field_simp
  generalize T / (1 + T * c) = τ at *
  --> τ : ℝ;  hτ : τ * (1 + T * c) = T
  --> ⊢ IsG … (Z / √(1 + T * c) ^ 3 * rexp (-τ * d ^ 2)) (μ - (τ * d) • C *ᵥ w) (C - τ • vecMulVec (C *ᵥ w) (C *ᵥ w))
  have hw : A *ᵥ (C *ᵥ w) = w := by rw [mulVec_mulVec, hAC, one_mulVec]
  have hv : w ᵥ* C = C *ᵥ w := by rw [← mulVec_transpose, pd_T hC]
  generalize C *ᵥ w = u at *
  --> u : Fin n → ℝ;  hc : c = w ⬝ᵥ u;  hw : A *ᵥ u = w;  hv : w ᵥ* C = u
  --> ⊢ IsG … … (μ - (τ * d) • u) (C - τ • vecMulVec u u)
  have hA' : (A + T • vecMulVec w w).PosDef := hA.add_posSemidef ((by simpa using posSemidef_vecMulVec_self_star w : (vecMulVec w w).PosSemidef).smul hT)
  have hdet : (A + T • vecMulVec w w).det = A.det * (1 + T * c) := by
    have : A + T • vecMulVec w w = A * (1 + vecMulVec (T • u) w) := by
      simp [Matrix.mul_add, mul_vecMulVec, hw]
    rw [this, det_mul, vecMulVec_eq Unit, det_one_add_replicateCol_mul_replicateRow, hc]; /-> ⊢ det A * (1 + w ⬝ᵥ T • u) = det A * (1 + T * w ⬝ᵥ u) -/ simp
  refine ⟨_, hA', ?_, funext fun x => ?_⟩
  --> ⊢ (A + T • vecMulVec w w) * (C - τ • vecMulVec u u) = 1
  · simp only [Matrix.add_mul, Matrix.mul_sub, hAC, Matrix.smul_mul, Matrix.mul_smul, vecMulVec_mul_vecMulVec, ← hc]
    --> ⊢ 1 + T • (vecMulVec w w * C) - τ • (A * vecMulVec u u + T • vecMulVec w (c • u)) = 1
    rw [mul_vecMulVec, vecMulVec_mul, hw, hv]
    --> ⊢ 1 + T • vecMulVec w u - τ • (vecMulVec w u + T • vecMulVec w (c • u)) = 1
    ext i j; simp [vecMulVec_apply]; /-> i j : Fin n  ⊢ 1 i j + T * (w i * u j) - (τ * (w i * u j) + τ * (T * (c * (w i * u j)))) = 1 i j -/ linear_combination (-(w i * u j)) * hτ
  --> x : X n
  --> ⊢ … = Z / √(1 + T * c) ^ 3 * rexp (-τ * d ^ 2) / nz (A + T • vecMulVec w w) * gs (A + T • vecMulVec w w) (μ - (τ * d) • u) x
  · have h1 : nz (A + T • vecMulVec w w) = nz A / √(1 + T * c)^3 := by
      rw [nz, hdet, sqrt_mul hA.det_pos.le, nz]; /-> ⊢ (√π ^ n / (√(det A) * √(1 + T * c))) ^ 3 = (√π ^ n / √(det A)) ^ 3 / √(1 + T * c) ^ 3 -/ ring
    have h2 : ∀ s, qf (A + T • vecMulVec w w) s x = qf A s x + T * r2 w (w ⬝ᵥ s) x := fun s => by
      --> s : Fin n → ℝ  ⊢ qf (A + T • vecMulVec w w) s x = qf A s x + T * r2 w (w ⬝ᵥ s) x
      simp only [qf, r2, mul_sum, ← sum_add_distrib, lf_cx w s]
      --> ⊢ ∑ k, cx s x k ⬝ᵥ (A + T • vecMulVec w w) *ᵥ cx s x k = ∑ x_1, (cx s x x_1 ⬝ᵥ A *ᵥ cx s x x_1 + T * (w ⬝ᵥ cx s x x_1 + (w ⬝ᵥ s - w ⬝ᵥ s) * ez x_1) ^ 2)
      refine sum_congr rfl fun k _ => ?_
      --> k : Fin 3;  x✝ : k ∈ univ
      --> ⊢ … = cx s x k ⬝ᵥ A *ᵥ cx s x k + T * (w ⬝ᵥ cx s x k + (w ⬝ᵥ s - w ⬝ᵥ s) * ez k) ^ 2
      simp [add_mulVec, smul_mulVec, vecMulVec_mulVec, dotProduct_comm w, sq]
    have h3 : qf (A + T • vecMulVec w w) (μ - (τ * d) • u) x = qf A μ x + r2 w R x * T - τ * d^2 := by
      rw [h2, qf_shift hA _ μ]
      --> ⊢ qf A μ x + 2 * cx μ x 2 ⬝ᵥ A *ᵥ (μ - (μ - (τ * d) • u)) + (μ - (μ - (τ * d) • u)) ⬝ᵥ A *ᵥ (μ - (μ - (τ * d) • u)) + T * r2 w (w ⬝ᵥ (μ - (τ * d) • u)) x = qf A μ x + r2 w R x * T - τ * d ^ 2
      simp [r2, lf_cx w μ, Fin.sum_univ_three, ez, mulVec_smul, hw, dotProduct_comm _ w, ← hc, ← hd]
      --> ⊢ qf A μ x + 2 * (τ * d * w ⬝ᵥ cx μ x 2) + τ * d * (τ * d * c) + T * ((w ⬝ᵥ cx μ x 0) ^ 2 + (w ⬝ᵥ cx μ x 1) ^ 2 + (w ⬝ᵥ cx μ x 2 + τ * d * c) ^ 2) = qf A μ x + ((w ⬝ᵥ cx μ x 0) ^ 2 + (w ⬝ᵥ cx μ x 1) ^ 2 + (w ⬝ᵥ cx μ x 2 + d) ^ 2) * T - τ * d ^ 2
      linear_combination (2 * d * (w ⬝ᵥ cx μ x 2) + d^2 * (τ * c + 1)) * hτ
    have := nz_pos hA
    --> this : 0 < nz A
    have h4 : 0 < √(1 + T * c) := by positivity
    simp only [gs, h1, h3]
    --> ⊢ Z / nz A * rexp (-qf A μ x) * rexp (-r2 w R x * T) = … / (nz A / √(1 + T * c) ^ 3) * rexp (-(qf A μ x + r2 w R x * T - τ * d ^ 2))
    field_simp
    --> ⊢ Z * rexp (-qf A μ x) * rexp (-(r2 w R x * T)) = Z * rexp (-(τ * d ^ 2)) * …
    simp only [mul_assoc, ← exp_add]; congr 2; /-> ⊢ -qf A μ x + -(r2 w R x * T) = -(τ * d ^ 2) + -(qf A μ x + r2 w R x * T - τ * d ^ 2) -/ ring

def Wt (W : X n → ℝ) : Prop := ∀ f, Dec f → Integrable (fun x => W x * f x)
lemma Pol.wt {W : X n → ℝ} (h : Pol W) : Wt W := fun f hf => (h.dec hf).int

lemma coul_prod {w : Fin n → ℝ} (hw : w ≠ 0) (R : ℝ) {f : X n → ℝ} (hf : Dec f) :
    Integrable (fun p : ℝ × X n => f p.2 * rexp (-r2 w R p.2 * p.1 ^ 2)) ((volume.restrict (Set.Ioi 0)).prod volume) := by
  obtain ⟨hc, a, ha, K, h0, hK⟩ := hf
  --> hc : Continuous f;  a : ℝ;  ha : a > 0;  K : ℝ;  h0 : 0 ≤ K
  --> hK : ∀ (x : X n), ‖f x‖ ≤ K * rexp (-a * sq2 x)
  have hr := (pol_r2 w R).1
  --> hr : Continuous (r2 w R)
  have hA : (a • (1 : Mat n)).PosDef := PosDef.one.smul ha
  have z0 := nz_pos hA
  --> z0 : 0 < nz (a • 1)
  have h : IsG (fun x : X n => rexp (-a * sq2 x)) (nz (a • (1 : Mat n))) 0 (a⁻¹ • 1) := by
    refine ⟨_, hA, by simp [ha.ne'], funext fun x => ?_⟩
    --> x : X n  ⊢ rexp (-a * sq2 x) = nz (a • 1) / nz (a • 1) * gs (a • 1) 0 x
    rw [div_self z0.ne', one_mul, gs, qf, sq2, sum_comm]
    --> ⊢ rexp (-a * ∑ y, ∑ x_1, (x x_1).ofLp y ^ 2) = rexp (-∑ k, cx 0 x k ⬝ᵥ (a • 1) *ᵥ cx 0 x k)
    simp [smul_mulVec, dotProduct, cx, mul_sum, sq, mul_left_comm]
  have c0 : 0 < w ⬝ᵥ (a⁻¹ • (1 : Mat n)) *ᵥ w := by simpa using h.pd.dotProduct_mulVec_pos hw
  have U := fun t : ℝ => h.upd w R rfl rfl (sq_nonneg t)
  --> U : ∀ (t : ℝ), IsG (fun x => rexp (-a * sq2 x) * rexp (-r2 w R x * t ^ 2)) (nz (a • 1) / √(1 + t ^ 2 * w ⬝ᵥ (a⁻¹ • 1) *ᵥ w) ^ 3 * rexp (-(t ^ 2 / (1 + t ^ 2 * w ⬝ᵥ (a⁻¹ • 1) *ᵥ w)) * (w ⬝ᵥ 0 - R) ^ 2)) (0 - (t ^ 2 / (1 + t ^ 2 * w ⬝ᵥ (a⁻¹ • 1) *ᵥ w) * (w ⬝ᵥ 0 - R)) • (a⁻¹ • 1) *ᵥ w) (a⁻¹ • 1 - (t ^ 2 / (1 + t ^ 2 * w ⬝ᵥ (a⁻¹ • 1) *ᵥ w)) • vecMulVec ((a⁻¹ • 1) *ᵥ w) ((a⁻¹ • 1) *ᵥ w))
  generalize w ⬝ᵥ (a⁻¹ • (1 : Mat n)) *ᵥ w = c at *
  --> c : ℝ;  c0 : 0 < c
  --> U : ∀ (t : ℝ), IsG … (nz (a • 1) / √(1 + t ^ 2 * c) ^ 3 * rexp (-(t ^ 2 / (1 + t ^ 2 * c)) * (w ⬝ᵥ 0 - R) ^ 2)) (0 - (t ^ 2 / (1 + t ^ 2 * c) * (w ⬝ᵥ 0 - R)) • (a⁻¹ • 1) *ᵥ w) (a⁻¹ • 1 - (t ^ 2 / (1 + t ^ 2 * c)) • …)
  generalize nz (a • (1 : Mat n)) = Z at *
  --> Z : ℝ;  z0 : 0 < Z;  h : IsG (fun x => rexp (-a * sq2 x)) Z 0 (a⁻¹ • 1)
  --> U : ∀ (t : ℝ), IsG … (Z / √(1 + t ^ 2 * c) ^ 3 * …) … …
  refine Integrable.mono' (g := fun p => K * (rexp (-a * sq2 p.2) * rexp (-r2 w R p.2 * p.1 ^ 2))) (.const_mul ?_ _) (by fun_prop)
    (.of_forall fun p => by rw [norm_mul, Real.norm_of_nonneg (exp_pos _).le, ← mul_assoc]; gcongr; /-> p : ℝ × X n  ⊢ ‖f p.2‖ ≤ K * rexp (-a * sq2 p.2) -/ exact hK _)
  --> ⊢ Integrable (fun p => rexp (-a * sq2 p.2) * rexp (-r2 w R p.2 * p.1 ^ 2)) …
  rw [integrable_prod_iff (by fun_prop)]
  --> ⊢ (∀ᵐ (x : ℝ) ∂volume.restrict (Set.Ioi 0), Integrable (fun y => rexp (-a * sq2 (x, y).2) * rexp (-r2 w R (x, y).2 * (x, y).1 ^ 2)) volume) ∧ Integrable (fun x => ∫ (y : X n), ‖rexp (-a * sq2 (x, y).2) * rexp (-r2 w R (x, y).2 * (x, y).1 ^ 2)‖) (volume.restrict (Set.Ioi 0))
  refine ⟨.of_forall fun t => (U t).dec.int, ?_⟩
  --> ⊢ Integrable (fun x => ∫ (y : X n), ‖rexp (-a * sq2 (x, y).2) * rexp (-r2 w R (x, y).2 * (x, y).1 ^ 2)‖) (volume.restrict (Set.Ioi 0))
  simp only [norm_mul, Real.norm_of_nonneg (exp_pos _).le, (U _).int]
  --> ⊢ Integrable (fun x => Z / √(1 + x ^ 2 * c) ^ 3 * rexp (-(x ^ 2 / (1 + x ^ 2 * c)) * (w ⬝ᵥ 0 - R) ^ 2)) (volume.restrict (Set.Ioi 0))
  refine Integrable.mono' (((integrable_inv_one_add_sq.comp_mul_right' (sqrt_pos.2 c0).ne').const_mul Z).restrict) (by apply Measurable.aestronglyMeasurable; fun_prop) (.of_forall fun t => ?_)
  --> t : ℝ
  --> ⊢ ‖Z / √(1 + t ^ 2 * c) ^ 3 * rexp (-(t ^ 2 / (1 + t ^ 2 * c)) * (w ⬝ᵥ 0 - R) ^ 2)‖ ≤ Z * (1 + (t * √c) ^ 2)⁻¹
  rw [Real.norm_of_nonneg (by positivity), mul_pow, sq_sqrt c0.le, ← div_eq_mul_inv]
  --> ⊢ Z / √(1 + t ^ 2 * c) ^ 3 * rexp (-(t ^ 2 / (1 + t ^ 2 * c)) * (w ⬝ᵥ 0 - R) ^ 2) ≤ Z / (1 + t ^ 2 * c)
  refine (mul_le_of_le_one_right (by positivity) (exp_le_one_iff.2 (by rw [neg_mul, neg_nonpos]; positivity))).trans ?_
  --> ⊢ Z / √(1 + t ^ 2 * c) ^ 3 ≤ Z / (1 + t ^ 2 * c)
  gcongr
  --> ⊢ 1 + t ^ 2 * c ≤ √(1 + t ^ 2 * c) ^ 3
  rw [pow_succ _ 2, sq_sqrt (by positivity)]
  --> ⊢ 1 + t ^ 2 * c ≤ (1 + t ^ 2 * c) * √(1 + t ^ 2 * c)
  exact le_mul_of_one_le_right (by positivity) (one_le_sqrt.2 (le_add_of_nonneg_right (by positivity)))

lemma coul_pt (r f : ℝ) : (√r)⁻¹ * f = 2 / √π * ∫ t in Set.Ioi 0, f * rexp (-r * t ^ 2) := by
  rw [integral_const_mul, integral_gaussian_Ioi, sqrt_div pi_pos.le, div_eq_mul_inv _ √r]
  --> ⊢ (√r)⁻¹ * f = 2 / √π * (f * (√π * (√r)⁻¹ / 2))
  generalize (√r)⁻¹ = y; /-> y : ℝ  ⊢ y * f = 2 / √π * (f * (√π * y / 2)) -/ field_simp
lemma wt_coul (w : Fin n → ℝ) (R : ℝ) : Wt (fun x => (√(r2 w R x))⁻¹) := fun f hf => by
  --> ⊢ Integrable (fun x => (fun x => (√(r2 w R x))⁻¹) x * f x) volume
  by_cases hw : w = 0
  --> hw : w = 0
  · simp only [hw, r2, lf, Pi.zero_apply, zero_mul]; /-> ⊢ Integrable (fun x => (√(∑ x, (∑ x, 0 - R * ez x) ^ 2))⁻¹ * f x) volume -/ exact hf.int.const_mul _
  --> hw : ¬w = 0
  · simp only [coul_pt]; /-> ⊢ Integrable (fun x => 2 / √π * ∫ (t : ℝ) in Set.Ioi 0, f x * rexp (-r2 w R x * t ^ 2)) volume -/ exact (coul_prod hw R hf).integral_prod_right.const_mul _

lemma IsG.coul (h : IsG g Z μ C) {w : Fin n → ℝ} (hw : w ≠ 0) (R : ℝ) {c d : ℝ} (hc : c = w ⬝ᵥ C *ᵥ w) (hd : d = w ⬝ᵥ μ - R)
    {F : X n → ℝ} (hF : Pol F) (m : ℝ → ℝ)
    (hm : 0 < c → ∀ u g' Z', IsG g' Z' (μ - (u^2 / c * d) • C *ᵥ w) (C - (u^2 / c) • vecMulVec (C *ᵥ w) (C *ᵥ w)) → ∫ x, F x * g' x = Z' * m u) :
    ∫ x, (√(r2 w R x))⁻¹ * (F x * g x) = Z * (2 / (√π * √c)) * ∫ u in (0:ℝ)..1, m u * rexp (-(d^2 / c) * u^2) := by
  have c0 : 0 < c := by simpa [hc] using h.pd.dotProduct_mulVec_pos hw
  simp only [coul_pt]
  --> ⊢ ∫ (x : X n), 2 / √π * ∫ (t : ℝ) in Set.Ioi 0, F x * g x * rexp (-r2 w R x * t ^ 2) = …
  rw [integral_const_mul, ← integral_integral_swap (f := fun (t : ℝ) (x : X n) => F x * g x * rexp (-r2 w R x * t ^ 2)) (coul_prod hw R (hF.dec h.dec))]
  --> ⊢ 2 / √π * ∫ (x : ℝ) in Set.Ioi 0, ∫ (y : X n), F y * g y * rexp (-r2 w R y * x ^ 2) = …
  have s0 := sqrt_pos.2 c0
  --> s0 : 0 < √c
  have s2 := sq_sqrt c0.le
  --> s2 : √c ^ 2 = c
  have pos : ∀ u ∈ Set.Ioo (0:ℝ) 1, 0 < 1 - u^2 := fun u hu => by nlinarith [hu.1, hu.2]
  set φ : ℝ → ℝ := fun u => u / √(1 - u^2) / √c with hφ
  have q : ∀ u ∈ Set.Ioo (0:ℝ) 1, φ u ^ 2 = u^2 / (1 - u^2) / c := fun u hu => by
    --> u : ℝ;  hu : u ∈ Set.Ioo 0 1  ⊢ φ u ^ 2 = u ^ 2 / (1 - u ^ 2) / c
    simp only [hφ, div_pow, s2, sq_sqrt (pos u hu).le]
  have q1 : ∀ u ∈ Set.Ioo (0:ℝ) 1, 1 + φ u ^ 2 * c = (1 - u^2)⁻¹ := fun u hu => by
    --> u : ℝ;  hu : u ∈ Set.Ioo 0 1  ⊢ 1 + φ u ^ 2 * c = (1 - u ^ 2)⁻¹
    have := pos u hu; rw [q u hu]; field_simp; /-> this : 0 < 1 - u ^ 2  ⊢ 1 - u ^ 2 + u ^ 2 = 1 -/ ring
  have im : φ '' Set.Ioo 0 1 = Set.Ioi 0 := by
    ext t; constructor
    --> t : ℝ  ⊢ t ∈ φ '' Set.Ioo 0 1 → t ∈ Set.Ioi 0
    · rintro ⟨u, hu, rfl⟩; have := pos u hu; have := hu.1; simp only [hφ, Set.mem_Ioi]; /-> u : ℝ;  hu : u ∈ Set.Ioo 0 1;  this✝ : 0 < 1 - u ^ 2;  this : 0 < u  ⊢ 0 < u / √(1 - u ^ 2) / √c -/ positivity
    --> t : ℝ  ⊢ t ∈ Set.Ioi 0 → t ∈ φ '' Set.Ioo 0 1
    · intro (ht : 0 < t)
      --> ht : 0 < t
      have e := sq_sqrt (show 0 ≤ 1 + (t * √c)^2 by positivity)
      --> e : √(1 + (t * √c) ^ 2) ^ 2 = 1 + (t * √c) ^ 2
      have p : 0 < √(1 + (t * √c)^2) := by positivity
      refine ⟨t * √c / √(1 + (t * √c)^2), ⟨by positivity, (div_lt_one p).2 (lt_sqrt_of_sq_lt (by linarith))⟩, ?_⟩
      --> ⊢ φ (t * √c / √(1 + (t * √c) ^ 2)) = t
      generalize √(1 + (t * √c)^2) = y at *
      --> y : ℝ;  e : y ^ 2 = 1 + (t * √c) ^ 2;  p : 0 < y  ⊢ φ (t * √c / y) = t
      have : 1 - (t * √c / y)^2 = (1/y)^2 := by field_simp; /-> ⊢ y ^ 2 - t ^ 2 * √c ^ 2 = 1 -/ linarith
      simp only [hφ, this]; rw [sqrt_sq (by positivity)]; /-> ⊢ t * √c / y / (1 / y) / √c = t -/ field_simp
  rw [← im, integral_image_eq_integral_abs_deriv_smul (f' := fun u => 1 / √(1 - u^2)^3 / √c) measurableSet_Ioo,
    intervalIntegral.integral_of_le zero_le_one, integral_Ioc_eq_integral_Ioo, ← integral_const_mul, ← integral_const_mul]
  --> ⊢ ∫ (a : ℝ) in Set.Ioo 0 1, 2 / √π * |1 / √(1 - a ^ 2) ^ 3 / √c| • ∫ (y : X n), F y * g y * rexp (-r2 w R y * φ a ^ 2) = ∫ (a : ℝ) in Set.Ioo 0 1, Z * (2 / (√π * √c)) * (m a * rexp (-(d ^ 2 / c) * a ^ 2)) ∂volume
  · refine setIntegral_congr_fun measurableSet_Ioo fun u hu => ?_
    --> u : ℝ;  hu : u ∈ Set.Ioo 0 1
    --> ⊢ 2 / √π * |1 / √(1 - u ^ 2) ^ 3 / √c| • ∫ (y : X n), F y * g y * rexp (-r2 w R y * φ u ^ 2) = Z * (2 / (√π * √c)) * (m u * rexp (-(d ^ 2 / c) * u ^ 2))
    have p := pos u hu
    --> p : 0 < 1 - u ^ 2
    have U := h.upd w R hc hd (sq_nonneg (φ u))
    --> U : IsG (fun x => g x * rexp (-r2 w R x * φ u ^ 2)) (Z / √(1 + φ u ^ 2 * c) ^ 3 * rexp (-(φ u ^ 2 / (1 + φ u ^ 2 * c)) * d ^ 2)) (μ - (φ u ^ 2 / (1 + φ u ^ 2 * c) * d) • C *ᵥ w) (C - (φ u ^ 2 / (1 + φ u ^ 2 * c)) • vecMulVec (C *ᵥ w) (C *ᵥ w))
    rw [q1 u hu, show φ u ^ 2 / (1 - u^2)⁻¹ = u^2 / c by rw [q u hu]; field_simp] at U
    --> U : IsG … (Z / √(1 - u ^ 2)⁻¹ ^ 3 * rexp (-(u ^ 2 / c) * d ^ 2)) (μ - (u ^ 2 / c * d) • C *ᵥ w) (C - (u ^ 2 / c) • vecMulVec (C *ᵥ w) (C *ᵥ w))
    simp only [mul_assoc (F _), hm c0 u _ _ U, smul_eq_mul, sqrt_inv]
    --> ⊢ 2 / √π * (|1 / √(1 - u ^ 2) ^ 3 / √c| * (Z / (√(1 - u ^ 2))⁻¹ ^ 3 * rexp (-(u ^ 2 / c) * d ^ 2) * m u)) = …
    rw [abs_of_nonneg (by positivity), show -(u^2/c) * d^2 = -(d^2/c) * u^2 by ring]
    --> ⊢ 2 / √π * (1 / √(1 - u ^ 2) ^ 3 / √c * (Z / (√(1 - u ^ 2))⁻¹ ^ 3 * rexp (-(d ^ 2 / c) * u ^ 2) * m u)) = …
    have := sqrt_pos.2 p
    --> this : 0 < √(1 - u ^ 2)
    field_simp
  --> ⊢ ∀ x ∈ Set.Ioo 0 1, HasDerivWithinAt φ (1 / √(1 - x ^ 2) ^ 3 / √c) (Set.Ioo 0 1) x
  · intro u hu
    --> u : ℝ;  hu : u ∈ Set.Ioo 0 1  ⊢ HasDerivWithinAt φ (1 / √(1 - u ^ 2) ^ 3 / √c) (Set.Ioo 0 1) u
    have p := pos u hu
    --> p : 0 < 1 - u ^ 2
    have p2 := sqrt_pos.2 p
    --> p2 : 0 < √(1 - u ^ 2)
    refine ((((hasDerivAt_id' u).fun_div (((hasDerivAt_pow 2 u).const_sub 1).sqrt p.ne') p2.ne').div_const √c).congr_deriv ?_).hasDerivWithinAt
    --> ⊢ (1 * √(1 - u ^ 2) - u * (-(↑2 * u ^ (2 - 1)) / (2 * √(1 - u ^ 2)))) / √(1 - u ^ 2) ^ 2 / √c = 1 / √(1 - u ^ 2) ^ 3 / √c
    have e := sq_sqrt p.le
    --> e : √(1 - u ^ 2) ^ 2 = 1 - u ^ 2
    field_simp; norm_num; /-> ⊢ √(1 - u ^ 2) ^ 2 * 2 + u * 2 * u = 2 -/ linarith
  --> ⊢ Set.InjOn φ (Set.Ioo 0 1)
  · intro u hu v hv e
    --> u : ℝ;  hu : u ∈ Set.Ioo 0 1;  v : ℝ;  hv : v ∈ Set.Ioo 0 1;  e : φ u = φ v  ⊢ u = v
    have := q1 u hu
    --> this : 1 + φ u ^ 2 * c = (1 - u ^ 2)⁻¹
    rw [e, q1 v hv, _root_.inv_inj] at this
    --> this : 1 - v ^ 2 = 1 - u ^ 2
    nlinarith [hu.1, hv.1]

lemma hd_gs (hA : A.PosDef) (s) (v : X n) :
    HD (gs A s) (fun x => (-2 * ∑ k, ∑ i, v i k * lf (A i) (A i ⬝ᵥ s) k x) * gs A s x) v := by
  refine HD.exp fun x => ?_
  --> x : X n
  --> ⊢ HasDerivAt (fun t => -qf A s (x + t • v)) (-2 * ∑ k, ∑ i, (v i).ofLp k * lf (A i) (A i ⬝ᵥ s) k x) 0
  have : ∀ (t : ℝ) k, cx s (x + t • v) k = cx s x k + t • fun i => v i k := fun t k => by ext i; simp [cx]; /-> t : ℝ;  k : Fin 3;  i : Fin n  ⊢ (x i).ofLp k + t * (v i).ofLp k - s i * ez k = (x i).ofLp k - s i * ez k + t * (v i).ofLp k -/ ring
  simp only [qf, this, mulVec_add, mulVec_smul, dotProduct_add, add_dotProduct, dotProduct_smul, smul_dotProduct, smul_eq_mul]
  --> ⊢ HasDerivAt (fun t => -∑ x_1, (cx s x x_1 ⬝ᵥ A *ᵥ cx s x x_1 + t * (fun i => (v i).ofLp x_1) ⬝ᵥ A *ᵥ cx s x x_1 + t * ((cx s x x_1 ⬝ᵥ A *ᵥ fun i => (v i).ofLp x_1) + t * (fun i => (v i).ofLp x_1) ⬝ᵥ A *ᵥ fun i => (v i).ofLp x_1))) (-2 * ∑ x_1, ∑ x_2, (v x_2).ofLp x_1 * lf (A x_2) (A x_2 ⬝ᵥ s) x_1 x) 0
  refine (HasDerivAt.fun_sum fun k _ => ((hasDerivAt_mul_const _).const_add _).fun_add ((hasDerivAt_id' 0).fun_mul ((hasDerivAt_mul_const _).const_add _))).fun_neg.congr_deriv ?_
  --> ⊢ -∑ i, ((fun i_1 => (v i_1).ofLp i) ⬝ᵥ A *ᵥ cx s x i + (1 * ((cx s x i ⬝ᵥ A *ᵥ fun i_1 => (v i_1).ofLp i) + 0 * (fun i_1 => (v i_1).ofLp i) ⬝ᵥ A *ᵥ fun i_1 => (v i_1).ofLp i) + 0 * (fun i_1 => (v i_1).ofLp i) ⬝ᵥ A *ᵥ fun i_1 => (v i_1).ofLp i)) = -2 * …
  rw [mul_sum, ← sum_neg_distrib]
  --> ⊢ ∑ x_1, -((fun i => (v i).ofLp x_1) ⬝ᵥ A *ᵥ cx s x x_1 + (1 * ((cx s x x_1 ⬝ᵥ A *ᵥ fun i => (v i).ofLp x_1) + 0 * (fun i => (v i).ofLp x_1) ⬝ᵥ A *ᵥ fun i => (v i).ofLp x_1) + 0 * (fun i => (v i).ofLp x_1) ⬝ᵥ A *ᵥ fun i => (v i).ofLp x_1)) = ∑ i, -2 * ∑ x_1, (v x_1).ofLp i * lf (A x_1) (A x_1 ⬝ᵥ s) i x
  refine sum_congr rfl fun k _ => ?_
  --> k : Fin 3;  x✝ : k ∈ univ
  --> ⊢ -((fun i => (v i).ofLp k) ⬝ᵥ A *ᵥ cx s x k + (1 * ((cx s x k ⬝ᵥ A *ᵥ fun i => (v i).ofLp k) + 0 * (fun i => (v i).ofLp k) ⬝ᵥ A *ᵥ fun i => (v i).ofLp k) + 0 * (fun i => (v i).ofLp k) ⬝ᵥ A *ᵥ fun i => (v i).ofLp k)) = -2 * ∑ x_1, (v x_1).ofLp k * lf (A x_1) (A x_1 ⬝ᵥ s) k x
  rw [pd_sym hA (cx s x k)]
  --> ⊢ -(… + (1 * ((fun i => (v i).ofLp k) ⬝ᵥ A *ᵥ cx s x k + …) + …)) = …
  simp [lf_cx _ s, mulVec, dotProduct]; /-> ⊢ -∑ x_1, (v x_1).ofLp k * ∑ x_2, A x_1 x_2 * cx s x k x_2 + -∑ x_1, (v x_1).ofLp k * ∑ x_2, A x_1 x_2 * cx s x k x_2 = -(2 * ∑ x_1, (v x_1).ofLp k * ∑ i, A x_1 i * cx s x k i) -/ ring
lemma hd_gs_ev (hA : A.PosDef) (s i k) : HD (gs A s) (fun x => (-2 * lf (A i) (A i ⬝ᵥ s) k x) * gs A s x) (ev i k) :=
  (hd_gs hA s _).congr fun x => by simp [ev_apply]

lemma IsG.stein (h : IsG g Z μ C) (w : Fin n → ℝ) (k : Fin 3) {F F' : X n → ℂ} (hF : Pol F) (hF' : Pol F')
    (hd : HD F F' (trE fun l i => if l = k then (C *ᵥ w) i / 2 else 0)) :
    ∫ x, (lf w (w ⬝ᵥ μ) k x * F x) * g x = ∫ x, F' x * g x := by
  have dg := h.dec
  --> dg : Dec g
  have : HD g (fun x => - lf w (w ⬝ᵥ μ) k x * g x) (trE fun l i => if l = k then (C *ᵥ w) i / 2 else 0) := by
    obtain ⟨A, hA, hAC, rfl⟩ := h
    --> A : Mat n;  hA : PosDef A;  hAC : A * C = 1;  dg : Dec fun x => Z / nz A * gs A μ x
    --> ⊢ HD (fun x => Z / nz A * gs A μ x) (fun x => -lf w (w ⬝ᵥ μ) k x * (fun x => Z / nz A * gs A μ x) x) …
    refine ((hd_gs hA μ _).cmul _).congr fun x => ?_
    --> x : X n
    --> ⊢ Z / nz A * ((-2 * ∑ k_1, ∑ i, (trE (fun l i => if l = k then (C *ᵥ w) i / 2 else 0) i).ofLp k_1 * lf (A i) (A i ⬝ᵥ μ) k_1 x) * gs A μ x) = …
    have e : ∑ i, (C *ᵥ w) i * (A i ⬝ᵥ cx μ x k) = w ⬝ᵥ cx μ x k := by
      refine (pd_sym hA _ _).trans ?_
      --> ⊢ cx μ x k ⬝ᵥ A *ᵥ C *ᵥ w = w ⬝ᵥ cx μ x k
      rw [mulVec_mulVec, hAC, one_mulVec, dotProduct_comm]
    simp [lf_cx _ μ, div_mul_eq_mul_div, ← sum_div, e]; /-> ⊢ Z * (2 * (w ⬝ᵥ cx μ x k / 2) * gs A μ x) / nz A = w ⬝ᵥ cx μ x k * (Z * gs A μ x / nz A) -/ ring
  rw [ibp hF hF' dg.ofReal ((pol_lf _ _ _).neg.dec dg).ofReal hd this.ofReal, ← integral_neg]
  --> ⊢ ∫ (x : X n), ↑(lf w (w ⬝ᵥ μ) k x) * F x * ↑(g x) = ∫ (a : X n), -(F a * ↑(-lf w (w ⬝ᵥ μ) k a * g a))
  congr 1; ext x; push_cast; /-> x : X n  ⊢ ↑(lf w (w ⬝ᵥ μ) k x) * F x * ↑(g x) = -(F x * (-↑(lf w (w ⬝ᵥ μ) k x) * ↑(g x))) -/ ring
end

section
variable {n : ℕ}
def Nice (f : X n → ℝ) : Prop := Dec f ∧ ∀ v, ∃ g, Dec g ∧ HD f g v
def NS (n : ℕ) : Submodule ℝ (X n → ℝ) where
  carrier := {f | Nice f}
  zero_mem' := ⟨Dec.zero, fun v => ⟨_, Dec.zero, HD.const 0⟩⟩
  add_mem' := fun {f g} hf hg => ⟨hf.1.add hg.1, fun v => by
    --> ⊢ ∃ g_1, Dec g_1 ∧ HD (f + g) g_1 v
    obtain ⟨f', a, b⟩ := hf.2 v; obtain ⟨g', c, d⟩ := hg.2 v; /-> f' : X n → ℝ;  a : Dec f';  b : HD f f' v;  g' : X n → ℝ;  c : Dec g';  d : HD g g' v -/ exact ⟨_, a.add c, b.add d⟩⟩
  smul_mem' := fun c f hf => ⟨hf.1.cmul c, fun v => by obtain ⟨f', a, b⟩ := hf.2 v; /-> f' : X n → ℝ;  a : Dec f';  b : HD f f' v  ⊢ ∃ g, Dec g ∧ HD (c • f) g v -/ exact ⟨_, a.cmul c, b.cmul c⟩⟩
def Fn (n : ℕ) : Type := NS n
instance : AddCommGroup (Fn n) := inferInstanceAs (AddCommGroup (NS n))
instance : Module ℝ (Fn n) := inferInstanceAs (Module ℝ (NS n))
@[coe] def Fn.fn (f : Fn n) : X n → ℝ := f.1
instance : CoeFun (Fn n) (fun _ => X n → ℝ) := ⟨Fn.fn⟩
def Fn.mk (f : X n → ℝ) (h : Nice f) : Fn n := ⟨f, h⟩
@[simp] lemma Fn.mk_apply (f : X n → ℝ) (h) : (Fn.mk f h).fn = f := rfl
@[ext] lemma Fn.ext {f g : Fn n} (h : ∀ x, f x = g x) : f = g := Subtype.ext (funext h)
@[simp] lemma Fn.add_apply (f g : Fn n) (x) : (f + g) x = f x + g x := rfl
@[simp] lemma Fn.sub_apply (f g : Fn n) (x) : (f - g) x = f x - g x := rfl
@[simp] lemma Fn.neg_apply (f : Fn n) (x) : (-f) x = - f x := rfl
@[simp] lemma Fn.zero_apply (x) : (0 : Fn n) x = 0 := rfl
@[simp] lemma Fn.smul_apply (c : ℝ) (f : Fn n) (x) : (c • f) x = c * f x := rfl
@[simp] lemma Fn.sum_apply {ι : Type} (s : Finset ι) (f : ι → Fn n) (x) : (∑ i ∈ s, f i) x = ∑ i ∈ s, f i x := by
  classical
  induction s using Finset.induction <;> simp [*]
lemma Fn.nice (f : Fn n) : Nice f := f.2
lemma Fn.dec (f : Fn n) : Dec f.fn := f.2.1
def Fn.d (f : Fn n) (v : X n) : X n → ℝ := (f.nice.2 v).choose
lemma Fn.ddec (f : Fn n) (v) : Dec (f.d v) := (f.nice.2 v).choose_spec.1
lemma Fn.hd (f : Fn n) (v) : HD f.fn (f.d v) v := (f.nice.2 v).choose_spec.2
lemma Fn.d_eq {f : Fn n} {g v} (h : HD f.fn g v) (x) : f.d v x = g x := (f.hd v x).unique (h x)
@[simp] lemma Fn.d_add (f g : Fn n) (v x) : (f + g).d v x = f.d v x + g.d v x := Fn.d_eq (f := f + g) ((f.hd v).add (g.hd v)) x
@[simp] lemma Fn.d_smul (c : ℝ) (f : Fn n) (v x) : (c • f).d v x = c * f.d v x := Fn.d_eq (f := c • f) ((f.hd v).cmul c) x

abbrev BF (n : ℕ) := Fn n →ₗ[ℝ] Fn n →ₗ[ℝ] ℝ
def mkB (W : X n → ℝ) (hW : Wt W) (L : Fn n → X n → ℝ) (hd : ∀ f, Dec (L f)) (ha : ∀ f g x, L (f + g) x = L f x + L g x)
    (hs : ∀ (c : ℝ) f x, L (c • f) x = c * L f x) : BF n :=
  LinearMap.mk₂ ℝ (fun f g => ∫ x, W x * (L f x * L g x))
    (fun f f' g => by simp only [ha, add_mul, mul_add]; /-> ⊢ ∫ (x : X n), W x * (L f x * L g x) + W x * (L f' x * L g x) = (∫ (x : X n), W x * (L f x * L g x)) + ∫ (x : X n), W x * (L f' x * L g x) -/ exact integral_add (hW _ ((hd _).mul (hd _))) (hW _ ((hd _).mul (hd _))))
    (fun c f g => by simp only [hs, smul_eq_mul, ← integral_const_mul]; congr; ext; /-> x✝ : X n  ⊢ W x✝ * (c * L f x✝ * L g x✝) = c * (W x✝ * (L f x✝ * L g x✝)) -/ ring)
    (fun f f' g => by simp only [ha, add_mul, mul_add]; /-> ⊢ ∫ (x : X n), W x * (L f x * L f' x) + W x * (L f x * L g x) = (∫ (x : X n), W x * (L f x * L f' x)) + ∫ (x : X n), W x * (L f x * L g x) -/ exact integral_add (hW _ ((hd _).mul (hd _))) (hW _ ((hd _).mul (hd _))))
    (fun c f g => by simp only [hs, smul_eq_mul, ← integral_const_mul]; congr; ext; /-> x✝ : X n  ⊢ W x✝ * (L f x✝ * (c * L g x✝)) = c * (W x✝ * (L f x✝ * L g x✝)) -/ ring)
def fw (W : X n → ℝ) (hW : Wt W) : BF n := mkB W hW Fn.fn Fn.dec (by simp) (by simp)
def ip : BF n := fw (fun _ => 1) (Pol.const 1).wt
def cv (w : Fin n → ℝ) (R : ℝ) : BF n := fw _ (wt_coul w R)
def cr (w : Fin n → ℝ) (R : ℝ) : BF n := fw _ (pol_r2 w R).sqrt.wt
def kd (v : X n) : BF n := mkB (fun _ => 1) (Pol.const 1).wt (fun f => f.d v) (fun f => f.ddec v) (by simp) (by simp)
def kin (i : Fin n) : BF n := (1/2 : ℝ) • ∑ k, kd (ev i k)
lemma ip_def (f g : Fn n) : ip f g = ∫ x, f x * g x := by simp [ip, fw, mkB]
lemma cv_def (w R) (f g : Fn n) : cv w R f g = ∫ x, (√(r2 w R x))⁻¹ * (f x * g x) := rfl
lemma cr_def (w R) (f g : Fn n) : cr w R f g = ∫ x, √(r2 w R x) * (f x * g x) := rfl
lemma kd_def (v) (f g : Fn n) : kd v f g = ∫ x, f.d v x * g.d v x := by simp [kd, mkB]
lemma kin_def (i) (f g : Fn n) : kin i f g = 1/2 * ∑ k, kd (ev i k) f g := by simp [kin]
lemma ip_comm (f g : Fn n) : ip f g = ip g f := by simp [ip_def, mul_comm]
lemma cv_comm (w R) (f g : Fn n) : cv w R f g = cv w R g f := by simp only [cv_def, mul_comm (f _)]
lemma cr_comm (w R) (f g : Fn n) : cr w R f g = cr w R g f := by simp only [cr_def, mul_comm (f _)]
lemma kin_comm (i) (f g : Fn n) : kin i f g = kin i g f := by simp only [kin_def, kd_def, mul_comm (f.d _ _)]
lemma ip_nn (f : Fn n) : 0 ≤ ip f f := by rw [ip_def]; /-> ⊢ 0 ≤ ∫ (x : X n), ↑f x * ↑f x -/ exact integral_nonneg fun x => mul_self_nonneg _
lemma cv_nn (w R) (f : Fn n) : 0 ≤ cv w R f f := integral_nonneg fun x => mul_nonneg (by positivity) (mul_self_nonneg _)
lemma kin_nn (i) (f : Fn n) : 0 ≤ kin i f f := by simp only [kin_def, kd_def, ← sq]; /-> ⊢ 0 ≤ 1 / 2 * ∑ x, ∫ (x_1 : X n), f.d (ev i x) x_1 ^ 2 -/ positivity

lemma ae_lf {w : Fin n → ℝ} (hw : w ≠ 0) (R) {k : Fin 3} (hk : k ≠ 2) : ∀ᵐ x : X n, lf w R k x ≠ 0 := by
  let L : X n →ₗ[ℝ] ℝ := ⟨⟨lf w 0 k, fun x y => by simp [lf, mul_add, sum_add_distrib]⟩, fun c x => by simp [lf, mul_sum, mul_left_comm]⟩
  have := Measure.addHaar_submodule volume (LinearMap.ker L) (fun h => hw (funext fun i => by
    --> h : L.ker = ⊤;  i : Fin n  ⊢ w i = 0 i
    have : ev i k ∈ LinearMap.ker L := h ▸ trivial
    simpa [L, lf_ev] using this))
  --> this : volume ↑L.ker = 0
  filter_upwards [measure_eq_zero_iff_ae_notMem.1 this] with x hx
  --> x : X n;  hx : x ∉ ↑L.ker
  simpa [L, lf, ez, hk] using hx
lemma r2_pos {w : Fin n → ℝ} {R k x} (h : lf w R k x ≠ 0) : 0 < r2 w R x :=
  sum_pos' (fun _ _ => by positivity) ⟨k, mem_univ _, by positivity⟩
lemma bazley {w : Fin n → ℝ} (hw : w ≠ 0) (R) (f g : Fn n) : 2 * ip f g - cr w R f f ≤ cv w R g g := by
  have i1 := (f.dec.mul g.dec).int.const_mul 2
  --> i1 : Integrable (fun x => 2 * (↑f x * ↑g x)) volume
  have i2 := (pol_r2 w R).sqrt.wt _ (f.dec.mul f.dec)
  --> i2 : Integrable (fun x => √(r2 w R x) * (↑f x * ↑f x)) volume
  rw [ip_def, cr_def, cv_def, ← integral_const_mul, ← integral_sub i1 i2]
  --> ⊢ ∫ (a : X n), 2 * (↑f a * ↑g a) - √(r2 w R a) * (↑f a * ↑f a) ≤ ∫ (x : X n), (√(r2 w R x))⁻¹ * (↑g x * ↑g x)
  refine integral_mono_ae (i1.sub i2) (wt_coul w R _ (g.dec.mul g.dec)) ?_
  --> ⊢ (fun a => 2 * (↑f a * ↑g a) - √(r2 w R a) * (↑f a * ↑f a)) ≤ᵐ[volume] fun x => (√(r2 w R x))⁻¹ * (↑g x * ↑g x)
  filter_upwards [ae_lf hw R (k := 0) (by decide)] with x hx
  --> x : X n;  hx : lf w R 0 x ≠ 0
  --> ⊢ 2 * (↑f x * ↑g x) - √(r2 w R x) * (↑f x * ↑f x) ≤ (√(r2 w R x))⁻¹ * (↑g x * ↑g x)
  have := sqrt_pos.2 (r2_pos hx)
  --> this : 0 < √(r2 w R x)
  rw [le_inv_mul_iff₀ this]; /-> ⊢ √(r2 w R x) * (2 * (↑f x * ↑g x) - √(r2 w R x) * (↑f x * ↑f x)) ≤ ↑g x * ↑g x -/ nlinarith [sq_nonneg (g x - √(r2 w R x) * f x)]

def un (i : Fin n) : Fin n → ℝ := Pi.single i 1
lemma un_ne (i : Fin n) : un i ≠ 0 := by simp [un]
def RR (a : ℕ) : ℝ := if a = 0 then -1.292 else if a = 1 then 0.843 else if a = 2 then 3.079 else if a = 3 then -4.462 else 4.866
def ZZ (a : ℕ) : ℝ := if a = 0 then 4 else if a = 1 then 2 else 1
def vn (Z : ℕ → ℝ) (i : Fin n) : BF n := ∑ a ∈ range 5, Z a • cv (un i) (RR a)
def op (θ c : ℝ) (Z : ℕ → ℝ) (i : Fin n) : BF n := θ • kin i + c • ip - vn Z i
lemma vn_def (Z i) (f g : Fn n) : vn Z i f g = ∑ a ∈ range 5, Z a * cv (un i) (RR a) f g := by simp [vn]
lemma op_def (θ c Z i) (f g : Fn n) : op θ c Z i f g = θ * kin i f g + c * ip f g - vn Z i f g := by simp [op]
lemma vn_comm (Z i) (f g : Fn n) : vn Z i f g = vn Z i g f := by simp only [vn_def, cv_comm _ _ f]
lemma op_comm (θ c Z i) (f g : Fn n) : op θ c Z i f g = op θ c Z i g f := by rw [op_def, op_def, kin_comm, ip_comm, vn_comm]
lemma ZZ_pos (a) : 0 < ZZ a := by unfold ZZ; split_ifs <;> norm_num
lemma vn_nn (i) (f : Fn n) : 0 ≤ vn ZZ i f f := by rw [vn_def]; /-> ⊢ 0 ≤ ∑ a ∈ range 5, ZZ a * ((cv (un i) (RR a)) f) f -/ exact sum_nonneg fun a _ => mul_nonneg (ZZ_pos a).le (cv_nn _ _ _)

lemma Dec.perm {f : X n → ℝ} (h : Dec f) (σ : Equiv.Perm (Fin n)) : Dec (fun x : X n => f (x ∘ σ)) := by
  obtain ⟨hc, a, ha, C, h0, hC⟩ := h
  --> hc : Continuous f;  a : ℝ;  ha : a > 0;  C : ℝ;  h0 : 0 ≤ C
  --> hC : ∀ (x : X n), ‖f x‖ ≤ C * rexp (-a * sq2 x)
  refine ⟨hc.comp (continuous_pi fun i => continuous_apply _), a, ha, C, h0, fun x => (hC _).trans_eq ?_⟩
  --> x : X n  ⊢ C * rexp (-a * sq2 (x ∘ ⇑σ)) = C * rexp (-a * sq2 x)
  congr 3; /-> ⊢ sq2 (x ∘ ⇑σ) = sq2 x -/ exact Equiv.sum_comp σ (fun i => ∑ k, x i k ^ 2)
def pm (σ : Equiv.Perm (Fin n)) : Fn n →ₗ[ℝ] Fn n where
  toFun f := Fn.mk (fun x => f (x ∘ σ)) ⟨f.dec.perm σ, fun v => ⟨_, (f.ddec (v ∘ σ)).perm σ, fun x => f.hd (v ∘ σ) (x ∘ σ)⟩⟩
  map_add' _ _ := rfl
  map_smul' _ _ := rfl
@[simp] lemma pm_apply (σ) (f : Fn n) (x) : pm σ f x = f (x ∘ σ) := rfl
lemma pm_d (σ) (f : Fn n) (v x) : (pm σ f).d v x = f.d (v ∘ σ) (x ∘ σ) :=
  Fn.d_eq (f := pm σ f) (g := fun x => f.d (v ∘ σ) (x ∘ σ)) (fun x => f.hd (v ∘ σ) (x ∘ σ)) x
lemma pm_pm (σ τ) (f : Fn n) : pm σ (pm τ f) = pm (σ * τ) f := rfl
lemma int_perm (σ : Equiv.Perm (Fin n)) (f : X n → ℝ) : ∫ x : X n, f (x ∘ σ) = ∫ x, f x := by
  rw [← (volume_measurePreserving_piCongrLeft (fun _ : Fin n => Space) σ).symm.integral_comp' f]; rfl
lemma ip_pm (σ) (f g : Fn n) : ip (pm σ f) (pm σ g) = ip f g := by
  rw [ip_def, ip_def]; /-> ⊢ ∫ (x : X n), ↑((pm σ) f) x * ↑((pm σ) g) x = ∫ (x : X n), ↑f x * ↑g x -/ exact int_perm σ (fun x => f x * g x)
lemma r2_perm (σ : Equiv.Perm (Fin n)) (w : Fin n → ℝ) (R) (x : X n) : r2 (w ∘ σ) R (x ∘ σ) = r2 w R x := by
  refine sum_congr rfl fun k _ => ?_
  --> k : Fin 3;  x✝ : k ∈ univ  ⊢ lf (w ∘ ⇑σ) R k (x ∘ ⇑σ) ^ 2 = lf w R k x ^ 2
  unfold lf; congr 2; /-> ⊢ ∑ i, (w ∘ ⇑σ) i * ((x ∘ ⇑σ) i).ofLp k = ∑ i, w i * (x i).ofLp k -/ exact Equiv.sum_comp σ (fun i => w i * x i k)
lemma cv_pm (σ) (w R) (f g : Fn n) : cv w R (pm σ f) (pm σ g) = cv (w ∘ σ) R f g := by
  rw [cv_def, cv_def, ← int_perm σ (fun x => _ * (f x * g x))]; /-> ⊢ ∫ (x : X n), (√(r2 w R x))⁻¹ * (↑((pm σ) f) x * ↑((pm σ) g) x) = ∫ (x : X n), (√(r2 (w ∘ ⇑σ) R (x ∘ ⇑σ)))⁻¹ * (↑f (x ∘ ⇑σ) * ↑g (x ∘ ⇑σ)) -/ simp only [r2_perm, pm_apply]
lemma cr_pm (σ) (w R) (f g : Fn n) : cr w R (pm σ f) (pm σ g) = cr (w ∘ σ) R f g := by
  rw [cr_def, cr_def, ← int_perm σ (fun x => _ * (f x * g x))]; /-> ⊢ ∫ (x : X n), √(r2 w R x) * (↑((pm σ) f) x * ↑((pm σ) g) x) = ∫ (x : X n), √(r2 (w ∘ ⇑σ) R (x ∘ ⇑σ)) * (↑f (x ∘ ⇑σ) * ↑g (x ∘ ⇑σ)) -/ simp only [r2_perm, pm_apply]
lemma un_perm (σ : Equiv.Perm (Fin n)) (i) : un (σ i) ∘ σ = un i := by ext j; /-> j : Fin n  ⊢ (un (σ i) ∘ ⇑σ) j = un i j -/ simp [un, Pi.single_apply]
lemma kin_pm (σ : Equiv.Perm (Fin n)) (i) (f g : Fn n) : kin (σ i) (pm σ f) (pm σ g) = kin i f g := by
  have : ∀ k, ev (σ i) k ∘ σ = ev i k := fun k => by ext j l; /-> k : Fin 3;  j : Fin n;  l : Fin 3  ⊢ ((ev (σ i) k ∘ ⇑σ) j).ofLp l = (ev i k j).ofLp l -/ simp [ev_apply]
  simp only [kin_def, kd_def, pm_d, this]; congr; ext k; /-> k : Fin 3  ⊢ ∫ (x : X n), f.d (ev i k) (x ∘ ⇑σ) * g.d (ev i k) (x ∘ ⇑σ) = ∫ (x : X n), f.d (ev i k) x * g.d (ev i k) x -/ exact int_perm σ (fun x => f.d _ x * g.d _ x)
lemma vn_pm (σ : Equiv.Perm (Fin n)) (Z i) (f g : Fn n) : vn Z (σ i) (pm σ f) (pm σ g) = vn Z i f g := by
  simp only [vn_def, cv_pm, un_perm]
lemma op_pm (σ : Equiv.Perm (Fin n)) (θ c Z i) (f g : Fn n) : op θ c Z (σ i) (pm σ f) (pm σ g) = op θ c Z i f g := by
  simp only [op_def, kin_pm, ip_pm, vn_pm]

def jn (u : X 1) (y : X n) : X (n+1) := Fin.cons (u 0) y
def jE (n : ℕ) : X 1 × X n ≃ᵐ X (n+1) :=
  ((MeasurableEquiv.funUnique (Fin 1) Space).prodCongr (MeasurableEquiv.refl _)).trans (MeasurableEquiv.piFinSuccAbove (fun _ => Space) 0).symm
lemma jE_apply (p : X 1 × X n) : jE n p = jn p.1 p.2 := by
  simp [jE, jn, MeasurableEquiv.piFinSuccAbove_symm_apply, Fin.insertNthEquiv]; /-> ⊢ (((MeasurableEquiv.funUnique (Fin 1) Space).prodCongr (MeasurableEquiv.refl (X n))) p).1 = p.1 0 ∧ (((MeasurableEquiv.funUnique (Fin 1) Space).prodCongr (MeasurableEquiv.refl (X n))) p).2 = p.2 -/ exact ⟨rfl, rfl⟩
lemma jE_mp (n) : MeasurePreserving (jE n) (volume.prod volume) volume :=
  ((volume_preserving_piFinSuccAbove (fun _ : Fin (n+1) => Space) 0).symm _).comp ((volume_preserving_funUnique (Fin 1) Space).prod (MeasurePreserving.id volume))
lemma jn_int {f : X (n+1) → ℝ} (h : Integrable f) : Integrable (fun p : X 1 × X n => f (jn p.1 p.2)) (volume.prod volume) := by
  simpa only [Function.comp_def, jE_apply] using ((jE_mp n).integrable_comp_emb (jE n).measurableEmbedding).2 h
lemma int_jn0 (f : X (n+1) → ℝ) : ∫ x, f x = ∫ p : X 1 × X n, f (jn p.1 p.2) ∂(volume.prod volume) := by
  simp only [← (jE_mp n).integral_comp' f, jE_apply]
lemma int_jn {f : X (n+1) → ℝ} (h : Integrable f) : ∫ x, f x = ∫ y, ∫ u, f (jn u y) := by
  rw [int_jn0, integral_prod_symm _ (jn_int h)]
lemma sq2_jn (u) (y : X n) : sq2 (jn u y) = sq2 u + sq2 y := by simp [sq2, jn, Fin.sum_univ_succ (n := n)]
@[fun_prop] lemma jn_cont {α : Type} [TopologicalSpace α] {u : α → X 1} {y : α → X n} (hu : Continuous u) (hy : Continuous y) : Continuous fun a => jn (u a) (y a) := by
  unfold jn; /-> ⊢ Continuous[inst✝, _] fun a => Fin.cons (u a 0) (y a) -/ fun_prop
lemma Dec.bd {f : X (n+1) → ℝ} (h : Dec f) : ∃ a > 0, ∃ C, 0 ≤ C ∧ ∀ u y, ‖f (jn u y)‖ ≤ rexp (-a * sq2 u) * (C * rexp (-a * sq2 y)) := by
  obtain ⟨hc, a, ha, C, h0, hC⟩ := h
  --> hc : Continuous f;  a : ℝ;  ha : a > 0;  C : ℝ;  h0 : 0 ≤ C
  --> hC : ∀ (x : X (n + 1)), ‖f x‖ ≤ C * rexp (-a * sq2 x)
  exact ⟨a, ha, C, h0, fun u y => (hC _).trans_eq (by rw [sq2_jn, mul_add, exp_add]; /-> u : X 1;  y : X n  ⊢ C * (rexp (-a * sq2 u) * rexp (-a * sq2 y)) = rexp (-a * sq2 u) * (C * rexp (-a * sq2 y)) -/ ring)⟩
lemma gauss_le {a : ℝ} (ha : 0 < a) (x : X n) : rexp (-a * sq2 x) ≤ 1 := exp_le_one_iff.2 (by nlinarith [sq2_nonneg x])
lemma Dec.sl {f : X (n+1) → ℝ} (h : Dec f) (y) : Dec fun u => f (jn u y) := by
  obtain ⟨a, ha, C, h0, hC⟩ := h.bd
  --> a : ℝ;  ha : a > 0;  C : ℝ;  h0 : 0 ≤ C
  --> hC : ∀ (u : X 1) (y : X n), ‖f (jn u y)‖ ≤ rexp (-a * sq2 u) * (C * rexp (-a * sq2 y))
  exact ⟨h.1.comp (by fun_prop), a, ha, C * rexp (-a * sq2 y), by positivity, fun u => (hC u y).trans_eq (mul_comm _ _)⟩
lemma Dec.l2 {f : X n → ℝ} (h : Dec f) : MemLp f 2 :=
  (memLp_two_iff_integrable_sq h.1.aestronglyMeasurable).2 (by simpa only [sq] using (h.mul h).int)
abbrev H1 := Lp ℝ 2 (volume : Measure (X 1))
lemma H1.int (e : H1) {f : X 1 → ℝ} (h : Dec f) : Integrable fun u => e u * f u := (Lp.memLp e).integrable_mul h.l2
def ct (e : H1) (f : X (n+1) → ℝ) (y : X n) : ℝ := ∫ u, e u * f (jn u y)
lemma Dec.dom {f : X (n+1) → ℝ} (h : Dec f) (e : H1) : ∃ a > 0, ∃ b : X 1 → ℝ, Integrable b ∧ (∀ u, 0 ≤ b u) ∧
    (∀ u y, ‖e u * f (jn u y)‖ ≤ b u * rexp (-a * sq2 y)) ∧ ∀ u y, ‖e u * f (jn u y)‖ ≤ b u := by
  obtain ⟨a, ha, C, h0, hC⟩ := h.bd
  --> a : ℝ;  ha : a > 0;  C : ℝ;  h0 : 0 ≤ C
  --> hC : ∀ (u : X 1) (y : X n), ‖f (jn u y)‖ ≤ rexp (-a * sq2 u) * (C * rexp (-a * sq2 y))
  have : ∀ u y, ‖e u * f (jn u y)‖ ≤ ‖e u * rexp (-a * sq2 u)‖ * C * rexp (-a * sq2 y) := fun u y => by
    --> u : X 1;  y : X n  ⊢ ‖↑↑e u * f (jn u y)‖ ≤ ‖↑↑e u * rexp (-a * sq2 u)‖ * C * rexp (-a * sq2 y)
    rw [norm_mul, norm_mul, Real.norm_of_nonneg (exp_pos _).le, mul_assoc, mul_assoc]; gcongr; /-> ⊢ ‖f (jn u y)‖ ≤ rexp (-a * sq2 u) * (C * rexp (-a * sq2 y)) -/ exact hC u y
  exact ⟨a, ha, _, (H1.int e (dec_exp ha)).norm.mul_const C, fun u => by positivity, this, fun u y => (this u y).trans (mul_le_of_le_one_right (by positivity) (gauss_le ha y))⟩
lemma Dec.ct {f : X (n+1) → ℝ} (h : Dec f) (e : H1) : Dec (ct e f) := by
  obtain ⟨a, ha, b, hb, b0, h1, h2⟩ := h.dom e
  --> a : ℝ;  ha : a > 0;  b : X 1 → ℝ;  hb : Integrable b volume;  b0 : ∀ (u : X 1), 0 ≤ b u
  --> h1 : ∀ (u : X 1) (y : X n), ‖↑↑e u * f (jn u y)‖ ≤ b u * rexp (-a * sq2 y)
  --> h2 : ∀ (u : X 1) (y : X n), ‖↑↑e u * f (jn u y)‖ ≤ b u
  refine ⟨continuous_of_dominated (fun y => (H1.int e (h.sl y)).1) (fun y => .of_forall fun u => h2 u y) hb
    (.of_forall fun u => continuous_const.mul (h.1.comp (by fun_prop))), a, ha, ∫ u, b u, integral_nonneg b0, fun y => ?_⟩
  --> y : X n  ⊢ ‖S.ct e f y‖ ≤ (∫ (u : X 1), b u) * rexp (-a * sq2 y)
  rw [← integral_mul_const]; /-> ⊢ ‖S.ct e f y‖ ≤ ∫ (a_1 : X 1), b a_1 * rexp (-a * sq2 y) -/ exact norm_integral_le_of_norm_le (hb.mul_const _) (.of_forall fun u => h1 u y)
lemma ct_hd (e : H1) (f : Fn (n+1)) (v : X n) : HD (ct e f) (ct e (f.d (jn 0 v))) v := fun y => by
  --> ⊢ HasDerivAt (fun t => ct e (↑f) (y + t • v)) (ct e (f.d (jn 0 v)) y) 0
  obtain ⟨a, ha, b, hb, b0, h1, h2⟩ := (f.ddec (jn 0 v)).dom e
  --> a : ℝ;  ha : a > 0;  b : X 1 → ℝ;  hb : Integrable b volume;  b0 : ∀ (u : X 1), 0 ≤ b u
  --> h1 : ∀ (u : X 1) (y : X n), ‖↑↑e u * f.d (jn 0 v) (jn u y)‖ ≤ b u * rexp (-a * sq2 y)
  --> h2 : ∀ (u : X 1) (y : X n), ‖↑↑e u * f.d (jn 0 v) (jn u y)‖ ≤ b u
  refine (hasDerivAt_integral_of_dominated_loc_of_deriv_le (F := fun (t : ℝ) u => e u * f (jn u (y + t • v)))
    (F' := fun (t : ℝ) u => e u * f.d (jn 0 v) (jn u (y + t • v))) (x₀ := 0) univ_mem (.of_forall fun t => (H1.int e (f.dec.sl _)).1)
    (H1.int e (f.dec.sl _)) (H1.int e ((f.ddec _).sl _)).1 (.of_forall fun u t _ => h2 _ _) hb (.of_forall fun u t _ => ?_)).2.congr_deriv (by simp [ct])
  --> u : X 1;  t : ℝ;  x✝ : t ∈ Set.univ
  --> ⊢ HasDerivAt (fun x => ↑↑e u * ↑f (jn u (y + x • v))) (↑↑e u * f.d (jn 0 v) (jn u (y + t • v))) t
  have : ∀ t : ℝ, jn u (y + t • v) = jn u y + t • jn 0 v := fun t => funext fun i => by
    --> x✝ : t✝ ∈ Set.univ;  i : Fin (n + 1)  ⊢ jn u (y + t • v) i = (jn u y + t • jn 0 v) i
    refine Fin.cases ?_ (fun j => ?_) i <;> simp [jn]
  simp only [this]
  --> ⊢ HasDerivAt (fun x => ↑↑e u * ↑f (jn u y + x • jn 0 v)) (↑↑e u * f.d (jn 0 v) (jn u y + t • jn 0 v)) t
  exact (hd_at (f.hd _ _)).const_mul _
def ctr (e : H1) : Fn (n+1) →ₗ[ℝ] Fn n where
  toFun f := Fn.mk (ct e f) ⟨f.dec.ct e, fun v => ⟨_, (f.ddec _).ct e, ct_hd e f v⟩⟩
  map_add' f g := Fn.ext fun y => by show ct e _ y = ct e f y + ct e g y; /-> ⊢ ct e (↑(f + g)) y = ct e (↑f) y + ct e (↑g) y -/ simpa [ct, mul_add] using integral_add (H1.int e (f.dec.sl y)) (H1.int e (g.dec.sl y))
  map_smul' c f := Fn.ext fun y => by show ct e _ y = c * ct e f y; /-> ⊢ ct e (↑(c • f)) y = c * ct e (↑f) y -/ simp [ct, mul_left_comm _ c, integral_const_mul]
lemma ctr_apply (e) (f : Fn (n+1)) (y) : ctr e f y = ct e f y := rfl
lemma ctr_d (e) (f : Fn (n+1)) (i k y) : (ctr e f).d (ev i k) y = ct e (f.d (ev i.succ k)) y := by
  rw [Fn.d_eq (f := ctr e f) (ct_hd e f _)]; congr 2
  --> ⊢ jn 0 (ev i k) = ev i.succ k
  ext j l; /-> j : Fin (n + 1);  l : Fin 3  ⊢ (jn 0 (ev i k) j).ofLp l = (ev i.succ k j).ofLp l -/ refine Fin.cases ?_ (fun j => ?_) j <;> simp [jn, ev_apply, (Fin.succ_ne_zero i).symm]

def Frame (e : ℕ → H1) : Prop := ∀ f : H1, HasSum (fun p => inner ℝ (e p) f ^ 2) (‖f‖^2)
def toH : Fn 1 →ₗ[ℝ] H1 where
  toFun f := f.dec.l2.toLp _
  map_add' _ _ := rfl
  map_smul' _ _ := rfl
lemma inner_toLp (e : H1) {f : X 1 → ℝ} (h : MemLp f 2) : inner ℝ e (h.toLp f) = ∫ u, e u * f u := by
  rw [L2.inner_def]; refine integral_congr_ae ?_
  --> ⊢ (fun a => inner ℝ (↑↑e a) (↑↑(MemLp.toLp f h) a)) =ᵐ[volume] fun u => ↑↑e u * f u
  filter_upwards [h.coeFn_toLp] with u hu; /-> u : X 1;  hu : ↑↑(MemLp.toLp f h) u = f u  ⊢ inner ℝ (↑↑e u) (↑↑(MemLp.toLp f h) u) = ↑↑e u * f u -/ simp [hu, mul_comm]
lemma inner_toLp2 {f g : X 1 → ℝ} (hf : MemLp f 2) (h : MemLp g 2) : inner ℝ (hf.toLp f) (h.toLp g) = ∫ u, f u * g u := by
  rw [inner_toLp]; refine integral_congr_ae ?_
  --> ⊢ (fun u => ↑↑(MemLp.toLp f hf) u * g u) =ᵐ[volume] fun u => f u * g u
  filter_upwards [hf.coeFn_toLp] with u hu; /-> u : X 1;  hu : ↑↑(MemLp.toLp f hf) u = f u  ⊢ ↑↑(MemLp.toLp f hf) u * g u = f u * g u -/ rw [hu]
lemma inner_toH (f g : Fn 1) : inner ℝ (toH f) (toH g) = ip f g := by rw [ip_def]; /-> ⊢ inner ℝ (toH f) (toH g) = ∫ (x : X 1), ↑f x * ↑g x -/ exact inner_toLp2 f.dec.l2 g.dec.l2
variable {e : ℕ → H1}
lemma Frame.one (h : Frame e) {f : X 1 → ℝ} (hf : Dec f) : HasSum (fun p => (∫ u, e p u * f u)^2) (∫ u, f u ^ 2) := by
  have := h (hf.l2.toLp _)
  --> this : HasSum (fun p => inner ℝ (e p) (MemLp.toLp f ⋯) ^ 2) (‖MemLp.toLp f ⋯‖ ^ 2)
  rw [← real_inner_self_eq_norm_sq, inner_toLp2] at this
  --> this : HasSum (fun p => inner ℝ (e p) (MemLp.toLp f ⋯) ^ 2) (∫ (u : X 1), f u * f u)
  simpa only [inner_toLp, sq] using this
lemma Frame.wt (h : Frame e) {W : X n → ℝ} (h0 : ∀ y, 0 ≤ W y) (hW : Wt W) {W' : X (n+1) → ℝ} (hW' : Wt W') (hj : ∀ u y, W' (jn u y) = W y)
    {f : X (n+1) → ℝ} (hf : Dec f) : HasSum (fun p => ∫ y, W y * (ct (e p) f y * ct (e p) f y)) (∫ x, W' x * (f x * f x)) := by
  have I := hW' _ (hf.mul hf)
  --> I : Integrable (fun x => W' x * (f x * f x)) volume
  have hs : ∀ y, HasSum (fun p => W y * (ct (e p) f y * ct (e p) f y)) (∫ u, W' (jn u y) * (f (jn u y) * f (jn u y))) := fun y => by
    --> y : X n
    --> ⊢ HasSum (fun p => W y * (ct (e p) f y * ct (e p) f y)) (∫ (u : X 1), W' (jn u y) * (f (jn u y) * f (jn u y)))
    simpa only [hj, integral_const_mul, sq, ct] using (h.one (hf.sl y)).mul_left (W y)
  rw [int_jn I]
  --> ⊢ HasSum … (∫ (y : X n) (u : X 1), W' (jn u y) * (f (jn u y) * f (jn u y)))
  refine hasSum_integral_of_dominated_convergence (fun p y => W y * (ct (e p) f y * ct (e p) f y)) (fun p => (hW _ ((hf.ct _).mul (hf.ct _))).1)
    (fun p => .of_forall fun y => (Real.norm_of_nonneg (mul_nonneg (h0 y) (mul_self_nonneg _))).le) (.of_forall fun y => (hs y).summable) ?_ (.of_forall hs)
  --> ⊢ Integrable (fun a => ∑' (n_1 : ℕ), W a * (ct (e n_1) f a * ct (e n_1) f a)) volume
  simp only [(hs _).tsum_eq]; /-> ⊢ Integrable (fun a => ∫ (u : X 1), W' (jn u a) * (f (jn u a) * f (jn u a))) volume -/ exact (jn_int I).integral_prod_right
lemma Frame.sq (h : Frame e) {f : X (n+1) → ℝ} (hf : Dec f) : HasSum (fun p => ∫ y, ct (e p) f y * ct (e p) f y) (∫ x, f x * f x) := by
  simpa using h.wt (W := fun _ => 1) (W' := fun _ => 1) (fun _ => zero_le_one) (Pol.const 1).wt (Pol.const 1).wt (fun _ _ => rfl) hf
lemma Frame.ip (h : Frame e) (f : Fn (n+1)) : HasSum (fun p => ip (ctr (e p) f) (ctr (e p) f)) (ip f f) := by
  simp only [ip_def]; /-> ⊢ HasSum (fun p => ∫ (x : X n), ↑((ctr (e p)) f) x * ↑((ctr (e p)) f) x) (∫ (x : X (n + 1)), ↑f x * ↑f x) -/ exact h.sq f.dec
lemma Frame.cv (h : Frame e) (w : Fin n → ℝ) (R) (f : Fn (n+1)) : HasSum (fun p => cv w R (ctr (e p) f) (ctr (e p) f)) (cv (Fin.cons 0 w) R f f) :=
  h.wt (fun _ => by positivity) (wt_coul w R) (wt_coul _ R) (fun u y => by simp [r2, lf, jn, Fin.sum_univ_succ (n := n)]) f.dec
lemma Frame.kin (h : Frame e) (i : Fin n) (f : Fn (n+1)) : HasSum (fun p => kin i (ctr (e p) f) (ctr (e p) f)) (kin i.succ f f) := by
  simp only [kin_def, kd_def, ctr_d]; /-> ⊢ HasSum (fun p => 1 / 2 * ∑ x, ∫ (x_1 : X n), ct (e p) (f.d (ev i.succ x)) x_1 * ct (e p) (f.d (ev i.succ x)) x_1) (1 / 2 * ∑ x, ∫ (x_1 : X (n + 1)), f.d (ev i.succ x) x_1 * f.d (ev i.succ x) x_1) -/ exact (hasSum_sum fun k _ => h.sq (f.ddec _)).mul_left _
lemma Frame.vn (h : Frame e) (Z) (i : Fin n) (f : Fn (n+1)) : HasSum (fun p => vn Z i (ctr (e p) f) (ctr (e p) f)) (vn Z i.succ f f) := by
  have : un i.succ = Fin.cons 0 (un i) := by
    ext j; /-> j : Fin (n + 1)  ⊢ un i.succ j = Fin.cons 0 (un i) j -/ refine Fin.cases ?_ (fun j => ?_) j <;> simp [un, Pi.single_apply, (Fin.succ_ne_zero i).symm]
  simp only [vn_def, this]; /-> ⊢ HasSum (fun p => ∑ a ∈ range 5, Z a * ((S.cv (un i) (RR a)) ((ctr (e p)) f)) ((ctr (e p)) f)) (∑ x ∈ range 5, Z x * ((S.cv (Fin.cons 0 (un i)) (RR x)) f) f) -/ exact hasSum_sum fun k _ => (h.cv _ _ f).mul_left _

def Up (F : ℕ → ℝ) (A : ℝ) : Prop := (∀ N, 0 ≤ F N ∧ F N ≤ A) ∧ Tendsto F atTop (𝓝 A)
lemma Up.const {a : ℝ} (h : 0 ≤ a) : Up (fun _ => a) a := ⟨fun _ => ⟨h, le_rfl⟩, tendsto_const_nhds⟩
lemma Up.sum {F : ℕ → ℕ → ℝ} {a : ℕ → ℝ} {A : ℝ} (hs : HasSum a A) (h : ∀ p, Up (F p) (a p)) : Up (fun N => ∑ p ∈ range N, F p N) A := by
  have a0 : ∀ p, 0 ≤ a p := fun p => ((h p).1 0).1.trans ((h p).1 0).2
  refine ⟨fun N => ⟨sum_nonneg fun p _ => ((h p).1 N).1, (sum_le_sum fun p _ => ((h p).1 N).2).trans (sum_le_hasSum _ (fun p _ => a0 p) hs)⟩, ?_⟩
  --> ⊢ Tendsto (fun N => ∑ p ∈ range N, F p N) atTop (𝓝 A)
  have := tendsto_tsum_of_dominated_convergence (𝓕 := atTop) (f := fun N p => if p < N then F p N else 0) (g := a) hs.summable
    (fun p => (h p).2.congr' ((eventually_gt_atTop p).mono fun N hN => by simp [hN]))
    (.of_forall fun N p => by split_ifs; rw [Real.norm_of_nonneg ((h p).1 N).1]; exact ((h p).1 N).2; /-> N p : ℕ;  h✝ : ¬p < N  ⊢ ‖0‖ ≤ a p -/ simpa using a0 p)
  --> this : Tendsto (fun x => ∑' (k : ℕ), if k < x then F k x else 0) atTop (𝓝 (∑' (k : ℕ), a k))
  rw [hs.tsum_eq] at this
  --> this : Tendsto (fun x => ∑' (k : ℕ), if k < x then F k x else 0) atTop (𝓝 A)
  refine this.congr fun N => ?_
  --> N : ℕ  ⊢ (∑' (k : ℕ), if k < N then F k N else 0) = ∑ p ∈ range N, F p N
  rw [tsum_eq_sum (s := range N) (fun p hp => if_neg (by simpa using hp))]
  --> ⊢ (∑ b ∈ range N, if b < N then F b N else 0) = ∑ p ∈ range N, F p N
  exact sum_congr rfl fun p hp => if_pos (by simpa using hp)

lemma ct_comm (a b : H1) {f : X (n+2) → ℝ} (hf : Dec f) (y : X n) : ct a (ct b f) y = ct b (ct a fun x => f (x ∘ Equiv.swap 0 1)) y := by
  have e : ∀ u v, jn u (jn v y) ∘ Equiv.swap 0 1 = jn v (jn u y) := fun u v => funext fun i => by
    --> u v : X 1;  i : Fin (n + 1 + 1)  ⊢ (jn u (jn v y) ∘ ⇑(Equiv.swap 0 1)) i = jn v (jn u y) i
    refine Fin.cases ?_ (fun j => Fin.cases ?_ (fun k => ?_) j) i
    --> ⊢ (jn u (jn v y) ∘ ⇑(Equiv.swap 0 1)) 0 = jn v (jn u y) 0
    · simp [jn]
    --> j : Fin (n + 1)  ⊢ (jn u (jn v y) ∘ ⇑(Equiv.swap 0 1)) (Fin.succ 0) = jn v (jn u y) (Fin.succ 0)
    · simp [jn]
    --> j : Fin (n + 1);  k : Fin n
    --> ⊢ (jn u (jn v y) ∘ ⇑(Equiv.swap 0 1)) k.succ.succ = jn v (jn u y) k.succ.succ
    · rw [Function.comp_apply, Equiv.swap_apply_of_ne_of_ne (Fin.succ_ne_zero _) (Fin.succ_succ_ne_one _)]; /-> ⊢ jn u (jn v y) k.succ.succ = jn v (jn u y) k.succ.succ -/ simp [jn]
  simp only [ct, e, ← integral_const_mul]
  --> ⊢ ∫ (u : X 1) (a_1 : X 1), ↑↑a u * (↑↑b a_1 * f (jn a_1 (jn u y))) = ∫ (u : X 1) (a_1 : X 1), ↑↑b u * (↑↑a a_1 * f (jn u (jn a_1 y)))
  rw [integral_integral_swap]
  --> ⊢ ∫ (y_1 : X 1) (x : X 1), ↑↑a x * (↑↑b y_1 * f (jn y_1 (jn x y))) = …
  · simp only [mul_left_comm (a _)]
  --> ⊢ Integrable (Function.uncurry fun u a_1 => ↑↑a u * (↑↑b a_1 * f (jn a_1 (jn u y)))) (volume.prod volume)
  obtain ⟨hc, c, c0, C, h0, hC⟩ := hf
  --> hc : Continuous f;  c : ℝ;  c0 : c > 0;  C : ℝ;  h0 : 0 ≤ C
  --> hC : ∀ (x : X (n + 2)), ‖f x‖ ≤ C * rexp (-c * sq2 x)
  refine (((H1.int a (dec_exp c0)).mul_prod (H1.int b (dec_exp c0))).norm.mul_const (C * rexp (-c * sq2 y))).mono'
    ((Lp.aestronglyMeasurable a).comp_fst.mul ((Lp.aestronglyMeasurable b).comp_snd.mul (hc.comp (by fun_prop)).aestronglyMeasurable)) (.of_forall fun p => ?_)
  --> p : X 1 × X 1
  --> ⊢ ‖Function.uncurry (fun u a_1 => …) p‖ ≤ ‖↑↑a p.1 * rexp (-c * sq2 p.1) * (↑↑b p.2 * rexp (-c * sq2 p.2))‖ * (C * rexp (-c * sq2 y))
  simp only [Function.uncurry, norm_mul, Real.norm_of_nonneg (exp_pos _).le]
  --> ⊢ ‖↑↑a p.1‖ * (‖↑↑b p.2‖ * ‖f (jn p.2 (jn p.1 y))‖) ≤ ‖↑↑a p.1‖ * rexp (-c * sq2 p.1) * (‖↑↑b p.2‖ * rexp (-c * sq2 p.2)) * (C * rexp (-c * sq2 y))
  grw [hC]; simp only [sq2_jn, mul_add, exp_add]; /-> ⊢ ‖↑↑a p.1‖ * (‖↑↑b p.2‖ * (C * (rexp (-c * sq2 p.2) * (rexp (-c * sq2 p.1) * rexp (-c * sq2 y))))) ≤ … -/ exact le_of_eq (by ring)

lemma frame0 : ∃ e, Frame e := by
  obtain ⟨w, b, -⟩ := exists_hilbertBasis ℝ H1
  --> w : Set ↥H1;  b : HilbertBasis ↑w ℝ ↥H1
  have : Fact ((2 : ENNReal) ≠ ⊤) := ⟨by simp⟩
  have : Countable w := by
    refine Pairwise.countable_of_isOpen_disjoint (s := fun i => Metric.ball (b i) (1/2)) (fun i j h => Metric.ball_disjoint_ball ?_) (fun _ => Metric.isOpen_ball) (fun _ => by simp)
    --> i j : ↑w;  h : i ≠ j  ⊢ 1 / 2 + 1 / 2 ≤ dist (b i) (b j)
    have := norm_sub_sq_real (b i) (b j)
    --> this : ‖b i - b j‖ ^ 2 = ‖b i‖ ^ 2 - 2 * inner ℝ (b i) (b j) + ‖b j‖ ^ 2
    rw [b.orthonormal.1, b.orthonormal.1, b.orthonormal.2 h] at this
    --> this : ‖b i - b j‖ ^ 2 = 1 ^ 2 - 2 * 0 + 1 ^ 2
    rw [dist_eq_norm]; /-> ⊢ 1 / 2 + 1 / 2 ≤ ‖b i - b j‖ -/ nlinarith [norm_nonneg (b i - b j)]
  obtain ⟨j, hj⟩ := exists_injective_nat w
  --> j : ↑w → ℕ;  hj : Function.Injective j
  refine ⟨Function.extend j b 0, fun f => (hj.hasSum_iff fun p hp => ?_).1 ?_⟩
  --> f : ↥H1;  p : ℕ;  hp : p ∉ Set.range j  ⊢ inner ℝ (Function.extend j (⇑b) 0 p) f ^ 2 = 0
  · rw [Function.extend_apply' _ _ _ hp]; /-> ⊢ inner ℝ (0 p) f ^ 2 = 0 -/ simp
  --> f : ↥H1  ⊢ HasSum ((fun p => inner ℝ (Function.extend j (⇑b) 0 p) f ^ 2) ∘ j) (‖f‖ ^ 2)
  · simpa only [Function.comp_def, hj.extend_apply, real_inner_self_eq_norm_sq, real_inner_comm f, sq] using b.hasSum_inner_mul_inner f f

open Matrix in
lemma frame1 {H1 : Type} [NormedAddCommGroup H1] [InnerProductSpace ℝ H1] (e : ℕ → H1) (he : ∀ f : H1, HasSum (fun p => inner ℝ (e p) f ^ 2) (‖f‖^2))
    (M : ℕ) (P : ℕ → H1) (h : ∀ f : H1, ∑ p ∈ range M, inner ℝ (P p) f ^ 2 ≤ ‖f‖^2) :
    ∃ e : ℕ → H1, (∀ f : H1, HasSum (fun p => inner ℝ (e p) f ^ 2) (‖f‖^2)) ∧ ∀ p < M, e p = P p := by
  let K := Submodule.span ℝ (P '' ↑(range M))
  have : FiniteDimensional ℝ K := FiniteDimensional.span_of_finite ℝ ((range M).finite_toSet.image P)
  let o := stdOrthonormalBasis ℝ K
  let G : Mat (Module.finrank ℝ K) := 1 - ∑ p ∈ range M, vecMulVec (fun i => inner ℝ (P p) (o i).1) (fun i => inner ℝ (P p) (o i).1)
  have hG : ∀ f : K, (fun i => inner ℝ (o i) f) ⬝ᵥ G *ᵥ (fun i => inner ℝ (o i) f) = ‖f.1‖^2 - ∑ p ∈ range M, inner ℝ (P p) f.1 ^ 2 := fun f => by
    --> f : ↥K
    --> ⊢ ((fun i => inner ℝ (o i) f) ⬝ᵥ G *ᵥ fun i => inner ℝ (o i) f) = ‖↑f‖ ^ 2 - ∑ p ∈ range M, inner ℝ (P p) ↑f ^ 2
    have h1 : ∀ u : H1, (fun i => inner ℝ u (o i).1) ⬝ᵥ (fun i => inner ℝ (o i) f) = inner ℝ u f.1 := fun u => by
      --> u : H1  ⊢ ((fun i => inner ℝ u ↑(o i)) ⬝ᵥ fun i => inner ℝ (o i) f) = inner ℝ u ↑f
      conv_rhs => rw [← o.sum_repr' f]
      --> ⊢ ((fun i => inner ℝ u ↑(o i)) ⬝ᵥ fun i => inner ℝ (o i) f) = inner ℝ u ↑(∑ i, inner ℝ (o i) f • o i)
      simp only [Submodule.coe_sum, Submodule.coe_smul, inner_sum, inner_smul_right, dotProduct]
      --> ⊢ ∑ x, inner ℝ u ↑(o x) * inner ℝ (o x) f = ∑ x, inner ℝ (o x) f * inner ℝ u ↑(o x)
      exact sum_congr rfl fun _ _ => mul_comm _ _
    simp only [G, sub_mulVec, one_mulVec, dotProduct_sub, sum_mulVec, dotProduct_sum, vecMulVec_mulVec, dotProduct_smul, h1]
    --> ⊢ ((fun i => inner ℝ (o i) f) ⬝ᵥ fun i => inner ℝ (o i) f) - ∑ x ∈ range M, MulOpposite.op (inner ℝ (P x) ↑f) • ((fun i => inner ℝ (o i) f) ⬝ᵥ fun i => inner ℝ (P x) ↑(o i)) = …
    congr 1
    --> ⊢ ((fun i => inner ℝ (o i) f) ⬝ᵥ fun i => inner ℝ (o i) f) = ‖↑f‖ ^ 2
    · rw [← real_inner_self_eq_norm_sq, ← h1]; congr; ext i; /-> i : Fin (Module.finrank ℝ ↥K)  ⊢ inner ℝ (o i) f = inner ℝ ↑f ↑(o i) -/ exact real_inner_comm _ _
    --> ⊢ … = ∑ p ∈ range M, inner ℝ (P p) ↑f ^ 2
    · refine sum_congr rfl fun p _ => ?_
      --> p : ℕ;  x✝ : p ∈ range M
      --> ⊢ MulOpposite.op (inner ℝ (P p) ↑f) • ((fun i => inner ℝ (o i) f) ⬝ᵥ fun i => inner ℝ (P p) ↑(o i)) = inner ℝ (P p) ↑f ^ 2
      rw [dotProduct_comm, h1]; /-> ⊢ MulOpposite.op (inner ℝ (P p) ↑f) • inner ℝ (P p) ↑f = inner ℝ (P p) ↑f ^ 2 -/ simp [sq]
  obtain ⟨B, hB⟩ := psd_fac (A := G) (PosSemidef.of_dotProduct_mulVec_nonneg (by simp [IsHermitian, G, transpose_sum]) fun x => by
    --> x : Fin (Module.finrank ℝ ↥K) → ℝ  ⊢ 0 ≤ star x ⬝ᵥ G *ᵥ x
    have := hG (∑ i, x i • o i)
    --> this : ((fun i => inner ℝ (o i) (∑ i, x i • o i)) ⬝ᵥ G *ᵥ fun i => inner ℝ (o i) (∑ i, x i • o i)) = ‖↑(∑ i, x i • o i)‖ ^ 2 - ∑ p ∈ range M, inner ℝ (P p) ↑(∑ i, x i • o i) ^ 2
    simp only [o.orthonormal.inner_right_fintype] at this
    --> this : ((fun i => x i) ⬝ᵥ G *ᵥ fun i => x i) = …
    rw [star_trivial, this]; /-> ⊢ 0 ≤ ‖↑(∑ i, x i • o i)‖ ^ 2 - ∑ p ∈ range M, inner ℝ (P p) ↑(∑ i, x i • o i) ^ 2 -/ exact sub_nonneg.2 (h _))
  --> B : Mat (Module.finrank ℝ ↥K);  hB : G = Bᵀ * B
  have app : ∀ (M : ℕ) (P e : ℕ → H1) (S : H1 → ℝ), (∀ f, HasSum (fun p => inner ℝ (e p) f ^ 2) (S f)) →
      ∀ f, HasSum (fun p => inner ℝ (if p < M then P p else e (p - M)) f ^ 2) (S f + ∑ p ∈ range M, inner ℝ (P p) f ^ 2) := fun M P e S h f => by
    --> he : ∀ (f : H1), HasSum (fun p => inner ℝ (e✝ p) f ^ 2) (‖f‖ ^ 2)
    --> h✝ : ∀ (f : H1), ∑ p ∈ range M✝, inner ℝ (P✝ p) f ^ 2 ≤ ‖f‖ ^ 2
    --> hG : ∀ (f : ↥K), … = ‖↑f‖ ^ 2 - ∑ p ∈ range M✝, inner ℝ (P✝ p) ↑f ^ 2;  S : H1 → ℝ
    --> h : ∀ (f : H1), HasSum (fun p => inner ℝ (e p) f ^ 2) (S f);  f : H1
    --> ⊢ HasSum (fun p => inner ℝ (if p < M then P p else e (p - M)) f ^ 2) (S f + ∑ p ∈ range M, inner ℝ (P p) f ^ 2)
    rw [← hasSum_nat_add_iff' M, sum_congr rfl (g := fun p => inner ℝ (P p) f ^ 2) (f := fun p => inner ℝ (if p < M then P p else e (p - M)) f ^ 2) (fun p hp => by rw [if_pos (mem_range.1 hp)])]
    --> ⊢ HasSum (fun n => inner ℝ (if n + M < M then P (n + M) else e (n + M - M)) f ^ 2) (S f + ∑ p ∈ range M, inner ℝ (P p) f ^ 2 - ∑ p ∈ range M, inner ℝ (P p) f ^ 2)
    simpa using h f
  have h1 : ∀ f, HasSum (fun p => inner ℝ (Kᗮ.starProjection (e p)) f ^ 2) (‖Kᗮ.starProjection f‖^2) := fun f => by
    --> f : H1  ⊢ HasSum (fun p => inner ℝ (Kᗮ.starProjection (e p)) f ^ 2) (‖Kᗮ.starProjection f‖ ^ 2)
    simp only [Submodule.inner_starProjection_left_eq_right]; /-> ⊢ HasSum (fun p => inner ℝ (e p) (Kᗮ.starProjection f) ^ 2) (‖Kᗮ.starProjection f‖ ^ 2) -/ exact he _
  have h2 := app M P _ _ (app (Module.finrank ℝ K) (fun p => if h : p < Module.finrank ℝ K then ∑ j, B ⟨p, h⟩ j • (o j).1 else 0) _ _ h1)
  refine ⟨_, fun f => (show ∀ {F : ℕ → ℝ} {a b : ℝ}, HasSum F a → a = b → HasSum F b from fun h e => e ▸ h) (h2 f) ?_, fun p hp => if_pos hp⟩
  --> f : H1
  --> ⊢ ‖Kᗮ.starProjection f‖ ^ 2 + ∑ p ∈ range (Module.finrank ℝ ↥K), inner ℝ (if h : p < Module.finrank ℝ ↥K then ∑ j, B ⟨p, h⟩ j • ↑(o j) else 0) f ^ 2 + ∑ p ∈ range M, inner ℝ (P p) f ^ 2 = ‖f‖ ^ 2
  have pr : ∀ u ∈ K, inner ℝ u (K.starProjection f) = inner ℝ u f := fun u hu => by
    --> u : H1;  hu : u ∈ K  ⊢ inner ℝ u (K.starProjection f) = inner ℝ u f
    rw [← Submodule.inner_starProjection_left_eq_right, Submodule.starProjection_eq_self_iff.2 hu]
  have h3 := hG ⟨K.starProjection f, by simp⟩
  --> h3 : ((fun i => inner ℝ (o i) ⟨K.starProjection f, ⋯⟩) ⬝ᵥ G *ᵥ fun i => inner ℝ (o i) ⟨K.starProjection f, ⋯⟩) = ‖↑⟨K.starProjection f, ⋯⟩‖ ^ 2 - ∑ p ∈ range M, inner ℝ (P p) ↑⟨K.starProjection f, ⋯⟩ ^ 2
  rw [hB, fac_q, sum_congr (s₁ := range M) rfl fun p hp => by rw [pr (P p) (Submodule.subset_span ⟨p, hp, rfl⟩)]] at h3
  --> h3 : ∑ i, (B *ᵥ …) i ^ 2 = ‖↑⟨K.starProjection f, ⋯⟩‖ ^ 2 - ∑ p ∈ range M, inner ℝ (P p) f ^ 2
  simp only [mulVec, dotProduct, Submodule.coe_inner, pr _ (o _).2] at h3
  --> h3 : ∑ x, (∑ x_1, B x x_1 * inner ℝ (↑(o x_1)) f) ^ 2 = ‖K.starProjection f‖ ^ 2 - ∑ p ∈ range M, inner ℝ (P p) f ^ 2
  rw [Submodule.norm_sq_eq_add_norm_sq_starProjection f K, sum_range (n := Module.finrank ℝ K)]
  --> ⊢ ‖Kᗮ.starProjection f‖ ^ 2 + ∑ i, inner ℝ (if h : ↑i < Module.finrank ℝ ↥K then ∑ j, B ⟨↑i, h⟩ j • ↑(o j) else 0) f ^ 2 + ∑ p ∈ range M, inner ℝ (P p) f ^ 2 = ‖K.starProjection f‖ ^ 2 + ‖Kᗮ.starProjection f‖ ^ 2
  simp only [Fin.is_lt, dite_true, sum_inner, real_inner_smul_left, Fin.eta]
  --> ⊢ ‖Kᗮ.starProjection f‖ ^ 2 + ∑ x, (∑ x_1, B x x_1 * inner ℝ (↑(o x_1)) f) ^ 2 + ∑ p ∈ range M, inner ℝ (P p) f ^ 2 = …
  linarith
end

section
abbrev Pair := (X 1 → ℝ) × (Fin 3 → X 1 → ℝ)
section
variable (R κ : ℝ)
def yy (k : Fin 3) (x : X 1) : ℝ := lf (un 0) R k x
def rr (x : X 1) : ℝ := √(r2 (un 0) R x)
@[fun_prop] lemma yy_cont (k) : Continuous (yy R k) := (pol_lf _ _ _).1
@[fun_prop] lemma rr_cont : Continuous (rr R) := (pol_r2 _ _).1.sqrt
lemma rr_nn (x) : 0 ≤ rr R x := sqrt_nonneg _
lemma rr_sq (x) : rr R x ^ 2 = yy R 0 x ^ 2 + yy R 1 x ^ 2 + yy R 2 x ^ 2 := by
  rw [rr, sq_sqrt (r2_nonneg _ _ _), r2, Fin.sum_univ_three]; /-> ⊢ lf (un 0) R 0 x ^ 2 + lf (un 0) R 1 x ^ 2 + lf (un 0) R 2 x ^ 2 = yy R 0 x ^ 2 + yy R 1 x ^ 2 + yy R 2 x ^ 2 -/ rfl
lemma yy_le (k x) : |yy R k x| ≤ rr R x :=
  abs_le_sqrt (single_le_sum (f := fun k => yy R k x ^ 2) (fun _ _ => by positivity) (mem_univ k))
lemma rr_ae : ∀ᵐ x, 0 < rr R x := (ae_lf (un_ne 0) R (k := 0) (by decide)).mono fun x h => sqrt_pos.2 (r2_pos h)
lemma rad_int {a : ℝ} (ha : 0 < a) (m : ℕ) : Integrable fun x => (rr R x)⁻¹ * (rr R x ^ m * rexp (-a * rr R x)) := by
  have h1 : Integrable fun v : Space => ‖v‖⁻¹ * (‖v‖ ^ m * rexp (-a * ‖v‖)) := by
    rw [integrable_fun_norm_addHaar volume (f := fun r : ℝ => r⁻¹ * (r ^ m * rexp (-a * r)))]
    --> ⊢ IntegrableOn (fun y => y ^ (Module.finrank ℝ Space - 1) • (y⁻¹ * (y ^ m * rexp (-a * y)))) (Set.Ioi 0) volume
    refine (integrableOn_rpow_mul_exp_neg_mul_rpow (s := (m+1 : ℕ)) (p := 1) (by linarith [Nat.cast_nonneg (α := ℝ) (m+1)]) (by norm_num) ha).congr_fun (fun r (hr : 0 < r) => ?_) measurableSet_Ioi
    --> r : ℝ;  hr : 0 < r
    --> ⊢ (fun x => x ^ ↑(m + 1) * rexp (-a * x ^ 1)) r = r ^ (Module.finrank ℝ Space - 1) • (r⁻¹ * (r ^ m * rexp (-a * r)))
    simp only [rpow_natCast]; simp; field_simp; /-> ⊢ r ^ (m + 1) = r * r ^ m -/ ring
  have := ((volume_preserving_funUnique (Fin 1) Space).integrable_comp_emb (MeasurableEquiv.measurableEmbedding _)).2 (h1.comp_sub_right (WithLp.toLp 2 fun k => R * ez k))
  --> this : Integrable ((fun t => ‖t - WithLp.toLp 2 fun k => R * ez k‖⁻¹ * (‖t - WithLp.toLp 2 fun k => R * ez k‖ ^ m * rexp (-a * ‖t - WithLp.toLp 2 fun k => R * ez k‖))) ∘ ⇑(MeasurableEquiv.funUnique (Fin 1) Space)) volume
  convert this with x
  --> x : X 1
  --> ⊢ … = ((fun t => ‖t - WithLp.toLp 2 fun k => R * ez k‖⁻¹ * (‖t - WithLp.toLp 2 fun k => R * ez k‖ ^ m * rexp (-a * ‖t - WithLp.toLp 2 fun k => R * ez k‖))) ∘ ⇑(MeasurableEquiv.funUnique (Fin 1) Space)) x
  have : rr R x = ‖x 0 - WithLp.toLp 2 fun k => R * ez k‖ := by simp [rr, r2, lf, un, EuclideanSpace.norm_eq]
  rw [this]; /-> ⊢ ‖x 0 - WithLp.toLp 2 fun k => R * ez k‖⁻¹ * (‖x 0 - WithLp.toLp 2 fun k => R * ez k‖ ^ m * rexp (-a * ‖x 0 - WithLp.toLp 2 fun k => R * ez k‖)) = … -/ rfl

def sl (a b c e : ℕ) (x : X 1) : ℝ := yy R 0 x ^ a * yy R 1 x ^ b * yy R 2 x ^ c * rr R x ^ e * rexp (-κ * rr R x)
def slm (a b c e : ℕ) (k : Fin 3) (x : X 1) : ℝ := if k = 0 then a * sl R κ (a-1) b c e x else if k = 1 then b * sl R κ a (b-1) c e x else c * sl R κ a b (c-1) e x
def slr (a b c e : ℕ) (x : X 1) : ℝ := e * sl R κ a b c (e-1) x - κ * sl R κ a b c e x
def sld (a b c e : ℕ) (k : Fin 3) (x : X 1) : ℝ := slm R κ a b c e k x + yy R k x / rr R x * slr R κ a b c e x
def HD' (f g : X 1 → ℝ) (k : Fin 3) : Prop := ∀ x, 0 < rr R x → HasDerivAt (fun t : ℝ => f (x + t • ev 0 k)) (g x) 0
lemma hd_yy (l k) : HD (yy R l) (fun _ => if l = k then 1 else 0) (ev 0 k) := (hd_lf _ _ _ _).congr fun _ => by simp [lf_ev, un]
lemma hd_rr (k) : HD' R (rr R) (fun x => yy R k x / rr R x) k := fun x hx => by
  --> ⊢ HasDerivAt (fun t => rr R (x + t • ev 0 k)) ((fun x => yy R k x / rr R x) x) 0
  refine ((HD.sum univ (fun l => (hd_yy R l k).pow 2) x).sqrt (by simpa [yy, r2] using (sqrt_pos.1 hx).ne')).congr_deriv ?_
  --> ⊢ (fun x => ∑ i, ↑2 * yy R i x ^ (2 - 1) * if i = k then 1 else 0) x / (2 * √((fun x => ∑ i, yy R i x ^ 2) (x + 0 • ev 0 k))) = (fun x => yy R k x / rr R x) x
  simp [rr, r2, yy]; /-> ⊢ 2 * lf (un 0) R k x / (2 * √(∑ x_1, lf (un 0) R x_1 x ^ 2)) = lf (un 0) R k x / √(∑ k, lf (un 0) R k x ^ 2) -/ ring
lemma hd_sl (a b c e k) : HD' R (sl R κ a b c e) (sld R κ a b c e k) k := fun x hx => by
  --> ⊢ HasDerivAt (fun t => sl R κ a b c e (x + t • ev 0 k)) (sld R κ a b c e k x) 0
  have h := hd_rr R k x hx
  --> h : HasDerivAt (fun t => rr R (x + t • ev 0 k)) ((fun x => yy R k x / rr R x) x) 0
  refine (((((((hd_yy R 0 k).pow a).mul ((hd_yy R 1 k).pow b)).mul ((hd_yy R 2 k).pow c)) x).fun_mul (h.fun_pow e)).fun_mul (h.const_mul (-κ)).exp).congr_deriv ?_
  fin_cases k <;> simp [sld, slm, slr, sl] <;> ring
def sldd (a b c e : ℕ) (k : Fin 3) (x : X 1) : ℝ :=
  (if k = 0 then a * sld R κ (a-1) b c e k x else if k = 1 then b * sld R κ a (b-1) c e k x else c * sld R κ a b (c-1) e k x)
   + yy R k x / rr R x * (e * sld R κ a b c (e-1) k x - κ * sld R κ a b c e k x)
def slde (a b c e : ℕ) (k : Fin 3) (x : X 1) : ℝ := slr R κ a b c e x - yy R k x / rr R x * (yy R k x / rr R x * slr R κ a b c e x)
lemma hd_sld (a b c e k) : HD' R (sld R κ a b c e k) (fun x => sldd R κ a b c e k x + (rr R x)⁻¹ * slde R κ a b c e k x) k := fun x hx => by
  --> ⊢ HasDerivAt (fun t => sld R κ a b c e k (x + t • ev 0 k)) ((fun x => sldd R κ a b c e k x + (rr R x)⁻¹ * slde R κ a b c e k x) x) 0
  have h := fun a b c e => hd_sl R κ a b c e k x hx
  --> h : ∀ (a b c e : ℕ), HasDerivAt (fun t => sl R κ a b c e (x + t • ev 0 k)) (sld R κ a b c e k x) 0
  have h1 : HasDerivAt (fun t : ℝ => slm R κ a b c e k (x + t • ev 0 k))
      (if k = 0 then a * sld R κ (a-1) b c e k x else if k = 1 then b * sld R κ a (b-1) c e k x else c * sld R κ a b (c-1) e k x) 0 := by
    unfold slm; /-> ⊢ HasDerivAt (fun t => if k = 0 then ↑a * sl R κ (a - 1) b c e (x + t • ev 0 k) else if k = 1 then ↑b * sl R κ a (b - 1) c e (x + t • ev 0 k) else ↑c * sl R κ a b (c - 1) e (x + t • ev 0 k)) … 0 -/ split_ifs <;> exact (h _ _ _ _).const_mul _
  refine (h1.fun_add (((hd_yy R k k x).fun_div (hd_rr R k x hx) (by simpa using hx.ne')).fun_mul (((h _ _ _ _).const_mul _).fun_sub ((h _ _ _ _).const_mul _)))).congr_deriv ?_
  simp only [zero_smul, add_zero, if_true, sldd, slde, slr]; field_simp; ring
def slow (a b c e : ℕ) (x : X 1) : ℝ := a * (a-1 : ℕ) * sl R κ (a-1-1) b c e x + b * (b-1 : ℕ) * sl R κ a (b-1-1) c e x + c * (c-1 : ℕ) * sl R κ a b (c-1-1) e x
lemma lap_sl (a b c e x) (he : e < 2) (hx : 0 < rr R x) : ∑ k, (sldd R κ a b c e k x + (rr R x)⁻¹ * slde R κ a b c e k x) =
    κ^2 * sl R κ a b c e x + (rr R x)⁻¹ * (slow R κ a b c (e+1) x + 2 * e * (a+b+c+1) * sl R κ a b c 0 x - 2 * κ * (a+b+c+e+1) * sl R κ a b c e x) := by
  have E : ∀ (a : ℕ) (y : ℝ), y * (a * y^(a-1)) = a * y^a := fun a y => by cases a <;> simp; /-> y : ℝ  ⊢ y * ((↑n✝ + 1) * y ^ n✝) = (↑n✝ + 1) * y ^ (n✝ + 1) -/ ring
  have h0 := E a (yy R 0 x); have h1 := E b (yy R 1 x); have h2 := E c (yy R 2 x)
  --> h0 : yy R 0 x * (↑a * yy R 0 x ^ (a - 1)) = ↑a * yy R 0 x ^ a
  --> h1 : yy R 1 x * (↑b * yy R 1 x ^ (b - 1)) = ↑b * yy R 1 x ^ b
  --> h2 : yy R 2 x * (↑c * yy R 2 x ^ (c - 1)) = ↑c * yy R 2 x ^ c
  have Eu : ∀ e, ∑ k, yy R k x * slm R κ a b c e k x = (a+b+c) * sl R κ a b c e x := fun e => by
    --> he : e✝ < 2  ⊢ ∑ k, yy R k x * slm R κ a b c e k x = (↑a + ↑b + ↑c) * sl R κ a b c e x
    simp [Fin.sum_univ_three, slm, sl]
    --> ⊢ yy R 0 x * (↑a * (yy R 0 x ^ (a - 1) * yy R 1 x ^ b * yy R 2 x ^ c * rr R x ^ e * rexp (-(κ * rr R x)))) + yy R 1 x * (↑b * (yy R 0 x ^ a * yy R 1 x ^ (b - 1) * yy R 2 x ^ c * rr R x ^ e * rexp (-(κ * rr R x)))) + yy R 2 x * (↑c * (yy R 0 x ^ a * yy R 1 x ^ b * yy R 2 x ^ (c - 1) * rr R x ^ e * rexp (-(κ * rr R x)))) = (↑a + ↑b + ↑c) * (yy R 0 x ^ a * yy R 1 x ^ b * yy R 2 x ^ c * rr R x ^ e * rexp (-(κ * rr R x)))
    linear_combination (rr R x ^ e * rexp (-(κ * rr R x))) * (h0 * yy R 1 x ^ b * yy R 2 x ^ c + h1 * yy R 0 x ^ a * yy R 2 x ^ c + h2 * yy R 1 x ^ b * yy R 0 x ^ a)
  have : ∑ k, (sldd R κ a b c e k x + (rr R x)⁻¹ * slde R κ a b c e k x) = slow R κ a b c e x
      + 2 / rr R x * (e * ∑ k, yy R k x * slm R κ a b c (e-1) k x - κ * ∑ k, yy R k x * slm R κ a b c e k x) + 3 / rr R x * slr R κ a b c e x
      + (yy R 0 x ^ 2 + yy R 1 x ^ 2 + yy R 2 x ^ 2) / rr R x ^ 2 * (e * slr R κ a b c (e-1) x - κ * slr R κ a b c e x - slr R κ a b c e x / rr R x) := by
    simp [Fin.sum_univ_three, sldd, slde, sld, slm, slr, slow]; ring
  rw [this, Eu, Eu, ← rr_sq]
  --> ⊢ slow R κ a b c e x + 2 / rr R x * (↑e * ((↑a + ↑b + ↑c) * sl R κ a b c (e - 1) x) - κ * ((↑a + ↑b + ↑c) * sl R κ a b c e x)) + 3 / rr R x * slr R κ a b c e x + rr R x ^ 2 / rr R x ^ 2 * (↑e * slr R κ a b c (e - 1) x - κ * slr R κ a b c e x - slr R κ a b c e x / rr R x) = …
  interval_cases e <;> simp [slow, slr, sl] <;> field_simp <;> ring

def Ok (f : X 1 → ℝ) : Prop := Measurable f ∧ MemLp f 2 ∧ MemLp (fun x => √(rr R x)⁻¹ * f x) 2
variable {R κ} {f g : X 1 → ℝ}
lemma Ok.add (hf : Ok R f) (hg : Ok R g) : Ok R fun x => f x + g x := ⟨hf.1.add hg.1, hf.2.1.add hg.2.1, by simp only [mul_add]; /-> ⊢ MemLp (fun x => √(rr R x)⁻¹ * f x + √(rr R x)⁻¹ * g x) 2 volume -/ exact hf.2.2.add hg.2.2⟩
lemma Ok.cmul (hf : Ok R f) (c : ℝ) : Ok R fun x => c * f x := ⟨hf.1.const_mul c, hf.2.1.const_mul c, by simp only [mul_left_comm _ c]; /-> ⊢ MemLp (fun x => c * (√(rr R x)⁻¹ * f x)) 2 volume -/ exact hf.2.2.const_mul c⟩
lemma Ok.sub (hf : Ok R f) (hg : Ok R g) : Ok R fun x => f x - g x := by simpa [sub_eq_add_neg] using hf.add (hg.cmul (-1))
lemma Ok.unit (hf : Ok R f) (k) : Ok R fun x => yy R k x / rr R x * f x := by
  have m := hf.1
  --> m : Measurable f
  have b : ∀ x z, ‖yy R k x / rr R x * z‖ ≤ ‖z‖ := fun x z => by
    --> x : X 1;  z : ℝ  ⊢ ‖yy R k x / rr R x * z‖ ≤ ‖z‖
    rw [norm_mul, norm_div]; /-> ⊢ ‖yy R k x‖ / ‖rr R x‖ * ‖z‖ ≤ ‖z‖ -/ exact mul_le_of_le_one_left (norm_nonneg _) (div_le_one_of_le₀ ((yy_le R k x).trans (le_abs_self _)) (norm_nonneg _))
  exact ⟨by fun_prop, hf.2.1.mono (Measurable.aestronglyMeasurable (by fun_prop)) (.of_forall fun x => b x _),
    hf.2.2.mono (Measurable.aestronglyMeasurable (by fun_prop)) (.of_forall fun x => by rw [mul_left_comm]; /-> x : X 1  ⊢ ‖yy R k x / rr R x * (√(rr R x)⁻¹ * f x)‖ ≤ ‖√(rr R x)⁻¹ * f x‖ -/ exact b x _)⟩
lemma wsq (x) (a b : ℝ) : √(rr R x)⁻¹ * a * (√(rr R x)⁻¹ * b) = (rr R x)⁻¹ * (a * b) := by
  rw [mul_mul_mul_comm, mul_self_sqrt (inv_nonneg.2 (rr_nn R x))]
lemma Ok.i1 (hf : Ok R f) (hg : Ok R g) : Integrable fun x => f x * g x := hf.2.1.integrable_mul hg.2.1
lemma Ok.i2 (hf : Ok R f) (hg : Ok R g) : Integrable fun x => (rr R x)⁻¹ * (f x * g x) := by
  simpa only [Pi.mul_def, wsq] using hf.2.2.integrable_mul hg.2.2
lemma ok_of (hc : Continuous f) (h1 : Integrable fun x => f x * f x) (h2 : Integrable fun x => (rr R x)⁻¹ * (f x * f x)) : Ok R f :=
  ⟨hc.measurable, (memLp_two_iff_integrable_sq hc.aestronglyMeasurable).2 (by simpa only [sq] using h1),
    (memLp_two_iff_integrable_sq (Measurable.aestronglyMeasurable (by fun_prop))).2 (by simpa only [sq, wsq] using h2)⟩
lemma Dec.ok (h : Dec f) : Ok R f := ok_of h.1 (h.mul h).int (wt_coul _ _ _ (h.mul h))
lemma ok_sl (hκ : 0 < κ) (a b c e) : Ok R (sl R κ a b c e) := by
  have hc : Continuous (sl R κ a b c e) := by unfold sl; /-> ⊢ Continuous fun x => yy R 0 x ^ a * yy R 1 x ^ b * yy R 2 x ^ c * rr R x ^ e * rexp (-κ * rr R x) -/ fun_prop
  have : ∀ j : ℕ, Integrable fun x => (rr R x)⁻¹ * (rr R x ^ j * (sl R κ a b c e x * sl R κ a b c e x)) := fun j => by
    --> j : ℕ
    --> ⊢ Integrable (fun x => (rr R x)⁻¹ * (rr R x ^ j * (sl R κ a b c e x * sl R κ a b c e x))) volume
    refine (rad_int R (add_pos hκ hκ) (j + 2*(a+b+c+e))).mono' (Measurable.aestronglyMeasurable (by fun_prop)) (.of_forall fun x => ?_)
    --> x : X 1  ⊢ ‖…‖ ≤ (rr R x)⁻¹ * (rr R x ^ (j + 2 * (a + b + c + e)) * rexp (-(κ + κ) * rr R x))
    have := rr_nn R x
    --> this : 0 ≤ rr R x
    simp only [sl, Real.norm_eq_abs, abs_mul, abs_pow, abs_inv, abs_exp, abs_of_nonneg this]
    --> ⊢ (rr R x)⁻¹ * (rr R x ^ j * (|yy R 0 x| ^ a * |yy R 1 x| ^ b * |yy R 2 x| ^ c * rr R x ^ e * rexp (-κ * rr R x) * (|yy R 0 x| ^ a * |yy R 1 x| ^ b * |yy R 2 x| ^ c * rr R x ^ e * rexp (-κ * rr R x)))) ≤ …
    rw [← sq]
    --> ⊢ (rr R x)⁻¹ * (rr R x ^ j * … ^ 2) ≤ …
    grw [yy_le R 0 x, yy_le R 1 x, yy_le R 2 x]
    --> ⊢ (rr R x)⁻¹ * (rr R x ^ j * (rr R x ^ a * rr R x ^ b * rr R x ^ c * rr R x ^ e * rexp (-κ * rr R x)) ^ 2) ≤ …
    rw [neg_add, add_mul, exp_add]; /-> ⊢ … ≤ (rr R x)⁻¹ * (rr R x ^ (j + 2 * (a + b + c + e)) * (rexp (-κ * rr R x) * rexp (-κ * rr R x))) -/ exact le_of_eq (by ring)
  exact ok_of hc ((this 1).congr ((rr_ae R).mono fun x hx => by simp [hx.ne'])) (by simpa using this 0)
lemma ok_slr (hκ : 0 < κ) (a b c e) : Ok R (slr R κ a b c e) := ((ok_sl hκ _ _ _ _).cmul _).sub ((ok_sl hκ _ _ _ _).cmul _)
lemma ok_sld (hκ : 0 < κ) (a b c e k) : Ok R (sld R κ a b c e k) :=
  Ok.add (by unfold slm; split_ifs <;> exact (ok_sl hκ _ _ _ _).cmul _) ((ok_slr hκ _ _ _ _).unit k)

def WS (R : ℝ) : Submodule ℝ Pair where
  carrier := {f | Ok R f.1 ∧ ∀ k, Ok R (f.2 k) ∧ HD' R f.1 (f.2 k) k}
  zero_mem' := ⟨Dec.zero.ok, fun k => ⟨Dec.zero.ok, fun x _ => hasDerivAt_const _ _⟩⟩
  add_mem' := fun {f g} hf hg => ⟨hf.1.add hg.1, fun k => ⟨(hf.2 k).1.add (hg.2 k).1, fun x hx => ((hf.2 k).2 x hx).add ((hg.2 k).2 x hx)⟩⟩
  smul_mem' := fun c f hf => ⟨hf.1.cmul c, fun k => ⟨(hf.2 k).1.cmul c, fun x hx => ((hf.2 k).2 x hx).const_mul c⟩⟩
def j0 : WS R →ₗ[ℝ] H1 := ⟨⟨fun f => f.2.1.2.1.toLp _, fun _ _ => rfl⟩, fun _ _ => rfl⟩
def j1 (k : Fin 3) : WS R →ₗ[ℝ] H1 := ⟨⟨fun f => (f.2.2 k).1.2.1.toLp _, fun _ _ => rfl⟩, fun _ _ => rfl⟩
def jv : WS R →ₗ[ℝ] H1 := ⟨⟨fun f => f.2.1.2.2.toLp _, fun f g => by
  --> ⊢ MemLp.toLp (fun x => √(rr R x)⁻¹ * (↑(f + g)).1 x) ⋯ = MemLp.toLp (fun x => √(rr R x)⁻¹ * (↑f).1 x) ⋯ + MemLp.toLp (fun x => √(rr R x)⁻¹ * (↑g).1 x) ⋯
  rw [← MemLp.toLp_add]; exact MemLp.toLp_congr _ _ (.of_forall fun x => mul_add _ _ _)⟩, fun c f => by
  --> ⊢ { toFun := fun f => MemLp.toLp (fun x => √(rr R x)⁻¹ * (↑f).1 x) ⋯, map_add' := ⋯ }.toFun (c • f) = (RingHom.id ℝ) c • { toFun := fun f => MemLp.toLp (fun x => √(rr R x)⁻¹ * (↑f).1 x) ⋯, map_add' := ⋯ }.toFun f
  show _ = c • f.2.1.2.2.toLp _
  --> ⊢ { toFun := fun f => MemLp.toLp (fun x => √(rr R x)⁻¹ * (↑f).1 x) ⋯, map_add' := ⋯ }.toFun (c • f) = c • MemLp.toLp (fun x => √(rr R x)⁻¹ * (↑f).1 x) ⋯
  rw [← MemLp.toLp_const_smul]; /-> ⊢ … = MemLp.toLp (c • fun x => √(rr R x)⁻¹ * (↑f).1 x) ⋯ -/ exact MemLp.toLp_congr (c • f).2.1.2.2 _ (.of_forall fun x => mul_left_comm _ _ _)⟩
lemma jv_in (f g : WS R) : inner ℝ (jv f) (jv g) = ∫ x, (rr R x)⁻¹ * (f.1.1 x * g.1.1 x) :=
  (inner_toLp2 f.2.1.2.2 g.2.1.2.2).trans (by simp only [wsq])
def KK (κ : ℝ) : WS R →ₗ[ℝ] WS R →ₗ[ℝ] ℝ := ∑ k, (innerₗ H1).compl₁₂ (j1 k) (j1 k) + (κ^2) • (innerₗ H1).compl₁₂ j0 j0
lemma KK_def (f g : WS R) : KK κ f g = ∑ k, (∫ x, f.1.2 k x * g.1.2 k x) + κ^2 * ∫ x, f.1.1 x * g.1.1 x := by
  simp only [← inner_toLp2 f.2.1.2.1 g.2.1.2.1, ← inner_toLp2 (f.2.2 _).1.2.1 (g.2.2 _).1.2.1, KK, Fin.sum_univ_three]; /-> ⊢ (((innerₗ ↥H1).compl₁₂ (j1 0) (j1 0) + (innerₗ ↥H1).compl₁₂ (j1 1) (j1 1) + (innerₗ ↥H1).compl₁₂ (j1 2) (j1 2) + κ ^ 2 • (innerₗ ↥H1).compl₁₂ j0 j0) f) g = inner ℝ (MemLp.toLp ((↑f).2 0) ⋯) (MemLp.toLp ((↑g).2 0) ⋯) + inner ℝ (MemLp.toLp ((↑f).2 1) ⋯) (MemLp.toLp ((↑g).2 1) ⋯) + inner ℝ (MemLp.toLp ((↑f).2 2) ⋯) (MemLp.toLp ((↑g).2 2) ⋯) + κ ^ 2 * inner ℝ (MemLp.toLp (↑f).1 ⋯) (MemLp.toLp (↑g).1 ⋯) -/ rfl
def sw (R : ℝ) (hκ : 0 < κ) (a b c e : ℕ) : WS R := ⟨(sl R κ a b c e, sld R κ a b c e), ok_sl hκ _ _ _ _, fun k => ⟨ok_sld hκ _ _ _ _ _, hd_sl _ _ _ _ _ _ _⟩⟩
lemma KK_sw (hκ : 0 < κ) (a b c e) (he : e < 2) (s f : WS R)
    (hs : ∀ x, s.1.1 x = slow R κ a b c (e+1) x + 2 * e * (a+b+c+1) * sl R κ a b c 0 x - 2 * κ * (a+b+c+e+1) * sl R κ a b c e x) :
    KK κ (sw R hκ a b c e) f = - inner ℝ (jv s) (jv f) := by
  have o1 : ∀ k, Ok R (sldd R κ a b c e k) := fun k =>
    Ok.add (by split_ifs <;> exact (ok_sld hκ _ _ _ _ _).cmul _) ((((ok_sld hκ _ _ _ _ _).cmul _).sub ((ok_sld hκ _ _ _ _ _).cmul _)).unit k)
  have o2 : ∀ k, Ok R (slde R κ a b c e k) := fun k => (ok_slr hκ _ _ _ _).sub (((ok_slr hκ _ _ _ _).unit k).unit k)
  have o3 := ok_sld (R := R) hκ a b c e
  --> o3 : ∀ (k : Fin 3), Ok R (sld R κ a b c e k)
  have I : ∀ k, Integrable fun x => (sldd R κ a b c e k x + (rr R x)⁻¹ * slde R κ a b c e k x) * f.1.1 x := fun k => by
    --> k : Fin 3
    --> ⊢ Integrable (fun x => (sldd R κ a b c e k x + (rr R x)⁻¹ * slde R κ a b c e k x) * (↑f).1 x) volume
    simp only [add_mul, mul_assoc]; /-> ⊢ Integrable (fun x => sldd R κ a b c e k x * (↑f).1 x + (rr R x)⁻¹ * (slde R κ a b c e k x * (↑f).1 x)) volume -/ exact ((o1 k).i1 f.2.1).add ((o2 k).i2 f.2.1)
  have h : ∀ k, ∫ x, sld R κ a b c e k x * f.1.2 k x = - ∫ x, (sldd R κ a b c e k x + (rr R x)⁻¹ * slde R κ a b c e k x) * f.1.1 x := fun k => by
    --> k : Fin 3
    --> ⊢ ∫ (x : X 1), sld R κ a b c e k x * (↑f).2 k x = -∫ (x : X 1), (sldd R κ a b c e k x + (rr R x)⁻¹ * slde R κ a b c e k x) * (↑f).1 x
    have J := (o3 k).i1 (f.2.2 k).1
    --> J : Integrable (fun x => sld R κ a b c e k x * (↑f).2 k x) volume
    refine eq_neg_of_add_eq_zero_right ?_
    --> ⊢ (∫ (x : X 1), …) + ∫ (x : X 1), sld R κ a b c e k x * (↑f).2 k x = 0
    rw [← integral_add (I k) J]
    --> ⊢ ∫ (a_1 : X 1), (sldd R κ a b c e k a_1 + (rr R a_1)⁻¹ * slde R κ a b c e k a_1) * (↑f).1 a_1 + sld R κ a b c e k a_1 * (↑f).2 k a_1 ∂volume = 0
    refine ibp0 (v := ev 0 k) ((o3 k).i1 f.2.1) ((I k).add J) ((((o1 k).1.add ((rr_cont R).measurable.inv.mul (o2 k).1)).mul f.2.1.1).add ((o3 k).1.mul (f.2.2 k).1.1)) ?_
    --> ⊢ ∀ᵐ (x : X 1), ∀ (t : ℝ), HasDerivAt (fun s => sld R κ a b c e k (x + s • ev 0 k) * (↑f).1 (x + s • ev 0 k)) ((sldd R κ a b c e k (x + t • ev 0 k) + (rr R (x + t • ev 0 k))⁻¹ * slde R κ a b c e k (x + t • ev 0 k)) * (↑f).1 (x + t • ev 0 k) + sld R κ a b c e k (x + t • ev 0 k) * (↑f).2 k (x + t • ev 0 k)) t
    obtain ⟨l, l1, l2⟩ : ∃ l : Fin 3, l ≠ 2 ∧ l ≠ k := by clear J; revert k; /-> ⊢ ∀ (k : Fin 3), ∃ l, l ≠ 2 ∧ l ≠ k -/ decide
    filter_upwards [ae_lf (un_ne 0) R l1] with x hx t
    --> x : X 1;  hx : lf (un 0) R l x ≠ 0;  t : ℝ
    have p : 0 < rr R (x + t • ev 0 k) := sqrt_pos.2 (r2_pos (k := l) (by simpa [lf, ev_apply, l2] using hx))
    exact hd_at (f := fun x => sld R κ a b c e k x * f.1.1 x) (((hd_sld R κ a b c e k _ p).fun_mul ((f.2.2 k).2 _ p)).congr_deriv (by simp))
  rw [KK_def, jv_in]
  --> ⊢ (∑ k, ∫ (x : X 1), (↑(sw R hκ a b c e)).2 k x * (↑f).2 k x) + κ ^ 2 * ∫ (x : X 1), (↑(sw R hκ a b c e)).1 x * (↑f).1 x = -∫ (x : X 1), (rr R x)⁻¹ * ((↑s).1 x * (↑f).1 x)
  simp only [sw, h, sum_neg_distrib]
  --> ⊢ (-∑ x, ∫ (x_1 : X 1), (sldd R κ a b c e x x_1 + (rr R x_1)⁻¹ * slde R κ a b c e x x_1) * (↑f).1 x_1) + κ ^ 2 * ∫ (x : X 1), sl R κ a b c e x * (↑f).1 x = …
  rw [← integral_finset_sum _ fun k _ => I k, integral_congr_ae (g := fun x => κ^2 * (sl R κ a b c e x * f.1.1 x) + (rr R x)⁻¹ * (s.1.1 x * f.1.1 x)),
    integral_add (((ok_sl hκ _ _ _ _).i1 f.2.1).const_mul _) (s.2.1.i2 f.2.1), integral_const_mul]
  --> ⊢ -((κ ^ 2 * ∫ (a_1 : X 1), sl R κ a b c e a_1 * (↑f).1 a_1) + ∫ (a : X 1), (rr R a)⁻¹ * ((↑s).1 a * (↑f).1 a)) + … = …
  · ring
  --> ⊢ (fun a_1 => ∑ i, (sldd R κ a b c e i a_1 + (rr R a_1)⁻¹ * slde R κ a b c e i a_1) * (↑f).1 a_1) =ᵐ[volume] fun x => κ ^ 2 * (sl R κ a b c e x * (↑f).1 x) + (rr R x)⁻¹ * ((↑s).1 x * (↑f).1 x)
  filter_upwards [rr_ae R] with x hx
  --> x : X 1;  hx : 0 < rr R x
  --> ⊢ ∑ i, (sldd R κ a b c e i x + (rr R x)⁻¹ * slde R κ a b c e i x) * (↑f).1 x = …
  rw [← sum_mul, lap_sl _ _ _ _ _ _ _ he hx, hs]; /-> ⊢ (κ ^ 2 * sl R κ a b c e x + (rr R x)⁻¹ * (slow R κ a b c (e + 1) x + 2 * ↑e * (↑a + ↑b + ↑c + 1) * sl R κ a b c 0 x - 2 * κ * (↑a + ↑b + ↑c + ↑e + 1) * sl R κ a b c e x)) * (↑f).1 x = … + (rr R x)⁻¹ * ((slow R κ a b c (e + 1) x + 2 * ↑e * (↑a + ↑b + ↑c + 1) * sl R κ a b c 0 x - 2 * κ * (↑a + ↑b + ↑c + ↑e + 1) * sl R κ a b c e x) * (↑f).1 x) -/ ring

def idx (d : ℕ) : Finset (ℕ × ℕ × ℕ × ℕ) := (range d ×ˢ range d ×ˢ range d ×ˢ range 2).filter fun i => i.1 + i.2.1 + i.2.2.1 + i.2.2.2 < d
lemma mem_idx {d a b c e} : (a, b, c, e) ∈ idx d ↔ e < 2 ∧ a + b + c + e < d := by simp only [idx, mem_filter, mem_product, mem_range]; omega
def PS (R : ℝ) (hκ : 0 < κ) (d : ℕ) : Submodule ℝ (WS R) := Submodule.span ℝ ((fun i : ℕ × ℕ × ℕ × ℕ => sw R hκ i.1 i.2.1 i.2.2.1 i.2.2.2) '' ↑(idx d))
lemma sw_mem (hκ : 0 < κ) {d a b c e} (he : e < 2) (h : a + b + c + e < d) : sw R hκ a b c e ∈ PS R hκ d :=
  Submodule.subset_span ⟨(a,b,c,e), mem_idx.2 ⟨he, h⟩, rfl⟩
lemma PS_mono (hκ : 0 < κ) : Monotone (PS R hκ) := fun d d' h => Submodule.span_le.2 (by
  --> ⊢ (fun i => sw R hκ i.1 i.2.1 i.2.2.1 i.2.2.2) '' ↑(idx d) ⊆ ↑(PS R hκ d')
  rintro _ ⟨⟨a,b,c,e⟩, hi, rfl⟩; have := mem_idx.1 hi; /-> a b c e : ℕ;  hi : (a, b, c, e) ∈ ↑(idx d);  this : e < 2 ∧ a + b + c + e < d  ⊢ (fun i => sw R hκ i.1 i.2.1 i.2.2.1 i.2.2.2) (a, b, c, e) ∈ ↑(PS R hκ d') -/ exact sw_mem hκ this.1 (by simp only; /-> ⊢ a + b + c + e < d' -/ omega))
lemma ladder0 (hκ : 0 < κ) (a b c e) (he : e < 2) : ∃ s ∈ PS R hκ (a+b+c+e), ∀ x, s.1.1 x = slow R κ a b c (e+1) x + 2 * e * (a+b+c+1) * sl R κ a b c 0 x := by
  have A : ∀ (u a b c d : ℕ), (2 ≤ u → a+b+c+e+2 = d) → ∃ s ∈ PS R hκ d, ∀ x, s.1.1 x = u * (u-1 : ℕ) * sl R κ a b c (e+1) x := fun u a b c d h => by
    --> u d : ℕ;  h : 2 ≤ u → a + b + c + e + 2 = d
    --> ⊢ ∃ s ∈ PS R hκ d, ∀ (x : X 1), (↑s).1 x = ↑u * ↑(u - 1) * sl R κ a b c (e + 1) x
    rcases lt_or_ge u 2 with hu | hu
    --> hu : u < 2
    · exact ⟨0, zero_mem _, fun x => by interval_cases u <;> simp⟩
    --> hu : 2 ≤ u
    have := h hu
    --> this : a + b + c + e + 2 = d
    interval_cases e
    --> he : 0 < 2;  h : 2 ≤ u → a + b + c + 0 + 2 = d;  this : a + b + c + 0 + 2 = d
    --> ⊢ ∃ s ∈ PS R hκ d, ∀ (x : X 1), (↑s).1 x = ↑u * ↑(u - 1) * sl R κ a b c (0 + 1) x
    · exact ⟨(u * (u-1 : ℕ) : ℝ) • sw R hκ a b c 1, Submodule.smul_mem _ _ (sw_mem hκ (by omega) (by omega)), fun x => rfl⟩
    --> he : 1 < 2;  h : 2 ≤ u → a + b + c + 1 + 2 = d;  this : a + b + c + 1 + 2 = d
    --> ⊢ ∃ s ∈ PS R hκ d, ∀ (x : X 1), (↑s).1 x = ↑u * ↑(u - 1) * sl R κ a b c (1 + 1) x
    · refine ⟨(u * (u-1 : ℕ) : ℝ) • (sw R hκ (a+2) b c 0 + sw R hκ a (b+2) c 0 + sw R hκ a b (c+2) 0), Submodule.smul_mem _ _ (add_mem (add_mem ?_ ?_) ?_), fun x => ?_⟩
      --> ⊢ sw R hκ (a + 2) b c 0 ∈ PS R hκ d
      iterate 3 exact sw_mem hκ (by omega) (by omega)
      --> x : X 1
      --> ⊢ (↑((↑u * ↑(u - 1)) • (sw R hκ (a + 2) b c 0 + sw R hκ a (b + 2) c 0 + sw R hκ a b (c + 2) 0))).1 x = …
      simp [sw, sl, rr_sq]; /-> ⊢ ↑u * ↑(u - 1) * (yy R 0 x ^ (a + 2) * yy R 1 x ^ b * yy R 2 x ^ c * rexp (-(κ * rr R x))) + ↑u * ↑(u - 1) * (yy R 0 x ^ a * yy R 1 x ^ (b + 2) * yy R 2 x ^ c * rexp (-(κ * rr R x))) + ↑u * ↑(u - 1) * (yy R 0 x ^ a * yy R 1 x ^ b * yy R 2 x ^ (c + 2) * rexp (-(κ * rr R x))) = ↑u * ↑(u - 1) * (yy R 0 x ^ a * yy R 1 x ^ b * yy R 2 x ^ c * (yy R 0 x ^ 2 + yy R 1 x ^ 2 + yy R 2 x ^ 2) * rexp (-(κ * rr R x))) -/ ring
  obtain ⟨s1, m1, e1⟩ := A a (a-1-1) b c (a+b+c+e) (by omega)
  --> s1 : ↥(WS R);  m1 : s1 ∈ PS R hκ (a + b + c + e)
  --> e1 : ∀ (x : X 1), (↑s1).1 x = ↑a * ↑(a - 1) * sl R κ (a - 1 - 1) b c (e + 1) x
  obtain ⟨s2, m2, e2⟩ := A b a (b-1-1) c (a+b+c+e) (by omega)
  --> s2 : ↥(WS R);  m2 : s2 ∈ PS R hκ (a + b + c + e)
  --> e2 : ∀ (x : X 1), (↑s2).1 x = ↑b * ↑(b - 1) * sl R κ a (b - 1 - 1) c (e + 1) x
  obtain ⟨s3, m3, e3⟩ := A c a b (c-1-1) (a+b+c+e) (by omega)
  --> s3 : ↥(WS R);  m3 : s3 ∈ PS R hκ (a + b + c + e)
  --> e3 : ∀ (x : X 1), (↑s3).1 x = ↑c * ↑(c - 1) * sl R κ a b (c - 1 - 1) (e + 1) x
  refine ⟨s1 + s2 + s3 + (2 * e * (a+b+c+1) : ℝ) • sw R hκ a b c 0, add_mem (add_mem (add_mem m1 m2) m3) ?_, fun x => by simp [e1, e2, e3, slow, sw]⟩
  --> ⊢ (2 * ↑e * (↑a + ↑b + ↑c + 1)) • sw R hκ a b c 0 ∈ PS R hκ (a + b + c + e)
  rcases e with _ | e
  --> he : 0 < 2
  --> A : ∀ (u a b c d : ℕ), (2 ≤ u → a + b + c + 0 + 2 = d) → ∃ s ∈ PS R hκ d, ∀ (x : X 1), (↑s).1 x = ↑u * ↑(u - 1) * sl R κ a b c (0 + 1) x
  --> m1 : s1 ∈ PS R hκ (a + b + c + 0)
  --> e1 : ∀ (x : X 1), (↑s1).1 x = ↑a * ↑(a - 1) * sl R κ (a - 1 - 1) b c (0 + 1) x
  --> m2 : s2 ∈ PS R hκ (a + b + c + 0)
  --> e2 : ∀ (x : X 1), (↑s2).1 x = ↑b * ↑(b - 1) * sl R κ a (b - 1 - 1) c (0 + 1) x
  --> m3 : s3 ∈ PS R hκ (a + b + c + 0)
  --> e3 : ∀ (x : X 1), (↑s3).1 x = ↑c * ↑(c - 1) * sl R κ a b (c - 1 - 1) (0 + 1) x
  --> ⊢ (2 * ↑0 * (↑a + ↑b + ↑c + 1)) • sw R hκ a b c 0 ∈ PS R hκ (a + b + c + 0)
  · simp
  --> he : e + 1 < 2
  --> A : ∀ (u a b c d : ℕ), (2 ≤ u → a + b + c + (e + 1) + 2 = d) → ∃ s ∈ PS R hκ d, ∀ (x : X 1), (↑s).1 x = ↑u * ↑(u - 1) * sl R κ a b c (e + 1 + 1) x
  --> m1 : s1 ∈ PS R hκ (a + b + c + (e + 1))
  --> e1 : ∀ (x : X 1), (↑s1).1 x = ↑a * ↑(a - 1) * sl R κ (a - 1 - 1) b c (e + 1 + 1) x
  --> m2 : s2 ∈ PS R hκ (a + b + c + (e + 1))
  --> e2 : ∀ (x : X 1), (↑s2).1 x = ↑b * ↑(b - 1) * sl R κ a (b - 1 - 1) c (e + 1 + 1) x
  --> m3 : s3 ∈ PS R hκ (a + b + c + (e + 1))
  --> e3 : ∀ (x : X 1), (↑s3).1 x = ↑c * ↑(c - 1) * sl R κ a b (c - 1 - 1) (e + 1 + 1) x
  --> ⊢ (2 * ↑(e + 1) * (↑a + ↑b + ↑c + 1)) • sw R hκ a b c 0 ∈ PS R hκ (a + b + c + (e + 1))
  · exact Submodule.smul_mem _ _ (sw_mem hκ (by omega) (by omega))
lemma ladder (hκ : 0 < κ) (d : ℕ) (s) (hs : s ∈ PS R hκ (d+1)) : ∃ t ∈ PS R hκ d, ∀ f, KK κ s f = 2 * κ * (d+1) * inner ℝ (jv s) (jv f) - inner ℝ (jv t) (jv f) := by
  induction hs using Submodule.span_induction with
  | mem s hs =>
    --> hs : s ∈ (fun i => sw R hκ i.1 i.2.1 i.2.2.1 i.2.2.2) '' ↑(idx (d + 1))
    obtain ⟨⟨a,b,c,e⟩, hi, rfl⟩ := hs
    --> a b c e : ℕ;  hi : (a, b, c, e) ∈ ↑(idx (d + 1))
    --> ⊢ ∃ t ∈ PS R hκ d, ∀ (f : ↥(WS R)), ((KK κ) ((fun i => sw R hκ i.1 i.2.1 i.2.2.1 i.2.2.2) (a, b, c, e))) f = 2 * κ * (↑d + 1) * inner ℝ (jv ((fun i => sw R hκ i.1 i.2.1 i.2.2.1 i.2.2.2) (a, b, c, e))) (jv f) - inner ℝ (jv t) (jv f)
    obtain ⟨he, hd⟩ := mem_idx.1 hi
    --> he : e < 2;  hd : a + b + c + e < d + 1
    obtain ⟨t, mt, et⟩ := ladder0 (R := R) hκ a b c e he
    --> t : ↥(WS R);  mt : t ∈ PS R hκ (a + b + c + e)
    --> et : ∀ (x : X 1), (↑t).1 x = slow R κ a b c (e + 1) x + 2 * ↑e * (↑a + ↑b + ↑c + 1) * sl R κ a b c 0 x
    refine ⟨t + (2 * κ * (d - (a+b+c+e : ℕ)) : ℝ) • sw R hκ a b c e, add_mem (PS_mono hκ (by omega) mt) ?_, fun f => ?_⟩
    --> ⊢ (2 * κ * (↑d - ↑(a + b + c + e))) • sw R hκ a b c e ∈ PS R hκ d
    · by_cases h : a+b+c+e = d
      --> h : a + b + c + e = d
      · rw [h]; /-> ⊢ (2 * κ * (↑d - ↑d)) • sw R hκ a b c e ∈ PS R hκ d -/ simp
      --> h : ¬a + b + c + e = d
      · exact Submodule.smul_mem _ _ (sw_mem hκ he (by omega))
    --> f : ↥(WS R)  ⊢ … = … - inner ℝ (jv (t + (2 * κ * (↑d - ↑(a + b + c + e))) • sw R hκ a b c e)) (jv f)
    · rw [KK_sw hκ a b c e he (t - (2 * κ * (a+b+c+e+1) : ℝ) • sw R hκ a b c e) f (fun x => by simp [et, sw])]
      --> ⊢ -inner ℝ (jv (t - (2 * κ * (↑a + ↑b + ↑c + ↑e + 1)) • sw R hκ a b c e)) (jv f) = …
      simp only [map_sub, map_add, map_smul, inner_sub_left, inner_add_left, real_inner_smul_left]; push_cast; /-> ⊢ -(inner ℝ (jv t) (jv f) - 2 * κ * (↑a + ↑b + ↑c + ↑e + 1) * inner ℝ (jv (sw R hκ a b c e)) (jv f)) = 2 * κ * (↑d + 1) * inner ℝ (jv (sw R hκ a b c e)) (jv f) - (inner ℝ (jv t) (jv f) + 2 * κ * (↑d - (↑a + ↑b + ↑c + ↑e)) * inner ℝ (jv (sw R hκ a b c e)) (jv f)) -/ ring
  --> ⊢ ∃ t ∈ PS R hκ d, ∀ (f : ↥(WS R)), ((KK κ) 0) f = 2 * κ * (↑d + 1) * inner ℝ (jv 0) (jv f) - inner ℝ (jv t) (jv f)
  | zero => exact ⟨0, zero_mem _, by simp⟩
  | add s t _ _ h1 h2 =>
    --> t : ↥(WS R)
    --> hx✝ : s ∈ Submodule.span ℝ ((fun i => sw R hκ i.1 i.2.1 i.2.2.1 i.2.2.2) '' ↑(idx (d + 1)))
    --> hy✝ : t ∈ Submodule.span ℝ ((fun i => sw R hκ i.1 i.2.1 i.2.2.1 i.2.2.2) '' ↑(idx (d + 1)))
    --> h1 : ∃ t ∈ PS R hκ d, ∀ (f : ↥(WS R)), ((KK κ) s) f = 2 * κ * (↑d + 1) * inner ℝ (jv s) (jv f) - inner ℝ (jv t) (jv f)
    --> h2 : ∃ t_1 ∈ PS R hκ d, ∀ (f : ↥(WS R)), ((KK κ) t) f = 2 * κ * (↑d + 1) * inner ℝ (jv t) (jv f) - inner ℝ (jv t_1) (jv f)
    --> ⊢ ∃ t_1 ∈ PS R hκ d, ∀ (f : ↥(WS R)), ((KK κ) (s + t)) f = 2 * κ * (↑d + 1) * inner ℝ (jv (s + t)) (jv f) - inner ℝ (jv t_1) (jv f)
    obtain ⟨u, mu, eu⟩ := h1; obtain ⟨v, mv, ev⟩ := h2
    --> u : ↥(WS R);  mu : u ∈ PS R hκ d
    --> eu : ∀ (f : ↥(WS R)), ((KK κ) s) f = 2 * κ * (↑d + 1) * inner ℝ (jv s) (jv f) - inner ℝ (jv u) (jv f)
    --> v : ↥(WS R);  mv : v ∈ PS R hκ d
    --> ev : ∀ (f : ↥(WS R)), ((KK κ) t) f = 2 * κ * (↑d + 1) * inner ℝ (jv t) (jv f) - inner ℝ (jv v) (jv f)
    exact ⟨u + v, add_mem mu mv, fun f => by simp only [map_add, LinearMap.add_apply, eu, ev, inner_add_left]; /-> f : ↥(WS R)  ⊢ 2 * κ * (↑d + 1) * inner ℝ (jv s) (jv f) - inner ℝ (jv u) (jv f) + (2 * κ * (↑d + 1) * inner ℝ (jv t) (jv f) - inner ℝ (jv v) (jv f)) = 2 * κ * (↑d + 1) * (inner ℝ (jv s) (jv f) + inner ℝ (jv t) (jv f)) - (inner ℝ (jv u) (jv f) + inner ℝ (jv v) (jv f)) -/ ring⟩
  | smul c s _ h1 =>
    --> c : ℝ;  hx✝ : s ∈ Submodule.span ℝ ((fun i => sw R hκ i.1 i.2.1 i.2.2.1 i.2.2.2) '' ↑(idx (d + 1)))
    --> h1 : ∃ t ∈ PS R hκ d, ∀ (f : ↥(WS R)), ((KK κ) s) f = 2 * κ * (↑d + 1) * inner ℝ (jv s) (jv f) - inner ℝ (jv t) (jv f)
    --> ⊢ ∃ t ∈ PS R hκ d, ∀ (f : ↥(WS R)), ((KK κ) (c • s)) f = 2 * κ * (↑d + 1) * inner ℝ (jv (c • s)) (jv f) - inner ℝ (jv t) (jv f)
    obtain ⟨u, mu, eu⟩ := h1
    --> u : ↥(WS R);  mu : u ∈ PS R hκ d
    --> eu : ∀ (f : ↥(WS R)), ((KK κ) s) f = 2 * κ * (↑d + 1) * inner ℝ (jv s) (jv f) - inner ℝ (jv u) (jv f)
    exact ⟨c • u, Submodule.smul_mem _ _ mu, fun f => by simp only [map_smul, LinearMap.smul_apply, eu, real_inner_smul_left, smul_eq_mul]; /-> f : ↥(WS R)  ⊢ c * (2 * κ * (↑d + 1) * inner ℝ (jv s) (jv f) - inner ℝ (jv u) (jv f)) = 2 * κ * (↑d + 1) * (c * inner ℝ (jv s) (jv f)) - c * inner ℝ (jv u) (jv f) -/ ring⟩

open ProbabilityTheory in
lemma moments_zero {u : X 1 → ℝ} (hm : Measurable u) {a : ℝ} (ha : 0 < a) (hi : Integrable fun x => u x * rexp (a * rr R x))
    (h : ∀ (w : Fin 3 → ℝ) (m : ℕ), ∫ x, u x * (∑ k, w k * yy R k x)^m = 0) : u =ᵐ[volume] 0 := by
  let μ : ℝ → Measure (X 1) := fun s => volume.withDensity fun x => ((s * u x).toNNReal : ENNReal)
  have ms : ∀ s : ℝ, Measurable fun x => (s * u x).toNNReal := fun s => by fun_prop
  have I : ∀ s (f : X 1 → ℝ), Measurable f → (∀ x, f x ≤ a * rr R x) → Integrable (fun x => rexp (f x)) (μ s) := fun s f mf hf => by
    --> s : ℝ;  f : X 1 → ℝ;  mf : Measurable f;  hf : ∀ (x : X 1), f x ≤ a * rr R x
    --> ⊢ Integrable (fun x => rexp (f x)) (μ s)
    rw [integrable_withDensity_iff_integrable_coe_smul (ms s)]
    --> ⊢ Integrable (fun x => ↑(s * u x).toNNReal • rexp (f x)) ℙ
    refine (hi.const_mul s).mono (Measurable.aestronglyMeasurable (by fun_prop)) (.of_forall fun x => ?_)
    --> x : X 1  ⊢ ‖↑(s * u x).toNNReal • rexp (f x)‖ ≤ ‖s * (u x * rexp (a * rr R x))‖
    rw [← mul_assoc, norm_smul, norm_mul _ (rexp _)]; gcongr
    --> ⊢ ‖↑(s * u x).toNNReal‖ ≤ ‖s * u x‖
    · rw [Real.norm_of_nonneg (NNReal.coe_nonneg _)]; /-> ⊢ ↑(s * u x).toNNReal ≤ ‖s * u x‖ -/ exact max_le (le_abs_self _) (abs_nonneg _)
    --> ⊢ ‖rexp (f x)‖ ≤ ‖rexp (a * rr R x)‖
    · simpa using hf x
  have F : ∀ s, IsFiniteMeasure (μ s) := fun s => by
    --> s : ℝ  ⊢ IsFiniteMeasure (μ s)
    simpa [integrable_const_iff] using I s (fun _ => 0) measurable_const fun x => mul_nonneg ha.le (rr_nn R x)
  have : μ 1 = μ (-1) := by
    refine Measure.ext_of_charFunDual (funext fun L => ?_)
    --> L : StrongDual ℝ (X 1)  ⊢ charFunDual (μ 1) L = charFunDual (μ (-1)) L
    let Y : X 1 → ℝ := fun x => ∑ k, L (ev 0 k) * yy R k x
    have hL : ∀ x, L x = Y x + L (ev 0 2) * R := fun x => by
      --> x : X 1  ⊢ L x = Y x + L (ev 0 2) * R
      have : x = ∑ k, x 0 k • ev 0 k := by ext i k; /-> i : Fin 1;  k : Fin 3  ⊢ (x i).ofLp k = ((∑ k, (x 0).ofLp k • ev 0 k) i).ofLp k -/ simp [ev_apply, Subsingleton.elim i 0]
      conv_lhs => rw [this]
      --> ⊢ L (∑ k, (x 0).ofLp k • ev 0 k) = Y x + L (ev 0 2) * R
      simp [Y, Fin.sum_univ_three, yy, lf, un, ez]; /-> ⊢ (x 0).ofLp 0 * L (ev 0 0) + (x 0).ofLp 1 * L (ev 0 1) + (x 0).ofLp 2 * L (ev 0 2) = L (ev 0 0) * (x 0).ofLp 0 + L (ev 0 1) * (x 0).ofLp 1 + L (ev 0 2) * ((x 0).ofLp 2 - R) + L (ev 0 2) * R -/ ring
    set K := ∑ k, |L (ev 0 k)| + 1 with hK
    have K0 : 0 < K := by positivity
    have In : ∀ s, Set.Ioo (-(a/K)) (a/K) ⊆ interior (integrableExpSet Y (μ s)) := fun s => interior_maximal (fun t ht => I s _ (by fun_prop) fun x => by
      --> s t : ℝ;  ht : t ∈ Set.Ioo (-(a / K)) (a / K);  x : X 1  ⊢ t * Y x ≤ a * rr R x
      have : |Y x| ≤ K * rr R x := by
        rw [hK, add_mul, sum_mul]
        --> ⊢ |Y x| ≤ ∑ i, |L (ev 0 i)| * rr R x + 1 * rr R x
        exact le_add_of_le_of_nonneg ((abs_sum_le_sum_abs _ _).trans (sum_le_sum fun k _ => by rw [abs_mul]; gcongr; exact yy_le _ _ _)) (by simp [rr_nn])
      calc t * Y x ≤ |t| * |Y x| := (le_abs_self _).trans_eq (abs_mul _ _)
        _ ≤ a / K * (K * rr R x) := by gcongr; /-> ⊢ |t| ≤ a / K -/ exact (abs_lt.2 ht).le
        _ = _ := by field_simp) isOpen_Ioo
    have z0 : (0:ℂ).re ∈ Set.Ioo (-(a/K)) (a/K) := by simp; /-> ⊢ 0 < a / K -/ positivity
    have An : AnalyticOnNhd ℂ (complexMGF Y (μ 1) - complexMGF Y (μ (-1))) (Complex.reLm ⁻¹' Set.Ioo (-(a/K)) (a/K)) := fun z hz =>
      (analyticAt_complexMGF (In _ hz)).sub (analyticAt_complexMGF (In _ hz))
    have := An.eqOn_zero_of_preconnected_of_eventuallyEq_zero ((convex_Ioo _ _).linear_preimage _).isPreconnected (z₀ := 0) z0 (by
      --> ⊢ complexMGF Y (μ 1) - complexMGF Y (μ (-1)) =ᶠ[𝓝 0] 0
      refine analyticOrderAt_eq_top.1 (ENat.eq_top_iff_forall_ge.2 fun n => (natCast_le_analyticOrderAt_iff_iteratedDeriv_eq_zero (An 0 z0)).2 fun m _ => ?_)
      --> n m : ℕ;  x✝ : m < n  ⊢ iteratedDeriv m (complexMGF Y (μ 1) - complexMGF Y (μ (-1))) 0 = 0
      rw [iteratedDeriv_sub (analyticAt_complexMGF (In _ z0)).contDiffAt (analyticAt_complexMGF (In _ z0)).contDiffAt, iteratedDeriv_complexMGF (In _ z0), iteratedDeriv_complexMGF (In _ z0)]
      --> ⊢ ∫ (x : X 1), (fun ω => ↑(Y ω) ^ m * Complex.exp (0 * ↑(Y ω))) x ∂μ 1 - ∫ (x : X 1), (fun ω => ↑(Y ω) ^ m * Complex.exp (0 * ↑(Y ω))) x ∂μ (-1) = 0
      simp only [zero_mul, Complex.exp_zero, mul_one, ← Complex.ofReal_pow, integral_complex_ofReal]; norm_cast
      --> ⊢ ∫ (x : X 1), Y x ^ m ∂μ 1 - ∫ (x : X 1), Y x ^ m ∂μ ↑(Int.negSucc 0) = 0
      have J := fun s => (integrable_withDensity_iff_integrable_smul (ms s)).1 (integrable_pow_of_mem_interior_integrableExpSet (In s z0) m)
      --> J : ∀ (s : ℝ), Integrable (fun x => (s * u x).toNNReal • Y x ^ m) ℙ
      rw [integral_withDensity_eq_integral_smul (ms _), integral_withDensity_eq_integral_smul (ms _), ← integral_sub (J _) (J _), ← h (fun k => L (ev 0 k)) m]
      --> ⊢ ∫ (a : X 1), (1 * u a).toNNReal • Y a ^ m - (↑(Int.negSucc 0) * u a).toNNReal • Y a ^ m ∂ℙ = ∫ (x : X 1), u x * (∑ k, L (ev 0 k) * yy R k x) ^ m
      simp [NNReal.smul_def, ← sub_mul, Y]) (x := Complex.I) z0
    --> this : (complexMGF Y (μ 1) - complexMGF Y (μ (-1))) Complex.I = 0 Complex.I
    simp only [Pi.sub_apply, Pi.zero_apply, sub_eq_zero, complexMGF, mul_comm Complex.I] at this
    --> this : ∫ (ω : X 1), Complex.exp (↑(Y ω) * Complex.I) ∂μ 1 = ∫ (ω : X 1), Complex.exp (↑(Y ω) * Complex.I) ∂μ (-1)
    simp only [charFunDual_apply]
    --> ⊢ ∫ (v : X 1), Complex.exp (↑(L v) * Complex.I) ∂μ 1 = ∫ (v : X 1), Complex.exp (↑(L v) * Complex.I) ∂μ (-1)
    generalize L (ev 0 2) * R = c at hL
    --> c : ℝ;  hL : ∀ (x : X 1), L x = Y x + c
    simp only [hL, Complex.ofReal_add, add_mul, Complex.exp_add, integral_mul_const, this]
  filter_upwards [(withDensity_eq_iff_of_sigmaFinite (by fun_prop) (by fun_prop)).1 this] with x hx
  --> x : X 1;  hx : ↑(1 * u x).toNNReal = ↑(-1 * u x).toNNReal  ⊢ u x = 0 x
  have := congrArg NNReal.toReal (ENNReal.coe_injective hx)
  --> this : ↑(1 * u x).toNNReal = ↑(-1 * u x).toNNReal
  simp at this
  --> this : max (u x) 0 = max (-u x) 0
  simp; /-> ⊢ u x = 0 -/ linarith [max_zero_sub_max_neg_zero_eq_self (u x)]

lemma slater_dense (hκ : 0 < κ) (h : H1) (H : ∀ a b c, inner ℝ h (jv (sw R hκ a b c 0)) = 0) : h = 0 := by
  have I := fun κ (hκ : 0 < κ) a b c => (Lp.memLp h).integrable_mul (ok_sl (R := R) hκ a b c 0).2.2
  --> I : ∀ (κ : ℝ), 0 < κ → ∀ (a b c : ℕ), Integrable (↑↑h * fun x => √(rr R x)⁻¹ * sl R κ a b c 0 x) volume
  have hm := (Lp.stronglyMeasurable h).measurable
  --> hm : Measurable ↑↑h
  have := moments_zero (R := R) (u := fun x => h x * (√(rr R x)⁻¹ * sl R κ 0 0 0 0 x)) (by unfold sl; fun_prop) (half_pos hκ)
    ((I _ (half_pos hκ) 0 0 0).congr (.of_forall fun x => by
      --> x : X 1
      --> ⊢ (↑↑h * fun x => √(rr R x)⁻¹ * sl R (κ / 2) 0 0 0 0 x) x = (fun x => ↑↑h x * (√(rr R x)⁻¹ * sl R κ 0 0 0 0 x) * rexp (κ / 2 * rr R x)) x
      simp only [sl, pow_zero, one_mul, Pi.mul_apply, mul_assoc, ← exp_add]; congr 3; ring)) fun w m => by
      --> w : Fin 3 → ℝ;  m : ℕ
      --> ⊢ ∫ (x : X 1), ↑↑h x * (√(rr R x)⁻¹ * sl R κ 0 0 0 0 x) * (∑ k, w k * yy R k x) ^ m = 0
      suffices ∀ a b c, Integrable (fun x => h x * (√(rr R x)⁻¹ * sl R κ a b c 0 x) * (∑ k, w k * yy R k x)^m) ∧
        ∫ x, h x * (√(rr R x)⁻¹ * sl R κ a b c 0 x) * (∑ k, w k * yy R k x)^m = 0 from (this 0 0 0).2
      induction m with
      --> ⊢ ∀ (a b c : ℕ), Integrable (fun x => … * (∑ k, w k * yy R k x) ^ 0) volume ∧ ∫ (x : X 1), … * (∑ k, w k * yy R k x) ^ 0 = 0
      | zero => intro a b c; simp only [pow_zero, mul_one]; /-> a b c : ℕ  ⊢ Integrable (fun x => …) volume ∧ ∫ (x : X 1), … = 0 -/ exact ⟨I _ hκ a b c, (inner_toLp h (ok_sl hκ a b c 0).2.2).symm.trans (H a b c)⟩
      | succ m ih =>
        --> ih : ∀ (a b c : ℕ), Integrable (fun x => ↑↑h x * (√(rr R x)⁻¹ * sl R κ a b c 0 x) * (∑ k, w k * yy R k x) ^ m) volume ∧ ∫ (x : X 1), ↑↑h x * (√(rr R x)⁻¹ * sl R κ a b c 0 x) * (∑ k, w k * yy R k x) ^ m = 0
        --> ⊢ ∀ (a b c : ℕ), Integrable (fun x => … * (∑ k, w k * yy R k x) ^ (m + 1)) volume ∧ ∫ (x : X 1), … * (∑ k, w k * yy R k x) ^ (m + 1) = 0
        intro a b c
        --> a b c : ℕ
        let F := fun a b c x => h x * (√(rr R x)⁻¹ * sl R κ a b c 0 x) * (∑ k, w k * yy R k x)^m
        have : ∀ x, h x * (√(rr R x)⁻¹ * sl R κ a b c 0 x) * (∑ k, w k * yy R k x)^(m+1) = w 0 * F (a+1) b c x + w 1 * F a (b+1) c x + w 2 * F a b (c+1) x := fun x => by
          --> x : X 1  ⊢ … = w 0 * F (a + 1) b c x + w 1 * F a (b + 1) c x + w 2 * F a b (c + 1) x
          simp only [F, sl, pow_succ, Fin.sum_univ_three]; ring
        have J : ∀ z a b c, Integrable fun x => z * F a b c x := fun z a b c => (ih a b c).1.const_mul z
        have Z : ∀ a b c, ∫ x, F a b c x = 0 := fun a b c => (ih a b c).2
        simp only [this]
        --> ⊢ Integrable (fun x => w 0 * F (a + 1) b c x + w 1 * F a (b + 1) c x + w 2 * F a b (c + 1) x) volume ∧ ∫ (x : X 1), w 0 * F (a + 1) b c x + w 1 * F a (b + 1) c x + w 2 * F a b (c + 1) x = 0
        refine ⟨((J _ _ _ _).add (J _ _ _ _)).add (J _ _ _ _), ?_⟩
        --> ⊢ ∫ (x : X 1), w 0 * F (a + 1) b c x + w 1 * F a (b + 1) c x + w 2 * F a b (c + 1) x = 0
        rw [integral_add (by exact (J _ _ _ _).add (J _ _ _ _)) (J _ _ _ _), integral_add (J _ _ _ _) (J _ _ _ _)]
        --> ⊢ ∫ (a_1 : X 1), w 0 * F (a + 1) b c a_1 ∂volume + ∫ (a_1 : X 1), w 1 * F a (b + 1) c a_1 ∂volume + ∫ (a_1 : X 1), w 2 * F a b (c + 1) a_1 ∂volume = 0
        simp [integral_const_mul, Z]
  --> this : (fun x => ↑↑h x * (√(rr R x)⁻¹ * sl R κ 0 0 0 0 x)) =ᵐ[volume] 0
  rw [Lp.eq_zero_iff_ae_eq_zero]
  --> ⊢ ↑↑h =ᵐ[volume] 0
  filter_upwards [this, rr_ae R] with x hx hr
  --> x : X 1;  hx : ↑↑h x * (√(rr R x)⁻¹ * sl R κ 0 0 0 0 x) = 0 x;  hr : 0 < rr R x  ⊢ ↑↑h x = 0 x
  simpa [sl, (sqrt_pos.2 hr).ne'] using hx
end

lemma ladder_bound {W H : Type} [AddCommGroup W] [Module ℝ W] [NormedAddCommGroup H] [InnerProductSpace ℝ H] [CompleteSpace H]
    (j : W →ₗ[ℝ] H) (K : W →ₗ[ℝ] W →ₗ[ℝ] ℝ) (Ks : ∀ f g, K f g = K g f) (K0 : ∀ f, 0 ≤ K f f) (P : ℕ → Submodule ℝ W) (hP : Monotone P)
    (fd : ∀ d, FiniteDimensional ℝ (P d)) {c : ℝ} (hc : 0 ≤ c)
    (L : ∀ d : ℕ, ∀ s ∈ P (d+1), ∃ t ∈ P d, ∀ f, K s f = c * (d+1) * inner ℝ (j s) (j f) - inner ℝ (j t) (j f))
    (D : ∀ h : H, (∀ d, ∀ s ∈ P d, inner ℝ h (j s) = 0) → h = 0) (d : ℕ) (f : W) (hf : ∀ s ∈ P d, inner ℝ (j s) (j f) = 0) :
    c * (d+1) * ‖j f‖^2 ≤ K f f := by
  have A : ∀ k ≥ d, ∃ s ∈ P k, (∀ t ∈ P k, inner ℝ (j t) (j (f - s)) = 0) ∧ K (f-s) (f-s) - c * (d+1) * ‖j (f-s)‖^2 ≤ K f f - c * (d+1) * ‖j f‖^2 := fun k hk => by
    --> k : ℕ;  hk : k ≥ d
    --> ⊢ ∃ s ∈ P k, (∀ t ∈ P k, inner ℝ (j t) (j (f - s)) = 0) ∧ (K (f - s)) (f - s) - c * (↑d + 1) * ‖j (f - s)‖ ^ 2 ≤ (K f) f - c * (↑d + 1) * ‖j f‖ ^ 2
    induction k, hk using Nat.le_induction with
    --> ⊢ ∃ s ∈ P d, (∀ t ∈ P d, inner ℝ (j t) (j (f - s)) = 0) ∧ …
    | base => exact ⟨0, zero_mem _, by simpa using hf, by simp⟩
    | succ k hk ih =>
      --> hk : d ≤ k
      --> ih : ∃ s ∈ P k, (∀ t ∈ P k, inner ℝ (j t) (j (f - s)) = 0) ∧ (K (f - s)) (f - s) - c * (↑d + 1) * ‖j (f - s)‖ ^ 2 ≤ (K f) f - c * (↑d + 1) * ‖j f‖ ^ 2
      --> ⊢ ∃ s ∈ P (k + 1), (∀ t ∈ P (k + 1), inner ℝ (j t) (j (f - s)) = 0) ∧ …
      obtain ⟨s, ms, os, qs⟩ := ih
      --> s : W;  ms : s ∈ P k;  os : ∀ t ∈ P k, inner ℝ (j t) (j (f - s)) = 0
      --> qs : (K (f - s)) (f - s) - c * (↑d + 1) * ‖j (f - s)‖ ^ 2 ≤ (K f) f - c * (↑d + 1) * ‖j f‖ ^ 2
      obtain ⟨_, ⟨t, mt, rfl⟩, z, hz, e⟩ := ((P (k+1)).map j).exists_add_mem_mem_orthogonal (j (f - s))
      --> t : W;  mt : t ∈ ↑(P (k + 1));  z : H;  hz : z ∈ (Submodule.map j (P (k + 1)))ᗮ
      --> e : j (f - s) = j t + z
      have ez : j (f - (s + t)) = z := by rw [← sub_sub, map_sub, e]; /-> ⊢ j t + z - j t = z -/ simp
      have o : ∀ u ∈ P (k+1), inner ℝ (j u) z = 0 := fun u hu => hz _ ⟨u, hu, rfl⟩
      refine ⟨s + t, add_mem (hP k.le_succ ms) mt, ez ▸ o, le_trans ?_ qs⟩
      --> ⊢ (K (f - (s + t))) (f - (s + t)) - c * (↑d + 1) * ‖j (f - (s + t))‖ ^ 2 ≤ …
      obtain ⟨u, mu, eu⟩ := L k t mt
      --> u : W;  mu : u ∈ P k
      --> eu : ∀ (f : W), (K t) f = c * (↑k + 1) * inner ℝ (j t) (j f) - inner ℝ (j u) (j f)
      have o2 := os u mu
      --> o2 : inner ℝ (j u) (j (f - s)) = 0
      rw [e, inner_add_right, o u (hP k.le_succ mu), add_zero] at o2
      --> o2 : inner ℝ (j u) (j t) = 0
      rw [e, show f - s = t + (f - (s + t)) by abel]
      --> ⊢ … ≤ (K (t + (f - (s + t)))) (t + (f - (s + t))) - c * (↑d + 1) * ‖j t + z‖ ^ 2
      generalize f - (s + t) = g at *
      --> g : W;  ez : j g = z
      --> ⊢ (K g) g - c * (↑d + 1) * ‖j g‖ ^ 2 ≤ (K (t + g)) (t + g) - c * (↑d + 1) * ‖j t + z‖ ^ 2
      simp only [map_add, LinearMap.add_apply, Ks g t, eu, ez, norm_add_sq_real, o t mt, o u (hP k.le_succ mu), o2, real_inner_self_eq_norm_sq]
      --> ⊢ (K g) g - c * (↑d + 1) * ‖z‖ ^ 2 ≤ c * (↑k + 1) * ‖j t‖ ^ 2 - 0 + (c * (↑k + 1) * 0 - 0) + (c * (↑k + 1) * 0 - 0 + (K g) g) - c * (↑d + 1) * (‖j t‖ ^ 2 + 2 * 0 + ‖z‖ ^ 2)
      have : (d:ℝ) ≤ k := by exact_mod_cast hk
      nlinarith [mul_nonneg (mul_nonneg hc (sq_nonneg ‖j t‖)) (sub_nonneg.2 this)]
  have T : (⨆ k, (P k).map j).topologicalClosure = ⊤ := Submodule.topologicalClosure_eq_top_iff.2 ((Submodule.eq_bot_iff _).2 fun h hh =>
    D h fun d s hs => by rw [real_inner_comm]; /-> hf : ∀ s ∈ P d✝, inner ℝ (j s) (j f) = 0;  A : ∀ k ≥ d✝, ∃ s ∈ P k, … ∧ (K (f - s)) (f - s) - c * (↑d✝ + 1) * ‖j (f - s)‖ ^ 2 ≤ (K f) f - c * (↑d✝ + 1) * ‖j f‖ ^ 2;  h : H;  hh : h ∈ (⨆ k, Submodule.map j (P k))ᗮ;  s : W;  hs : s ∈ P d  ⊢ inner ℝ (j s) h = 0 -/ exact hh _ (Submodule.mem_iSup_of_mem d ⟨s, hs, rfl⟩))
  have := closure_minimal (s := ((⨆ k, (P k).map j : Submodule ℝ H) : Set H)) (t := {h | -(c * (d+1) * ‖j f - h‖^2) ≤ K f f - c * (d+1) * ‖j f‖^2}) (fun h hh => by
    --> h : H;  hh : h ∈ ↑(⨆ k, Submodule.map j (P k))
    --> ⊢ h ∈ {h | -(c * (↑d + 1) * ‖j f - h‖ ^ 2) ≤ (K f) f - c * (↑d + 1) * ‖j f‖ ^ 2}
    obtain ⟨k, u, mu, rfl⟩ := (Submodule.mem_iSup_of_directed _ (Monotone.directed_le fun a b h => Submodule.map_mono (hP h))).1 hh
    --> k : ℕ;  u : W;  mu : u ∈ ↑(P k);  hh : j u ∈ ↑(⨆ k, Submodule.map j (P k))
    --> ⊢ j u ∈ {h | -(c * (↑d + 1) * ‖j f - h‖ ^ 2) ≤ (K f) f - c * (↑d + 1) * ‖j f‖ ^ 2}
    obtain ⟨s, ms, os, qs⟩ := A (k + d) (by omega)
    --> s : W;  ms : s ∈ P (k + d);  os : ∀ t ∈ P (k + d), inner ℝ (j t) (j (f - s)) = 0
    --> qs : (K (f - s)) (f - s) - c * (↑d + 1) * ‖j (f - s)‖ ^ 2 ≤ (K f) f - c * (↑d + 1) * ‖j f‖ ^ 2
    have o := os (s - u) (sub_mem ms (hP (by omega) mu))
    --> o : inner ℝ (j (s - u)) (j (f - s)) = 0
    rw [Set.mem_setOf_eq, show j f - j u = j (s - u) + j (f - s) by simp, norm_add_sq_real, o]
    --> ⊢ -(c * (↑d + 1) * (‖j (s - u)‖ ^ 2 + 2 * 0 + ‖j (f - s)‖ ^ 2)) ≤ (K f) f - c * (↑d + 1) * ‖j f‖ ^ 2
    linarith [K0 (f - s), show 0 ≤ c * (d+1) * ‖j (s - u)‖^2 by positivity]) (isClosed_le (by fun_prop) (by fun_prop))
    (show j f ∈ (⨆ k, (P k).map j).topologicalClosure from T ▸ trivial)
  --> this : j f ∈ {h | -(c * (↑d + 1) * ‖j f - h‖ ^ 2) ≤ (K f) f - c * (↑d + 1) * ‖j f‖ ^ 2}
  simpa using this

theorem hydrogen (R : ℝ) {κ : ℝ} (hκ : 0 < κ) (d : ℕ) : ∃ Λ : Fn 1 →ₗ[ℝ] (idx d → ℝ), ∀ f, Λ f = 0 →
    κ * (d+1) * cv (un 0) R f f ≤ kin 0 f f + κ^2/2 * ip f f := by
  let ι : Fn 1 →ₗ[ℝ] WS R := ⟨⟨fun f => ⟨(f, fun k => f.d (ev 0 k)), f.dec.ok, fun k => ⟨(f.ddec _).ok, fun x _ => f.hd _ x⟩⟩,
    fun f g => by ext <;> simp⟩, fun c f => by ext <;> simp⟩
  refine ⟨LinearMap.pi fun i => (innerₗ H1 (jv (sw R hκ i.1.1 i.1.2.1 i.1.2.2.1 i.1.2.2.2))) ∘ₗ jv ∘ₗ ι, fun f hf => ?_⟩
  --> f : Fn 1
  --> hf : (LinearMap.pi fun i => (innerₗ ↥H1) (jv (sw R hκ (↑i).1 (↑i).2.1 (↑i).2.2.1 (↑i).2.2.2)) ∘ₗ jv ∘ₗ ι) f = 0
  have := ladder_bound (W := WS R) jv (KK κ) (fun f g => by simp only [KK_def, mul_comm (f.1.1 _), mul_comm (f.1.2 _ _)])
    (fun f => by simp only [KK_def, ← sq]; positivity) (PS R hκ) (PS_mono hκ) (fun d => FiniteDimensional.span_of_finite ℝ ((idx d).finite_toSet.image _))
    (by positivity) (ladder hκ) (fun h H => slater_dense (R := R) hκ h fun a b c => H _ _ (sw_mem hκ two_pos (Nat.lt_succ_self _))) d (ι f) (fun s hs => by
      --> s : ↥(WS R);  hs : s ∈ PS R hκ d  ⊢ inner ℝ (jv s) (jv (ι f)) = 0
      induction hs using Submodule.span_induction with
      --> hs : s ∈ (fun i => sw R hκ i.1 i.2.1 i.2.2.1 i.2.2.2) '' ↑(idx d)
      | mem s hs => obtain ⟨i, hi, rfl⟩ := hs; /-> i : ℕ × ℕ × ℕ × ℕ;  hi : i ∈ ↑(idx d)  ⊢ inner ℝ (jv ((fun i => sw R hκ i.1 i.2.1 i.2.2.1 i.2.2.2) i)) (jv (ι f)) = 0 -/ exact congrFun hf ⟨i, hi⟩
      --> ⊢ inner ℝ (jv 0) (jv (ι f)) = 0
      | zero => simp
      --> t : ↥(WS R);  hx✝ : s ∈ Submodule.span ℝ ((fun i => sw R hκ i.1 i.2.1 i.2.2.1 i.2.2.2) '' ↑(idx d))
      --> hy✝ : t ∈ Submodule.span ℝ ((fun i => sw R hκ i.1 i.2.1 i.2.2.1 i.2.2.2) '' ↑(idx d))
      --> h1 : inner ℝ (jv s) (jv (ι f)) = 0;  h2 : inner ℝ (jv t) (jv (ι f)) = 0
      --> ⊢ inner ℝ (jv (s + t)) (jv (ι f)) = 0
      | add s t _ _ h1 h2 => simp [inner_add_left, h1, h2]
      --> c : ℝ;  hx✝ : s ∈ Submodule.span ℝ ((fun i => sw R hκ i.1 i.2.1 i.2.2.1 i.2.2.2) '' ↑(idx d))
      --> h1 : inner ℝ (jv s) (jv (ι f)) = 0  ⊢ inner ℝ (jv (c • s)) (jv (ι f)) = 0
      | smul c s _ h1 => simp [real_inner_smul_left, h1])
  --> this : 2 * κ * (↑d + 1) * ‖jv (ι f)‖ ^ 2 ≤ ((KK κ) (ι f)) (ι f)
  rw [← real_inner_self_eq_norm_sq, jv_in, KK_def] at this
  --> this : 2 * κ * (↑d + 1) * ∫ (x : X 1), (rr R x)⁻¹ * ((↑(ι f)).1 x * (↑(ι f)).1 x) ≤ (∑ k, ∫ (x : X 1), (↑(ι f)).2 k x * (↑(ι f)).2 k x) + κ ^ 2 * ∫ (x : X 1), (↑(ι f)).1 x * (↑(ι f)).1 x
  change _ * cv (un 0) R f f ≤ ∑ k, (∫ x, f.d _ x * f.d _ x) + _ * ∫ x, f x * f x at this
  --> this : 2 * κ * (↑d + 1) * ((cv (un 0) R) f) f ≤ (∑ k, ∫ (x : X 1), f.d (ev 0 k) x * f.d (ev 0 k) x) + κ ^ 2 * ∫ (x : X 1), ↑f x * ↑f x
  simp only [kin_def, kd_def, ip_def]; /-> ⊢ κ * (↑d + 1) * ((cv (un 0) R) f) f ≤ (1 / 2 * ∑ x, ∫ (x_1 : X 1), f.d (ev 0 x) x_1 * f.d (ev 0 x) x_1) + κ ^ 2 / 2 * ∫ (x : X 1), ↑f x * ↑f x -/ linarith
end

section
open Matrix
open Numerics (boys fb up pint rint mc nf sp sp2 cs a3 ang)
variable {n : ℕ} {C : Mat n} {g h : X n → ℝ} {Z : ℝ} {μ : Fin n → ℝ}
def xi (s : ℝ) (w : Fin n → ℝ) (x : X n) : ℂ := lf w 0 0 x + (s * Complex.I) * lf w 0 1 x
@[fun_prop] lemma pol_xi (s) (w : Fin n → ℝ) : Pol (xi s w) := (pol_lf _ _ _).ofReal.add ((Pol.const _).mul (pol_lf _ _ _).ofReal)
lemma hd_xi (s) (w : Fin n → ℝ) (v) : HD (xi s w) (fun _ => xi s w v) v := (hd_lf _ _ _ _).ofReal.add ((hd_lf _ _ _ _).ofReal.cmul _)
def dr (C : Mat n) (w : Fin n → ℝ) (k : Fin 3) : X n := trE fun l i => if l = k then (C *ᵥ w) i / 2 else 0
def co (C : Mat n) (u w : Fin n → ℝ) : ℝ := u ⬝ᵥ C *ᵥ w
lemma lf_dr (u w : Fin n → ℝ) (l k) : lf u 0 l (dr C w k) = if l = k then co C u w / 2 else 0 := by
  split_ifs with h <;> simp [lf, dr, h, co, dotProduct, sum_div, mul_div_assoc]
structure TS (h : X n → ℝ) (C : Mat n) : Prop where
  dec : Dec h
  sym : ∀ u v, co C u v = co C v u
  st : ∀ w k, k ≠ 2 → ∀ F F' : X n → ℂ, Pol F → Pol F' → HD F F' (dr C w k) → ∫ x, (lf w 0 k x * F x) * h x = ∫ x, F' x * h x
lemma IsG.ts (H : IsG g Z μ C) : TS g C := ⟨H.dec, pd_sym H.pd, fun w k hk F F' a b c => by
  --> ⊢ ∫ (x : X n), ↑(lf w 0 k x) * F x * ↑(g x) = ∫ (x : X n), F' x * ↑(g x)
  simpa [lf, ez, hk] using H.stein w k a b c⟩
lemma TS.mulz (H : TS h C) (u R) (j : ℕ) : TS (fun x => lf u R 2 x ^ j * h x) C := ⟨((pol_lf _ _ _).pow j).dec H.dec, H.sym, fun w k hk F F' a b c => by
  --> ⊢ ∫ (x : X n), ↑(lf w 0 k x) * F x * ↑(lf u R 2 x ^ j * h x) = ∫ (x : X n), F' x * ↑(lf u R 2 x ^ j * h x)
  have := H.st w k hk _ _ (a.mul ((pol_lf u R 2).pow j).ofReal) (b.mul ((pol_lf u R 2).pow j).ofReal)
    ((c.mul ((hd_lf u R 2 _).pow j).ofReal).congr fun x => by simp [lf_dr, hk.symm])
  --> this : ∫ (x : X n), ↑(lf w 0 k x) * (F x * ↑(lf u R 2 x ^ j)) * ↑(h x) = ∫ (x : X n), F' x * ↑(lf u R 2 x ^ j) * ↑(h x)
  simpa only [Complex.ofReal_mul, mul_assoc] using this⟩
lemma TS.int (H : TS h C) {F : X n → ℂ} (hF : Pol F) : Integrable fun x => F x * h x := (hF.dec H.dec.ofReal).int
lemma TS.lin (H : TS h C) {F G : X n → ℂ} (hF : Pol F) (hG : Pol G) (c : ℂ) :
    ∫ x, (F x + c * G x) * h x = (∫ x, F x * h x) + c * ∫ x, G x * h x := by
  simp only [add_mul, mul_assoc]; /-> ⊢ ∫ (x : X n), F x * ↑(h x) + c * (G x * ↑(h x)) = (∫ (x : X n), F x * ↑(h x)) + c * ∫ (x : X n), G x * ↑(h x) -/ rw [integral_add (H.int hF) ((H.int hG).const_mul c), integral_const_mul]
def m4 (u v w t : Fin n → ℝ) (a b c d : ℕ) (x : X n) : ℂ := xi 1 u x ^ a * xi 1 v x ^ b * xi 1 w x ^ c * xi (-1) t x ^ d
@[fun_prop] lemma pol_m4 (u v w t : Fin n → ℝ) (a b c d) : Pol (m4 u v w t a b c d) := by unfold m4; /-> ⊢ Pol fun x => xi 1 u x ^ a * xi 1 v x ^ b * xi 1 w x ^ c * xi (-1) t x ^ d -/ fun_prop
lemma TS.step (H : TS h C) (s : ℝ) (y u v w t : Fin n → ℝ) (a b c d : ℕ) :
    ∫ x, (xi s y x * m4 u v w t a b c d x) * h x =
      (1-s)/2 * a * co C u y * (∫ x, m4 u v w t (a-1) b c d x * h x) + (1-s)/2 * b * co C v y * (∫ x, m4 u v w t a (b-1) c d x * h x)
      + (1-s)/2 * c * co C w y * (∫ x, m4 u v w t a b (c-1) d x * h x) + (1+s)/2 * d * co C t y * (∫ x, m4 u v w t a b c (d-1) x * h x) := by
  have := fun k hk => H.st y k hk (m4 u v w t a b c d) _ (pol_m4 ..) (by fun_prop)
    (((((hd_xi 1 u _).pow a).mul ((hd_xi 1 v _).pow b)).mul ((hd_xi 1 w _).pow c)).mul ((hd_xi (-1) t _).pow d))
  have e : ∀ x, xi s y x * m4 u v w t a b c d x = lf y 0 0 x * m4 u v w t a b c d x + (s * Complex.I) * (lf y 0 1 x * m4 u v w t a b c d x) := fun x => by rw [xi]; /-> x : X n  ⊢ (↑(lf y 0 0 x) + ↑s * Complex.I * ↑(lf y 0 1 x)) * m4 u v w t a b c d x = ↑(lf y 0 0 x) * m4 u v w t a b c d x + ↑s * Complex.I * (↑(lf y 0 1 x) * m4 u v w t a b c d x) -/ ring
  simp only [e]
  --> ⊢ ∫ (x : X n), (↑(lf y 0 0 x) * m4 u v w t a b c d x + ↑s * Complex.I * (↑(lf y 0 1 x) * m4 u v w t a b c d x)) * ↑(h x) = …
  rw [H.lin (by fun_prop) (by fun_prop), this 0 (by decide), this 1 (by decide), ← H.lin (by fun_prop) (by fun_prop), ← integral_const_mul]
  simp only [← mul_assoc _ (m4 ..)]
  rw [← H.lin (by fun_prop) (by fun_prop), ← H.lin (by fun_prop) (by fun_prop), ← H.lin (by fun_prop) (by fun_prop)]
  have e0 : ∀ s u, xi s u (dr C y 0) = co C u y / 2 := fun s u => by simp [xi, lf_dr]
  have e1 : ∀ s u, xi s u (dr C y 1) = s * Complex.I * (co C u y / 2) := fun s u => by simp [xi, lf_dr]
  congr 1; ext x; congr 1
  --> x : X n  ⊢ (long)
  simp only [e0, e1, m4]; push_cast; ring_nf; simp only [Complex.I_sq]; ring
lemma TS.M2 (H : TS h C) (u v w t : Fin n → ℝ) (a b c : ℕ) : ∫ x, m4 u v w t a b c 0 x * h x = ((if a + b + c = 0 then ∫ x, h x else 0 : ℝ) : ℂ) := by
  have e : ∀ y a b c, ∫ x, (xi 1 y x * m4 u v w t a b c 0 x) * h x = ((0:ℝ):ℂ) := fun y a b c => by rw [H.step]; /-> y : Fin n → ℝ  ⊢ ((((1 - ↑1) / 2 * ↑a * ↑(co C u y) * ∫ (x : X n), m4 u v w t (a - 1) b c 0 x * ↑(h x)) + (1 - ↑1) / 2 * ↑b * ↑(co C v y) * ∫ (x : X n), m4 u v w t a (b - 1) c 0 x * ↑(h x)) + (1 - ↑1) / 2 * ↑c * ↑(co C w y) * ∫ (x : X n), m4 u v w t a b (c - 1) 0 x * ↑(h x)) + (1 + ↑1) / 2 * ↑0 * ↑(co C t y) * ∫ (x : X n), m4 u v w t a b c (0 - 1) x * ↑(h x) = ↑0 -/ simp
  rcases a with _ | a
  --> ⊢ ∫ (x : X n), m4 u v w t 0 b c 0 x * ↑(h x) = ↑(if 0 + b + c = 0 then ∫ (x : X n), h x else 0)
  rcases b with _ | b
  --> ⊢ ∫ (x : X n), m4 u v w t 0 0 c 0 x * ↑(h x) = ↑(if 0 + 0 + c = 0 then ∫ (x : X n), h x else 0)
  rcases c with _ | c
  --> ⊢ ∫ (x : X n), m4 u v w t 0 0 0 0 x * ↑(h x) = ↑(if 0 + 0 + 0 = 0 then ∫ (x : X n), h x else 0)
  · simp [m4, integral_complex_ofReal]
  --> ⊢ ∫ (x : X n), m4 u v w t 0 0 (c + 1) 0 x * ↑(h x) = ↑(if 0 + 0 + (c + 1) = 0 then ∫ (x : X n), h x else 0)
  · rw [if_neg (by omega), ← e w 0 0 c]; congr 1; ext; simp only [m4]; /-> x✝ : X n  ⊢ xi 1 u x✝ ^ 0 * xi 1 v x✝ ^ 0 * xi 1 w x✝ ^ (c + 1) * xi (-1) t x✝ ^ 0 * ↑(h x✝) = xi 1 w x✝ * (xi 1 u x✝ ^ 0 * xi 1 v x✝ ^ 0 * xi 1 w x✝ ^ c * xi (-1) t x✝ ^ 0) * ↑(h x✝) -/ ring
  --> ⊢ ∫ (x : X n), m4 u v w t 0 (b + 1) c 0 x * ↑(h x) = ↑(if 0 + (b + 1) + c = 0 then ∫ (x : X n), h x else 0)
  · rw [if_neg (by omega), ← e v 0 b c]; congr 1; ext; simp only [m4]; /-> x✝ : X n  ⊢ xi 1 u x✝ ^ 0 * xi 1 v x✝ ^ (b + 1) * xi 1 w x✝ ^ c * xi (-1) t x✝ ^ 0 * ↑(h x✝) = xi 1 v x✝ * (xi 1 u x✝ ^ 0 * xi 1 v x✝ ^ b * xi 1 w x✝ ^ c * xi (-1) t x✝ ^ 0) * ↑(h x✝) -/ ring
  --> ⊢ ∫ (x : X n), m4 u v w t (a + 1) b c 0 x * ↑(h x) = ↑(if a + 1 + b + c = 0 then ∫ (x : X n), h x else 0)
  · rw [if_neg (by omega), ← e u a b c]; congr 1; ext; simp only [m4]; /-> x✝ : X n  ⊢ xi 1 u x✝ ^ (a + 1) * xi 1 v x✝ ^ b * xi 1 w x✝ ^ c * xi (-1) t x✝ ^ 0 * ↑(h x✝) = xi 1 u x✝ * (xi 1 u x✝ ^ a * xi 1 v x✝ ^ b * xi 1 w x✝ ^ c * xi (-1) t x✝ ^ 0) * ↑(h x✝) -/ ring
lemma TS.M1 (H : TS h C) (u v w t : Fin n → ℝ) (a b d : ℕ) :
    ∫ x, m4 u v w t a b 0 d x * h x = ((if a + b = d then d.factorial * co C u t ^ a * co C v t ^ b * ∫ x, h x else 0 : ℝ) : ℂ) := by
  induction d generalizing a b with
  --> ⊢ ∫ (x : X n), m4 u v w t a b 0 0 x * ↑(h x) = ↑(if a + b = 0 then ↑(Nat.factorial 0) * co C u t ^ a * co C v t ^ b * ∫ (x : X n), h x else 0)
  | zero => rw [H.M2]; /-> ⊢ ↑(if a + b + 0 = 0 then ∫ (x : X n), h x else 0) = … -/ by_cases e : a + b = 0 <;> simp_all
  | succ d ih =>
    --> ih : ∀ (a b : ℕ), ∫ (x : X n), m4 u v w t a b 0 d x * ↑(h x) = ↑(if a + b = d then ↑d.factorial * co C u t ^ a * co C v t ^ b * ∫ (x : X n), h x else 0)
    --> ⊢ ∫ (x : X n), m4 u v w t a b 0 (d + 1) x * ↑(h x) = ↑(if a + b = d + 1 then ↑(d + 1).factorial * co C u t ^ a * co C v t ^ b * ∫ (x : X n), h x else 0)
    have e : ∀ x, m4 u v w t a b 0 (d+1) x = xi (-1) t x * m4 u v w t a b 0 d x := fun x => by simp only [m4]; /-> x : X n  ⊢ xi 1 u x ^ a * xi 1 v x ^ b * xi 1 w x ^ 0 * xi (-1) t x ^ (d + 1) = xi (-1) t x * (xi 1 u x ^ a * xi 1 v x ^ b * xi 1 w x ^ 0 * xi (-1) t x ^ d) -/ ring
    simp only [e]; rw [H.step, ih, ih]
    rcases a with _ | a <;> rcases b with _ | b <;> split_ifs <;> first | omega | (simp; done) | skip
    --> e : ∀ (x : X n), m4 u v w t 0 (b + 1) 0 (d + 1) x = xi (-1) t x * m4 u v w t 0 (b + 1) 0 d x
    --> h✝² : ¬0 - 1 + (b + 1) = d;  h✝¹ : 0 + (b + 1 - 1) = d;  h✝ : 0 + (b + 1) = d + 1  ⊢ (long)
    all_goals (subst d; simp [Nat.factorial_succ]; ring)
lemma TS.M3 (H : TS h C) (u v w : Fin n → ℝ) (a b : ℕ) : ∫ x, (xi (-1) w x * m4 u w w v a 1 0 b x) * h x =
    ((if a = b then a.factorial * ((co C u v ^ a * co C w w + a * co C u v ^ (a-1) * (co C u w * co C v w)) * ∫ x, h x) else 0 : ℝ) : ℂ) := by
  rw [H.step, H.M1, H.M1, H.sym w v]
  rcases a with _ | a <;> split_ifs <;> first | omega | (simp; done) | skip
  --> h✝¹ : ¬0 - 1 + 1 = b;  h✝ : 0 + (1 - 1) = b  ⊢ (long)
  all_goals (subst b; simp; try ring)
lemma TS.M4 (H : TS h C) (u v w : Fin n → ℝ) (a b : ℕ) : ∫ x, (xi (-1) w x * m4 u v w v a b 1 0 x) * h x =
    ((if a + b = 0 then co C w w * ∫ x, h x else 0 : ℝ) : ℂ) := by
  rw [H.step, H.M2, H.M2, H.M2]; /-> ⊢ (1 - ↑(-1)) / 2 * ↑a * ↑(co C u w) * ↑(if a - 1 + b + 1 = 0 then ∫ (x : X n), h x else 0) + (1 - ↑(-1)) / 2 * ↑b * ↑(co C v w) * ↑(if a + (b - 1) + 1 = 0 then ∫ (x : X n), h x else 0) + (1 - ↑(-1)) / 2 * ↑1 * ↑(co C w w) * ↑(if a + b + (1 - 1) = 0 then ∫ (x : X n), h x else 0) + (1 + ↑(-1)) / 2 * ↑0 * ↑(co C v w) * ∫ (x : X n), m4 u v w v a b 1 (0 - 1) x * ↑(h x) = … -/ split_ifs <;> first | contradiction | omega | simp

def om (c : ℕ) : ℂ := if cs c = 1 then 1 else -Complex.I
def YY (c : ℕ) (w : Fin n → ℝ) (x : X n) : ℝ := (om c * xi 1 w x ^ mc c).re
@[fun_prop] lemma pol_YY (c) (w : Fin n → ℝ) : Pol (YY c w) := ((Pol.const _).mul ((pol_xi _ _).pow _)).re
lemma xi_conj (w : Fin n → ℝ) (x) : xi (-1) w x = (starRingEnd ℂ) (xi 1 w x) := by simp [xi]
lemma cs_cases (c) : cs c = 1 ∧ (c = 0 ∨ c % 2 = 1) ∨ cs c = 0 ∧ c ≠ 0 ∧ c % 2 = 0 := by unfold cs; /-> ⊢ (if c = 0 ∨ c % 2 = 1 then 1 else 0) = 1 ∧ (c = 0 ∨ c % 2 = 1) ∨ (if c = 0 ∨ c % 2 = 1 then 1 else 0) = 0 ∧ c ≠ 0 ∧ c % 2 = 0 -/ split_ifs <;> omega
lemma re_int {ρ : X n → ℝ} (hρ : Dec ρ) {F : X n → ℂ} (hF : Pol F) {K : ℝ} (h : ∫ x, F x * ρ x = K) (o : ℂ) :
    Integrable (fun x => (o * F x).re * ρ x) ∧ ∫ x, (o * F x).re * ρ x = o.re * K := by
  refine ⟨(((Pol.const o).mul hF).re.dec hρ).int, ?_⟩
  --> ⊢ ∫ (x : X n), (o * F x).re * ρ x = o.re * K
  have := integral_re ((hF.dec hρ.ofReal).int.const_mul o)
  --> this : ∫ (x : X n), RCLike.re (o * (F x * ↑(ρ x))) = RCLike.re (∫ (x : X n), o * (F x * ↑(ρ x)))
  rw [integral_const_mul, h] at this
  --> this : ∫ (x : X n), RCLike.re (o * (F x * ↑(ρ x))) = RCLike.re (o * ↑K)
  simpa only [RCLike.re_to_complex, ← mul_assoc, Complex.re_mul_ofReal] using this
lemma int_add2 {f g : X n → ℝ} {a b} (hf : Integrable f ∧ ∫ x, f x = a) (hg : Integrable g ∧ ∫ x, g x = b) :
    Integrable (fun x => f x + g x) ∧ ∫ x, f x + g x = a + b := ⟨hf.1.add hg.1, by rw [integral_add hf.1 hg.1, hf.2, hg.2]⟩
lemma int_cmul {f : X n → ℝ} {a} (hf : Integrable f ∧ ∫ x, f x = a) (c : ℝ) :
    Integrable (fun x => c * f x) ∧ ∫ x, c * f x = c * a := ⟨hf.1.const_mul c, by rw [integral_const_mul, hf.2]⟩
lemma int_fin {f g : X n → ℝ} {a b} (hf : Integrable f ∧ ∫ x, f x = a) (h1 : ∀ x, g x = f x) (h2 : a = b) : ∫ x, g x = b := by
  simp only [h1, hf.2, h2]
lemma real2 {ρ : X n → ℝ} (hρ : Dec ρ) (u v : Fin n → ℝ) (K : ℕ → ℝ)
    (h1 : ∀ a b, ∫ x, (xi 1 u x ^ a * xi (-1) v x ^ b) * ρ x = ((if a = b then a.factorial * K a else 0 : ℝ) : ℂ))
    (h2 : ∀ a b, ∫ x, (xi 1 u x ^ a * xi 1 v x ^ b) * ρ x = ((if a + b = 0 then K 0 else 0 : ℝ) : ℂ)) (c d : ℕ) :
    Integrable (fun x => YY c u x * YY d v x * ρ x) ∧ ∫ x, YY c u x * YY d v x * ρ x = (if c = d then nf (mc c) else 0) * K (mc c) := by
  refine ⟨(((pol_YY _ _).mul (pol_YY _ _)).dec hρ).int, int_fin (int_cmul (int_add2 (re_int hρ (by fun_prop) (h1 (mc c) (mc d)) (om c * starRingEnd ℂ (om d)))
    (re_int hρ (by fun_prop) (h2 (mc c) (mc d)) (om c * om d))) (1/2)) (fun x => ?_) ?_⟩
  --> x : X n
  --> ⊢ YY c u x * YY d v x * ρ x = 1 / 2 * ((om c * (starRingEnd ℂ) (om d) * (xi 1 u x ^ mc c * xi (-1) v x ^ mc d)).re * ρ x + (om c * om d * (xi 1 u x ^ mc c * xi 1 v x ^ mc d)).re * ρ x)
  · simp only [YY, xi_conj, ← map_pow, Complex.mul_re, Complex.mul_im, Complex.conj_re, Complex.conj_im]; ring
  --> ⊢ 1 / 2 * (((om c * (starRingEnd ℂ) (om d)).re * if mc c = mc d then ↑(mc c).factorial * K (mc c) else 0) + (om c * om d).re * if mc c + mc d = 0 then K 0 else 0) = …
  · have a : mc c = (c+1)/2 := rfl
    have b : mc d = (d+1)/2 := rfl
    rcases cs_cases c with ⟨e, _⟩ | ⟨e, _⟩ <;> rcases cs_cases d with ⟨f, _⟩ | ⟨f, _⟩ <;> simp only [om, e, f, nf, if_true, zero_ne_one, if_false] <;>
      split_ifs <;> first | omega | (simp; done) | (simp [show mc c = 0 by omega]; ring1) | (simp; ring1)
lemma TS.Y0 (H : TS h C) (u v c d) : Integrable (fun x => YY c u x * YY d v x * h x) ∧
    ∫ x, YY c u x * YY d v x * h x = (if c = d then nf (mc c) else 0) * (co C u v ^ mc c * ∫ x, h x) :=
  real2 H.dec u v (fun a => co C u v ^ a * ∫ x, h x) (fun a b => by by_cases e : a = b <;> simpa [m4, mul_assoc, e] using H.M1 u u u v a 0 b) (fun a b => by simpa [m4] using H.M2 u v u u a b 0) c d
def p2 (w : Fin n → ℝ) (x : X n) : ℝ := lf w 0 0 x ^ 2 + lf w 0 1 x ^ 2
@[fun_prop] lemma pol_p2 (w : Fin n → ℝ) : Pol (p2 w) := by unfold p2; /-> ⊢ Pol fun x => lf w 0 0 x ^ 2 + lf w 0 1 x ^ 2 -/ fun_prop
lemma p2_xi (w : Fin n → ℝ) (x) : (p2 w x : ℂ) = xi (-1) w x * xi 1 w x := by simp [p2, xi]; ring_nf; /-> ⊢ ↑(lf w 0 0 x) ^ 2 + ↑(lf w 0 1 x) ^ 2 = ↑(lf w 0 0 x) ^ 2 - ↑(lf w 0 1 x) ^ 2 * Complex.I ^ 2 -/ simp
lemma r2_p2 (w : Fin n → ℝ) (R x) : r2 w R x = p2 w x + lf w R 2 x ^ 2 := by simp [r2, p2, Fin.sum_univ_three, lf, ez]
lemma TS.Y1 (H : TS h C) (u v w c d) : Integrable (fun x => YY c u x * YY d v x * (p2 w x * h x)) ∧
    ∫ x, YY c u x * YY d v x * (p2 w x * h x) = (if c = d then nf (mc c) else 0) * ((co C u v ^ mc c * co C w w + mc c * co C u v ^ (mc c-1) * (co C u w * co C v w)) * ∫ x, h x) :=
  real2 ((pol_p2 w).dec H.dec) u v (fun a => (co C u v ^ a * co C w w + a * co C u v ^ (a-1) * (co C u w * co C v w)) * ∫ x, h x)
    (fun a b => by rw [← H.M3]; congr 1; ext x; simp only [Complex.ofReal_mul, p2_xi, m4]; /-> x : X n  ⊢ xi 1 u x ^ a * xi (-1) v x ^ b * (xi (-1) w x * xi 1 w x * ↑(h x)) = xi (-1) w x * (xi 1 u x ^ a * xi 1 w x ^ 1 * xi 1 w x ^ 0 * xi (-1) v x ^ b) * ↑(h x) -/ ring)
    (fun a b => by
      --> ⊢ ∫ (x : X n), xi 1 u x ^ a * xi 1 v x ^ b * ↑(p2 w x * h x) = ↑(if a + b = 0 then (co C u v ^ 0 * co C w w + ↑0 * co C u v ^ (0 - 1) * (co C u w * co C v w)) * ∫ (x : X n), h x else 0)
      refine Eq.trans ?_ ((H.M4 u v w a b).trans (by simp))
      --> ⊢ … = ∫ (x : X n), xi (-1) w x * m4 u v w v a b 1 0 x * ↑(h x)
      congr 1; ext x; simp only [Complex.ofReal_mul, p2_xi, m4]; ring) c d
lemma TS.Yj (H : TS h C) (u c d) (j : ℕ) : Integrable (fun x => YY c u x * YY d u x * (p2 u x ^ j * h x)) ∧
    ∫ x, YY c u x * YY d u x * (p2 u x ^ j * h x) = (if c = d then nf (mc c) else 0) * ((mc c + 1).ascFactorial j * co C u u ^ (mc c + j) * ∫ x, h x) :=
  real2 (((pol_p2 u).pow j).dec H.dec) u u (fun a => (a + 1).ascFactorial j * co C u u ^ (a + j) * ∫ x, h x)
    (fun a b => by
      --> ⊢ ∫ (x : X n), xi 1 u x ^ a * xi (-1) u x ^ b * ↑(p2 u x ^ j * h x) = ↑(if a = b then ↑a.factorial * (↑((a + 1).ascFactorial j) * co C u u ^ (a + j) * ∫ (x : X n), h x) else 0)
      refine Eq.trans ?_ ((H.M1 u u u u (a+j) 0 (b+j)).trans (by by_cases e : a = b <;> simp [e, ← Nat.factorial_mul_ascFactorial, mul_assoc]))
      --> ⊢ … = ∫ (x : X n), m4 u u u u (a + j) 0 0 (b + j) x * ↑(h x)
      congr 1; ext x; simp only [Complex.ofReal_mul, Complex.ofReal_pow, p2_xi, m4]; /-> x : X n  ⊢ xi 1 u x ^ a * xi (-1) u x ^ b * ((xi (-1) u x * xi 1 u x) ^ j * ↑(h x)) = xi 1 u x ^ (a + j) * xi 1 u x ^ 0 * xi 1 u x ^ 0 * xi (-1) u x ^ (b + j) * ↑(h x) -/ ring)
    (fun a b => by
      --> ⊢ ∫ (x : X n), xi 1 u x ^ a * xi 1 u x ^ b * ↑(p2 u x ^ j * h x) = ↑(if a + b = 0 then ↑((0 + 1).ascFactorial j) * co C u u ^ (0 + j) * ∫ (x : X n), h x else 0)
      refine Eq.trans ?_ ((H.M1 u u u u (a+b+j) 0 j).trans (by generalize a + b = k; /-> k : ℕ  ⊢ ↑(if k + j + 0 = j then ↑j.factorial * co C u u ^ (k + j) * co C u u ^ 0 * ∫ (x : X n), h x else 0) = ↑(if k = 0 then … else 0) -/ by_cases e : k = 0 <;> simp [e]))
      --> ⊢ … = ∫ (x : X n), m4 u u u u (a + b + j) 0 0 j x * ↑(h x)
      congr 1; ext x; simp only [Complex.ofReal_mul, Complex.ofReal_pow, p2_xi, m4]; ring) c d
def rad (m k l : ℕ) (a b c : ℝ) : ℝ := if m + k = l then l.factorial * b ^ m * c ^ k else if m + l = k then k.factorial * a ^ m * c ^ l else m.factorial * a ^ k * b ^ l
lemma TS.Y3 (H : TS h C) (u v w c d e) : ∫ x, YY c u x * YY d v x * YY e w x * h x =
    ang c d e * rad (mc c) (mc d) (mc e) (co C u v) (co C u w) (co C v w) * ∫ x, h x := by
  have T := fun u v w c d e => re_int H.dec (pol_m4 ..) (H.M1 u v v w (mc c) (mc d) (mc e)) (om c * om d * starRingEnd ℂ (om e))
  --> T : ∀ (u v w : Fin n → ℝ) (c d e : ℕ), Integrable (fun x => (om c * om d * (starRingEnd ℂ) (om e) * m4 u v v w (mc c) (mc d) 0 (mc e) x).re * h x) volume ∧ ∫ (x : X n), (om c * om d * (starRingEnd ℂ) (om e) * m4 u v v w (mc c) (mc d) 0 (mc e) x).re * h x = (om c * om d * (starRingEnd ℂ) (om e)).re * if mc c + mc d = mc e then ↑(mc e).factorial * co C u w ^ mc c * co C v w ^ mc d * ∫ (x : X n), h x else 0
  refine int_fin (int_cmul (int_add2 (int_add2 (int_add2 (re_int H.dec (pol_m4 ..) (H.M2 u v w w (mc c) (mc d) (mc e)) (om c * om d * om e))
    (T u v w c d e)) (T u w v c e d)) (T v w u d e c)) (1/4)) (fun x => ?_) ?_
  --> x : X n
  --> ⊢ … = 1 / 4 * ((om c * om d * om e * m4 u v w w (mc c) (mc d) (mc e) 0 x).re * h x + (om c * om d * (starRingEnd ℂ) (om e) * m4 u v v w (mc c) (mc d) 0 (mc e) x).re * h x + (om c * om e * (starRingEnd ℂ) (om d) * m4 u w w v (mc c) (mc e) 0 (mc d) x).re * h x + (om d * om e * (starRingEnd ℂ) (om c) * m4 v w w u (mc d) (mc e) 0 (mc c) x).re * h x)
  · simp only [YY, m4, pow_zero, mul_one, xi_conj, ← map_pow, Complex.mul_re, Complex.mul_im, Complex.conj_re, Complex.conj_im]; ring
  have A : ∀ c d e (x y : ℝ), (mc c + mc d = mc e → x = y) → (om c * om d * starRingEnd ℂ (om e)).re * (if mc c + mc d = mc e then x * ∫ x, h x else 0) = a3 c d e * (y * ∫ x, h x) := fun c d e x y hh => by
    --> x y : ℝ;  hh : mc c + mc d = mc e → x = y
    --> ⊢ ((om c * om d * (starRingEnd ℂ) (om e)).re * if mc c + mc d = mc e then x * ∫ (x : X n), h x else 0) = a3 c d e * (y * ∫ (x : X n), h x)
    unfold a3; split_ifs with k
    --> k : mc c + mc d = mc e
    --> ⊢ … * (x * ∫ (x : X n), h x) = (↑(cs c * cs d * cs e + ((1 - cs c) * cs d + cs c * (1 - cs d)) * (1 - cs e)) - ↑((1 - cs c) * (1 - cs d) * cs e)) * (y * ∫ (x : X n), h x)
    · rw [hh k]; congr 1
      --> ⊢ … = … - ↑((1 - cs c) * (1 - cs d) * cs e)
      rcases cs_cases c with ⟨a, _⟩ | ⟨a, _⟩ <;> rcases cs_cases d with ⟨b, _⟩ | ⟨b, _⟩ <;> rcases cs_cases e with ⟨f, _⟩ | ⟨f, _⟩ <;> simp [om, a, b, f]
    --> k : ¬mc c + mc d = mc e  ⊢ (om c * om d * (starRingEnd ℂ) (om e)).re * 0 = 0 * (y * ∫ (x : X n), h x)
    · simp
  set r := rad (mc c) (mc d) (mc e) (co C u v) (co C u w) (co C v w) with hr
  rw [A c d e _ r (fun k => by simp [hr, rad, k]), A c e d _ r, A d e c _ r, ang]
  --> ⊢ 1 / 4 * (((om c * om d * om e).re * if mc c + mc d + mc e = 0 then ∫ (x : X n), h x else 0) + a3 c d e * (r * ∫ (x : X n), h x) + a3 c e d * (r * ∫ (x : X n), h x) + a3 d e c * (r * ∫ (x : X n), h x)) = (↑(if c + d + e = 0 then 1 else 0) + a3 c d e + a3 c e d + a3 d e c) / 4 * r * ∫ (x : X n), h x
  · by_cases k : c + d + e = 0
    --> k : c + d + e = 0
    · obtain ⟨rfl, rfl, rfl⟩ : c = 0 ∧ d = 0 ∧ e = 0 := by omega
      --> ⊢ 1 / 4 * (((om 0 * om 0 * om 0).re * if mc 0 + mc 0 + mc 0 = 0 then ∫ (x : X n), h x else 0) + a3 0 0 0 * (r * ∫ (x : X n), h x) + a3 0 0 0 * (r * ∫ (x : X n), h x) + a3 0 0 0 * (r * ∫ (x : X n), h x)) = (↑(if 0 + 0 + 0 = 0 then 1 else 0) + a3 0 0 0 + a3 0 0 0 + a3 0 0 0) / 4 * r * ∫ (x : X n), h x
      simp [hr, rad, mc, om, cs]; /-> ⊢ 4⁻¹ * ((((∫ (x : X n), h x) + a3 0 0 0 * ∫ (x : X n), h x) + a3 0 0 0 * ∫ (x : X n), h x) + a3 0 0 0 * ∫ (x : X n), h x) = (1 + a3 0 0 0 + a3 0 0 0 + a3 0 0 0) / 4 * ∫ (x : X n), h x -/ ring
    --> k : ¬c + d + e = 0
    · rw [if_neg k, if_neg (by unfold mc; omega)]; push_cast; /-> ⊢ 1 / 4 * ((om c * om d * om e).re * 0 + a3 c d e * (r * ∫ (x : X n), h x) + a3 c e d * (r * ∫ (x : X n), h x) + a3 d e c * (r * ∫ (x : X n), h x)) = (0 + a3 c d e + a3 c e d + a3 d e c) / 4 * r * ∫ (x : X n), h x -/ ring
  --> ⊢ mc d + mc e = mc c → ↑(mc c).factorial * co C v u ^ mc d * co C w u ^ mc e = r
  · rw [hr, H.sym v u, H.sym w u]; generalize mc c = i, mc d = j, mc e = k; rintro rfl; unfold rad; split_ifs
    --> j k : ℕ;  h✝ : j + k + j = k
    --> ⊢ ↑(j + k).factorial * co C u v ^ j * co C u w ^ k = ↑k.factorial * co C u w ^ (j + k) * co C v w ^ j
    · obtain rfl : j = 0 := by omega
      --> ⊢ ↑(0 + k).factorial * co C u v ^ 0 * co C u w ^ k = ↑k.factorial * co C u w ^ (0 + k) * co C v w ^ 0
      simp
    --> j k : ℕ;  h✝¹ : ¬j + k + j = k;  h✝ : j + k + k = j
    --> ⊢ ↑(j + k).factorial * co C u v ^ j * co C u w ^ k = ↑j.factorial * co C u v ^ (j + k) * co C v w ^ k
    · obtain rfl : k = 0 := by omega
      --> ⊢ ↑(j + 0).factorial * co C u v ^ j * co C u w ^ 0 = ↑j.factorial * co C u v ^ (j + 0) * co C v w ^ 0
      simp
    --> j k : ℕ;  h✝¹ : ¬j + k + j = k;  h✝ : ¬j + k + k = j
    --> ⊢ ↑(j + k).factorial * co C u v ^ j * co C u w ^ k = ↑(j + k).factorial * co C u v ^ j * co C u w ^ k
    · rfl
  --> ⊢ mc c + mc e = mc d → ↑(mc d).factorial * co C u v ^ mc c * co C w v ^ mc e = r
  · rw [hr, H.sym w v]; generalize mc c = i, mc d = j, mc e = k; rintro rfl; unfold rad; split_ifs
    --> i k : ℕ;  h✝ : i + (i + k) = k
    --> ⊢ ↑(i + k).factorial * co C u v ^ i * co C v w ^ k = ↑k.factorial * co C u w ^ i * co C v w ^ (i + k)
    · obtain rfl : i = 0 := by omega
      --> ⊢ ↑(0 + k).factorial * co C u v ^ 0 * co C v w ^ k = ↑k.factorial * co C u w ^ 0 * co C v w ^ (0 + k)
      simp
    --> i k : ℕ;  h✝¹ : ¬i + (i + k) = k;  h✝ : i + k = i + k
    --> ⊢ ↑(i + k).factorial * co C u v ^ i * co C v w ^ k = ↑(i + k).factorial * co C u v ^ i * co C v w ^ k
    · rfl
    --> i k : ℕ;  h✝¹ : ¬i + (i + k) = k;  h✝ : ¬i + k = i + k
    --> ⊢ ↑(i + k).factorial * co C u v ^ i * co C v w ^ k = ↑i.factorial * co C u v ^ (i + k) * co C u w ^ k
    · omega

lemma IsG.zstep (H : IsG g Z μ C) (u R v R') (i j : ℕ) : ∫ x, lf u R 2 x ^ (i+1) * (lf v R' 2 x ^ j * g x) =
    (u ⬝ᵥ μ - R) * (∫ x, lf u R 2 x ^ i * (lf v R' 2 x ^ j * g x)) + i * co C u u / 2 * (∫ x, lf u R 2 x ^ (i-1) * (lf v R' 2 x ^ j * g x))
      + j * co C v u / 2 * (∫ x, lf u R 2 x ^ i * (lf v R' 2 x ^ (j-1) * g x)) := by
  have I := fun i j : ℕ => And.intro ((H.ts.mulz v R' j).mulz u R i).dec.int (Eq.refl (∫ x, lf u R 2 x ^ i * (lf v R' 2 x ^ j * g x)))
  --> I : ∀ (i j : ℕ), Integrable (fun x => lf u R 2 x ^ i * (lf v R' 2 x ^ j * g x)) volume ∧ ∫ (x : X n), lf u R 2 x ^ i * (lf v R' 2 x ^ j * g x) = ∫ (x : X n), lf u R 2 x ^ i * (lf v R' 2 x ^ j * g x)
  have := H.stein u 2 (Pol.ofReal (by fun_prop)) (Pol.ofReal (by fun_prop)) (((hd_lf u R 2 (dr C u 2)).pow i).mul ((hd_lf v R' 2 _).pow j)).ofReal
  --> this : ∫ (x : X n), ↑(lf u (u ⬝ᵥ μ) 2 x) * ↑(lf u R 2 x ^ i * lf v R' 2 x ^ j) * ↑(g x) = ∫ (x : X n), ↑(↑i * lf u R 2 x ^ (i - 1) * lf u 0 2 (dr C u 2) * lf v R' 2 x ^ j + lf u R 2 x ^ i * (↑j * lf v R' 2 x ^ (j - 1) * lf v 0 2 (dr C u 2))) * ↑(g x)
  simp only [← Complex.ofReal_mul, integral_complex_ofReal, Complex.ofReal_inj, lf_dr, if_true] at this
  --> this : ∫ (x : X n), lf u (u ⬝ᵥ μ) 2 x * (lf u R 2 x ^ i * lf v R' 2 x ^ j) * g x = ∫ (x : X n), (↑i * lf u R 2 x ^ (i - 1) * (co C u u / 2) * lf v R' 2 x ^ j + lf u R 2 x ^ i * (↑j * lf v R' 2 x ^ (j - 1) * (co C v u / 2))) * g x
  rw [int_fin (int_add2 (I (i+1) j) (int_cmul (I i j) (R - u ⬝ᵥ μ))) (fun x => by simp only [lf, ez, if_true, pow_succ]; ring) rfl, eq_comm,
    int_fin (int_add2 (int_cmul (I (i-1) j) (i * co C u u / 2)) (int_cmul (I i (j-1)) (j * co C v u / 2))) (fun x => by ring) rfl] at this
  --> this : (↑i * co C u u / 2 * ∫ (x : X n), lf u R 2 x ^ (i - 1) * (lf v R' 2 x ^ j * g x)) + ↑j * co C v u / 2 * ∫ (x : X n), lf u R 2 x ^ i * (lf v R' 2 x ^ (j - 1) * g x) = (∫ (x : X n), lf u R 2 x ^ (i + 1) * (lf v R' 2 x ^ j * g x)) + (R - u ⬝ᵥ μ) * ∫ (x : X n), lf u R 2 x ^ i * (lf v R' 2 x ^ j * g x)
  linarith
lemma IsG.z2 (H : IsG g Z μ C) (u R) : ∫ x, lf u R 2 x * g x = Z * (u ⬝ᵥ μ - R) ∧ ∫ x, lf u R 2 x ^ 2 * g x = Z * ((u ⬝ᵥ μ - R)^2 + co C u u / 2) := by
  have a := H.zstep u R u R 0 0
  --> a : ∫ (x : X n), lf u R 2 x ^ (0 + 1) * (lf u R 2 x ^ 0 * g x) = (((u ⬝ᵥ μ - R) * ∫ (x : X n), lf u R 2 x ^ 0 * (lf u R 2 x ^ 0 * g x)) + ↑0 * co C u u / 2 * ∫ (x : X n), lf u R 2 x ^ (0 - 1) * (lf u R 2 x ^ 0 * g x)) + ↑0 * co C u u / 2 * ∫ (x : X n), lf u R 2 x ^ 0 * (lf u R 2 x ^ (0 - 1) * g x)
  have b := H.zstep u R u R 1 0
  --> b : ∫ (x : X n), lf u R 2 x ^ (1 + 1) * (lf u R 2 x ^ 0 * g x) = (((u ⬝ᵥ μ - R) * ∫ (x : X n), lf u R 2 x ^ 1 * (lf u R 2 x ^ 0 * g x)) + ↑1 * co C u u / 2 * ∫ (x : X n), lf u R 2 x ^ (1 - 1) * (lf u R 2 x ^ 0 * g x)) + ↑0 * co C u u / 2 * ∫ (x : X n), lf u R 2 x ^ 1 * (lf u R 2 x ^ (0 - 1) * g x)
  simp [H.int] at a b
  --> a : ∫ (x : X n), lf u R 2 x * g x = (u ⬝ᵥ μ - R) * Z
  --> b : ∫ (x : X n), lf u R 2 x ^ 2 * g x = ((u ⬝ᵥ μ - R) * ∫ (x : X n), lf u R 2 x * g x) + co C u u / 2 * Z
  rw [b, a]; /-> ⊢ (u ⬝ᵥ μ - R) * Z = Z * (u ⬝ᵥ μ - R) ∧ (u ⬝ᵥ μ - R) * ((u ⬝ᵥ μ - R) * Z) + co C u u / 2 * Z = … -/ constructor <;> ring
lemma IsG.z4 (H : IsG g Z μ C) (u R v R') : ∫ x, lf u R 2 x ^ 2 * (lf v R' 2 x ^ 2 * g x) =
    Z * (((u ⬝ᵥ μ - R)^2 + co C u u / 2) * ((v ⬝ᵥ μ - R')^2 + co C v v / 2) + co C u v ^ 2 / 2 + 2 * co C u v * (u ⬝ᵥ μ - R) * (v ⬝ᵥ μ - R')) := by
  rw [H.zstep, H.zstep u R v R' 0, H.zstep u R v R' 0, H.ts.sym v u]
  simp [H.z2, H.int]; /-> ⊢ (u ⬝ᵥ μ - R) * ((u ⬝ᵥ μ - R) * (Z * ((v ⬝ᵥ μ - R') ^ 2 + co C v v / 2)) + co C u v * (Z * (v ⬝ᵥ μ - R'))) + co C u u / 2 * (Z * ((v ⬝ᵥ μ - R') ^ 2 + co C v v / 2)) + co C u v * ((u ⬝ᵥ μ - R) * (Z * (v ⬝ᵥ μ - R')) + co C u v / 2 * Z) = … -/ ring
lemma IsG.Yr (H : IsG g Z μ C) (u v w R c d) : Integrable (fun x => YY c u x * YY d v x * r2 w R x * g x) ∧ ∫ x, YY c u x * YY d v x * r2 w R x * g x =
    Z * ((if c = d then nf (mc c) else 0) * (co C u v ^ mc c * (1.5 * co C w w + (w ⬝ᵥ μ - R)^2) + mc c * co C u v ^ (mc c-1) * (co C u w * co C v w))) :=
  ⟨(Pol.dec (by fun_prop) H.dec).int, int_fin (int_add2 (H.ts.Y1 u v w c d) ((H.ts.mulz w R 2).Y0 u v c d)) (fun x => by rw [r2_p2]; ring) (by rw [H.int, (H.z2 _ _).2]; /-> ⊢ (if c = d then nf (mc c) else 0) * ((co C u v ^ mc c * co C w w + ↑(mc c) * co C u v ^ (mc c - 1) * (co C u w * co C v w)) * Z) + (if c = d then nf (mc c) else 0) * (co C u v ^ mc c * (Z * ((w ⬝ᵥ μ - R) ^ 2 + co C w w / 2))) = Z * ((if c = d then nf (mc c) else 0) * (co C u v ^ mc c * (1.5 * co C w w + (w ⬝ᵥ μ - R) ^ 2) + ↑(mc c) * co C u v ^ (mc c - 1) * (co C u w * co C v w))) -/ ring)⟩
@[simp] lemma YY_zero (w : Fin n → ℝ) (x) : YY 0 w x = 1 := by simp [YY, om, cs, mc]
@[simp] lemma mc_zero : mc 0 = 0 := rfl
@[simp] lemma nf_zero : nf 0 = 1 := rfl
lemma IsG.r2 (H : IsG g Z μ C) (w R) : Integrable (fun x => r2 w R x * g x) ∧ ∫ x, r2 w R x * g x = Z * (1.5 * co C w w + (w ⬝ᵥ μ - R)^2) := by
  simpa using H.Yr w w w R 0 0
lemma IsG.r4 (H : IsG g Z μ C) (u R v R') : Integrable (fun x => S.r2 u R x * S.r2 v R' x * g x) ∧ ∫ x, S.r2 u R x * S.r2 v R' x * g x =
    Z * ((1.5 * co C u u + (u ⬝ᵥ μ - R)^2) * (1.5 * co C v v + (v ⬝ᵥ μ - R')^2) + co C u v * (1.5 * co C u v + 2 * (u ⬝ᵥ μ - R) * (v ⬝ᵥ μ - R'))) := by
  refine ⟨(Pol.dec (by fun_prop) H.dec).int, int_fin (int_add2 (int_add2 (H.Yr u u v R' 1 1) (H.Yr u u v R' 2 2))
    (int_add2 ((H.ts.mulz u R 2).Y1 u u v 0 0) (((H.ts.mulz v R' 2).mulz u R 2).Y0 u u 0 0))) (fun x => ?_) ?_⟩
  --> x : X n
  --> ⊢ S.r2 u R x * S.r2 v R' x * g x = YY 1 u x * YY 1 u x * S.r2 v R' x * g x + YY 2 u x * YY 2 u x * S.r2 v R' x * g x + (YY 0 u x * YY 0 u x * (p2 v x * (lf u R 2 x ^ 2 * g x)) + YY 0 u x * YY 0 u x * (lf u R 2 x ^ 2 * (lf v R' 2 x ^ 2 * g x)))
  · simp [YY, om, cs, mc, xi, r2_p2, p2]; /-> ⊢ (lf u 0 0 x ^ 2 + lf u 0 1 x ^ 2 + lf u R 2 x ^ 2) * (lf v 0 0 x ^ 2 + lf v 0 1 x ^ 2 + lf v R' 2 x ^ 2) * g x = lf u 0 0 x * lf u 0 0 x * (lf v 0 0 x ^ 2 + lf v 0 1 x ^ 2 + lf v R' 2 x ^ 2) * g x + lf u 0 1 x * lf u 0 1 x * (lf v 0 0 x ^ 2 + lf v 0 1 x ^ 2 + lf v R' 2 x ^ 2) * g x + ((lf v 0 0 x ^ 2 + lf v 0 1 x ^ 2) * (lf u R 2 x ^ 2 * g x) + lf u R 2 x ^ 2 * (lf v R' 2 x ^ 2 * g x)) -/ ring
  · rw [H.z4, (H.z2 _ _).2]; simp [mc, nf]; ring

lemma fb_eq (t) : fb t = boys 0 (t^2) := by
  unfold fb; split_ifs with h
  --> h : |t| < 123456789e-13  ⊢ boys 0 (t * t) = boys 0 (t ^ 2)
  · rw [sq]
  --> h : ¬|t| < 123456789e-13  ⊢ sp2 * Numerics.erf t / t = boys 0 (t ^ 2)
  have t0 : t ≠ 0 := by rintro rfl; /-> h : ¬|0| < 123456789e-13  ⊢ False -/ norm_num at h
  have := intervalIntegral.integral_comp_mul_left (fun u => rexp (-u^2)) (a := 0) (b := 1) t0
  --> this : ∫ (x : ℝ) in 0..1, rexp (-(t * x) ^ 2) = t⁻¹ • ∫ (x : ℝ) in t * 0..t * 1, rexp (-x ^ 2)
  simp [mul_pow] at this
  --> this : ∫ (x : ℝ) in 0..1, rexp (-(t ^ 2 * x ^ 2)) = t⁻¹ * ∫ (x : ℝ) in 0..t, rexp (-x ^ 2)
  simp [boys, this, Numerics.erf, sp2, sp]; field_simp
lemma up_eq (m) {x : ℝ} (hx : 0 < x) : up m (2 * x) (boys 0 x) (rexp (-x)) = boys m x := by
  induction m with
  --> ⊢ up 0 (2 * x) (boys 0 x) (rexp (-x)) = boys 0 x
  | zero => rw [up]; /-> ⊢ (if 0 = 0 then boys 0 x else (↑(2 * 0 - 1) * up (0 - 1) (2 * x) (boys 0 x) (rexp (-x)) - rexp (-x)) / (2 * x)) = boys 0 x -/ simp
  | succ m ih =>
    --> ih : up m (2 * x) (boys 0 x) (rexp (-x)) = boys m x
    --> ⊢ up (m + 1) (2 * x) (boys 0 x) (rexp (-x)) = boys (m + 1) x
    have := intervalIntegral.integral_eq_sub_of_hasDerivAt (a := 0) (b := 1) (f := fun u : ℝ => u^(2*m+1) * rexp (-x * u^2))
      (f' := fun u => (2*m+1) * (u^(2*m) * rexp (-x * u^2)) - 2 * x * (u^(2*(m+1)) * rexp (-x * u^2)))
      (fun u _ => ((hasDerivAt_pow _ u).fun_mul ((hasDerivAt_pow 2 u).const_mul (-x)).exp).congr_deriv (by simp; ring)) (Continuous.intervalIntegrable (by fun_prop) _ _)
    --> this : ∫ (y : ℝ) in 0..1, (2 * ↑m + 1) * (y ^ (2 * m) * rexp (-x * y ^ 2)) - 2 * x * (y ^ (2 * (m + 1)) * rexp (-x * y ^ 2)) = 1 ^ (2 * m + 1) * rexp (-x * 1 ^ 2) - 0 ^ (2 * m + 1) * rexp (-x * 0 ^ 2)
    rw [intervalIntegral.integral_sub (Continuous.intervalIntegrable (by fun_prop) _ _) (Continuous.intervalIntegrable (by fun_prop) _ _),
      intervalIntegral.integral_const_mul, intervalIntegral.integral_const_mul, ← boys, ← boys] at this
    --> this : (2 * ↑m + 1) * boys m x - 2 * x * boys (m + 1) x = …
    rw [up, if_neg (by omega), Nat.add_sub_cancel, ih, show 2 * (m+1) - 1 = 2*m+1 by omega, div_eq_iff (by positivity)]
    --> ⊢ ↑(2 * m + 1) * boys m x - rexp (-x) = boys (m + 1) x * (2 * x)
    simp at this ⊢; /-> this : (2 * ↑m + 1) * boys m x - 2 * x * boys (m + 1) x = rexp (-x)  ⊢ (2 * ↑m + 1) * boys m x - rexp (-x) = boys (m + 1) x * (2 * x) -/ linarith
lemma pint_eq (m g q x c0 c1 c2) : pint m g q x c0 c1 c2 = ∫ u in (0:ℝ)..1, (g - q * u^2)^m * (c0 + c1 * u^2 + c2 * u^4) * rexp (-x * u^2) := by
  have : pint m g q x c0 c1 c2 = ∑ k ∈ range (m+1), m.choose k * g^(m-k) * (-q)^k * (c0 * boys k x + c1 * boys (k+1) x + c2 * boys (k+2) x) := by
    unfold pint
    --> ⊢ (have big := if (if m = 0 then 1234567e-11 else 1234567e-8 * ↑m) < x then 1 else 0; have b := if big = 1 then fb √x else 0; have e := if big = 1 then rexp (-x) else 0; have bb := fun n => if big = 1 then up n (2 * x) b e else boys n x; ∑ k ∈ range (m + 1), … * (c0 * bb k + c1 * bb (k + 1) + c2 * bb (k + 2))) = ∑ k ∈ range (m + 1), ↑(m.choose k) * g ^ (m - k) * (-q) ^ k * …
    by_cases h : (if m = 0 then (0.00001234567 : ℝ) else 0.01234567 * m) < x
    --> h : (if m = 0 then 1234567e-11 else 1234567e-8 * ↑m) < x
    · have x0 : 0 < x := lt_of_le_of_lt (by split_ifs <;> positivity) h
      simp only [h, if_true, fb_eq, sq_sqrt x0.le, up_eq _ x0]
    --> h : ¬(if m = 0 then 1234567e-11 else 1234567e-8 * ↑m) < x
    · simp only [h, if_false, zero_ne_one]
  have I : ∀ f : ℝ → ℝ, Continuous f → IntervalIntegrable f volume 0 1 := fun f h => h.intervalIntegrable _ _
  simp only [this, boys, ← intervalIntegral.integral_const_mul]
  --> ⊢ ∑ x_1 ∈ range (m + 1), ↑(m.choose x_1) * g ^ (m - x_1) * (-q) ^ x_1 * (((∫ (x_2 : ℝ) in 0..1, c0 * (x_2 ^ (2 * x_1) * rexp (-x * x_2 ^ 2))) + ∫ (x_2 : ℝ) in 0..1, c1 * (x_2 ^ (2 * (x_1 + 1)) * rexp (-x * x_2 ^ 2))) + ∫ (x_2 : ℝ) in 0..1, c2 * (x_2 ^ (2 * (x_1 + 2)) * rexp (-x * x_2 ^ 2))) = …
  simp (disch := exact I _ (by fun_prop)) only [← intervalIntegral.integral_add, ← intervalIntegral.integral_const_mul]
  --> ⊢ ∑ x_1 ∈ range (m + 1), ∫ (x_2 : ℝ) in 0..1, … * (… + … + …) = …
  rw [← intervalIntegral.integral_finset_sum fun k _ => I _ (by fun_prop)]
  --> ⊢ ∫ (x_1 : ℝ) in 0..1, ∑ i ∈ range (m + 1), ↑(m.choose i) * g ^ (m - i) * (-q) ^ i * (c0 * (x_1 ^ (2 * i) * rexp (-x * x_1 ^ 2)) + c1 * (x_1 ^ (2 * (i + 1)) * rexp (-x * x_1 ^ 2)) + c2 * (x_1 ^ (2 * (i + 2)) * rexp (-x * x_1 ^ 2))) = …
  congr 1; ext u
  --> u : ℝ
  --> ⊢ ∑ i ∈ range (m + 1), … * (c0 * (u ^ (2 * i) * rexp (-x * u ^ 2)) + c1 * (u ^ (2 * (i + 1)) * rexp (-x * u ^ 2)) + c2 * (u ^ (2 * (i + 2)) * rexp (-x * u ^ 2))) = …
  rw [show g - q * u^2 = -q * u^2 + g by ring, add_pow, sum_mul, sum_mul]
  --> ⊢ … = ∑ i ∈ range (m + 1), (-q * u ^ 2) ^ i * g ^ (m - i) * ↑(m.choose i) * (c0 + c1 * u ^ 2 + c2 * u ^ 4) * rexp (-x * u ^ 2)
  exact sum_congr rfl fun k _ => by rw [mul_pow]; /-> k : ℕ;  x✝ : k ∈ range (m + 1)  ⊢ ↑(m.choose k) * g ^ (m - k) * (-q) ^ k * (c0 * (u ^ (2 * k) * rexp (-x * u ^ 2)) + c1 * (u ^ (2 * (k + 1)) * rexp (-x * u ^ 2)) + c2 * (u ^ (2 * (k + 2)) * rexp (-x * u ^ 2))) = (-q) ^ k * (u ^ 2) ^ k * g ^ (m - k) * ↑(m.choose k) * (c0 + c1 * u ^ 2 + c2 * u ^ 4) * rexp (-x * u ^ 2) -/ ring
lemma rint_eq (m g q c x) : rint m g q c x = √c / sp2 *
    ∫ u in (0:ℝ)..1, ((g - q * u^2)^m * (1.5 * (1 - u^2) + x * (1 - u^2)^2) + m * q * (g - q * u^2)^(m-1) * (1 - u^2)^2) * rexp (-x * u^2) := by
  have : ∀ y : ℝ, (if m = 0 then 0 else m * q * y) = m * q * y := fun y => by split_ifs with h <;> simp [h]
  rw [rint, this, pint_eq, pint_eq, ← intervalIntegral.integral_const_mul (m * q),
    ← intervalIntegral.integral_add (Continuous.intervalIntegrable (by fun_prop) _ _) (Continuous.intervalIntegrable (by fun_prop) _ _)]
  --> ⊢ √c / sp2 * ∫ (x_1 : ℝ) in 0..1, (g - q * x_1 ^ 2) ^ m * (1.5 + x + -(1.5 + 2 * x) * x_1 ^ 2 + x * x_1 ^ 4) * rexp (-x * x_1 ^ 2) + ↑m * q * ((g - q * x_1 ^ 2) ^ (m - 1) * (1 + -2 * x_1 ^ 2 + 1 * x_1 ^ 4) * rexp (-x * x_1 ^ 2)) = …
  congr 2; ext u; /-> u : ℝ  ⊢ (g - q * u ^ 2) ^ m * (1.5 + x + -(1.5 + 2 * x) * u ^ 2 + x * u ^ 4) * rexp (-x * u ^ 2) + ↑m * q * ((g - q * u ^ 2) ^ (m - 1) * (1 + -2 * u ^ 2 + 1 * u ^ 4) * rexp (-x * u ^ 2)) = … -/ ring

lemma co_upd (τ : ℝ) (u v w : Fin n → ℝ) : co (C - τ • vecMulVec (C *ᵥ w) (C *ᵥ w)) u v = co C u v - τ * (co C u w * co C v w) := by
  simp [co, sub_mulVec, smul_mulVec, vecMulVec_mulVec, dotProduct_comm _ v, mul_comm (v ⬝ᵥ _)]
lemma IsG.Ycv (H : IsG g Z μ C) {w} (hw : w ≠ 0) (u v R c d) : ∫ x, (√(S.r2 w R x))⁻¹ * (YY c u x * YY d v x * g x) =
    Z * (if c = d then nf (mc c) else 0) / (sp2 * √(co C w w)) * pint (mc c) (co C u v) (co C u w * co C v w / co C w w) ((w ⬝ᵥ μ - R)^2 / co C w w) 1 0 0 := by
  rw [H.coul hw R (c := co C w w) rfl rfl (by fun_prop) (fun t => (if c = d then nf (mc c) else 0) * (co C u v - co C u w * co C v w / co C w w * t^2)^mc c)
    fun _ t g' Z' h => by rw [(h.ts.Y0 u v c d).2, h.int, co_upd]; /-> x✝ : 0 < co C w w;  t : ℝ;  g' : X n → ℝ;  Z' : ℝ;  h : IsG g' Z' (μ - (t ^ 2 / co C w w * (w ⬝ᵥ μ - R)) • C *ᵥ w) (C - (t ^ 2 / co C w w) • vecMulVec (C *ᵥ w) (C *ᵥ w))  ⊢ (if c = d then nf (mc c) else 0) * ((co C u v - t ^ 2 / co C w w * (co C u w * co C v w)) ^ mc c * Z') = Z' * ((if c = d then nf (mc c) else 0) * (co C u v - co C u w * co C v w / co C w w * t ^ 2) ^ mc c) -/ ring]
  --> ⊢ Z * (2 / (√π * √(co C w w))) * ∫ (u_1 : ℝ) in 0..1, (if c = d then nf (mc c) else 0) * (co C u v - co C u w * co C v w / co C w w * u_1 ^ 2) ^ mc c * rexp (-((w ⬝ᵥ μ - R) ^ 2 / co C w w) * u_1 ^ 2) = …
  simp only [pint_eq, zero_mul, add_zero, mul_one, mul_assoc (ite _ _ _), intervalIntegral.integral_const_mul, sp2, sp]; /-> ⊢ Z * (2 / (√π * √(co C w w))) * ((if c = d then nf (mc c) else 0) * ∫ (x : ℝ) in 0..1, (co C u v - co C u w * co C v w / co C w w * x ^ 2) ^ mc c * rexp (-((w ⬝ᵥ μ - R) ^ 2 / co C w w) * x ^ 2)) = … / (√π / 2 * √(co C w w)) * ∫ (u_1 : ℝ) in 0..1, (co C u v - co C u w * co C v w / co C w w * u_1 ^ 2) ^ mc c * rexp (-((w ⬝ᵥ μ - R) ^ 2 / co C w w) * u_1 ^ 2) -/ ring
lemma IsG.Ycr (H : IsG g Z μ C) {w} (hw : w ≠ 0) (u v R c d) : ∫ x, √(S.r2 w R x) * (YY c u x * YY d v x * g x) =
    Z * (if c = d then nf (mc c) else 0) * rint (mc c) (co C u v) (co C u w * co C v w / co C w w) (co C w w) ((w ⬝ᵥ μ - R)^2 / co C w w) := by
  have c0 : 0 < co C w w := by simpa [co] using H.pd.dotProduct_mulVec_pos hw
  have e : ∀ x, √(S.r2 w R x) * (YY c u x * YY d v x * g x) = (√(S.r2 w R x))⁻¹ * (YY c u x * YY d v x * S.r2 w R x * g x) := fun x => by
    --> x : X n
    --> ⊢ √(S.r2 w R x) * (YY c u x * YY d v x * g x) = (√(S.r2 w R x))⁻¹ * (YY c u x * YY d v x * S.r2 w R x * g x)
    conv_lhs => rw [← div_sqrt]
    --> ⊢ S.r2 w R x / √(S.r2 w R x) * (YY c u x * YY d v x * g x) = …
    ring
  simp only [e]
  --> ⊢ ∫ (x : X n), (√(S.r2 w R x))⁻¹ * (YY c u x * YY d v x * S.r2 w R x * g x) = …
  rw [H.coul hw R (c := co C w w) rfl rfl (by fun_prop) (fun t => ((if c = d then nf (mc c) else 0) * co C w w) *
    ((co C u v - co C u w * co C v w / co C w w * t^2)^mc c * (1.5 * (1 - t^2) + (w ⬝ᵥ μ - R)^2 / co C w w * (1 - t^2)^2)
     + mc c * (co C u w * co C v w / co C w w) * (co C u v - co C u w * co C v w / co C w w * t^2)^(mc c-1) * (1 - t^2)^2))]
  · simp only [rint_eq, mul_assoc (ite _ _ _ * _), intervalIntegral.integral_const_mul, sp2, sp]
    conv_rhs => rw [← div_sqrt (x := co C w w)]
    generalize intervalIntegral (E := ℝ) _ _ _ _ = I; /-> I : ℝ  ⊢ Z * (2 / (√π * √(co C w w))) * ((if c = d then nf (mc c) else 0) * co C w w * I) = … * (co C w w / √(co C w w) / (√π / 2) * I) -/ ring
  · intro _ t g' Z' h
    --> t : ℝ;  g' : X n → ℝ;  Z' : ℝ
    --> h : IsG g' Z' (μ - (t ^ 2 / co C w w * (w ⬝ᵥ μ - R)) • C *ᵥ w) (C - (t ^ 2 / co C w w) • vecMulVec (C *ᵥ w) (C *ᵥ w))
    --> ⊢ ∫ (x : X n), YY c u x * YY d v x * S.r2 w R x * g' x = Z' * ((if c = d then nf (mc c) else 0) * co C w w * ((co C u v - co C u w * co C v w / co C w w * t ^ 2) ^ mc c * (1.5 * (1 - t ^ 2) + (w ⬝ᵥ μ - R) ^ 2 / co C w w * (1 - t ^ 2) ^ 2) + ↑(mc c) * (co C u w * co C v w / co C w w) * (co C u v - co C u w * co C v w / co C w w * t ^ 2) ^ (mc c - 1) * (1 - t ^ 2) ^ 2))
    rw [(h.Yr u v w R c d).2]; simp only [co_upd, dotProduct_sub, dotProduct_smul, smul_eq_mul]
    rw [← co, show co C u v - t^2 / co C w w * (co C u w * co C v w) = co C u v - co C u w * co C v w / co C w w * t^2 by ring]
    generalize co C u v - _ = G; generalize (if c = d then nf (mc c) else 0) = N
    --> G N : ℝ
    --> ⊢ Z' * (N * (G ^ mc c * (1.5 * (co C w w - t ^ 2 / co C w w * (co C w w * co C w w)) + (w ⬝ᵥ μ - t ^ 2 / co C w w * (w ⬝ᵥ μ - R) * co C w w - R) ^ 2) + ↑(mc c) * G ^ (mc c - 1) * ((co C u w - t ^ 2 / co C w w * (co C u w * co C w w)) * (co C v w - t ^ 2 / co C w w * (co C v w * co C w w))))) = Z' * (N * co C w w * (G ^ mc c * … + … * G ^ (mc c - 1) * (1 - t ^ 2) ^ 2))
    field_simp; /-> ⊢ Z' * N * (G ^ mc c * (1.5 * co C w w * (1 - t ^ 2) + (w ⬝ᵥ μ - t ^ 2 * (w ⬝ᵥ μ - R) - R) ^ 2) + (1 - t ^ 2) ^ 2 * ↑(mc c) * G ^ (mc c - 1) * co C u w * co C v w) = Z' * N * (1 - t ^ 2) * (G ^ mc c * (1.5 * co C w w + (1 - t ^ 2) * (w ⬝ᵥ μ - R) ^ 2) + (1 - t ^ 2) * ↑(mc c) * G ^ (mc c - 1) * co C u w * co C v w) -/ ring
lemma IsG.cv0 (H : IsG g Z μ C) {w} (hw : w ≠ 0) (R) : ∫ x, (√(S.r2 w R x))⁻¹ * g x = Z * (fb ((w ⬝ᵥ μ - R) / √(co C w w)) / (sp2 * √(co C w w))) := by
  have c0 : 0 < co C w w := by simpa [co] using H.pd.dotProduct_mulVec_pos hw
  have := H.Ycv hw w w R 0 0
  --> this : ∫ (x : X n), (√(S.r2 w R x))⁻¹ * (YY 0 w x * YY 0 w x * g x) = (Z * if 0 = 0 then nf (mc 0) else 0) / (sp2 * √(co C w w)) * pint (mc 0) (co C w w) (co C w w * co C w w / co C w w) ((w ⬝ᵥ μ - R) ^ 2 / co C w w) 1 0 0
  simp [pint_eq] at this
  --> this : ∫ (x : X n), (√(S.r2 w R x))⁻¹ * g x = Z / (sp2 * √(co C w w)) * ∫ (u : ℝ) in 0..1, rexp (-((w ⬝ᵥ μ - R) ^ 2 / co C w w * u ^ 2))
  simp [this, fb_eq, boys, div_pow, sq_sqrt c0.le]; /-> ⊢ Z / (sp2 * √(co C w w)) * ∫ (u : ℝ) in 0..1, rexp (-((w ⬝ᵥ μ - R) ^ 2 / co C w w * u ^ 2)) = Z * ((∫ (t : ℝ) in 0..1, rexp (-((w ⬝ᵥ μ - R) ^ 2 / co C w w * t ^ 2))) / (sp2 * √(co C w w))) -/ ring

def PolD (f : X n → ℝ) : Prop := Pol f ∧ ∀ v, ∃ g, Pol g ∧ HD f g v
lemma PolD.nice (hh : PolD h) (hg : Nice g) : Nice fun x => h x * g x := ⟨hh.1.dec hg.1, fun v => by
  --> ⊢ ∃ g_1, Dec g_1 ∧ HD (fun x => h x * g x) g_1 v
  obtain ⟨f', a, b⟩ := hh.2 v; obtain ⟨g', c, d⟩ := hg.2 v; /-> f' : X n → ℝ;  a : Pol f';  b : HD h f' v;  g' : X n → ℝ;  c : Dec g';  d : HD g g' v -/ exact ⟨_, (a.dec hg.1).add (hh.1.dec c), b.mul d⟩⟩
variable {A B : Mat n}
lemma nice_gs (hA : A.PosDef) (s) : Nice (gs A s) := ⟨dec_gs hA s, fun v => ⟨_, Pol.dec ((Pol.const _).mul (Pol.sum _ fun k => Pol.sum _ fun i => by fun_prop)) (dec_gs hA s), hd_gs hA s v⟩⟩
lemma hd_YY (c) (w : Fin n → ℝ) (v) : HD (YY c w) (fun x => (om c * (mc c * xi 1 w x ^ (mc c - 1) * xi 1 w v)).re) v := (((hd_xi 1 w v).pow _).cmul _).re
open Classical in
def fn (f : X n → ℝ) : Fn n := if h : Nice f then Fn.mk f h else 0
lemma fn_eq (hg : Nice g) : (fn g).fn = g := by rw [fn, dif_pos hg]; /-> ⊢ ↑(Fn.mk g hg) = g -/ rfl
def pg (c : ℕ) (w : Fin n → ℝ) (A : Mat n) (s : Fin n → ℝ) : Fn n := fn fun x => YY c w x * gs A s x
lemma pg_eq (hA : A.PosDef) (c w s) : (pg c w A s).fn = fun x => YY c w x * gs A s x :=
  fn_eq (PolD.nice ⟨pol_YY c w, fun v => ⟨_, Pol.re (by fun_prop), hd_YY c w v⟩⟩ (nice_gs hA s))
def tp (k : ℝ) (A : Mat n) (s : Fin n → ℝ) (f : Fn n) : Fn n := fn fun x => (k + -2 * ∑ i, r2 (A i) (A i ⬝ᵥ s) x) * f x
lemma tp_eq (k) (A : Mat n) (s f) : (tp k A s f).fn = fun x => (k + -2 * ∑ i, r2 (A i) (A i ⬝ᵥ s) x) * f x :=
  fn_eq (PolD.nice ⟨(Pol.const _).add ((Pol.const _).mul (Pol.sum _ fun i => pol_r2 _ _)), fun v => ⟨_,
    (Pol.const _).add ((Pol.const _).mul (Pol.sum _ fun i => Pol.sum _ fun k => by fun_prop)),
    (HD.const _).add ((HD.sum _ fun i => HD.sum _ fun k => (hd_lf _ _ k v).pow 2).cmul _)⟩⟩ f.nice)
lemma kin_pg (hA : A.PosDef) (c w s i) (f : Fn n) : kin i (pg c w A s) f = ∫ x,
    ((3 * A i i - 2 * r2 (A i) (A i ⬝ᵥ s) x) * YY c w x + 2 * w i * (om c * (mc c * xi 1 w x ^ (mc c - 1) * xi 1 (A i) x)).re) * gs A s x * f x := by
  have dg := dec_gs hA s
  --> dg : Dec (gs A s)
  let Y1 := fun k x => (om c * (mc c * xi 1 w x ^ (mc c - 1) * xi 1 w (ev i k))).re
  let Y2 := fun k x => (om c * (mc c * ((mc c - 1 : ℕ) * xi 1 w x ^ (mc c - 1 - 1) * xi 1 w (ev i k)) * xi 1 w (ev i k))).re
  have p1 : ∀ k, Pol (Y1 k) := fun k => Pol.re (by fun_prop)
  have p2 : ∀ k, Pol (Y2 k) := fun k => Pol.re (by fun_prop)
  have d1 : ∀ k, HD (YY c w) (Y1 k) (ev i k) := fun k => hd_YY c w _
  have d2 : ∀ k, HD (Y1 k) (Y2 k) (ev i k) := fun k => (((((hd_xi 1 w _).pow _).cmul _).mul (HD.const _)).cmul _).re.congr fun x => by simp only [Y2, mul_zero, add_zero]
  let L := fun k x => -2 * lf (A i) (A i ⬝ᵥ s) k x
  have pL : ∀ k, Pol (L k) := fun k => by fun_prop
  let P := fun k x => Y2 k x + 2 * Y1 k x * L k x + YY c w x * (L k x ^ 2 - 2 * A i i)
  have pP : ∀ k, Pol (P k) := fun k => ((p2 k).add (((Pol.const _).mul (p1 k)).mul (pL k))).add ((pol_YY _ _).mul (((pL k).pow 2).sub (Pol.const _)))
  have e : ∀ k, kd (ev i k) (pg c w A s) f = - ∫ x, P k x * gs A s x * f x := fun k => by
    --> k : Fin 3  ⊢ ((kd (ev i k)) (pg c w A s)) f = -∫ (x : X n), P k x * gs A s x * ↑f x
    rw [ibp (f := fun x => (Y1 k x + YY c w x * L k x) * gs A s x) (((p1 k).add ((pol_YY _ _).mul (pL k))).mul dg.pol) ((pP k).mul dg.pol) f.dec (f.ddec (ev i k))
      ((((d2 k).add ((d1 k).mul ((hd_lf _ _ _ _).cmul _))).mul (hd_gs_ev hA s i k)).congr fun x => by simp only [P, L, lf_ev, if_true]; ring) (f.hd _), neg_neg, kd_def]
    --> ⊢ ∫ (x : X n), (pg c w A s).d (ev i k) x * f.d (ev i k) x = ∫ (x : X n), (Y1 k x + YY c w x * L k x) * gs A s x * f.d (ev i k) x
    congr 1; ext x
    --> x : X n
    --> ⊢ (pg c w A s).d (ev i k) x * f.d (ev i k) x = (Y1 k x + YY c w x * L k x) * gs A s x * f.d (ev i k) x
    rw [Fn.d_eq (f := pg c w A s) (by rw [pg_eq hA]; exact (d1 k).mul (hd_gs_ev hA s i k))]; /-> ⊢ (Y1 k x * gs A s x + YY c w x * (-2 * lf (A i) (A i ⬝ᵥ s) k x * gs A s x)) * f.d (ev i k) x = … -/ ring
  simp only [kin_def, e, sum_neg_distrib]
  --> ⊢ 1 / 2 * -∑ x, ∫ (x_1 : X n), P x x_1 * gs A s x_1 * ↑f x_1 = …
  rw [← integral_finset_sum _ fun k _ => (((pP k).dec dg).mul f.dec).int, ← integral_neg, ← integral_const_mul]
  --> ⊢ ∫ (a : X n), 1 / 2 * -∑ i, P i a * gs A s a * ↑f a = …
  congr 1; ext x
  --> x : X n  ⊢ 1 / 2 * -∑ i, P i x * gs A s x * ↑f x = …
  have e0 : ∀ k, xi 1 w (ev i k) = ⟨if 0 = k then w i else 0, if 1 = k then w i else 0⟩ := fun k => by apply Complex.ext <;> simp [xi, lf_ev]
  have e1 : xi 1 (A i) x = ⟨lf (A i) (A i ⬝ᵥ s) 0 x, lf (A i) (A i ⬝ᵥ s) 1 x⟩ := by apply Complex.ext <;> simp [xi, lf, ez]
  simp only [Fin.sum_univ_three, P, Y1, Y2, L, r2, e0, e1, Complex.mul_re, Complex.mul_im, Complex.natCast_re, Complex.natCast_im, Fin.reduceEq, if_true, if_false]
  ring
lemma kin_pg0 (hA : A.PosDef) (w s) (f : Fn n) : ∑ i, kin i (pg 0 w A s) f = ip (tp (3 * ∑ i, A i i) A s (pg 0 w A s)) f := by
  simp [kin_pg hA, ip_def, tp_eq, pg_eq hA]
  --> ⊢ ∑ x, ∫ (x_1 : X n), (3 * A x x - 2 * r2 (A x) (A x ⬝ᵥ s) x_1) * gs A s x_1 * ↑f x_1 = ∫ (x : X n), (3 * ∑ i, A i i + -(2 * ∑ i, r2 (A i) (A i ⬝ᵥ s) x)) * gs A s x * ↑f x
  rw [← integral_finset_sum _ fun k _ => ((Pol.dec (by fun_prop) (dec_gs hA s)).mul f.dec).int]
  --> ⊢ ∫ (a : X n), ∑ i, (3 * A i i - 2 * r2 (A i) (A i ⬝ᵥ s) a) * gs A s a * ↑f a = …
  simp only [← sum_mul, sum_sub_distrib, ← mul_sum]; /-> ⊢ ∫ (a : X n), (3 * ∑ i, A i i - 2 * ∑ i, r2 (A i) (A i ⬝ᵥ s) a) * gs A s a * ↑f a = … -/ simp only [sub_eq_add_neg]
lemma IsG.T0 (H : IsG g Z μ C) (k) (A : Mat n) (s) : ∫ x, (k + -2 * ∑ i, S.r2 (A i) (A i ⬝ᵥ s) x) * g x = Z * (k - 2 * ∑ i, (1.5 * co C (A i) (A i) + (A i ⬝ᵥ μ - A i ⬝ᵥ s)^2)) := by
  simp only [add_mul, mul_assoc, sum_mul]
  --> ⊢ ∫ (x : X n), k * g x + -2 * ∑ i, S.r2 (A i) (A i ⬝ᵥ s) x * g x = …
  rw [integral_add (H.dec.int.const_mul _) ((integrable_finset_sum univ fun i _ => (H.r2 (A i) (A i ⬝ᵥ s)).1).const_mul _), integral_const_mul, integral_const_mul,
    integral_finset_sum _ fun i _ => (H.r2 (A i) (A i ⬝ᵥ s)).1, H.int]
  --> ⊢ k * Z + -2 * ∑ i, ∫ (a : X n), S.r2 (A i) (A i ⬝ᵥ s) a * g a = …
  simp only [(H.r2 _ _).2, ← mul_sum]; /-> ⊢ k * Z + -2 * (Z * …) = Z * (k - 2 * ∑ i, (1.5 * co C (A i) (A i) + (A i ⬝ᵥ μ - A i ⬝ᵥ s) ^ 2)) -/ ring
end

section
open Matrix
open Numerics (boys fb pint rint mc nf sp sp2 ang s1 o1 c1 z2 o2 d2 ri)
def M1 (a : ℝ) : Mat 1 := Matrix.of fun _ _ => a
lemma pd1 {a : ℝ} (h : 0 < a) : (M1 a).PosDef := by
  have : M1 a = a • 1 := by ext i j; simp [M1, Subsingleton.elim i j]
  rw [this]; exact PosDef.one.smul h
def p1 (c : ℕ) (a z : ℝ) : Fn 1 := pg c (un 0) (M1 a) fun _ => z
def t1 (c : ℕ) (a z : ℝ) : Fn 1 := tp (a * (3 + 2 * mc c)) (M1 a) (fun _ => z) (p1 c a z)
section
variable {a b : ℝ} (ha : 0 < a) (hb : 0 < b) (c d : ℕ) (z y : ℝ)
include ha
lemma t1_eq (x) : t1 c a z x = (a * (3 + 2 * mc c) - 2 * a^2 * (p2 (un 0) x + lf (un 0) z 2 x ^ 2)) * (YY c (un 0) x * gs (M1 a) (fun _ => z) x) := by
  simp only [t1, tp_eq, p1, pg_eq (pd1 ha), r2_p2]
  --> ⊢ (a * (3 + 2 * ↑(mc c)) + -2 * ∑ x_1, (p2 (M1 a x_1) x + lf (M1 a x_1) (M1 a x_1 ⬝ᵥ fun x => z) 2 x ^ 2)) * … = (a * (3 + 2 * ↑(mc c)) - 2 * a ^ 2 * (p2 (un 0) x + lf (un 0) z 2 x ^ 2)) * (YY c (un 0) x * gs (M1 a) (fun x => z) x)
  congr 1; simp [p2, lf, un, M1, dotProduct]; /-> ⊢ a * (3 + 2 * ↑(mc c)) + -(2 * ((a * (x 0).ofLp 0) ^ 2 + (a * (x 0).ofLp 1) ^ 2 + (a * (x 0).ofLp 2 - a * z * ez 2) ^ 2)) = a * (3 + 2 * ↑(mc c)) - 2 * a ^ 2 * ((x 0).ofLp 0 ^ 2 + (x 0).ofLp 1 ^ 2 + ((x 0).ofLp 2 - z * ez 2) ^ 2) -/ ring
lemma kin_p1 (f) : kin 0 (p1 c a z) f = ip (t1 c a z) f := by
  rw [p1, kin_pg (pd1 ha), ip_def]; congr 1; ext x
  --> x : X 1
  --> ⊢ ((3 * M1 a 0 0 - 2 * r2 (M1 a 0) (M1 a 0 ⬝ᵥ fun x => z) x) * YY c (un 0) x + 2 * un 0 0 * (om c * (↑(mc c) * xi 1 (un 0) x ^ (mc c - 1) * xi 1 (M1 a 0) x)).re) * gs (M1 a) (fun x => z) x * ↑f x = ↑(t1 c a z) x * ↑f x
  have : om c * (mc c * xi 1 (un 0) x ^ (mc c - 1) * xi 1 (M1 a 0) x) = ((a * mc c : ℝ) : ℂ) * (om c * xi 1 (un 0) x ^ mc c) := by
    rw [show xi 1 (M1 a 0) x = a * xi 1 (un 0) x by simp [xi, lf, un, M1]; /-> ⊢ ↑a * ↑((x 0).ofLp 0) + Complex.I * (↑a * ↑((x 0).ofLp 1)) = ↑a * (↑((x 0).ofLp 0) + Complex.I * ↑((x 0).ofLp 1)) -/ ring]
    --> ⊢ om c * (… * (↑a * xi 1 (un 0) x)) = …
    cases mc c <;> simp; /-> ⊢ om c * ((↑n✝ + 1) * xi 1 (un 0) x ^ n✝ * (↑a * xi 1 (un 0) x)) = ↑a * (↑n✝ + 1) * (om c * xi 1 (un 0) x ^ (n✝ + 1)) -/ ring
  rw [this, Complex.re_ofReal_mul, ← YY, t1_eq ha, show r2 (M1 a 0) (M1 a 0 ⬝ᵥ fun _ => z) x = a^2 * (p2 (un 0) x + lf (un 0) z 2 x ^ 2) by
    simp [r2_p2, p2, lf, un, M1, dotProduct]; ring, show un (0 : Fin 1) 0 = 1 by simp [un], show M1 a 0 0 = a from rfl]
  --> ⊢ ((3 * a - 2 * (a ^ 2 * (p2 (un 0) x + lf (un 0) z 2 x ^ 2))) * YY c (un 0) x + 2 * 1 * (a * ↑(mc c) * YY c (un 0) x)) * gs (M1 a) (fun x => z) x * ↑f x = (a * (3 + 2 * ↑(mc c)) - 2 * a ^ 2 * (p2 (un 0) x + lf (un 0) z 2 x ^ 2)) * (YY c (un 0) x * gs (M1 a) (fun x => z) x) * ↑f x
  ring
include hb
lemma isG1 : IsG (fun x => gs (M1 a) (fun _ => z) x * gs (M1 b) (fun _ => y) x) ((sp / √(a + b))^3 * rexp (-(a * b / (a + b) * (z - y)^2)))
    (fun _ => (a * z + b * y) / (a + b)) (M1 (a + b)⁻¹) := by
  have := add_pos ha hb
  --> this : 0 < a + b
  convert isG_mul (C := M1 (a + b)⁻¹) (μ := fun _ => (a * z + b * y) / (a + b)) (pd1 ha) (pd1 hb) ?_ (fun _ => z) (fun _ => y) ?_ using 2
  --> ⊢ (sp / √(a + b)) ^ 3 = nz (M1 a + M1 b)
  · simp [nz, M1, sp]
  --> ⊢ … = rexp (((fun x => z) - fun x => y) ⬝ᵥ M1 a *ᵥ (… - fun x => z))
  · congr 1; simp [M1, mulVec, dotProduct]; field_simp; /-> ⊢ -(b * (z - y) ^ 2) = (z - y) * (a * z + b * y - (a + b) * z) -/ ring
  --> ⊢ (M1 a + M1 b) * M1 (a + b)⁻¹ = 1
  · ext i j; /-> i j : Fin 1  ⊢ ((M1 a + M1 b) * M1 (a + b)⁻¹) i j = 1 i j -/ simp [M1, Matrix.mul_apply, Subsingleton.elim i j, this.ne', Matrix.one_apply]
  --> ⊢ (fun x => (a * z + b * y) / (a + b)) = M1 (a + b)⁻¹ *ᵥ ((M1 a *ᵥ fun x => z) + M1 b *ᵥ fun x => y)
  · ext i; simp [M1, mulVec, dotProduct]; /-> i : Fin 1  ⊢ (a * z + b * y) / (a + b) = (a + b)⁻¹ * (a * z + b * y) -/ ring
omit ha hb in lemma co1 : co (M1 a) (un 0) (un 0) = a := by simp [co, un, M1]
omit ha hb in lemma un_dot {n} (i : Fin n) (μ) : un i ⬝ᵥ μ = μ i := by simp [un]
lemma ip_p1 : ip (p1 c a z) (p1 d b y) = if c = d then o1 0 (mc c) a z b y else 0 := by
  have H := isG1 ha hb z y
  --> H : IsG (fun x => gs (M1 a) (fun x => z) x * gs (M1 b) (fun x => y) x) ((sp / √(a + b)) ^ 3 * rexp (-(a * b / (a + b) * (z - y) ^ 2))) (fun x => (a * z + b * y) / (a + b)) (M1 (a + b)⁻¹)
  rw [ip_def]; refine int_fin (H.ts.Y0 (un 0) (un 0) c d) (fun x => by simp only [p1, pg_eq (pd1 ha), pg_eq (pd1 hb)]; ring) ?_
  --> ⊢ (if c = d then nf (mc c) else 0) * (co (M1 (a + b)⁻¹) (un 0) (un 0) ^ mc c * ∫ (x : X 1), gs (M1 a) (fun x => z) x * gs (M1 b) (fun x => y) x) = …
  rw [H.int, co1]; split_ifs <;> simp [o1, s1]; /-> h✝ : c = d  ⊢ nf (mc c) * (((a + b) ^ mc c)⁻¹ * ((sp / √(a + b)) ^ 3 * rexp (-(a * b / (a + b) * (z - y) ^ 2)))) = (sp / √(a + b)) ^ 3 * rexp (-(a * b / (a + b) * (z - y) ^ 2)) * nf (mc c) / (a + b) ^ mc c -/ ring
lemma tt_aux (k l u v : ℝ) : ∫ x, (k - u * (p2 (un 0) x + lf (un 0) z 2 x ^ 2)) * (YY c (un 0) x * gs (M1 a) (fun _ => z) x) *
      ((l - v * (p2 (un 0) x + lf (un 0) y 2 x ^ 2)) * (YY d (un 0) x * gs (M1 b) (fun _ => y) x)) = if c = d then s1 (mc c) a z b y *
      ((k - u * ((mc c + 3/2) / (a+b) + (b * (z-y) / (a+b))^2)) * (l - v * ((mc c + 3/2) / (a+b) + (a * (z-y) / (a+b))^2)) + u * v * ((mc c + 3/2) / (a+b)^2 - 2 * a * b * (z-y)^2 / (a+b)^3)) else 0 := by
  have H := isG1 ha hb z y
  --> H : IsG (fun x => gs (M1 a) (fun x => z) x * gs (M1 b) (fun x => y) x) ((sp / √(a + b)) ^ 3 * rexp (-(a * b / (a + b) * (z - y) ^ 2))) (fun x => (a * z + b * y) / (a + b)) (M1 (a + b)⁻¹)
  have T := fun i j r (w : ℝ) => int_cmul (((H.ts.mulz (un 0) y j).mulz (un 0) z i).Yj (un 0) c d r) w
  refine int_fin (int_add2 (int_add2 (int_add2 (T 0 0 0 (k*l)) (T 0 0 1 (-k*v - l*u))) (int_add2 (T 0 0 2 (u*v)) (T 2 0 0 (-l*u))))
    (int_add2 (int_add2 (T 0 2 0 (-k*v)) (T 2 0 1 (u*v))) (int_add2 (T 0 2 1 (u*v)) (T 2 2 0 (u*v))))) (fun x => by ring) ?_
  have := add_pos ha hb
  --> this : 0 < a + b  ⊢ (long)
  rw [H.z4]; simp only [pow_zero, one_mul, H.z2, H.int, co1, un_dot]
  rw [show (a * z + b * y) / (a + b) - z = -(b * (z-y) / (a+b)) by field_simp; ring, show (a * z + b * y) / (a + b) - y = a * (z-y) / (a+b) by field_simp; /-> ⊢ a * z + b * y - y * (a + b) = a * (z - y) -/ ring]
  split_ifs
  --> h✝ : c = d  ⊢ (long)
  · simp only [s1, Nat.ascFactorial]; push_cast; generalize a + b = p; /-> p : ℝ  ⊢ (long) -/ ring
  --> h✝ : ¬c = d  ⊢ (long)
  · simp
lemma ip_t1 : ip (t1 c a z) (p1 d b y) = if c = d then o1 1 (mc c) a z b y else 0 := by
  have := tt_aux ha hb c d z y (a * (3 + 2 * mc c)) 1 (2 * a^2) 0
  simp only [zero_mul, sub_zero, one_mul] at this
  --> this : ∫ (x : X 1), (a * (3 + 2 * ↑(mc c)) - 2 * a ^ 2 * (p2 (un 0) x + lf (un 0) z 2 x ^ 2)) * (YY c (un 0) x * gs (M1 a) (fun x => z) x) * (YY d (un 0) x * gs (M1 b) (fun x => y) x) = if c = d then s1 (mc c) a z b y * ((a * (3 + 2 * ↑(mc c)) - 2 * a ^ 2 * ((↑(mc c) + 3 / 2) / (a + b) + (b * (z - y) / (a + b)) ^ 2)) * 1 + 2 * a ^ 2 * 0 * ((↑(mc c) + 3 / 2) / (a + b) ^ 2 - 2 * a * b * (z - y) ^ 2 / (a + b) ^ 3)) else 0
  simp only [ip_def, t1_eq ha, p1, pg_eq (pd1 hb), this, o1]
  congr 2; norm_num; have := add_pos ha hb; field_simp; /-> this : 0 < a + b  ⊢ (3 + 2 * ↑(mc c)) * (a + b) ^ 2 - a * ((2 * ↑(mc c) + 3) * (a + b) + 2 * b ^ 2 * (z - y) ^ 2) = b * ((3 + 2 * ↑(mc c)) * (a + b) - a * 2 * b * (z - y) ^ 2) -/ ring
lemma ip_tt : ip (t1 c a z) (t1 d b y) = if c = d then o1 2 (mc c) a z b y else 0 := by
  simp only [ip_def, t1_eq ha, t1_eq hb, tt_aux ha hb, o1]
  by_cases h : c = d
  --> h : c = d  ⊢ (long)
  · subst h; congr 2; norm_num; have := add_pos ha hb; field_simp; /-> this : 0 < a + b  ⊢ (long) -/ ring
  --> h : ¬c = d  ⊢ (long)
  · simp [h]
omit ha hb in lemma pint_sc (m g x c0 c1 c2) : pint m g g x c0 c1 c2 = g^m * pint m 1 1 x c0 c1 c2 := by
  simp only [pint_eq, ← intervalIntegral.integral_const_mul, ← mul_assoc, ← mul_pow]; congr 1; ext u; congr 3; /-> u : ℝ  ⊢ g - g * u ^ 2 = g * (1 - 1 * u ^ 2) -/ ring
omit ha hb in lemma rint_sc (m g x) : rint m g g g x = g^m * √g / sp2 * pint m 1 1 x (1.5 + m + x) (-(1.5 + m + 2 * x)) x := by
  simp only [rint_eq, pint_eq, ← intervalIntegral.integral_const_mul]; congr 1; ext u
  --> u : ℝ
  --> ⊢ √g / sp2 * (((g - g * u ^ 2) ^ m * (1.5 * (1 - u ^ 2) + x * (1 - u ^ 2) ^ 2) + ↑m * g * (g - g * u ^ 2) ^ (m - 1) * (1 - u ^ 2) ^ 2) * rexp (-x * u ^ 2)) = g ^ m * √g / sp2 * ((1 - 1 * u ^ 2) ^ m * (1.5 + ↑m + x + -(1.5 + ↑m + 2 * x) * u ^ 2 + x * u ^ 4) * rexp (-x * u ^ 2))
  rw [show g - g * u^2 = g * (1 - u^2) by ring, one_mul]
  --> ⊢ √g / sp2 * (((g * (1 - u ^ 2)) ^ m * … + ↑m * g * (g * (1 - u ^ 2)) ^ (m - 1) * (1 - u ^ 2) ^ 2) * rexp (-x * u ^ 2)) = g ^ m * √g / sp2 * ((1 - u ^ 2) ^ m * … * rexp (-x * u ^ 2))
  cases m
  --> ⊢ √g / sp2 * (((g * (1 - u ^ 2)) ^ 0 * … + ↑0 * g * (g * (1 - u ^ 2)) ^ (0 - 1) * (1 - u ^ 2) ^ 2) * rexp (-x * u ^ 2)) = g ^ 0 * √g / sp2 * ((1 - u ^ 2) ^ 0 * (1.5 + ↑0 + x + -(1.5 + ↑0 + 2 * x) * u ^ 2 + x * u ^ 4) * rexp (-x * u ^ 2))
  · simp only [pow_zero, Nat.cast_zero]; /-> ⊢ √g / sp2 * ((1 * … + 0 * g * (g * (1 - u ^ 2)) ^ (0 - 1) * (1 - u ^ 2) ^ 2) * rexp (-x * u ^ 2)) = 1 * √g / sp2 * (1 * (1.5 + 0 + x + -(1.5 + 0 + 2 * x) * u ^ 2 + x * u ^ 4) * rexp (-x * u ^ 2)) -/ ring
  --> ⊢ √g / sp2 * (((g * (1 - u ^ 2)) ^ (n✝ + 1) * … + ↑(n✝ + 1) * g * (g * (1 - u ^ 2)) ^ (n✝ + 1 - 1) * (1 - u ^ 2) ^ 2) * rexp (-x * u ^ 2)) = g ^ (n✝ + 1) * √g / sp2 * ((1 - u ^ 2) ^ (n✝ + 1) * (1.5 + ↑(n✝ + 1) + x + -(1.5 + ↑(n✝ + 1) + 2 * x) * u ^ 2 + x * u ^ 4) * rexp (-x * u ^ 2))
  · simp only [Nat.add_sub_cancel, mul_pow]; /-> ⊢ √g / sp2 * ((g ^ (n✝ + 1) * (1 - u ^ 2) ^ (n✝ + 1) * … + ↑(n✝ + 1) * g * (g ^ n✝ * (1 - u ^ 2) ^ n✝) * (1 - u ^ 2) ^ 2) * rexp (-x * u ^ 2)) = … -/ ring
lemma cv_p1 (R) : cv (un 0) R (p1 c a z) (p1 d b y) = if c = d then c1 0 R (mc c) a z b y else 0 := by
  simp only [cv_def, p1, pg_eq (pd1 ha), pg_eq (pd1 hb), mul_mul_mul_comm (YY _ _ _) (gs _ _ _)]
  --> ⊢ ∫ (x : X 1), (√(r2 (un 0) R x))⁻¹ * (YY c (un 0) x * YY d (un 0) x * (gs (M1 a) (fun x => z) x * gs (M1 b) (fun x => y) x)) = …
  rw [(isG1 ha hb z y).Ycv (un_ne 0), co1, un_dot, mul_self_div_self, pint_sc]
  --> ⊢ ((sp / √(a + b)) ^ 3 * rexp (-(a * b / (a + b) * (z - y) ^ 2)) * if c = d then nf (mc c) else 0) / (sp2 * √(a + b)⁻¹) * ((a + b)⁻¹ ^ mc c * pint (mc c) 1 1 (((a * z + b * y) / (a + b) - R) ^ 2 / (a + b)⁻¹) 1 0 0) = …
  split_ifs <;> simp [c1, s1]; generalize a + b = p; simp only [div_eq_mul_inv, mul_inv, inv_inv]; /-> h✝ : c = d;  p : ℝ  ⊢ (sp * (√p)⁻¹) ^ 3 * rexp (-(a * b * p⁻¹ * (z - y) ^ 2)) * nf (mc c) * (sp2⁻¹ * √p) * ((p ^ mc c)⁻¹ * pint (mc c) 1 1 (((a * z + b * y) * p⁻¹ - R) ^ 2 * p) 1 0 0) = (sp * (√p)⁻¹) ^ 3 * rexp (-(a * b * p⁻¹ * (z - y) ^ 2)) * nf (mc c) * (p ^ mc c)⁻¹ * sp2⁻¹ * (√p * pint (mc c) 1 1 (((a * z + b * y) * p⁻¹ - R) ^ 2 * p) 1 0 0) -/ ring
lemma cr_p1 (R) : cr (un 0) R (p1 c a z) (p1 d b y) = if c = d then c1 1 R (mc c) a z b y else 0 := by
  simp only [cr_def, p1, pg_eq (pd1 ha), pg_eq (pd1 hb), mul_mul_mul_comm (YY _ _ _) (gs _ _ _)]
  --> ⊢ ∫ (x : X 1), √(r2 (un 0) R x) * (YY c (un 0) x * YY d (un 0) x * (gs (M1 a) (fun x => z) x * gs (M1 b) (fun x => y) x)) = …
  rw [(isG1 ha hb z y).Ycr (un_ne 0), co1, un_dot, mul_self_div_self, rint_sc]
  --> ⊢ ((sp / √(a + b)) ^ 3 * rexp (-(a * b / (a + b) * (z - y) ^ 2)) * if c = d then nf (mc c) else 0) * ((a + b)⁻¹ ^ mc c * √(a + b)⁻¹ / sp2 * pint (mc c) 1 1 (((a * z + b * y) / (a + b) - R) ^ 2 / (a + b)⁻¹) (1.5 + ↑(mc c) + ((a * z + b * y) / (a + b) - R) ^ 2 / (a + b)⁻¹) (-(1.5 + ↑(mc c) + 2 * (((a * z + b * y) / (a + b) - R) ^ 2 / (a + b)⁻¹))) (((a * z + b * y) / (a + b) - R) ^ 2 / (a + b)⁻¹)) = …
  split_ifs <;> simp [c1, s1]; generalize a + b = p; /-> h✝ : c = d;  p : ℝ  ⊢ (long) -/ ring
end

def M2 (a b c : ℝ) : Mat 2 := !![a, b; b, c]
def PD (a b c : ℝ) : Prop := 0 < a ∧ b * b < a * c
def ue (e : ℕ) : Fin 2 → ℝ := if e = 0 then ![1, 0] else ![0, 1]
def w12 : Fin 2 → ℝ := ![1, -1]
lemma w12_ne : w12 ≠ 0 := fun h => by simpa [w12] using congrFun h 0
def g2 (k e : ℕ) (a b c s t : ℝ) : Fn 2 := pg k (ue e) (M2 a b c) ![s, t]
def t2 (e : ℕ) (a b c s t : ℝ) : Fn 2 := tp (3 * (a + c)) (M2 a b c) ![s, t] (g2 0 e a b c s t)
def sw2 : Fn 2 →ₗ[ℝ] Fn 2 := pm (Equiv.swap 0 1)
section
variable {a b c A B C : ℝ} (h : PD a b c) (H : PD A B C) (k l e f : ℕ) (s t S T : ℝ)
include h
lemma pd2 : (M2 a b c).PosDef := by
  refine PosDef.of_dotProduct_mulVec_pos (by ext i j; fin_cases i <;> fin_cases j <;> simp [M2]) fun x hx => ?_
  --> x : Fin 2 → ℝ;  hx : x ≠ 0  ⊢ 0 < star x ⬝ᵥ M2 a b c *ᵥ x
  simp [M2, mulVec, dotProduct]
  --> ⊢ 0 < x 0 * (a * x 0 + b * x 1) + x 1 * (b * x 0 + c * x 1)
  by_cases e : x 1 = 0
  --> e : x 1 = 0
  · have : x 0 ≠ 0 := fun e0 => hx (by ext i; /-> e0 : x 0 = 0;  i : Fin 2  ⊢ x i = 0 i -/ fin_cases i <;> simpa)
    rw [e]; /-> ⊢ 0 < x 0 * (a * x 0 + b * 0) + 0 * (b * x 0 + c * 0) -/ nlinarith [mul_pos h.1 (mul_self_pos.2 this)]
  --> e : ¬x 1 = 0
  · refine pos_of_mul_pos_right (a := a) ?_ h.1.le
    --> ⊢ 0 < a * (x 0 * (a * x 0 + b * x 1) + x 1 * (b * x 0 + c * x 1))
    nlinarith [mul_pos (sub_pos.2 h.2) (mul_self_pos.2 e), sq_nonneg (a * x 0 + b * x 1)]
lemma PD.swap : PD c b a := ⟨by nlinarith [h.1, h.2, mul_self_nonneg b], by linarith [h.2]⟩
lemma sw_g2 : sw2 (g2 k e a b c s t) = g2 k (1 - e) c b a t s := by
  ext x; simp only [sw2, pm_apply, g2, pg_eq (pd2 h), pg_eq (pd2 h.swap)]; congr 1
  --> x : X 2  ⊢ YY k (ue e) (x ∘ ⇑(Equiv.swap 0 1)) = YY k (ue (1 - e)) x
  · rcases e with _ | e <;> simp [YY, xi, lf, ue]
  --> x : X 2  ⊢ gs (M2 a b c) ![s, t] (x ∘ ⇑(Equiv.swap 0 1)) = gs (M2 c b a) ![t, s] x
  · unfold gs qf; congr 3; ext j; simp [M2, cx, mulVec, dotProduct]; /-> j : Fin 3  ⊢ ((x 1).ofLp j - s * ez j) * (a * ((x 1).ofLp j - s * ez j) + b * ((x 0).ofLp j - t * ez j)) + ((x 0).ofLp j - t * ez j) * (b * ((x 1).ofLp j - s * ez j) + c * ((x 0).ofLp j - t * ez j)) = ((x 0).ofLp j - t * ez j) * (c * ((x 0).ofLp j - t * ez j) + b * ((x 1).ofLp j - s * ez j)) + ((x 1).ofLp j - s * ez j) * (b * ((x 0).ofLp j - t * ez j) + a * ((x 1).ofLp j - s * ez j)) -/ ring
lemma kin_g2 (g) : kin 0 (g2 0 e a b c s t) g + kin 1 (g2 0 e a b c s t) g = ip (t2 e a b c s t) g := by
  simpa [g2, t2, M2] using kin_pg0 (pd2 h) (ue e) ![s, t] g
include H
lemma det2 : 0 < (a + A) * (c + C) - (b + B) * (b + B) := by simpa [M2] using ((pd2 h).add (pd2 H)).det_pos
lemma isG2 {D p q r} (hD : (a + A) * (c + C) - (b + B) * (b + B) = D) (hp : (c + C) / D = p) (hq : -(b + B) / D = q) (hr : (a + A) / D = r) :
    IsG (fun x => gs (M2 a b c) ![s, t] x * gs (M2 A B C) ![S, T] x) (z2 a b c s t A B C S T)
      ![p * (a*s + b*t + A*S + B*T) + q * (b*s + c*t + B*S + C*T), q * (a*s + b*t + A*S + B*T) + r * (b*s + c*t + B*S + C*T)] (M2 p q r) := by
  have D0 := (hD ▸ det2 h H).ne'
  --> D0 : D ≠ 0
  subst hp hq hr
  --> ⊢ IsG … (z2 a b c s t A B C S T) ![(c + C) / D * (a * s + b * t + A * S + B * T) + -(b + B) / D * (b * s + c * t + B * S + C * T), -(b + B) / D * (a * s + b * t + A * S + B * T) + (a + A) / D * (b * s + c * t + B * S + C * T)] (M2 ((c + C) / D) (-(b + B) / D) ((a + A) / D))
  refine (congrArg (fun Z => IsG _ Z _ _) ?_).mp (isG_mul (pd2 h) (pd2 H) ?_ _ _ ?_)
  --> ⊢ nz (M2 a b c + M2 A B C) * rexp ((![s, t] - ![S, T]) ⬝ᵥ M2 a b c *ᵥ (… - ![s, t])) = z2 a b c s t A B C S T
  · simp only [z2, hD]; congr 1
    --> ⊢ nz (M2 a b c + M2 A B C) = (π / √D) ^ 3
    · simp [nz, M2, hD, sq_sqrt pi_pos.le]
    --> ⊢ … = rexp (-(((A * C - B * B) * ((a * (S - s) + 2 * b * (T - t)) * (S - s) + c * (T - t) * (T - t)) + (a * c - b * b) * ((A * (S - s) + 2 * B * (T - t)) * (S - s) + C * (T - t) * (T - t))) / D))
    · congr 1; simp [M2, mulVec, dotProduct]; field_simp; subst hD; /-> D0 : (a + A) * (c + C) - (b + B) * (b + B) ≠ 0  ⊢ (long) -/ ring
  --> ⊢ (M2 a b c + M2 A B C) * M2 ((c + C) / D) (-(b + B) / D) ((a + A) / D) = 1
  · ext i j; /-> i j : Fin 2  ⊢ ((M2 a b c + M2 A B C) * M2 ((c + C) / D) (-(b + B) / D) ((a + A) / D)) i j = 1 i j -/ fin_cases i <;> fin_cases j <;> simp [M2] <;> field_simp <;> subst hD <;> ring
  --> ⊢ … = M2 ((c + C) / D) (-(b + B) / D) ((a + A) / D) *ᵥ (M2 a b c *ᵥ ![s, t] + M2 A B C *ᵥ ![S, T])
  · ext i; /-> i : Fin (Nat.succ 1)  ⊢ ![(c + C) / D * (a * s + b * t + A * S + B * T) + -(b + B) / D * (b * s + c * t + B * S + C * T), -(b + B) / D * (a * s + b * t + A * S + B * T) + (a + A) / D * (b * s + c * t + B * S + C * T)] i = (M2 ((c + C) / D) (-(b + B) / D) ((a + A) / D) *ᵥ (M2 a b c *ᵥ ![s, t] + M2 A B C *ᵥ ![S, T])) i -/ fin_cases i <;> simp [M2, mulVec, dotProduct] <;> ring
omit h H in lemma co2 (u v) : co (M2 a b c) u v = u 0 * (a * v 0 + b * v 1) + u 1 * (b * v 0 + c * v 1) := by simp [co, M2, mulVec, dotProduct]
lemma ip_g2 : ip (g2 k e a b c s t) (g2 l f A B C S T) = if k = l then o2 0 (mc k) e a b c s t f A B C S T else 0 := by
  have G := isG2 h H s t S T rfl rfl rfl rfl
  simp only [ip_def, g2, pg_eq (pd2 h), pg_eq (pd2 H), mul_mul_mul_comm (YY _ _ _) (gs _ _ _)]
  --> ⊢ ∫ (x : X 2), YY k (ue e) x * YY l (ue f) x * (gs (M2 a b c) ![s, t] x * gs (M2 A B C) ![S, T] x) = …
  rw [(G.ts.Y0 _ _ _ _).2, G.int, co2]; simp only [o2, if_true, ue]
  split_ifs <;> simp <;> ring
lemma cr_g2 : cr w12 0 (g2 k e a b c s t) (g2 l f A B C S T) = if k = l then o2 1 (mc k) e a b c s t f A B C S T else 0 := by
  simp only [cr_def, g2, pg_eq (pd2 h), pg_eq (pd2 H), mul_mul_mul_comm (YY _ _ _) (gs _ _ _)]
  --> ⊢ ∫ (x : X 2), √(r2 w12 0 x) * (YY k (ue e) x * YY l (ue f) x * (gs (M2 a b c) ![s, t] x * gs (M2 A B C) ![S, T] x)) = …
  rw [(isG2 h H s t S T rfl rfl rfl rfl).Ycr w12_ne]
  by_cases hk : k = l
  --> hk : k = l  ⊢ (long)
  · simp only [o2, hk, if_true, one_ne_zero, if_false]
    generalize (c + C) / _ = p, -(b + B) / _ = q, (a + A) / _ = r
    --> p q r : ℝ  ⊢ (long)
    have e1 : co (M2 p q r) w12 w12 = p - 2 * q + r := by simp [co2, w12]; /-> ⊢ p + -q + (r + -q) = p - 2 * q + r -/ ring
    have e2 : ∀ e, co (M2 p q r) (ue e) w12 = if e = 0 then p - q else q - r := fun e => by unfold ue; /-> ⊢ co (M2 p q r) (if e = 0 then ![1, 0] else ![0, 1]) w12 = if e = 0 then p - q else q - r -/ split_ifs <;> simp [co2, w12, sub_eq_add_neg]
    rw [e1, e2, e2]; congr 2
    --> ⊢ co (M2 p q r) (ue e) (ue f) = if e = 0 then if f = 0 then p else q else if f = 0 then q else r
    · unfold ue; /-> ⊢ co (M2 p q r) (if e = 0 then ![1, 0] else ![0, 1]) (if f = 0 then ![1, 0] else ![0, 1]) = … -/ split_ifs <;> simp [co2]
    --> ⊢ (w12 ⬝ᵥ ![p * (a * s + b * t + A * S + B * T) + q * (b * s + c * t + B * S + C * T), q * (a * s + b * t + A * S + B * T) + r * (b * s + c * t + B * S + C * T)] - 0) ^ 2 / (p - 2 * q + r) = ((p - q) * (a * s + b * t + A * S + B * T) + (q - r) * (b * s + c * t + B * S + C * T)) ^ 2 / (p - 2 * q + r)
    · simp [w12]; /-> ⊢ (… + (-(r * (b * s + c * t + B * S + C * T)) + -(q * (a * s + b * t + A * S + B * T)))) ^ 2 / (p - 2 * q + r) = … -/ ring
  --> hk : ¬k = l  ⊢ (long)
  · simp [hk]
lemma ip_t2 : ip (t2 e a b c s t) (g2 0 f A B C S T) = d2 0 a b c s t A B C S T := by
  simp only [ip_def, t2, tp_eq, g2, pg_eq (pd2 h), pg_eq (pd2 H), YY_zero, one_mul, mul_assoc]
  --> ⊢ ∫ (x : X 2), (3 * (a + c) + -2 * ∑ i, r2 (M2 a b c i) (M2 a b c i ⬝ᵥ ![s, t]) x) * (gs (M2 a b c) ![s, t] x * gs (M2 A B C) ![S, T] x) = d2 0 a b c s t A B C S T
  rw [(isG2 h H s t S T rfl rfl rfl rfl).T0]; simp only [d2, if_true, co2]
  generalize (c + C) / _ = p, -(b + B) / _ = q, (a + A) / _ = r
  --> p q r : ℝ  ⊢ (long)
  congr 3; simp [M2, dotProduct]; ring
lemma ip_tt2 : ip (t2 e a b c s t) (t2 f A B C S T) = d2 1 a b c s t A B C S T := by
  have G := isG2 h H s t S T rfl rfl rfl rfl
  simp only [ip_def, t2, tp_eq, g2, pg_eq (pd2 h), pg_eq (pd2 H), YY_zero, one_mul, d2, one_ne_zero, if_true, if_false]
  generalize (c + C) / _ = p, -(b + B) / _ = q, (a + A) / _ = r at *
  --> p q r : ℝ
  --> G : IsG (fun x => gs (M2 a b c) ![s, t] x * gs (M2 A B C) ![S, T] x) (z2 a b c s t A B C S T) ![p * (a * s + b * t + A * S + B * T) + q * (b * s + c * t + B * S + C * T), q * (a * s + b * t + A * S + B * T) + r * (b * s + c * t + B * S + C * T)] (M2 p q r)
  --> ⊢ (long)
  have U := fun i => G.r2 (M2 a b c i) (M2 a b c i ⬝ᵥ ![s, t])
  have V := fun i => G.r2 (M2 A B C i) (M2 A B C i ⬝ᵥ ![S, T])
  have W := fun i j => G.r4 (M2 a b c i) (M2 a b c i ⬝ᵥ ![s, t]) (M2 A B C j) (M2 A B C j ⬝ᵥ ![S, T])
  refine int_fin (int_add2 (int_add2 (int_cmul ⟨G.dec.int, G.int⟩ (9 * (a+c) * (A+C))) (int_cmul (int_add2 (U 0) (U 1)) (-6 * (A+C))))
    (int_add2 (int_cmul (int_add2 (V 0) (V 1)) (-6 * (a+c))) (int_cmul (int_add2 (int_add2 (W 0 0) (W 0 1)) (int_add2 (W 1 0) (W 1 1))) 4))) (fun x => by simp only [Fin.sum_univ_two]; ring) ?_
  clear U V W G
  generalize p * (a*s + b*t + A*S + B*T) + _ = x, q * (a*s + b*t + A*S + B*T) + _ = y
  --> x y : ℝ  ⊢ (long)
  simp only [co2]; simp [M2, dotProduct]; ring
lemma vn_g2 : vn ZZ 1 (g2 0 e a b c s t) (g2 0 f A B C S T) = d2 2 a b c s t A B C S T := by
  simp only [vn_def, cv_def, g2, pg_eq (pd2 h), pg_eq (pd2 H), YY_zero, one_mul, (isG2 h H s t S T rfl rfl rfl rfl).cv0 (un_ne 1), un_dot, co2]
  simp only [d2, OfNat.ofNat_ne_zero, OfNat.ofNat_ne_one, if_true, if_false, sum_div, mul_sum]
  refine sum_congr rfl fun n _ => ?_
  --> n : ℕ;  x✝ : n ∈ range 5  ⊢ (long)
  rw [show Numerics.ZZ n = ZZ n by simp [Numerics.ZZ, ZZ], show Numerics.RR n = RR n from rfl]
  simp [un]; ring
lemma crn_g2 (n) : cr (un 1) (RR n) (g2 0 e a b c s t) (g2 0 f A B C S T) = d2 (n + 3) a b c s t A B C S T := by
  simp only [cr_def, g2, pg_eq (pd2 h), pg_eq (pd2 H), mul_mul_mul_comm (YY _ _ _) (gs _ _ _)]
  --> ⊢ ∫ (x : X 2), √(r2 (un 1) (RR n) x) * (YY 0 (ue e) x * YY 0 (ue f) x * (gs (M2 a b c) ![s, t] x * gs (M2 A B C) ![S, T] x)) = d2 (n + 3) a b c s t A B C S T
  rw [(isG2 h H s t S T rfl rfl rfl rfl).Ycr (un_ne 1), un_dot]
  simp [d2, un_dot, co2, rint_eq, show Numerics.RR n = RR n from rfl]; simp [un]
end

lemma int_jn' {n} {f : X (n+1) → ℝ} (h : Integrable f) : ∫ x, f x = ∫ u, ∫ y, f (jn u y) := by
  rw [int_jn0, integral_prod _ (jn_int h)]
lemma ctr_toH {n} (u : Fn 1) (f : Fn (n+1)) (y) : ctr (toH u) f y = ∫ x, u x * f (jn x y) :=
  integral_congr_ae (u.dec.l2.coeFn_toLp.mono fun x hx => congrArg (· * _) hx)
lemma Dec.comp {n m} {f : X n → ℝ} (h : Dec f) (σ : Fin n → Fin m) : Pol fun x : X m => f (x ∘ σ) := by
  obtain ⟨hc, a, ha, C, h0, hC⟩ := h
  --> hc : Continuous f;  a : ℝ;  ha : a > 0;  C : ℝ;  h0 : 0 ≤ C
  --> hC : ∀ (x : X n), ‖f x‖ ≤ C * rexp (-a * sq2 x)
  exact ⟨hc.comp (continuous_pi fun i => continuous_apply _), fun b hb => ⟨C, fun x => (hC _).trans (by gcongr _ * ?_; /-> b : ℝ;  hb : b > 0;  x : X m  ⊢ rexp (-a * sq2 (x ∘ σ)) ≤ rexp (b * sq2 x) -/ exact (gauss_le ha _).trans (one_le_exp (mul_nonneg hb.le (sq2_nonneg _))))⟩⟩
lemma cf_int (u v : Fn 1) (g : Fn 2) : ip v (ctr (toH u) g) = ∫ x : X 2, u (x ∘ fun _ => 0) * v (x ∘ fun _ => 1) * g x := by
  rw [int_jn (((u.dec.comp _).mul (v.dec.comp _)).dec g.dec).int, ip_def]
  --> ⊢ ∫ (x : X 1), ↑v x * ↑((ctr (toH u)) g) x = ∫ (y : X 1) (u_1 : X 1), ↑u (jn u_1 y ∘ fun x => 0) * ↑v (jn u_1 y ∘ fun x => 1) * ↑g (jn u_1 y)
  congr 1; ext y; rw [ctr_toH, ← integral_const_mul]; congr 1; ext x
  --> y x : X 1
  --> ⊢ ↑v y * (↑u x * ↑g (jn x y)) = ↑u (jn x y ∘ fun x => 0) * ↑v (jn x y ∘ fun x => 1) * ↑g (jn x y)
  rw [show (jn x y ∘ fun _ : Fin 1 => (0 : Fin 2)) = x from funext fun i => by rw [Subsingleton.elim i 0]; /-> i : Fin 1  ⊢ (jn x y ∘ fun x => 0) 0 = x 0 -/ rfl,
    show (jn x y ∘ fun _ : Fin 1 => (1 : Fin 2)) = y from funext fun i => by rw [Subsingleton.elim i 0]; rfl]; /-> ⊢ ↑v y * (↑u x * ↑g (jn x y)) = ↑u x * ↑v y * ↑g (jn x y) -/ ring
lemma cf_g2 {a b c A C : ℝ} (h : PD a b c) (hA : 0 < A) (hC : 0 < C) (i j k e : ℕ) (s t S T : ℝ) :
    ip (p1 j C T) (ctr (toH (p1 i A S)) (g2 k e a b c s t)) = ang i j k * ri (mc i) (mc j) (mc k) A S C T e a b c s t := by
  have G := isG2 h (show PD A 0 C from ⟨hA, by simpa using mul_pos hA hC⟩) s t S T rfl rfl rfl rfl
  rw [cf_int]; refine Eq.trans ?_ ((G.ts.Y3 (ue 0) (ue 1) (ue e) i j k).trans ?_)
  --> ⊢ ∫ (x : X 2), ↑(p1 i A S) (x ∘ fun x => 0) * ↑(p1 j C T) (x ∘ fun x => 1) * ↑(g2 k e a b c s t) x = ∫ (x : X 2), YY i (ue 0) x * YY j (ue 1) x * YY k (ue e) x * (gs (M2 a b c) ![s, t] x * gs (M2 A 0 C) ![S, T] x)
  · congr 1; ext x
    --> x : X 2
    --> ⊢ ↑(p1 i A S) (x ∘ fun x => 0) * ↑(p1 j C T) (x ∘ fun x => 1) * ↑(g2 k e a b c s t) x = YY i (ue 0) x * YY j (ue 1) x * YY k (ue e) x * (gs (M2 a b c) ![s, t] x * gs (M2 A 0 C) ![S, T] x)
    have e1 : gs (M2 A 0 C) ![S, T] x = gs (M1 A) (fun _ => S) (x ∘ fun _ => 0) * gs (M1 C) (fun _ => T) (x ∘ fun _ => 1) := by
      simp only [gs, qf, ← exp_add, ← neg_add, ← sum_add_distrib]; congr 3; ext k; /-> k : Fin 3  ⊢ cx ![S, T] x k ⬝ᵥ M2 A 0 C *ᵥ cx ![S, T] x k = cx (fun x => S) (x ∘ fun x => 0) k ⬝ᵥ M1 A *ᵥ cx (fun x => S) (x ∘ fun x => 0) k + cx (fun x => T) (x ∘ fun x => 1) k ⬝ᵥ M1 C *ᵥ cx (fun x => T) (x ∘ fun x => 1) k -/ simp [M1, M2, cx, mulVec, dotProduct]
    --> e1 : gs (M2 A 0 C) ![S, T] x = gs (M1 A) (fun x => S) (x ∘ fun x => 0) * gs (M1 C) (fun x => T) (x ∘ fun x => 1)
    have e2 : YY i (un 0) (x ∘ fun _ : Fin 1 => 0) = YY i (ue 0) x := by simp [YY, xi, lf, ue, un]
    --> e2 : YY i (un 0) (x ∘ fun x => 0) = YY i (ue 0) x
    have e3 : YY j (un 0) (x ∘ fun _ : Fin 1 => 1) = YY j (ue 1) x := by simp [YY, xi, lf, ue, un]
    --> e3 : YY j (un 0) (x ∘ fun x => 1) = YY j (ue 1) x
    simp only [p1, g2, pg_eq (pd1 hA), pg_eq (pd1 hC), pg_eq (pd2 h), e1, e2, e3]; /-> ⊢ YY i (ue 0) x * gs (M1 A) (fun x => S) (x ∘ fun x => 0) * (YY j (ue 1) x * gs (M1 C) (fun x => T) (x ∘ fun x => 1)) * (YY k (ue e) x * gs (M2 a b c) ![s, t] x) = … * (gs (M2 a b c) ![s, t] x * (gs (M1 A) (fun x => S) (x ∘ fun x => 0) * gs (M1 C) (fun x => T) (x ∘ fun x => 1))) -/ ring
  · rw [G.int, mul_assoc, mul_comm (rad ..)]; simp only [ri]; congr 2
    --> ⊢ z2 a b c s t A 0 C S T = (π / √((a + A) * (c + C) - b * b)) ^ 3 * rexp (-((A * C * ((a * (S - s) + 2 * b * (T - t)) * (S - s) + c * (T - t) * (T - t)) + (a * c - b * b) * (A * (S - s) * (S - s) + C * (T - t) * (T - t))) / ((a + A) * (c + C) - b * b)))
    · simp [z2]
    · by_cases he : e = 0 <;> simp [rad, co2, ue, he]
end

section
open Numerics hiding RR ZZ
lemma nZZ (a) : Numerics.ZZ a = ZZ a := by simp [Numerics.ZZ, ZZ]
lemma bil {V ι κ : Type} [AddCommGroup V] [Module ℝ V] (B : V →ₗ[ℝ] V →ₗ[ℝ] ℝ) (s : Finset ι) (s' : Finset κ) (a : ι → ℝ) (b : κ → ℝ) (f : ι → V) (g : κ → V) :
    B (∑ i ∈ s, a i • f i) (∑ j ∈ s', b j • g j) = ∑ i ∈ s, a i * ∑ j ∈ s', b j * B (f i) (g j) := by
  rw [map_sum B, LinearMap.sum_apply]; exact sum_congr rfl fun i _ => by rw [map_smul, LinearMap.smul_apply, map_sum]; simp only [map_smul, smul_eq_mul]
lemma sumc {α : Type} [AddCommMonoid α] {n : ℕ} {f g : ℕ → α} (h : ∀ i < n, f i = g i) : ∑ i ∈ range n, f i = ∑ i ∈ range n, g i := sum_congr rfl fun i hi => h i (mem_range.1 hi)
lemma suml {n : ℕ} {f g : ℕ → ℝ} (h : ∀ i < n, f i ≤ g i) : ∑ i ∈ range n, f i ≤ ∑ i ∈ range n, g i := sum_le_sum fun i hi => h i (mem_range.1 hi)
lemma sumz {α : Type} [AddCommMonoid α] {n : ℕ} {f : ℕ → α} (h : ∀ i < n, f i = 0) : ∑ i ∈ range n, f i = 0 := sum_eq_zero fun i hi => h i (mem_range.1 hi)
lemma sumn {n : ℕ} {f : ℕ → ℝ} (h : ∀ i < n, 0 ≤ f i) : 0 ≤ ∑ i ∈ range n, f i := sum_nonneg fun i hi => h i (mem_range.1 hi)
lemma sum_cut {α : Type} [AddCommMonoid α] {m n : ℕ} (h : m ≤ n) {f : ℕ → α} (z : ∀ i, m ≤ i → i < n → f i = 0) : ∑ i ∈ range n, f i = ∑ i ∈ range m, f i :=
  (sum_subset (range_mono h) fun i a b => z i (by simpa using b) (mem_range.1 a)).symm
lemma fitV {n} (i : Fin n) (Z : ℕ → ℝ) (hZ : ∀ a < 5, 0 ≤ Z a) {ν : ℝ} (hν : 0 < ν) (x f : Fn n) (y : ℕ → Fn n) :
    2 * (vn Z i x f - ip (∑ a ∈ range 5, Z a • y a) f) - ν * vn Z i f f ≤ (vn Z i x x + ∑ a ∈ range 5, Z a * (cr (un i) (RR a) (y a) (y a) - 2 * ip (y a) x)) / ν := by
  rw [le_div_iff₀ hν]
  --> ⊢ (… - ν * ((vn Z i) f) f) * ν ≤ ((vn Z i) x) x + …
  simp only [vn_def, map_sum, LinearMap.sum_apply, map_smul, LinearMap.smul_apply, smul_eq_mul, mul_sum, sum_mul, ← sum_sub_distrib, ← sum_add_distrib]
  --> ⊢ ∑ i_1 ∈ range 5, (2 * (Z i_1 * ((cv (un i) (RR i_1)) x) f - Z i_1 * (ip (y i_1)) f) - ν * (Z i_1 * ((cv (un i) (RR i_1)) f) f)) * ν ≤ ∑ x_1 ∈ range 5, (Z x_1 * ((cv (un i) (RR x_1)) x) x + Z x_1 * (((cr (un i) (RR x_1)) (y x_1)) (y x_1) - 2 * (ip (y x_1)) x))
  refine suml fun a ha => ?_
  --> a : ℕ;  ha : a < 5
  --> ⊢ (2 * (Z a * ((cv (un i) (RR a)) x) f - Z a * (ip (y a)) f) - ν * (Z a * ((cv (un i) (RR a)) f) f)) * ν ≤ Z a * ((cv (un i) (RR a)) x) x + Z a * (((cr (un i) (RR a)) (y a)) (y a) - 2 * (ip (y a)) x)
  have := mul_le_mul_of_nonneg_left (bazley (un_ne i) (RR a) (y a) (x - ν • f)) (hZ a ha)
  --> this : Z a * (2 * (ip (y a)) (x - ν • f) - ((cr (un i) (RR a)) (y a)) (y a)) ≤ Z a * ((cv (un i) (RR a)) (x - ν • f)) (x - ν • f)
  simp only [map_sub, map_smul, LinearMap.sub_apply, LinearMap.smul_apply, smul_eq_mul, cv_comm _ _ f x] at this
  --> this : Z a * (2 * ((ip (y a)) x - ν * (ip (y a)) f) - ((cr (un i) (RR a)) (y a)) (y a)) ≤ Z a * (((cv (un i) (RR a)) x) x - ν * ((cv (un i) (RR a)) x) f - ν * (((cv (un i) (RR a)) x) f - ν * ((cv (un i) (RR a)) f) f))
  linarith
lemma fitS {n} {η : ℝ} (h : 0 < η) (θ : ℝ) (τ U f : Fn n) :
    -2 * (θ * ip τ f + ip U f) - η * ip f f ≤ (θ^2 * ip τ τ + 2 * θ * ip U τ + ip U U) / η := by
  have := ip_nn (θ • τ + U + η • f)
  --> this : 0 ≤ (ip (θ • τ + U + η • f)) (θ • τ + U + η • f)
  simp only [map_add, map_smul, LinearMap.add_apply, LinearMap.smul_apply, smul_eq_mul, ip_comm f τ, ip_comm f U, ip_comm τ U] at this
  --> this : 0 ≤ θ * (θ * (ip τ) τ + (ip U) τ + η * (ip τ) f) + (θ * (ip U) τ + (ip U) U + η * (ip U) f) + η * (θ * (ip τ) f + (ip U) f + η * (ip f) f)
  rw [le_div_iff₀ h]; /-> ⊢ (-2 * (θ * (ip τ) f + (ip U) f) - η * (ip f) f) * η ≤ θ ^ 2 * (ip τ) τ + 2 * θ * (ip U) τ + (ip U) U -/ linarith

def cmb {V : Type} [AddCommGroup V] [Module ℝ V] (n : ℕ → ℕ) (t : ℕ → ℕ → ℝ) (F : ℕ → ℕ → V) : V := ∑ c ∈ range 11, ∑ j ∈ range (n (mc c)), t c j • F c j
def QQ (n : ℕ → ℕ) (t : ℕ → ℕ → ℝ) (G : ℕ → ℕ → ℕ → ℝ) : ℝ := ∑ c ∈ range 11, ∑ j ∈ range (n (mc c)), ∑ l ∈ range (n (mc c)), t c j * G c j l * t c l
structure IsQ (n t) (v : ℝ) (G : ℕ → ℕ → ℕ → ℝ) : Prop where eq : v = QQ n t G
section
variable {n : ℕ → ℕ} {t : ℕ → ℕ → ℝ} {v w : ℝ} {G H : ℕ → ℕ → ℕ → ℝ}
lemma IsQ.congr (h : IsQ n t v G) (e : ∀ c < 11, ∀ j < n (mc c), ∀ l < n (mc c), G c j l = H c j l) : IsQ n t v H :=
  ⟨h.1.trans (sumc fun c a => sumc fun j b => sumc fun l d => by rw [e c a j b l d])⟩
lemma IsQ.add (h : IsQ n t v G) (k : IsQ n t w H) : IsQ n t (v + w) fun c j l => G c j l + H c j l := ⟨by simp only [h.1, k.1, QQ, mul_add, add_mul, sum_add_distrib]⟩
lemma IsQ.sub (h : IsQ n t v G) (k : IsQ n t w H) : IsQ n t (v - w) fun c j l => G c j l - H c j l := ⟨by simp only [h.1, k.1, QQ, mul_sub, sub_mul, sum_sub_distrib]⟩
lemma IsQ.mul (h : IsQ n t v G) (w) : IsQ n t (w * v) fun c j l => w * G c j l := ⟨by simp only [h.1, QQ, mul_sum, mul_assoc, mul_left_comm w]⟩
lemma IsQ.div (h : IsQ n t v G) (w) : IsQ n t (v / w) fun c j l => G c j l / w := by simpa only [inv_mul_eq_div] using h.mul w⁻¹
lemma IsQ.sum {v : ℕ → ℝ} {G : ℕ → ℕ → ℕ → ℕ → ℝ} (k) (h : ∀ a < k, IsQ n t (v a) (G a)) : IsQ n t (∑ a ∈ range k, v a) fun c j l => ∑ a ∈ range k, G a c j l := by
  induction k with
  --> h : ∀ a < 0, IsQ n t (v a) (G a)
  --> ⊢ IsQ n t (∑ a ∈ range 0, v a) fun c j l => ∑ a ∈ range 0, G a c j l
  | zero => exact ⟨by simp [QQ]⟩
  --> ih : (∀ a < k, IsQ n t (v a) (G a)) → IsQ n t (∑ a ∈ range k, v a) fun c j l => ∑ a ∈ range k, G a c j l
  --> h : ∀ a < k + 1, IsQ n t (v a) (G a)
  --> ⊢ IsQ n t (∑ a ∈ range (k + 1), v a) fun c j l => ∑ a ∈ range (k + 1), G a c j l
  | succ k ih => simp only [sum_range_succ]; /-> ⊢ IsQ n t (∑ a ∈ range k, v a + v k) fun c j l => ∑ a ∈ range k, G a c j l + G k c j l -/ exact (ih fun a b => h a (by omega)).add (h k (by omega))
lemma IsQ.nn (h : IsQ n t v G) (p : ∀ c < 11, psd (n (mc c)) (G c)) : 0 ≤ v := h.1 ▸ sumn fun c hc => p c hc _
lemma isQ_id (n t) (e : ℝ) : IsQ n t (e * cmb n t t) fun _ j l => if j = l then e else 0 := ⟨by
  --> ⊢ e * cmb n t t = QQ n t fun x j l => if j = l then e else 0
  simp only [cmb, QQ, mul_sum]; /-> ⊢ ∑ x ∈ range 11, ∑ i ∈ range (n (mc x)), e * t x i • t x i = ∑ x ∈ range 11, ∑ x_1 ∈ range (n (mc x)), ∑ x_2 ∈ range (n (mc x)), (t x x_1 * if x_1 = x_2 then e else 0) * t x x_2 -/ exact sumc fun c _ => sumc fun j hj => by simp [hj]; /-> c : ℕ;  x✝ : c < 11;  j : ℕ;  hj : j < n (mc c)  ⊢ e * (t c j * t c j) = t c j * e * t c j -/ ring⟩
lemma cmb_map {V W : Type} [AddCommGroup V] [Module ℝ V] [AddCommGroup W] [Module ℝ W] (L : V →ₗ[ℝ] W) (F) : L (cmb n t F) = cmb n t fun c j => L (F c j) := by
  simp only [cmb, map_sum, map_smul]
lemma cmb_one {F : ℕ → ℕ → ℝ} {g : ℕ → ℝ} {c} (hc : c < 11) (h : ∀ d < 11, ∀ l < n (mc d), F d l = if c = d then g l else 0) : cmb n t F = ∑ l ∈ range (n (mc c)), g l * t c l := by
  rw [cmb, sum_eq_single_of_mem c (mem_range.2 hc) fun d hd e => sumz fun l hl => by simp [h d (mem_range.1 hd) l hl, e.symm]]
  --> ⊢ ∑ i ∈ range (n (mc c)), t c i • F c i = ∑ l ∈ range (n (mc c)), g l * t c l
  exact sumc fun l hl => by simp [h c hc l hl, mul_comm]
lemma isQ_blk (t) (B : BF 1) {F F' : ℕ → ℕ → Fn 1} (h : ∀ c < 11, ∀ j < n (mc c), ∀ d < 11, ∀ l < n (mc d), B (F c j) (F' d l) = if c = d then G c j l else 0) :
    IsQ n t (B (cmb n t F) (cmb n t F')) G := ⟨by
  --> ⊢ (B (cmb n t F)) (cmb n t F') = QQ n t G
  rw [← LinearMap.flip_apply, cmb_map (B.flip _)]
  --> ⊢ (cmb n t fun c j => ((LinearMap.flip B) (cmb n t F')) (F c j)) = QQ n t G
  refine sumc fun c hc => sumc fun j hj => ?_
  --> c : ℕ;  hc : c < 11;  j : ℕ;  hj : j < n (mc c)
  --> ⊢ t c j • (fun c j => …) c j = ∑ l ∈ range (n (mc c)), t c j * G c j l * t c l
  simp only [LinearMap.flip_apply]; rw [cmb_map, cmb_one hc (h c hc j hj)]; /-> ⊢ t c j • ∑ l ∈ range (n (mc c)), G c j l * t c l = ∑ l ∈ range (n (mc c)), t c j * G c j l * t c l -/ simp only [smul_eq_mul, mul_sum, mul_assoc]⟩
lemma cmb_zero (h : cmb n t t ≤ 0) : ∀ c < 11, ∀ j < n (mc c), t c j = 0 := fun c hc j hj =>
  mul_self_eq_zero.1 (le_antisymm (((single_le_sum (fun j _ => mul_self_nonneg (t c j)) (mem_range.2 hj)).trans
    (single_le_sum (f := fun c => ∑ j ∈ range (n (mc c)), t c j * t c j) (fun c _ => sumn fun j _ => mul_self_nonneg _) (mem_range.2 hc))).trans h) (mul_self_nonneg _))
def sg1 (n : ℕ → ℕ) : Finset (Σ _ : ℕ, ℕ) := (range 11).sigma fun c => range (n (mc c))
lemma solve_cmb {κ : Type} [Fintype κ] (Λ : Fn 1 →ₗ[ℝ] κ → ℝ) (F) (hk : Fintype.card κ = ∑ c ∈ range 11, n (mc c))
    (inj : ∀ t, Λ (cmb n t F) = 0 → cmb n t t ≤ 0) (f) : ∃ t, Λ (f - cmb n t F) = 0 := by
  let L := Fintype.linearCombination ℝ fun i : sg1 n => Λ (F i.1.1 i.1.2)
  let ex : (sg1 n → ℝ) → ℕ → ℕ → ℝ := fun x c j => if h : ⟨c, j⟩ ∈ sg1 n then x ⟨_, h⟩ else 0
  have e : ∀ x, L x = Λ (cmb n (ex x) F) := fun x => by
    --> x : ↥(sg1 n) → ℝ  ⊢ L x = Λ (cmb n (ex x) F)
    rw [cmb_map, cmb, sum_sigma', ← sum_coe_sort]
    --> ⊢ L x = ∑ i, ex x (↑i).fst (↑i).snd • Λ (F (↑i).fst (↑i).snd)
    simp only [L, Fintype.linearCombination_apply]
    --> ⊢ ∑ i, x i • Λ (F (↑i).fst (↑i).snd) = ∑ i, ex x (↑i).fst (↑i).snd • Λ (F (↑i).fst (↑i).snd)
    refine sum_congr (s₁ := (univ : Finset (sg1 n))) rfl fun i _ => ?_
    --> i : ↥(sg1 n);  x✝ : i ∈ univ
    --> ⊢ x i • Λ (F (↑i).fst (↑i).snd) = ex x (↑i).fst (↑i).snd • Λ (F (↑i).fst (↑i).snd)
    simp only [ex]; /-> ⊢ x i • Λ (F (↑i).fst (↑i).snd) = (if h : ⟨(↑i).fst, (↑i).snd⟩ ∈ sg1 n then x ⟨⟨(↑i).fst, (↑i).snd⟩, h⟩ else 0) • Λ (F (↑i).fst (↑i).snd) -/ rw [dif_pos i.2]
  obtain ⟨x, hx⟩ := (LinearMap.injective_iff_surjective_of_finrank_eq_finrank (f := L) (by
    --> ⊢ Module.finrank ℝ (↥(sg1 n) → ℝ) = Module.finrank ℝ (κ → ℝ)
    rw [Module.finrank_fintype_fun_eq_card, Module.finrank_fintype_fun_eq_card, hk, Fintype.card_coe]; simp [sg1])).1
    ((injective_iff_map_eq_zero L).2 fun x hx => funext fun i => by
      --> x : ↥(sg1 n) → ℝ;  hx : L x = 0;  i : ↥(sg1 n)  ⊢ x i = 0 i
      have m := mem_sigma.1 i.2
      --> m : (↑i).fst ∈ range 11 ∧ (↑i).snd ∈ range (n (mc (↑i).fst))
      have := cmb_zero (inj _ (e x ▸ hx)) _ (mem_range.1 m.1) _ (mem_range.1 m.2)
      --> this : ex x (↑i).fst (↑i).snd = 0
      simp only [ex] at this; rwa [dif_pos i.2] at this) (Λ f)
  --> x : ↥(sg1 n) → ℝ;  hx : L x = Λ f
  exact ⟨ex x, by rw [map_sub, ← e, hx, sub_self]⟩
end

lemma mc_lt {c} (h : c < 11) : mc c < 6 := by unfold mc; omega
def col (P : ℕ → ℝ → ℝ → Fn 1) (A : ℕ → ℕ → ℕ → ℝ) (c j : ℕ) : Fn 1 := ∑ i ∈ range (NX (mc c)), A (mc c) j i • P c (al (mc c) i) (ze (mc c) i)
def Ker (B : BF 1) (P Q : ℕ → ℝ → ℝ → Fn 1) (k : ℕ) : Prop := ∀ c < 11, ∀ i < NX (mc c), ∀ d < 11, ∀ l < NX (mc d),
  B (P c (al (mc c) i) (ze (mc c) i)) (Q d (al (mc d) l) (ze (mc d) l)) = if c = d then omt k (mc c) (max i l) (min i l) else 0
lemma Ker.col {B P Q k} (h : Ker B P Q k) (A A' : ℕ → ℕ → ℕ → ℝ) {c d} (hc : c < 11) (hd : d < 11) (j l) : B (col P A c j) (col Q A' d l) =
    if c = d then ∑ i ∈ range (NX (mc c)), A (mc c) j i * ∑ r ∈ range (NX (mc c)), A' (mc c) l r * omt k (mc c) (max i r) (min i r) else 0 := by
  rw [S.col, S.col, bil, sumc fun i hi => by rw [sumc fun r hr => by rw [h c hc i hi d hd r hr]]]
  --> ⊢ (∑ i ∈ range (NX (mc c)), A (mc c) j i * ∑ i_1 ∈ range (NX (mc d)), A' (mc d) l i_1 * if c = d then omt k (mc c) (max i i_1) (min i i_1) else 0) = …
  split_ifs with e <;> simp [e]
def orb (p : ℕ) : Fn 1 := col p1 Pb (cl p) (p - st (cl p))
def BB (x y : ℕ → ℝ) : ℝ := ∑ p ∈ range M, be p * x p * y p + ∑ i ∈ range 2, (∑ p ∈ range M, uu i p * x p) * ∑ p ∈ range M, uu i p * y p
def aa {n} (i : Fin n) : BF n := op 1 1.65 ZZ i
section
variable (h : FactsNb)
include h
lemma ker_of {B : BF 1} {P Q k} (v : ℕ → ℝ → ℝ → ℝ → ℝ → ℝ) (e : ∀ {a b}, 0 < a → 0 < b → ∀ c d z y, B (P c a z) (Q d b y) = if c = d then v (mc c) a z b y else 0)
    (s : ∀ {a b}, 0 < a → 0 < b → ∀ c z y, B (P c a z) (Q c b y) = B (P c b y) (Q c a z))
    (o : ∀ m i j, j ≤ i → i < NX m → omt k m i j = v m (al m i) (ze m i) (al m j) (ze m j)) : Ker B P Q k := fun c hc i hi d hd l hl => by
  --> ⊢ (B (P c (al (mc c) i) (ze (mc c) i))) (Q d (al (mc d) l) (ze (mc d) l)) = if c = d then omt k (mc c) (max i l) (min i l) else 0
  have a := h.1 _ (mc_lt hc) i hi
  --> a : 0 < al (mc c) i
  have b := h.1 _ (mc_lt hd) l hl
  --> b : 0 < al (mc d) l
  split_ifs with q
  --> q : c = d
  --> ⊢ (B (P c (al (mc c) i) (ze (mc c) i))) (Q d (al (mc d) l) (ze (mc d) l)) = omt k (mc c) (max i l) (min i l)
  · subst q; rcases le_total l i with r | r
    --> hd : c < 11;  hl : l < NX (mc c);  b : 0 < al (mc c) l;  r : l ≤ i
    --> ⊢ (B (P c (al (mc c) i) (ze (mc c) i))) (Q c (al (mc c) l) (ze (mc c) l)) = omt k (mc c) (max i l) (min i l)
    · simp [e a b, r, o _ _ _ r hi]
    --> hd : c < 11;  hl : l < NX (mc c);  b : 0 < al (mc c) l;  r : i ≤ l
    --> ⊢ (B (P c (al (mc c) i) (ze (mc c) i))) (Q c (al (mc c) l) (ze (mc c) l)) = omt k (mc c) (max i l) (min i l)
    · rw [s a b]; /-> ⊢ (B (P c (al (mc c) l) (ze (mc c) l))) (Q c (al (mc c) i) (ze (mc c) i)) = omt k (mc c) (max i l) (min i l) -/ simp [e b a, r, o _ _ _ r hl]
  --> q : ¬c = d  ⊢ (B (P c (al (mc c) i) (ze (mc c) i))) (Q d (al (mc d) l) (ze (mc d) l)) = 0
  · rw [e a b, if_neg q]
lemma k0 : Ker ip p1 p1 0 := ker_of h (o1 0) ip_p1 (fun _ _ _ _ _ => ip_comm _ _) fun m i j a b => by simp [omt, a, b]
lemma k1 : Ker (kin 0) p1 p1 1 := ker_of h (o1 1) (fun a b c d z y => by rw [kin_p1 a, ip_t1 a b]) (fun _ _ _ _ _ => kin_comm _ _ _) fun m i j a b => by simp [omt, a, b]
lemma k2 : Ker ip t1 t1 2 := ker_of h (o1 2) ip_tt (fun _ _ _ _ _ => ip_comm _ _) fun m i j a b => by simp [omt, a, b]
lemma k3 {n} (hn : n < 5) : Ker (cv (un 0) (RR n)) p1 p1 (n + 3) := ker_of h (c1 0 (RR n)) (fun a b c d z y => cv_p1 a b ..) (fun _ _ _ _ _ => cv_comm ..) fun m i j a b => by
  --> ⊢ omt (n + 3) m i j = c1 0 (RR n) m (al m i) (ze m i) (al m j) (ze m j)
  simp [omt, a, b, Nat.div_eq_of_lt hn, Nat.mod_eq_of_lt hn]; /-> ⊢ c1 0 (Numerics.RR n) m (al m i) (ze m i) (al m j) (ze m j) = c1 0 (RR n) m (al m i) (ze m i) (al m j) (ze m j) -/ rfl
lemma k8 {n} (hn : n < 5) : Ker (cr (un 0) (RR n)) p1 p1 (n + 8) := ker_of h (c1 1 (RR n)) (fun a b c d z y => cr_p1 a b ..) (fun _ _ _ _ _ => cr_comm ..) fun m i j a b => by
  --> ⊢ omt (n + 8) m i j = c1 1 (RR n) m (al m i) (ze m i) (al m j) (ze m j)
  simp [omt, a, b, Nat.div_eq_of_lt hn, Nat.mod_eq_of_lt hn]; /-> ⊢ (if n + 8 < 3 then o1 (n + 8) m (al m i) (ze m i) (al m j) (ze m j) else c1 1 (Numerics.RR n) m (al m i) (ze m i) (al m j) (ze m j)) = … -/ rfl
lemma stage {s} (hs : s < 6) (t) {x} (hx : x = cmb (NC s) t (col p1 (Xc s))) :
    IsQ (NC s) t (vn (sz s) 0 x x) (fun c => XV s (mc c)) ∧ IsQ (NC s) t (op (sth s) (sc s) (sz s) 0 x x) (fun c => XA s (mc c)) ∧
    ∃ E, IsQ (NC s) t E (fun c => XE s (mc c)) ∧ ∀ f, (∀ c < 11, ∀ l < NC 5 (mc c), ip (col p1 Pb c l) f = 0) →
      0 ≤ 2 * op (sth s) (sc s) (sz s) 0 x f + snu s * vn (sz s) 0 f f + seta s * ip f f + E := by
  obtain ⟨θ0, ν0, η0⟩ := h.2.2.2.2.2.1.1 s hs
  --> θ0 : 0 < sth s;  ν0 : 0 < snu s;  η0 : 0 < seta s
  have A : ∀ {B P Q k}, Ker B P Q k → (k < 3 ∨ s = 5 ∨ k = s + 3) → ∀ A, IsQ (NC s) t (B (cmb (NC s) t (col P A)) (cmb (NC s) t (col Q (Xc s))))
      fun c j l => ∑ i ∈ range (NX (mc c)), A (mc c) j i * MX k s (mc c) l i := fun K hk A => isQ_blk t _ fun c hc j hj d hd l hl => by
    --> B✝ : BF 1;  P✝ Q✝ : ℕ → ℝ → ℝ → Fn 1;  K : Ker B✝ P✝ Q✝ k✝;  hk : k✝ < 3 ∨ s = 5 ∨ k✝ = s + 3
    --> A : ℕ → ℕ → ℕ → ℝ;  c : ℕ;  hc : c < 11;  j : ℕ;  hj : j < NC s (mc c);  d : ℕ;  hd : d < 11;  l : ℕ
    --> hl : l < NC s (mc d)
    --> ⊢ (B✝ (col P✝ A c j)) (col Q✝ (Xc s) d l) = if c = d then ∑ i ∈ range (NX (mc c)), A (mc c) j i * MX k✝ s (mc c) l i else 0
    rw [K.col _ _ hc hd]; refine ite_congr rfl (fun e => sumc fun i hi => ?_) fun _ => rfl
    --> e : c = d;  i : ℕ;  hi : i < NX (mc c)
    --> ⊢ A (mc c) j i * ∑ r ∈ range (NX (mc c)), Xc s (mc c) l r * omt k✝ (mc c) (max i r) (min i r) = A (mc c) j i * MX k✝ s (mc c) l i
    subst e; /-> hd : c < 11;  hl : l < NC s (mc c) -/ rw [MX, if_pos ⟨hl, hi, hk⟩]
  have A' : ∀ {B k}, Ker B p1 p1 k → ∀ A (W : ℕ → ℕ → ℕ → ℝ), (∀ m, ∀ l < NC s m, ∀ i < NX m, W m l i = ∑ r ∈ range (NX m), A m l r * omt k m (max i r) (min i r)) →
      IsQ (NC s) t (B (cmb (NC s) t (col p1 A)) (cmb (NC s) t (col p1 A))) fun c j l => ∑ i ∈ range (NX (mc c)), A (mc c) j i * W (mc c) l i :=
    fun K A W hW => isQ_blk t _ fun c hc j hj d hd l hl => by
    --> B✝ : BF 1;  K : Ker B✝ p1 p1 k✝;  A W : ℕ → ℕ → ℕ → ℝ
    --> hW : ∀ (m l : ℕ), l < NC s m → ∀ i < NX m, W m l i = ∑ r ∈ range (NX m), A m l r * omt k✝ m (max i r) (min i r)
    --> c : ℕ;  hc : c < 11;  j : ℕ;  hj : j < NC s (mc c);  d : ℕ;  hd : d < 11;  l : ℕ
    --> hl : l < NC s (mc d)
    --> ⊢ (B✝ (col p1 A c j)) (col p1 A d l) = if c = d then ∑ i ∈ range (NX (mc c)), A (mc c) j i * W (mc c) l i else 0
    rw [K.col _ _ hc hd]; refine ite_congr rfl (fun e => sumc fun i hi => ?_) fun _ => rfl
    --> e : c = d;  i : ℕ;  hi : i < NX (mc c)
    --> ⊢ A (mc c) j i * ∑ r ∈ range (NX (mc c)), A (mc c) l r * omt k✝ (mc c) (max i r) (min i r) = A (mc c) j i * W (mc c) l i
    subst e; rw [hW _ l hl i hi]
  have Z : ∀ a {v G}, (s = 5 ∨ a = s → IsQ (NC s) t v G) → IsQ (NC s) t (sz s a * v) fun c j l => sz s a * G c j l := fun a v G k => by
    --> a : ℕ;  v : ℝ;  G : ℕ → ℕ → ℕ → ℝ;  k : s = 5 ∨ a = s → IsQ (NC s) t v G
    --> ⊢ IsQ (NC s) t (sz s a * v) fun c j l => sz s a * G c j l
    by_cases e : s = 5 ∨ a = s
    --> e : s = 5 ∨ a = s
    · exact (k e).mul _
    --> e : ¬(s = 5 ∨ a = s)
    · rw [sz, if_neg (by omega), if_neg (by omega)]; /-> ⊢ IsQ (NC s) t (0 * v) fun c j l => 0 * G c j l -/ exact ⟨by simp [QQ]⟩
  have z0 : ∀ a < 5, 0 ≤ sz s a := fun a _ => by have := ZZ_pos a; rw [sz, nZZ]; /-> a : ℕ;  x✝ : a < 5;  this : 0 < ZZ a  ⊢ 0 ≤ if s = 5 then ZZ a else if s = a then sth s * (1.746 * ↑(sd s + 1)) else 0 -/ split_ifs <;> positivity
  subst hx
  --> ⊢ (IsQ (NC s) t (((vn (sz s) 0) (cmb (NC s) t (col p1 (Xc s)))) (cmb (NC s) t (col p1 (Xc s)))) fun c => XV s (mc c)) ∧ (IsQ (NC s) t (((op (sth s) (sc s) (sz s) 0) (cmb (NC s) t (col p1 (Xc s)))) (cmb (NC s) t (col p1 (Xc s)))) fun c => XA s (mc c)) ∧ ∃ E, … ∧ ∀ (f : Fn 1), … → 0 ≤ 2 * ((op (sth s) (sc s) (sz s) 0) (cmb (NC s) t (col p1 (Xc s)))) f + snu s * ((vn (sz s) 0) f) f + seta s * (ip f) f + E
  have V : IsQ (NC s) t (vn (sz s) 0 (cmb (NC s) t (col p1 (Xc s))) (cmb (NC s) t (col p1 (Xc s)))) (fun c => XV s (mc c)) := by
    rw [vn_def]; /-> ⊢ IsQ (NC s) t (∑ a ∈ range 5, sz s a * ((cv (un 0) (RR a)) (cmb (NC s) t (col p1 (Xc s)))) (cmb (NC s) t (col p1 (Xc s)))) fun c => XV s (mc c) -/ exact (IsQ.sum 5 fun a ha => Z a fun e => A (k3 h ha) (by omega) _).congr fun c _ j hj l hl => by rw [XV, if_pos ⟨hj, hl⟩]; /-> c : ℕ;  x✝ : c < 11;  j : ℕ;  hj : j < NC s (mc c);  l : ℕ;  hl : l < NC s (mc c)  ⊢ ∑ a ∈ range 5, sz s a * ∑ i ∈ range (NX (mc c)), Xc s (mc c) j i * MX (a + 3) s (mc c) l i = ∑ a ∈ range 5, sz s a * XX (a + 3) s (mc c) j l -/ rfl
  refine ⟨V, ?_, ?_⟩
  --> ⊢ IsQ (NC s) t … fun c => XA s (mc c)
  · rw [op_def]; /-> ⊢ IsQ (NC s) t (sth s * ((kin 0) (cmb (NC s) t (col p1 (Xc s)))) (cmb (NC s) t (col p1 (Xc s))) + sc s * (ip (cmb (NC s) t (col p1 (Xc s)))) (cmb (NC s) t (col p1 (Xc s))) - ((vn (sz s) 0) (cmb (NC s) t (col p1 (Xc s)))) (cmb (NC s) t (col p1 (Xc s)))) fun c => XA s (mc c) -/ exact ((((A (k1 h) (by omega) _).mul _).add ((A (k0 h) (by omega) _).mul _)).sub V).congr fun c _ j hj l hl => by rw [XA, if_pos ⟨hj, hl⟩]; /-> c : ℕ;  x✝ : c < 11;  j : ℕ;  hj : j < NC s (mc c);  l : ℕ;  hl : l < NC s (mc c)  ⊢ sth s * ∑ i ∈ range (NX (mc c)), Xc s (mc c) j i * MX 1 s (mc c) l i + sc s * ∑ i ∈ range (NX (mc c)), Xc s (mc c) j i * MX 0 s (mc c) l i - XV s (mc c) j l = sth s * XX 1 s (mc c) j l + sc s * XX 0 s (mc c) j l - XV s (mc c) j l -/ rfl
  --> ⊢ ∃ E, (IsQ (NC s) t E fun c => XE s (mc c)) ∧ ∀ (f : Fn 1), (∀ c < 11, ∀ l < NC 5 (mc c), (ip (col p1 Pb c l)) f = 0) → 0 ≤ 2 * ((op (sth s) (sc s) (sz s) 0) (cmb (NC s) t (col p1 (Xc s)))) f + snu s * ((vn (sz s) 0) f) f + seta s * (ip f) f + E
  have T : ∀ f, kin 0 (cmb (NC s) t (col p1 (Xc s))) f = ip (cmb (NC s) t (col t1 (Xc s))) f := fun f => by
    --> f : Fn 1  ⊢ ((kin 0) (cmb (NC s) t (col p1 (Xc s)))) f = (ip (cmb (NC s) t (col t1 (Xc s)))) f
    simp only [cmb, col, map_sum, map_smul, LinearMap.sum_apply, LinearMap.smul_apply]
    --> ⊢ ∑ x ∈ range 11, ∑ x_1 ∈ range (NC s (mc x)), t x x_1 • ∑ x_2 ∈ range (NX (mc x)), Xc s (mc x) x_1 x_2 • ((kin 0) (p1 x (al (mc x) x_2) (ze (mc x) x_2))) f = ∑ x ∈ range 11, ∑ x_1 ∈ range (NC s (mc x)), t x x_1 • ∑ x_2 ∈ range (NX (mc x)), Xc s (mc x) x_1 x_2 • (ip (t1 x (al (mc x) x_2) (ze (mc x) x_2))) f
    exact sumc fun c hc => sumc fun j _ => congrArg _ (sumc fun i hi => by rw [kin_p1 (h.1 _ (mc_lt hc) i hi)])
  refine ⟨_, ((((((A (k2 h) (by omega) (Xc s)).mul (sth s ^ 2)).add ((A (k1 h) (by omega) (Uc s)).mul (2 * sth s))).add
    (A' (k0 h) (Uc s) (MY 5 s) fun m l a i b => by simp [MY, a, b])).div (seta s)).add ((V.add (IsQ.sum 5 fun a ha => Z a fun e =>
      (A' (k8 h ha) (yc a s) (MY a s) fun m l c i b => by rw [MY, if_pos ⟨c, b, .inr e⟩, if_neg ha.ne]).sub ((A (k0 h) (by omega) (yc a s)).mul 2))).div (snu s))).congr
      fun c _ j hj l hl => by rw [XE, if_pos ⟨hj, hl⟩]; rfl, fun f hf => ?_⟩
  --> f : Fn 1;  hf : ∀ c < 11, ∀ l < NC 5 (mc c), (ip (col p1 Pb c l)) f = 0  ⊢ (long)
  have f1 := fitV 0 (sz s) z0 ν0 (cmb (NC s) t (col p1 (Xc s))) f fun a => cmb (NC s) t (col p1 (yc a s))
  have f2 := fitS η0 (sth s) (cmb (NC s) t (col t1 (Xc s))) (cmb (NC s) t (col p1 (Uc s))) f
  --> f2 : -2 * (sth s * (ip (cmb (NC s) t (col t1 (Xc s)))) f + (ip (cmb (NC s) t (col p1 (Uc s)))) f) - seta s * (ip f) f ≤ (sth s ^ 2 * (ip (cmb (NC s) t (col t1 (Xc s)))) (cmb (NC s) t (col t1 (Xc s))) + 2 * sth s * (ip (cmb (NC s) t (col p1 (Uc s)))) (cmb (NC s) t (col t1 (Xc s))) + (ip (cmb (NC s) t (col p1 (Uc s)))) (cmb (NC s) t (col p1 (Uc s)))) / seta s
  --> ⊢ (long)
  have U : ip (cmb (NC s) t (col p1 (Uc s))) f = sc s * ip (cmb (NC s) t (col p1 (Xc s))) f - ip (∑ a ∈ range 5, sz s a • cmb (NC s) t (col p1 (yc a s))) f := by
    simp only [cmb, map_sum, map_smul, LinearMap.sum_apply, LinearMap.smul_apply, smul_eq_mul, mul_sum]
    --> ⊢ ∑ x ∈ range 11, ∑ x_1 ∈ range (NC s (mc x)), t x x_1 * (ip (col p1 (Uc s) x x_1)) f = ∑ x ∈ range 11, ∑ i ∈ range (NC s (mc x)), sc s * (t x i * (ip (col p1 (Xc s) x i)) f) - ∑ x ∈ range 5, ∑ x_1 ∈ range 11, ∑ i ∈ range (NC s (mc x_1)), sz s x * (t x_1 i * (ip (col p1 (yc x s) x_1 i)) f)
    rw [sum_comm (s := range 5), ← sum_sub_distrib]; refine sumc fun c hc => ?_
    --> c : ℕ;  hc : c < 11
    --> ⊢ ∑ x ∈ range (NC s (mc c)), t c x * (ip (col p1 (Uc s) c x)) f = ∑ i ∈ range (NC s (mc c)), sc s * (t c i * (ip (col p1 (Xc s) c i)) f) - ∑ x ∈ range 5, ∑ i ∈ range (NC s (mc c)), sz s x * (t c i * (ip (col p1 (yc x s) c i)) f)
    rw [sum_comm (s := range 5), ← sum_sub_distrib]; refine sumc fun j hj => ?_
    --> j : ℕ;  hj : j < NC s (mc c)
    --> ⊢ t c j * (ip (col p1 (Uc s) c j)) f = sc s * (t c j * (ip (col p1 (Xc s) c j)) f) - ∑ x ∈ range 5, sz s x * (t c j * (ip (col p1 (yc x s) c j)) f)
    have : col p1 (Uc s) c j = sc s • col p1 (Xc s) c j - ∑ a ∈ range 5, sz s a • col p1 (yc a s) c j - ∑ l ∈ range (NC 5 (mc c)), Yc s (mc c) j l • col p1 Pb c l := by
      simp only [col, Uc, if_pos hj, sub_smul, sum_sub_distrib, smul_sum, sum_smul, mul_smul, sum_comm (s := range (NX (mc c)))]
    simp only [this, map_sub, LinearMap.sub_apply, map_sum, map_smul, LinearMap.sum_apply, LinearMap.smul_apply, smul_eq_mul]
    --> ⊢ t c j * (sc s * (ip (col p1 (Xc s) c j)) f - ∑ x ∈ range 5, sz s x * (ip (col p1 (yc x s) c j)) f - ∑ x ∈ range (NC 5 (mc c)), Yc s (mc c) j x * (ip (col p1 Pb c x)) f) = …
    rw [sumz (n := NC 5 _) fun l hl => by rw [hf c hc l hl, mul_zero]]; simp only [mul_left_comm _ (t c j), ← mul_sum]; /-> ⊢ t c j * (… - 0) = t c j * (sc s * (ip (col p1 (Xc s) c j)) f) - t c j * ∑ i ∈ range 5, sz s i * (ip (col p1 (yc i s) c j)) f -/ ring
  rw [op_def, T, kin_comm, T, ip_comm _ (cmb (NC s) t (col p1 (Uc s)))]; linarith

lemma crude (f) (hf : ∀ c < 11, ∀ l < NC 5 (mc c), ip (col p1 Pb c l) f = 0) : (0.04 + snu 5) * vn ZZ 0 f f + seta 5 * ip f f ≤ aa 0 f f := by
  obtain ⟨-, -, -, -, -, ⟨pos, -⟩, ⟨a1, a2, a3⟩, cnt, ps, -⟩ := id h
  --> pos : ∀ s < 6, 0 < sth s ∧ 0 < snu s ∧ 0 < seta s;  a1 : ∑ a ∈ range 5, sth a ≤ 1
  --> a2 : ∑ a ∈ range 5, (sc a + seta a) + seta 5 ≤ 1.65
  --> a3 : ∀ a < 5, (1.04 + snu 5) * Numerics.ZZ a ≤ (1 - snu a) * sz a a
  --> cnt : ∀ a < 5, (∑ i ∈ range (sd a), ∑ j ∈ range (sd a), ∑ k ∈ range (sd a), ∑ e ∈ range 2, if i + j + k + e < sd a then 1 else 0) = ∑ c ∈ range 11, NC a (mc c)
  --> ps : ∀ s < 5, ∀ m < 6, psd (NC s m) fun j l => -XA s m j l - XE s m j l - if j = l then 1e-6 else 0
  have : ∀ s < 5, (1.04 + snu 5) * (ZZ s * cv (un 0) (RR s) f f) ≤ sth s * kin 0 f f + (sc s + seta s) * ip f f := fun s hs => by
    --> s : ℕ;  hs : s < 5
    --> ⊢ (1.04 + snu 5) * (ZZ s * ((cv (un 0) (RR s)) f) f) ≤ sth s * ((kin 0) f) f + (sc s + seta s) * (ip f) f
    obtain ⟨Λ, hΛ⟩ := hydrogen (RR s) (κ := 1.746) (by norm_num) (sd s)
    --> Λ : Fn 1 →ₗ[ℝ] ↥(idx (sd s)) → ℝ
    --> hΛ : ∀ (f : Fn 1), Λ f = 0 → 1.746 * (↑(sd s) + 1) * ((cv (un 0) (RR s)) f) f ≤ ((kin 0) f) f + 1.746 ^ 2 / 2 * (ip f) f
    have θ0 := (pos s (by omega)).1
    --> θ0 : 0 < sth s
    have zs : sz s s = sth s * (1.746 * (sd s + 1)) := by simp [sz, hs.ne]
    have V : ∀ g : Fn 1, vn (sz s) 0 g g = sz s s * cv (un 0) (RR s) g g := fun g => by simp [vn_def, sz, hs.ne, hs]
    have N : ∀ g, Λ g = 0 → 0 ≤ op (sth s) (sc s) (sz s) 0 g g := fun g hg => by
      --> g : Fn 1;  hg : Λ g = 0  ⊢ 0 ≤ ((op (sth s) (sc s) (sz s) 0) g) g
      rw [op_def, V, zs, sc, if_neg hs.ne]; /-> ⊢ 0 ≤ sth s * ((kin 0) g) g + sth s * (1.746 ^ 2 / 2) * (ip g) g - sth s * (1.746 * (↑(sd s) + 1)) * ((cv (un 0) (RR s)) g) g -/ linarith [mul_le_mul_of_nonneg_left (hΛ g hg) θ0.le]
    obtain ⟨t, ht⟩ := solve_cmb (n := NC s) Λ (col p1 (Xc s)) (by
      --> ⊢ Fintype.card ↥(idx (sd s)) = ∑ c ∈ range 11, NC s (mc c)
      rw [← cnt s hs, Fintype.card_coe, idx, card_filter]; simp only [sum_product]) (fun t ht => by
      --> t : ℕ → ℕ → ℝ;  ht : Λ (cmb (NC s) t (col p1 (Xc s))) = 0  ⊢ cmb (NC s) t t ≤ 0
      obtain ⟨-, A, E, qE, fit⟩ := stage h (s := s) (by omega) t rfl
      --> A : IsQ (NC s) t (((op (sth s) (sc s) (sz s) 0) (cmb (NC s) t (col p1 (Xc s)))) (cmb (NC s) t (col p1 (Xc s)))) fun c => XA s (mc c)
      --> E : ℝ;  qE : IsQ (NC s) t E fun c => XE s (mc c)
      --> fit : ∀ (f : Fn 1), (∀ c < 11, ∀ l < NC 5 (mc c), (ip (col p1 Pb c l)) f = 0) → 0 ≤ 2 * ((op (sth s) (sc s) (sz s) 0) (cmb (NC s) t (col p1 (Xc s)))) f + snu s * ((vn (sz s) 0) f) f + seta s * (ip f) f + E
      have := (((A.mul (-1)).sub qE).sub (isQ_id _ t 0.000001)).nn fun c hc => by simpa only [neg_one_mul] using ps s hs _ (mc_lt hc)
      --> this : 0 ≤ -1 * ((op (sth s) (sc s) (sz s) 0) (cmb (NC s) t (col p1 (Xc s)))) (cmb (NC s) t (col p1 (Xc s))) - E - 1e-6 * cmb (NC s) t t
      have f0 := fit 0 (by simp)
      --> f0 : 0 ≤ 2 * ((op (sth s) (sc s) (sz s) 0) (cmb (NC s) t (col p1 (Xc s)))) 0 + snu s * ((vn (sz s) 0) 0) 0 + seta s * (ip 0) 0 + E
      simp only [map_zero] at f0; linarith [N _ ht]) f
    --> t : ℕ → ℕ → ℝ;  ht : Λ (f - cmb (NC s) t (col p1 (Xc s))) = 0
    obtain ⟨-, A, E, qE, fit⟩ := stage h (s := s) (by omega) t rfl
    --> A : IsQ (NC s) t (((op (sth s) (sc s) (sz s) 0) (cmb (NC s) t (col p1 (Xc s)))) (cmb (NC s) t (col p1 (Xc s)))) fun c => XA s (mc c)
    --> E : ℝ;  qE : IsQ (NC s) t E fun c => XE s (mc c)
    --> fit : ∀ (f : Fn 1), (∀ c < 11, ∀ l < NC 5 (mc c), (ip (col p1 Pb c l)) f = 0) → 0 ≤ 2 * ((op (sth s) (sc s) (sz s) 0) (cmb (NC s) t (col p1 (Xc s)))) f + snu s * ((vn (sz s) 0) f) f + seta s * (ip f) f + E
    have p := (((A.mul (-1)).sub qE).sub (isQ_id _ t 0.000001)).nn fun c hc => by simpa only [neg_one_mul] using ps s hs _ (mc_lt hc)
    --> p : 0 ≤ -1 * ((op (sth s) (sc s) (sz s) 0) (cmb (NC s) t (col p1 (Xc s)))) (cmb (NC s) t (col p1 (Xc s))) - E - 1e-6 * cmb (NC s) t t
    have t0 : 0 ≤ cmb (NC s) t t := sumn fun _ _ => sumn fun _ _ => mul_self_nonneg _
    have n := N _ ht
    --> n : 0 ≤ ((op (sth s) (sc s) (sz s) 0) (f - cmb (NC s) t (col p1 (Xc s)))) (f - cmb (NC s) t (col p1 (Xc s)))
    have f1 := fit f hf
    --> f1 : 0 ≤ 2 * ((op (sth s) (sc s) (sz s) 0) (cmb (NC s) t (col p1 (Xc s)))) f + snu s * ((vn (sz s) 0) f) f + seta s * (ip f) f + E
    simp only [map_sub, LinearMap.sub_apply, op_comm _ _ _ _ f (cmb _ _ _), op_def _ _ _ _ f f] at n
    --> n : 0 ≤ sth s * ((kin 0) f) f + sc s * (ip f) f - ((vn (sz s) 0) f) f - ((op (sth s) (sc s) (sz s) 0) (cmb (NC s) t (col p1 (Xc s)))) f - (((op (sth s) (sc s) (sz s) 0) (cmb (NC s) t (col p1 (Xc s)))) f - ((op (sth s) (sc s) (sz s) 0) (cmb (NC s) t (col p1 (Xc s)))) (cmb (NC s) t (col p1 (Xc s))))
    rw [V] at n f1
    --> f1 : 0 ≤ … + snu s * (sz s s * ((cv (un 0) (RR s)) f) f) + seta s * (ip f) f + E
    --> n : 0 ≤ … - sz s s * ((cv (un 0) (RR s)) f) f - … - …
    linarith [mul_le_mul_of_nonneg_right (nZZ s ▸ a3 s hs) (cv_nn (un 0) (RR s) f)]
  have := suml this
  --> this : ∑ i ∈ range 5, (1.04 + snu 5) * (ZZ i * ((cv (un 0) (RR i)) f) f) ≤ ∑ i ∈ range 5, (sth i * ((kin 0) f) f + (sc i + seta i) * (ip f) f)
  rw [← mul_sum, ← vn_def, sum_add_distrib, ← sum_mul, ← sum_mul] at this
  --> this : (1.04 + snu 5) * ((vn ZZ 0) f) f ≤ (∑ i ∈ range 5, sth i) * ((kin 0) f) f + (∑ i ∈ range 5, (sc i + seta i)) * (ip f) f
  rw [aa, op_def]; /-> ⊢ (4e-2 + snu 5) * ((vn ZZ 0) f) f + seta 5 * (ip f) f ≤ 1 * ((kin 0) f) f + 1.65 * (ip f) f - ((vn ZZ 0) f) f -/ linarith [mul_le_mul_of_nonneg_right a1 (kin_nn 0 f), mul_le_mul_of_nonneg_right a2 (ip_nn f)]

lemma sum_orb (F : ℕ → Fn 1 → ℝ) : ∑ p ∈ range M, F p (orb p) = ∑ c ∈ range 11, ∑ l ∈ range (NO (mc c)), F (st c + l) (col p1 Pb c l) := by
  obtain ⟨s0, -, s1⟩ := h.2.2.1
  --> s0 : st 0 = 0;  s1 : ∀ c < 11, st (c + 1) = st c + NO (mc c) ∧ ∀ l < NO (mc c), cl (st c + l) = c
  suffices ∀ k ≤ 11, ∑ p ∈ range (st k), F p (orb p) = ∑ c ∈ range k, ∑ l ∈ range (NO (mc c)), F (st c + l) (col p1 Pb c l) from this 11 le_rfl
  intro k hk; induction k with
  --> hk : 0 ≤ 11
  --> ⊢ ∑ p ∈ range (st 0), F p (orb p) = ∑ c ∈ range 0, ∑ l ∈ range (NO (mc c)), F (st c + l) (col p1 Pb c l)
  | zero => simp [s0]
  --> k : ℕ
  --> ih : k ≤ 11 → ∑ p ∈ range (st k), F p (orb p) = ∑ c ∈ range k, ∑ l ∈ range (NO (mc c)), F (st c + l) (col p1 Pb c l)
  --> hk : k + 1 ≤ 11  ⊢ ∑ p ∈ range (st (k + 1)), F p (orb p) = ∑ c ∈ range (k + 1), …
  | succ k ih => rw [(s1 k hk).1, sum_range_add, sum_range_succ _ k, ih (by omega)]; congr 1; /-> ⊢ ∑ x ∈ range (NO (mc k)), F (st k + x) (orb (st k + x)) = ∑ l ∈ range (NO (mc k)), F (st k + l) (col p1 Pb k l) -/ exact sumc fun l hl => by simp [orb, (s1 k hk).2 l hl]

theorem one_el {τ : ℕ} (hτ : τ < 2) (f : Fn 1) : BB (fun p => ip (orb p) f) (fun p => ip (orb p) f) + τ * (vn ZZ 0 f f / 100 - ∑ p ∈ range M, vv p * ip (orb p) f ^ 2) ≤ aa 0 f f := by
  obtain ⟨-, nb, -, -, u0, ⟨pos, θ1⟩, -, -, -, p1', p2', -⟩ := id h
  --> nb : ∀ m < 6, NP m ≤ NX m ∧ NO m ≤ NC 5 m ∧ ∀ l < NO m, ∀ i < NX m, i < NP m ∨ Pb m l i = 0
  --> u0 : ∀ i < 2, ∀ c < 11, ∀ l < NO (mc c), c = 0 ∨ uu i (st c + l) = 0
  --> pos : ∀ s < 6, 0 < sth s ∧ 0 < snu s ∧ 0 < seta s;  θ1 : sth 5 = 1
  --> p1' : ∀ m < 6, psd (NC 5 m) fun j l => PX m j l - if j = l then 1e-6 else 0
  --> p2' : ∀ c < 11, ∀ t < 2, psd (NC 5 (mc c)) fun j l => XA 5 (mc c) j l - XE 5 (mc c) j l - ↑t / 75 * XV 5 (mc c) j l - ∑ p ∈ range (NO (mc c)), (be (st c + p) - ↑t * vv (st c + p)) * PX (mc c) p j * PX (mc c) p l - ∑ i ∈ range 2, uX i c j * uX i c l
  have P : ∀ t, ∀ c < 11, ∀ j, ip (col p1 Pb c j) (cmb (NC 5) t (col p1 (Xc 5))) = ∑ l ∈ range (NC 5 (mc c)), PX (mc c) j l * t c l := fun t c hc j => by
    --> t : ℕ → ℕ → ℝ;  c : ℕ;  hc : c < 11;  j : ℕ
    --> ⊢ (ip (col p1 Pb c j)) (cmb (NC 5) t (col p1 (Xc 5))) = ∑ l ∈ range (NC 5 (mc c)), PX (mc c) j l * t c l
    rw [cmb_map]; refine cmb_one hc fun d hd l hl => ?_
    --> d : ℕ;  hd : d < 11;  l : ℕ;  hl : l < NC 5 (mc d)
    --> ⊢ (ip (col p1 Pb c j)) (col p1 (Xc 5) d l) = if c = d then PX (mc c) j l else 0
    rw [(k0 h).col _ _ hc hd]; refine ite_congr rfl (fun e => sumc fun i hi => ?_) fun _ => rfl
    --> e : c = d;  i : ℕ;  hi : i < NX (mc c)
    --> ⊢ Pb (mc c) j i * ∑ r ∈ range (NX (mc c)), Xc 5 (mc c) l r * omt 0 (mc c) (max i r) (min i r) = Pb (mc c) j i * MX 0 5 (mc c) l i
    subst e; /-> hd : c < 11;  hl : l < NC 5 (mc c) -/ rw [MX, if_pos ⟨hl, hi, by omega⟩]
  obtain ⟨t, ht⟩ := solve_cmb (n := NC 5) (LinearMap.pi fun i : sg1 (NC 5) => ip (col p1 Pb i.1.1 i.1.2)) (col p1 (Xc 5)) (by rw [Fintype.card_coe]; simp [sg1]) (fun t ht => by
    --> t : ℕ → ℕ → ℝ
    --> ht : (LinearMap.pi fun i => ip (col p1 Pb (↑i).fst (↑i).snd)) (cmb (NC 5) t (col p1 (Xc 5))) = 0
    --> ⊢ cmb (NC 5) t t ≤ 0
    have : IsQ (NC 5) t 0 fun c => PX (mc c) := ⟨(sumz fun c hc => sumz fun j hj => by
      --> c : ℕ;  hc : c < 11;  j : ℕ;  hj : j < NC 5 (mc c)
      --> ⊢ ∑ l ∈ range (NC 5 (mc c)), t c j * (fun c => PX (mc c)) c j l * t c l = 0
      simp only [mul_assoc, ← mul_sum, ← P t c hc]; exact mul_eq_zero_of_right _ (congrFun ht ⟨⟨c, j⟩, by simp [sg1, hc, hj]⟩)).symm⟩
    have := (this.sub (isQ_id _ t 0.000001)).nn fun c hc => p1' _ (mc_lt hc)
    --> this : 0 ≤ 0 - 1e-6 * cmb (NC 5) t t
    linarith) f
  --> t : ℕ → ℕ → ℝ
  --> ht : (LinearMap.pi fun i => ip (col p1 Pb (↑i).fst (↑i).snd)) (f - cmb (NC 5) t (col p1 (Xc 5))) = 0
  have o : ∀ c < 11, ∀ j < NC 5 (mc c), ip (col p1 Pb c j) (f - cmb (NC 5) t (col p1 (Xc 5))) = 0 := fun c hc j hj => congrFun ht ⟨⟨c, j⟩, by simp [sg1, hc, hj]⟩
  have Pf : ∀ c < 11, ∀ j < NO (mc c), ip (col p1 Pb c j) f = ∑ l ∈ range (NC 5 (mc c)), PX (mc c) j l * t c l := fun c hc j hj => by
    --> c : ℕ;  hc : c < 11;  j : ℕ;  hj : j < NO (mc c)
    --> ⊢ (ip (col p1 Pb c j)) f = ∑ l ∈ range (NC 5 (mc c)), PX (mc c) j l * t c l
    rw [← P t c hc, ← sub_eq_zero, ← map_sub, o c hc j (hj.trans_le (nb _ (mc_lt hc)).2.1)]
  obtain ⟨V, A, E, qE, fit⟩ := stage h (s := 5) (by omega) t rfl
  --> V : IsQ (NC 5) t (((vn (sz 5) 0) (cmb (NC 5) t (col p1 (Xc 5)))) (cmb (NC 5) t (col p1 (Xc 5)))) fun c => XV 5 (mc c)
  --> A : IsQ (NC 5) t (((op (sth 5) (sc 5) (sz 5) 0) (cmb (NC 5) t (col p1 (Xc 5)))) (cmb (NC 5) t (col p1 (Xc 5)))) fun c => XA 5 (mc c)
  --> E : ℝ;  qE : IsQ (NC 5) t E fun c => XE 5 (mc c)
  --> fit : ∀ (f : Fn 1), (∀ c < 11, ∀ l < NC 5 (mc c), (ip (col p1 Pb c l)) f = 0) → 0 ≤ 2 * ((op (sth 5) (sc 5) (sz 5) 0) (cmb (NC 5) t (col p1 (Xc 5)))) f + snu 5 * ((vn (sz 5) 0) f) f + seta 5 * (ip f) f + E
  have R1 : ∀ (k : ℕ → ℕ) (w : ℕ → ℕ → ℝ) (g : ℕ → ℕ → ℕ → ℝ), IsQ (NC 5) t (∑ c ∈ range 11, ∑ p ∈ range (k c), w c p * (∑ l ∈ range (NC 5 (mc c)), g c p l * t c l)^2)
      fun c j l => ∑ p ∈ range (k c), w c p * g c p j * g c p l := fun k w g => ⟨sumc fun c _ => by
    --> k : ℕ → ℕ;  w : ℕ → ℕ → ℝ;  g : ℕ → ℕ → ℕ → ℝ;  c : ℕ;  x✝ : c < 11
    --> ⊢ ∑ p ∈ range (k c), w c p * (∑ l ∈ range (NC 5 (mc c)), g c p l * t c l) ^ 2 = ∑ j ∈ range (NC 5 (mc c)), ∑ l ∈ range (NC 5 (mc c)), t c j * (fun c j l => ∑ p ∈ range (k c), w c p * g c p j * g c p l) c j l * t c l
    simp only [sq, mul_sum, sum_mul, sum_comm (s := range (k c))]; /-> ⊢ ∑ x ∈ range (NC 5 (mc c)), ∑ y ∈ range (NC 5 (mc c)), ∑ x_1 ∈ range (k c), w c x_1 * (g c x_1 y * t c y * (g c x_1 x * t c x)) = ∑ x ∈ range (NC 5 (mc c)), ∑ x_1 ∈ range (NC 5 (mc c)), ∑ i ∈ range (k c), t c x * (w c i * g c i x * g c i x_1) * t c x_1 -/ exact sumc fun _ _ => sumc fun _ _ => sumc fun _ _ => by ring⟩
  have := ((((A.sub qE).sub (V.mul (τ / 75))).sub (R1 (fun c => NO (mc c)) (fun c p => be (st c + p) - τ * vv (st c + p)) fun c => PX (mc c))).sub
    (R1 (fun _ => 2) (fun _ _ => 1) fun c i => uX i c)).nn fun c hc => by simpa only [one_mul] using p2' c hc τ hτ
  --> this : 0 ≤ ((op (sth 5) (sc 5) (sz 5) 0) (cmb (NC 5) t (col p1 (Xc 5)))) (cmb (NC 5) t (col p1 (Xc 5))) - E - ↑τ / 75 * ((vn (sz 5) 0) (cmb (NC 5) t (col p1 (Xc 5)))) (cmb (NC 5) t (col p1 (Xc 5))) - ∑ c ∈ range 11, ∑ p ∈ range (NO (mc c)), (be (st c + p) - ↑τ * vv (st c + p)) * (∑ l ∈ range (NC 5 (mc c)), PX (mc c) p l * t c l) ^ 2 - ∑ c ∈ range 11, ∑ p ∈ range 2, 1 * (∑ l ∈ range (NC 5 (mc c)), uX p c l * t c l) ^ 2
  have e1 : ∑ c ∈ range 11, ∑ p ∈ range (NO (mc c)), (be (st c + p) - τ * vv (st c + p)) * (∑ l ∈ range (NC 5 (mc c)), PX (mc c) p l * t c l)^2 =
      ∑ p ∈ range M, be p * ip (orb p) f * ip (orb p) f - τ * ∑ p ∈ range M, vv p * ip (orb p) f ^ 2 := by
    rw [mul_sum, ← sum_sub_distrib, sum_orb h fun p g => be p * ip g f * ip g f - τ * (vv p * ip g f ^ 2)]
    --> ⊢ … = ∑ c ∈ range 11, ∑ l ∈ range (NO (mc c)), (be (st c + l) * (ip (col p1 Pb c l)) f * (ip (col p1 Pb c l)) f - ↑τ * (vv (st c + l) * (ip (col p1 Pb c l)) f ^ 2))
    exact sumc fun c hc => sumc fun p hp => by rw [Pf c hc p hp]; /-> c : ℕ;  hc : c < 11;  p : ℕ;  hp : p < NO (mc c)  ⊢ … = (be (st c + p) * ∑ l ∈ range (NC 5 (mc c)), PX (mc c) p l * t c l) * ∑ l ∈ range (NC 5 (mc c)), PX (mc c) p l * t c l - ↑τ * (vv (st c + p) * (∑ l ∈ range (NC 5 (mc c)), PX (mc c) p l * t c l) ^ 2) -/ ring
  have e2 : ∑ c ∈ range 11, ∑ i ∈ range 2, 1 * (∑ l ∈ range (NC 5 (mc c)), uX i c l * t c l)^2 =
      ∑ i ∈ range 2, (∑ p ∈ range M, uu i p * ip (orb p) f) * ∑ p ∈ range M, uu i p * ip (orb p) f := by
    rw [sum_comm]; refine sumc fun i hi => ?_
    --> i : ℕ;  hi : i < 2  ⊢ ∑ x ∈ range 11, 1 * (∑ l ∈ range (NC 5 (mc x)), uX i x l * t x l) ^ 2 = …
    have a : ∀ c < 11, ∑ l ∈ range (NC 5 (mc c)), uX i c l * t c l = ∑ p ∈ range (NO (mc c)), uu i (st c + p) * ip (col p1 Pb c p) f := fun c hc => by
      --> c : ℕ;  hc : c < 11
      --> ⊢ ∑ l ∈ range (NC 5 (mc c)), uX i c l * t c l = ∑ p ∈ range (NO (mc c)), uu i (st c + p) * (ip (col p1 Pb c p)) f
      simp only [uX, sum_mul]; rw [sum_comm]; /-> ⊢ ∑ y ∈ range (NO (mc c)), ∑ x ∈ range (NC 5 (mc c)), uu i (st c + y) * PX (mc c) y x * t c x = … -/ exact sumc fun p hp => by simp only [Pf c hc p hp, mul_sum, mul_assoc]
    have b : ∀ c ∈ range 11, c ≠ 0 → ∑ p ∈ range (NO (mc c)), uu i (st c + p) * ip (col p1 Pb c p) f = 0 := fun c hc e =>
      sumz fun p hp => by rw [(u0 i hi c (mem_range.1 hc) p hp).resolve_left e, zero_mul]
    rw [sum_orb h fun p g => uu i p * ip g f, sum_eq_single_of_mem 0 (by simp) b,
      sum_eq_single_of_mem 0 (by simp) fun c hc e => by rw [a c (mem_range.1 hc), b c hc e]; simp, a 0 (by simp)]; /-> ⊢ 1 * (∑ p ∈ range (NO (mc 0)), uu i (st 0 + p) * (ip (col p1 Pb 0 p)) f) ^ 2 = (∑ p ∈ range (NO (mc 0)), uu i (st 0 + p) * (ip (col p1 Pb 0 p)) f) * ∑ p ∈ range (NO (mc 0)), uu i (st 0 + p) * (ip (col p1 Pb 0 p)) f -/ ring
  rw [e1, e2] at this
  --> this : 0 ≤ … - (∑ p ∈ range M, be p * (ip (orb p)) f * (ip (orb p)) f - ↑τ * ∑ p ∈ range M, vv p * (ip (orb p)) f ^ 2) - ∑ i ∈ range 2, (∑ p ∈ range M, uu i p * (ip (orb p)) f) * ∑ p ∈ range M, uu i p * (ip (orb p)) f
  have f1 := fit _ o
  --> f1 : 0 ≤ 2 * ((op (sth 5) (sc 5) (sz 5) 0) (cmb (NC 5) t (col p1 (Xc 5)))) (f - cmb (NC 5) t (col p1 (Xc 5))) + snu 5 * ((vn (sz 5) 0) (f - cmb (NC 5) t (col p1 (Xc 5)))) (f - cmb (NC 5) t (col p1 (Xc 5))) + seta 5 * (ip (f - cmb (NC 5) t (col p1 (Xc 5)))) (f - cmb (NC 5) t (col p1 (Xc 5))) + E
  have f2 := crude h _ o
  --> f2 : (4e-2 + snu 5) * ((vn ZZ 0) (f - cmb (NC 5) t (col p1 (Xc 5)))) (f - cmb (NC 5) t (col p1 (Xc 5))) + seta 5 * (ip (f - cmb (NC 5) t (col p1 (Xc 5)))) (f - cmb (NC 5) t (col p1 (Xc 5))) ≤ ((aa 0) (f - cmb (NC 5) t (col p1 (Xc 5)))) (f - cmb (NC 5) t (col p1 (Xc 5)))
  rw [θ1, show sc 5 = 1.65 by simp [sc], show sz 5 = ZZ from funext fun a => by simp [sz, nZZ]] at this f1
  --> this : 0 ≤ ((op 1 1.65 ZZ 0) (cmb (NC 5) t (col p1 (Xc 5)))) (cmb (NC 5) t (col p1 (Xc 5))) - E - ↑τ / 75 * ((vn ZZ 0) (cmb (NC 5) t (col p1 (Xc 5)))) (cmb (NC 5) t (col p1 (Xc 5))) - … - …
  --> f1 : 0 ≤ 2 * ((op 1 1.65 ZZ 0) (cmb (NC 5) t (col p1 (Xc 5)))) (f - cmb (NC 5) t (col p1 (Xc 5))) + snu 5 * ((vn ZZ 0) (f - cmb (NC 5) t (col p1 (Xc 5)))) (f - cmb (NC 5) t (col p1 (Xc 5))) + … + E
  clear e1 e2 R1 V A fit o ht
  generalize cmb (NC 5) t (col p1 (Xc 5)) = x at *
  --> x : Fn 1;  this : 0 ≤ ((op 1 1.65 ZZ 0) x) x - E - ↑τ / 75 * ((vn ZZ 0) x) x - … - …
  --> f1 : 0 ≤ 2 * ((op 1 1.65 ZZ 0) x) (f - x) + snu 5 * ((vn ZZ 0) (f - x)) (f - x) + seta 5 * (ip (f - x)) (f - x) + E
  --> f2 : (4e-2 + snu 5) * ((vn ZZ 0) (f - x)) (f - x) + seta 5 * (ip (f - x)) (f - x) ≤ ((aa 0) (f - x)) (f - x)
  obtain ⟨g, hg⟩ : ∃ g, f - x = g := ⟨_, rfl⟩
  rw [hg] at f1 f2
  --> f2 : (4e-2 + snu 5) * ((vn ZZ 0) g) g + seta 5 * (ip g) g ≤ ((aa 0) g) g
  --> f1 : 0 ≤ 2 * ((op 1 1.65 ZZ 0) x) g + snu 5 * ((vn ZZ 0) g) g + seta 5 * (ip g) g + E
  have a1 : aa 0 f f = aa 0 (g + x) (g + x) := by simp [← hg]
  have a2 : vn ZZ 0 f f = vn ZZ 0 (g + x) (g + x) := by simp [← hg]
  have a3 := vn_nn 0 (x - (3:ℝ) • g)
  --> a3 : 0 ≤ ((vn ZZ 0) (x - 3 • g)) (x - 3 • g)
  have a4 := vn_nn 0 g
  --> a4 : 0 ≤ ((vn ZZ 0) g) g
  rw [a1, a2, BB]
  --> ⊢ ∑ p ∈ range M, be p * (ip (orb p)) f * (ip (orb p)) f + ∑ i ∈ range 2, (∑ p ∈ range M, uu i p * (ip (orb p)) f) * ∑ p ∈ range M, uu i p * (ip (orb p)) f + ↑τ * (((vn ZZ 0) (g + x)) (g + x) / 100 - …) ≤ ((aa 0) (g + x)) (g + x)
  simp only [aa, map_add, map_sub, map_smul, LinearMap.add_apply, LinearMap.sub_apply, LinearMap.smul_apply, smul_eq_mul, op_comm _ _ _ _ g x, vn_comm _ _ g x] at a3 f2 ⊢
  --> f2 : (4e-2 + snu 5) * ((vn ZZ 0) g) g + seta 5 * (ip g) g ≤ ((op 1 1.65 ZZ 0) g) g
  --> a3 : 0 ≤ ((vn ZZ 0) x) x - 3 * ((vn ZZ 0) x) g - 3 * (((vn ZZ 0) x) g - 3 * ((vn ZZ 0) g) g)
  --> ⊢ … + ↑τ * ((((vn ZZ 0) g) g + ((vn ZZ 0) x) g + (((vn ZZ 0) x) g + ((vn ZZ 0) x) x)) / 100 - …) ≤ ((op 1 1.65 ZZ 0) g) g + ((op 1 1.65 ZZ 0) x) g + (((op 1 1.65 ZZ 0) x) g + ((op 1 1.65 ZZ 0) x) x)
  interval_cases τ <;> push_cast at this ⊢ <;> linarith

lemma col_cut {c l} (hc : c < 11) (hl : l < NO (mc c)) : col p1 Pb c l = ∑ i ∈ range (NP (mc c)), Pb (mc c) l i • p1 c (al (mc c) i) (ze (mc c) i) :=
  sum_cut (h.2.1 _ (mc_lt hc)).1 fun i a b => by rw [((h.2.1 _ (mc_lt hc)).2.2 l hl i b).resolve_left (by omega), zero_smul]
theorem frame_ex : ∃ e, Frame e ∧ ∀ p < M, e p = toH (orb p) := by
  obtain ⟨e, he⟩ := frame0
  --> e : ℕ → ↥H1;  he : Frame e
  refine frame1 e he M _ fun f => ?_
  --> f : ↥H1  ⊢ ∑ p ∈ range M, inner ℝ (toH (orb p)) f ^ 2 ≤ ‖f‖ ^ 2
  rw [sum_orb h fun _ g => inner ℝ (toH g) f ^ 2]
  --> ⊢ ∑ c ∈ range 11, ∑ l ∈ range (NO (mc c)), inner ℝ (toH (col p1 Pb c l)) f ^ 2 ≤ ‖f‖ ^ 2
  let t := fun c l => inner ℝ (toH (col p1 Pb c l)) f
  have q := isQ_blk (n := NO) (G := fun c j l => ∑ i ∈ range (NP (mc c)), Pb (mc c) j i * SP (mc c) l i) (F := col p1 Pb) (F' := col p1 Pb) t ip fun c hc j hj d hd l hl => by
    --> c : ℕ;  hc : c < 11;  j : ℕ;  hj : j < NO (mc c);  d : ℕ;  hd : d < 11;  l : ℕ;  hl : l < NO (mc d)
    --> ⊢ (ip (col p1 Pb c j)) (col p1 Pb d l) = if c = d then ∑ i ∈ range (NP (mc c)), Pb (mc c) j i * SP (mc c) l i else 0
    rw [col_cut h hc hj, col_cut h hd hl, bil, sumc fun i hi => by rw [sumc fun r hr => by
      --> i : ℕ;  hi : i < NP (mc c);  r : ℕ;  hr : r < NP (mc d)
      --> ⊢ Pb (mc d) l r * (ip (p1 c (al (mc c) i) (ze (mc c) i))) (p1 d (al (mc d) r) (ze (mc d) r)) = ?m.107 r
      rw [k0 h c hc i (hi.trans_le (h.2.1 _ (mc_lt hc)).1) d hd r (hr.trans_le (h.2.1 _ (mc_lt hd)).1)]]]
    --> ⊢ (∑ i ∈ range (NP (mc c)), Pb (mc c) j i * ∑ i_1 ∈ range (NP (mc d)), Pb (mc d) l i_1 * if c = d then omt 0 (mc c) (max i i_1) (min i i_1) else 0) = …
    split_ifs with e <;> simp [e, SP]
  --> q : IsQ NO t ((ip (cmb NO t (col p1 Pb))) (cmb NO t (col p1 Pb))) fun c j l => ∑ i ∈ range (NP (mc c)), Pb (mc c) j i * SP (mc c) l i
  have a := ((isQ_id NO t 1).sub q).nn fun c hc => h.2.2.2.2.2.2.2.2.2.2.2.1 _ (mc_lt hc)
  --> a : 0 ≤ 1 * cmb NO t t - (ip (cmb NO t (col p1 Pb))) (cmb NO t (col p1 Pb))
  have b : inner ℝ (toH (cmb NO t (col p1 Pb))) f = cmb NO t t := cmb_map ((innerₗ H1).flip f ∘ₗ toH) _
  have c := norm_sub_sq_real (toH (cmb NO t (col p1 Pb))) f
  --> c : ‖toH (cmb NO t (col p1 Pb)) - f‖ ^ 2 = ‖toH (cmb NO t (col p1 Pb))‖ ^ 2 - 2 * inner ℝ (toH (cmb NO t (col p1 Pb))) f + ‖f‖ ^ 2
  rw [b, ← real_inner_self_eq_norm_sq (toH _), inner_toH] at c
  --> c : … = (ip (cmb NO t (col p1 Pb))) (cmb NO t (col p1 Pb)) - 2 * cmb NO t t + ‖f‖ ^ 2
  refine le_trans (b := cmb NO t t) (by simp only [sq]; exact le_rfl) ?_
  --> ⊢ cmb NO t t ≤ ‖f‖ ^ 2
  linarith [sq_nonneg ‖toH (cmb NO t (col p1 Pb)) - f‖]
end
end

section
open Numerics hiding RR ZZ
def S2 (N : ℕ) (f : ℕ → ℕ → ℝ) : ℝ := ∑ p ∈ range N, ∑ q ∈ range N, f p q
section
variable {N : ℕ} {f g : ℕ → ℕ → ℝ}
lemma S2c (h : ∀ p < N, ∀ q < N, f p q = g p q) : S2 N f = S2 N g := sumc fun p hp => sumc (h p hp)
lemma S2l (h : ∀ p < N, ∀ q < N, f p q ≤ g p q) : S2 N f ≤ S2 N g := suml fun p hp => suml (h p hp)
lemma S2n (h : ∀ p < N, ∀ q < N, 0 ≤ g p q) : 0 ≤ S2 N g := sumn fun p hp => sumn (h p hp)
lemma S2_add : S2 N (fun p q => f p q + g p q) = S2 N f + S2 N g := by simp only [S2, sum_add_distrib]
lemma S2_sub : S2 N (fun p q => f p q - g p q) = S2 N f - S2 N g := by simp only [S2, sum_sub_distrib]
lemma S2_mul (c) : S2 N (fun p q => c * f p q) = c * S2 N f := by simp only [S2, mul_sum]
@[simp] lemma S2_zero : S2 N (fun _ _ => 0) = 0 := by simp [S2]
lemma S2_sum (n) (f : ℕ → ℕ → ℕ → ℝ) : S2 N (fun p q => ∑ i ∈ range n, f i p q) = ∑ i ∈ range n, S2 N (f i) := by simp only [S2]; rw [sum_comm (s := range n)]; /-> ⊢ ∑ x ∈ range N, ∑ x_1 ∈ range N, ∑ i ∈ range n, f i x x_1 = ∑ y ∈ range N, ∑ x ∈ range n, ∑ q ∈ range N, f x y q -/ exact sumc fun _ _ => sum_comm
lemma S2_swap (f : ℕ → ℕ → ℝ) : S2 N f = S2 N fun p q => f q p := sum_comm
lemma S2_cut {m} (h : m ≤ N) (z : ∀ p q, ¬(p < m ∧ q < m) → f p q = 0) : S2 N f = S2 m f :=
  (sum_cut h fun p _ _ => sumz fun q _ => z p q (by omega)).trans (sumc fun p _ => sum_cut h fun q _ _ => z p q (by omega))
lemma S2_ite {m} (h : m ≤ N) : S2 N (fun p q => if p < m ∧ q < m then f p q else g p q) = S2 m f + (S2 N g - S2 m g) := by
  have := (S2_cut (f := fun p q => (if p < m ∧ q < m then f p q else g p q) - g p q) h fun p q k => by rw [if_neg k, sub_self]).trans
    (S2c (g := fun p q => f p q - g p q) fun p a q b => by rw [if_pos ⟨a, b⟩])
  --> this : (S2 N fun p q => (if p < m ∧ q < m then f p q else g p q) - g p q) = S2 m fun p q => f p q - g p q
  simp only [S2_sub] at this; /-> this : (S2 N fun p q => if p < m ∧ q < m then f p q else g p q) - S2 N g = S2 m f - S2 m g -/ linarith
end
lemma sum_win {α : Type} [AddCommMonoid α] {a l n : ℕ} (h : a + l ≤ n) {f : ℕ → α} (z : ∀ i < n, ¬(a ≤ i ∧ i < a + l) → f i = 0) : ∑ i ∈ range l, f (a + i) = ∑ i ∈ range n, f i := by
  rw [sum_cut h fun i _ b => z i b (by omega), sum_range_add, sumz (n := a) fun i _ => z i (by omega) (by omega), zero_add]
lemma sum2 {α : Type} [AddCommMonoid α] (f : ℕ → α) : ∑ i ∈ range 2, f i = f 0 + f 1 := by simp [sum_range_succ]

def fr : ℕ → H1 := Classical.epsilon fun e => Frame e ∧ ∀ p < M, e p = toH (orb p)
def e1 (p : ℕ) : Fn 1 →ₗ[ℝ] ℝ := innerₗ H1 (fr p) ∘ₗ toH
def cc {n} (p : ℕ) : Fn (n+1) →ₗ[ℝ] Fn n := ctr (fr p)
def cf (p q : ℕ) : Fn 2 →ₗ[ℝ] ℝ := e1 q ∘ₗ cc p
lemma cf_def (p q g) : e1 q (cc p g) = cf p q g := rfl
lemma cc_swap {n} (p q) (f : Fn (n+2)) : cc q (cc p (pm (Equiv.swap 0 1) f)) = cc p (cc q f) := Fn.ext fun y => (ct_comm (fr p) (fr q) f.dec y).symm
lemma e1_eq (p f) : e1 p f = cc p f (fun i => i.elim0) := (inner_toLp (fr p) f.dec.l2).trans (by
  --> ⊢ ∫ (u : X 1), ↑↑(fr p) u * ↑f u = ↑((cc p) f) fun i => i.elim0
  simp only [cc, ctr_apply, ct]; congr; ext u; congr 2; funext i; rw [Subsingleton.elim i 0]; /-> u : X 1;  i : Fin 1  ⊢ u 0 = jn u (fun i => i.elim0) 0 -/ rfl)
lemma cf_swap (p q g) : cf p q (sw2 g) = cf q p g := by simp only [← cf_def, e1_eq]; /-> ⊢ (↑((cc q) ((cc p) (sw2 g))) fun i => i.elim0) = ↑((cc p) ((cc q) g)) fun i => i.elim0 -/ rw [sw2, cc_swap]
def pp : BF 2 := ip - ∑ p ∈ range M, ∑ q ∈ range M, (cf p q).smulRight (cf p q)
lemma pp_def (f g) : pp f g = ip f g - S2 M fun p q => cf p q f * cf p q g := by simp [pp, S2]
lemma pp_comm (f g) : pp f g = pp g f := by simp only [pp_def, ip_comm f, mul_comm (cf _ _ f)]
lemma sw2_sw2 (f) : sw2 (sw2 f) = f := by rw [sw2, pm_pm, Equiv.swap_mul_self]; /-> ⊢ (pm 1) f = f -/ rfl
def dg (c u : ℕ) : Fn 2 := g2 c (de u) (dp u 0) (dp u 1) (dp u 2) (dp u 3) (dp u 4)
def dtg (_ u : ℕ) : Fn 2 := t2 (de u) (dp u 0) (dp u 1) (dp u 2) (dp u 3) (dp u 4)
def lin2 (P : ℕ → ℕ → Fn 2) (k : ℕ) : Fn 2 := ∑ u ∈ range (2 * fl (jb k)), dc (jb k) u • P (fk k) (2 * flo (jb k) + u)
def F2 : ℕ → Fn 2 := lin2 dg
lemma sg_cases (j) : sg j = 1 ∨ sg j = -1 := by unfold sg; /-> ⊢ (if fs j = 0 then 1 else -1) = 1 ∨ (if fs j = 0 then 1 else -1) = -1 -/ split_ifs <;> simp
lemma pkm_eq (k m u v) : pkm k m u v = pk k m u v := by
  simp only [pkm]; split_ifs with h
  --> h : row (rof k u + (u - v) / 128) 0 = k ∧ row (rof k u + (u - v) / 128) 1 = m ∧ row (rof k u + (u - v) / 128) 2 = u ∧ row (rof k u + (u - v) / 128) 3 - (u - v) % 128 = v
  --> ⊢ pkt (rof k u + (u - v) / 128) ((u - v) % 128) = pk k m u v
  · rw [pkt, h.1, h.2.1, h.2.2.1, h.2.2.2]
  --> h : ¬(row (rof k u + (u - v) / 128) 0 = k ∧ row (rof k u + (u - v) / 128) 1 = m ∧ row (rof k u + (u - v) / 128) 2 = u ∧ row (rof k u + (u - v) / 128) 3 - (u - v) % 128 = v)
  --> ⊢ pk k m u v = pk k m u v
  · rfl

variable [hb : Fact FactsNb]
lemma fr_spec : Frame fr ∧ ∀ p < M, fr p = toH (orb p) := Classical.epsilon_spec (frame_ex hb.1)
lemma M2le : 2 ≤ M := hb.1.2.2.1.2.1
lemma e1_orb {p} (h : p < M) (f) : e1 p f = ip (orb p) f := by rw [← inner_toH, ← fr_spec.2 p h]; /-> ⊢ (e1 p) f = inner ℝ (fr p) (toH f) -/ rfl
lemma hs_ip {n} (f : Fn (n+1)) : HasSum (fun p => ip (cc p f) (cc p f)) (ip f f) := fr_spec.1.ip f
lemma hs_aa {n} (i : Fin n) (f : Fn (n+1)) : HasSum (fun p => aa i (cc p f) (cc p f)) (aa i.succ f f) := by
  simp only [aa, op_def]; /-> ⊢ HasSum (fun p => 1 * ((kin i) ((cc p) f)) ((cc p) f) + 1.65 * (ip ((cc p) f)) ((cc p) f) - ((vn ZZ i) ((cc p) f)) ((cc p) f)) (1 * ((kin i.succ) f) f + 1.65 * (ip f) f - ((vn ZZ i.succ) f) f) -/ exact (((fr_spec.1.kin i f).mul_left _).add ((hs_ip f).mul_left _)).sub (fr_spec.1.vn ZZ i f)
lemma up1 (f : Fn 1) : Up (fun N => ∑ p ∈ range N, e1 p f ^ 2) (ip f f) := by
  rw [← inner_toH, real_inner_self_eq_norm_sq]; /-> ⊢ Up (fun N => ∑ p ∈ range N, (e1 p) f ^ 2) (‖toH f‖ ^ 2) -/ exact Up.sum (fr_spec.1 (toH f)) fun p => Up.const (sq_nonneg _)
lemma up2 (g : Fn 2) : Up (fun N => S2 N fun p q => cf p q g ^ 2) (ip g g) := Up.sum (hs_ip g) fun p => up1 (cc p g)
lemma lim2 (f g : Fn 2) : Tendsto (fun N => S2 N fun p q => cf p q f * cf p q g) atTop (𝓝 (ip f g)) := by
  convert (((up2 (f + g)).2.sub (up2 f).2).sub (up2 g).2).const_mul (1/2) using 2
  --> x✝ : ℕ
  --> ⊢ (S2 x✝ fun p q => (cf p q) f * (cf p q) g) = 1 / 2 * (((S2 x✝ fun p q => (cf p q) (f + g) ^ 2) - S2 x✝ fun p q => (cf p q) f ^ 2) - S2 x✝ fun p q => (cf p q) g ^ 2)
  · simp only [← S2_sub, ← S2_mul, map_add]; /-> ⊢ … = S2 x✝ fun p q => 1 / 2 * (((cf p q) f + (cf p q) g) ^ 2 - (cf p q) f ^ 2 - (cf p q) g ^ 2) -/ exact S2c fun _ _ _ _ => by ring
  --> ⊢ (ip f) g = 1 / 2 * ((ip (f + g)) (f + g) - (ip f) f - (ip g) g)
  · simp only [map_add, LinearMap.add_apply, ip_comm g f]; /-> ⊢ (ip f) g = 1 / 2 * ((ip f) f + (ip f) g + ((ip f) g + (ip g) g) - (ip f) f - (ip g) g) -/ ring
lemma pp_nn (g) : 0 ≤ pp g g := by simpa only [pp_def, sub_nonneg, sq] using ((up2 g).1 M).2
lemma one_el' {τ : ℕ} (hτ : τ < 2) (f : Fn 1) : BB (e1 · f) (e1 · f) + τ * (vn ZZ 0 f f / 100 - ∑ p ∈ range M, vv p * e1 p f ^ 2) ≤ aa 0 f f := by
  refine le_trans (le_of_eq ?_) (one_el hb.1 hτ f)
  --> ⊢ … = (BB (fun p => (ip (orb p)) f) fun p => (ip (orb p)) f) + ↑τ * (((vn ZZ 0) f) f / 100 - ∑ p ∈ range M, vv p * (ip (orb p)) f ^ 2)
  have : ∀ p ∈ range M, e1 p f = ip (orb p) f := fun p h => e1_orb (mem_range.1 h) f
  simp +contextual only [BB, this]

variable [hc : Fact FactsNc]
lemma pd_dp {u} (h : u < 2 * KG) : PD (dp u 0) (dp u 1) (dp u 2) := by
  have : PD _ _ _ := hc.1.1 (u / 2) (by omega)
  --> this : PD (gp (u / 2) 0) (gp (u / 2) 1) (gp (u / 2) 2)
  by_cases e : u % 2 = 0
  --> e : u % 2 = 0
  · simpa [dp, e] using this
  --> e : ¬u % 2 = 0
  · simpa only [dp, e, if_false, Nat.reduceLT, if_true, Nat.reduceSub] using this.swap
lemma gram_of (B : BF 2) (sy : ∀ f g, B f g = B g f) (P : ℕ → ℕ → Fn 2) (k) {a b} (ha : a < NA) (hb' : b < NA)
    (h : ∀ u < 2 * KG, ∀ v < 2 * KG, B (P (fk a) u) (P (fk b) v) = if fk a = fk b then pk k (mc (fk a)) u v else 0) : B (lin2 P a) (lin2 P b) = GF k a b := by
  obtain ⟨-, m, la⟩ := hc.1.2.1 a ha
  --> m : fm (jb a) = mc (fk a);  la : flo (jb a) + fl (jb a) ≤ KG
  obtain ⟨-, -, lb⟩ := hc.1.2.1 b hb'
  --> lb : flo (jb b) + fl (jb b) ≤ KG
  rw [sy, lin2, lin2, bil, GF]
  --> ⊢ ∑ i ∈ range (2 * fl (jb b)), dc (jb b) i * ∑ j ∈ range (2 * fl (jb a)), dc (jb a) j * (B (P (fk b) (2 * flo (jb b) + i))) (P (fk a) (2 * flo (jb a) + j)) = if fk a = fk b then ∑ v ∈ range (2 * fl (jb b)), dc (jb b) v * if hw k (jb a) 0 ≤ 2 * flo (jb b) + v ∧ 2 * flo (jb b) + v < hw k (jb a) 1 then hst (2 * flo (jb b) + v) k (jb a) else hs k (jb a) (2 * flo (jb b) + v) else 0
  split_ifs with e
  --> e : fk a = fk b
  --> ⊢ ∑ i ∈ range (2 * fl (jb b)), dc (jb b) i * ∑ j ∈ range (2 * fl (jb a)), dc (jb a) j * (B (P (fk b) (2 * flo (jb b) + i))) (P (fk a) (2 * flo (jb a) + j)) = ∑ v ∈ range (2 * fl (jb b)), dc (jb b) v * if hw k (jb a) 0 ≤ 2 * flo (jb b) + v ∧ 2 * flo (jb b) + v < hw k (jb a) 1 then hst (2 * flo (jb b) + v) k (jb a) else hs k (jb a) (2 * flo (jb b) + v)
  · refine sumc fun v hv => congrArg _ (Eq.trans (b := hs k (jb a) (2 * flo (jb b) + v)) (sumc fun u hu => congrArg _ ?_) (by unfold hst; /-> v : ℕ;  hv : v < 2 * fl (jb b)  ⊢ hs k (jb a) (2 * flo (jb b) + v) = if … then if hw k (jb a) 0 ≤ 2 * flo (jb b) + v ∧ 2 * flo (jb b) + v < hw k (jb a) 1 then hs k (jb a) (2 * flo (jb b) + v) else 0 else hs k (jb a) (2 * flo (jb b) + v) -/ split_ifs <;> rfl))
    --> v : ℕ;  hv : v < 2 * fl (jb b);  u : ℕ;  hu : u < 2 * fl (jb a)
    --> ⊢ (B (P (fk b) (2 * flo (jb b) + v))) (P (fk a) (2 * flo (jb a) + u)) = pkm k (fm (jb a)) (max (2 * flo (jb a) + u) (2 * flo (jb b) + v)) (min (2 * flo (jb a) + u) (2 * flo (jb b) + v))
    rw [pkm_eq, m]; simp only [← e, if_true] at h ⊢
    --> h : ∀ u < 2 * KG, ∀ v < 2 * KG, (B (P (fk a) u)) (P (fk a) v) = pk k (mc (fk a)) u v
    --> ⊢ (B (P (fk a) (2 * flo (jb b) + v))) (P (fk a) (2 * flo (jb a) + u)) = pk k (mc (fk a)) … …
    rw [← h _ (by omega) _ (by omega)]
    --> ⊢ … = (B (P (fk a) …)) (P (fk a) …)
    rcases le_total (2 * flo (jb a) + u) (2 * flo (jb b) + v) with r | r
    --> r : 2 * flo (jb a) + u ≤ 2 * flo (jb b) + v
    · rw [max_eq_right r, min_eq_left r]
    --> r : 2 * flo (jb b) + v ≤ 2 * flo (jb a) + u
    · rw [max_eq_left r, min_eq_right r, sy]
  --> e : ¬fk a = fk b
  --> ⊢ ∑ i ∈ range (2 * fl (jb b)), dc (jb b) i * ∑ j ∈ range (2 * fl (jb a)), dc (jb a) j * (B (P (fk b) (2 * flo (jb b) + i))) (P (fk a) (2 * flo (jb a) + j)) = 0
  · exact sumz fun v hv => mul_eq_zero_of_right _ (sumz fun u hu => by rw [sy, h _ (by omega) _ (by omega), if_neg e, mul_zero])
section
variable {a b : ℕ} (ha : a < NA) (hb' : b < NA)
include ha hb'
lemma GF0 : ip (F2 a) (F2 b) = GF 0 a b := gram_of ip ip_comm dg 0 ha hb' fun u hu v hv => by rw [dg, dg, ip_g2 (pd_dp hu) (pd_dp hv)]; /-> ⊢ (if fk a = fk b then o2 0 (mc (fk a)) (de u) (dp u 0) (dp u 1) (dp u 2) (dp u 3) (dp u 4) (de v) (dp v 0) (dp v 1) (dp v 2) (dp v 3) (dp v 4) else 0) = if fk a = fk b then pk 0 (mc (fk a)) u v else 0 -/ rfl
lemma GF1 : cr w12 0 (F2 a) (F2 b) = GF 1 a b := gram_of _ (cr_comm _ _) dg 1 ha hb' fun u hu v hv => by rw [dg, dg, cr_g2 (pd_dp hu) (pd_dp hv)]; /-> ⊢ (if fk a = fk b then o2 1 (mc (fk a)) (de u) (dp u 0) (dp u 1) (dp u 2) (dp u 3) (dp u 4) (de v) (dp v 0) (dp v 1) (dp v 2) (dp v 3) (dp v 4) else 0) = if fk a = fk b then pk 1 (mc (fk a)) u v else 0 -/ rfl
variable (ka : fk a = 0) (kb : fk b = 0)
include ka kb
lemma GF2 : kin 0 (F2 a) (F2 b) + kin 1 (F2 a) (F2 b) = GF 2 a b := gram_of (kin 0 + kin 1) (fun f g => by simp only [LinearMap.add_apply, kin_comm _ f]) dg 2 ha hb' fun u hu v hv => by
  --> ⊢ ((kin 0 + kin 1) (dg (fk a) u)) (dg (fk b) v) = if fk a = fk b then pk 2 (mc (fk a)) u v else 0
  simp only [ka, kb, LinearMap.add_apply, dg, kin_g2 (pd_dp hu), ip_t2 (pd_dp hu) (pd_dp hv)]; /-> ⊢ d2 0 (dp u 0) (dp u 1) (dp u 2) (dp u 3) (dp u 4) (dp v 0) (dp v 1) (dp v 2) (dp v 3) (dp v 4) = if True then pk 2 (mc 0) u v else 0 -/ rfl
lemma GF3 : ip (lin2 dtg a) (lin2 dtg b) = GF 3 a b := gram_of ip ip_comm dtg 3 ha hb' fun u hu v hv => by
  --> ⊢ (ip (dtg (fk a) u)) (dtg (fk b) v) = if fk a = fk b then pk 3 (mc (fk a)) u v else 0
  simp only [ka, kb, dtg, ip_tt2 (pd_dp hu) (pd_dp hv)]; /-> ⊢ d2 1 (dp u 0) (dp u 1) (dp u 2) (dp u 3) (dp u 4) (dp v 0) (dp v 1) (dp v 2) (dp v 3) (dp v 4) = if True then pk 3 (mc 0) u v else 0 -/ rfl
lemma GF4 : vn ZZ 1 (F2 a) (F2 b) = GF 4 a b := gram_of _ (vn_comm _ _) dg 4 ha hb' fun u hu v hv => by
  --> ⊢ ((vn ZZ 1) (dg (fk a) u)) (dg (fk b) v) = if fk a = fk b then pk 4 (mc (fk a)) u v else 0
  simp only [ka, kb, dg, vn_g2 (pd_dp hu) (pd_dp hv)]; /-> ⊢ d2 2 (dp u 0) (dp u 1) (dp u 2) (dp u 3) (dp u 4) (dp v 0) (dp v 1) (dp v 2) (dp v 3) (dp v 4) = if True then pk 4 (mc 0) u v else 0 -/ rfl
lemma GF5 (n) : cr (un 1) (RR n) (F2 a) (F2 b) = GF (n + 5) a b := gram_of _ (cr_comm _ _) dg _ ha hb' fun u hu v hv => by
  --> ⊢ ((cr (un 1) (RR n)) (dg (fk a) u)) (dg (fk b) v) = if fk a = fk b then pk (n + 5) (mc (fk a)) u v else 0
  simp only [ka, kb, dg, crn_g2 (pd_dp hu) (pd_dp hv), if_true]; rw [pk, if_neg (by omega)]; /-> ⊢ d2 (n + 3) (dp u 0) (dp u 1) (dp u 2) (dp u 3) (dp u 4) (dp v 0) (dp v 1) (dp v 2) (dp v 3) (dp v 4) = d2 (n + 5 - 2) (dp u 0) (dp u 1) (dp u 2) (dp u 3) (dp u 4) (dp v 0) (dp v 1) (dp v 2) (dp v 3) (dp v 4) -/ rfl
omit hb' kb in
lemma kin_F2 (g) : kin 0 (F2 a) g + kin 1 (F2 a) g = ip (lin2 dtg a) g := by
  have := (hc.1.2.1 a ha).2.2
  --> this : flo (jb a) + fl (jb a) ≤ KG
  simp only [F2, lin2, ka, map_sum, map_smul, LinearMap.sum_apply, LinearMap.smul_apply, ← sum_add_distrib, ← smul_add]
  --> ⊢ ∑ x ∈ range (2 * fl (jb a)), dc (jb a) x • (((kin 0) (dg 0 (2 * flo (jb a) + x))) g + ((kin 1) (dg 0 (2 * flo (jb a) + x))) g) = ∑ x ∈ range (2 * fl (jb a)), dc (jb a) x • (ip (dtg 0 (2 * flo (jb a) + x))) g
  exact sumc fun u hu => congrArg _ (kin_g2 (pd_dp (by omega)) ..)
end
def half (k : ℕ) : Fn 2 := ∑ u ∈ range (fl (jb k)), fc (jb k) u • g2 (fk k) (ge (flo (jb k) + u)) (gp (flo (jb k) + u) 0) (gp (flo (jb k) + u) 1) (gp (flo (jb k) + u) 2) (gp (flo (jb k) + u) 3) (gp (flo (jb k) + u) 4)
lemma F2_half {a} (ha : a < NA) : F2 a = half a + sg (jb a) • sw2 (half a) := by
  have := (hc.1.2.1 a ha).2.2
  --> this : flo (jb a) + fl (jb a) ≤ KG
  have D : ∀ n (f : ℕ → Fn 2), ∑ u ∈ range (2 * n), f u = ∑ u ∈ range n, (f (2 * u) + f (2 * u + 1)) := fun n f => by
    --> n : ℕ;  f : ℕ → Fn 2  ⊢ ∑ u ∈ range (2 * n), f u = ∑ u ∈ range n, (f (2 * u) + f (2 * u + 1))
    induction n with
    --> ⊢ ∑ u ∈ range (2 * 0), f u = ∑ u ∈ range 0, (f (2 * u) + f (2 * u + 1))
    | zero => simp
    --> ih : ∑ u ∈ range (2 * n), f u = ∑ u ∈ range n, (f (2 * u) + f (2 * u + 1))
    --> ⊢ ∑ u ∈ range (2 * (n + 1)), f u = ∑ u ∈ range (n + 1), (f (2 * u) + f (2 * u + 1))
    | succ n ih => rw [Nat.mul_succ, sum_range_succ, sum_range_succ, ih, sum_range_succ, add_assoc]
  rw [F2, lin2, D, half, map_sum, smul_sum, ← sum_add_distrib]
  refine sumc fun u hu => ?_
  --> u : ℕ;  hu : u < fl (jb a)  ⊢ (long)
  have o : ∀ u, (2 * u + 1) / 2 = u := by omega
  rw [map_smul, sw_g2 (hc.1.1 _ (by omega)), ← add_assoc, ← mul_add]
  simp [dc, dg, de, dp, o, mul_smul]
lemma F2_sw {a} (ha : a < NA) : sw2 (F2 a) = sg (jb a) • F2 a := by
  rw [F2_half ha, map_add, map_smul, sw2_sw2]; /-> ⊢ sw2 (half a) + sg (jb a) • half a = sg (jb a) • (half a + sg (jb a) • sw2 (half a)) -/ rcases sg_cases (jb a) with h | h <;> rw [h] <;> module
lemma NFA {a} (h : a < NF) : a < NA := h.trans_le hc.1.2.2.1.1
lemma cf_half {a p q} (ha : a < NF) (hp : p < M) (hq : q < M) : cf p q (half a) = FH a p q := by
  obtain ⟨-, m, la⟩ := hc.1.2.1 a (NFA ha)
  --> m : fm (jb a) = mc (fk a);  la : flo (jb a) + fl (jb a) ≤ KG
  obtain ⟨l4, gm'⟩ := hc.1.2.2.1.2 a ha
  --> l4 : fm (jb a) < 4;  gm' : ∀ u < fl (jb a), gm (flo (jb a) + u) = fm (jb a)
  obtain ⟨p1', p2', p3, -⟩ := hb.1.2.2.2.1 p hp
  --> p1' : cl p < 11;  p2' : st (cl p) ≤ p;  p3 : p < st (cl p) + NO (mc (cl p))
  obtain ⟨q1, q2, q3, -⟩ := hb.1.2.2.2.1 q hq
  --> q1 : cl q < 11;  q2 : st (cl q) ≤ q;  q3 : q < st (cl q) + NO (mc (cl q))
  have p4 : p - st (cl p) < NO (mc (cl p)) := by omega
  have q4 : q - st (cl q) < NO (mc (cl q)) := by omega
  have sw : ∀ u v g, ip v (ctr (toH u) g) = ip u (ctr (toH v) (sw2 g)) := fun u v g => by
    --> u v : Fn 1;  g : Fn (1 + 1)  ⊢ (ip v) ((ctr (toH u)) g) = (ip u) ((ctr (toH v)) (sw2 g))
    rw [cf_int, cf_int, ← int_perm (Equiv.swap 0 1)]; congr 1; ext x; /-> x : X 2  ⊢ ↑u ((x ∘ ⇑(Equiv.swap 0 1)) ∘ fun x => 0) * ↑v ((x ∘ ⇑(Equiv.swap 0 1)) ∘ fun x => 1) * ↑g (x ∘ ⇑(Equiv.swap 0 1)) = ↑v (x ∘ fun x => 0) * ↑u (x ∘ fun x => 1) * ↑(sw2 g) x -/ simp [sw2, Function.comp_def, mul_comm (u _)]
  have E : cf p q (half a) = ang (cl p) (cl q) (fk a) * ∑ i ∈ range (NP (mc (cl p))), Pb (mc (cl p)) (p - st (cl p)) i * ∑ j ∈ range (NP (mc (cl q))), Pb (mc (cl q)) (q - st (cl q)) j *
      ∑ u ∈ range (fl (jb a)), fc (jb a) u * ri (mc (cl p)) (mc (cl q)) (mc (fk a)) (al (mc (cl p)) i) (ze (mc (cl p)) i) (al (mc (cl q)) j) (ze (mc (cl q)) j)
        (ge (flo (jb a) + u)) (gp (flo (jb a) + u) 0) (gp (flo (jb a) + u) 1) (gp (flo (jb a) + u) 2) (gp (flo (jb a) + u) 3) (gp (flo (jb a) + u) 4) := by
    rw [← cf_def, e1_orb hq, cc, fr_spec.2 p hp, sw, orb, col_cut hb.1 p1' p4, map_sum ip, LinearMap.sum_apply, mul_sum]
    --> ⊢ ∑ d ∈ range (NP (mc (cl p))), (ip (Pb (mc (cl p)) (p - st (cl p)) d • p1 (cl p) (al (mc (cl p)) d) (ze (mc (cl p)) d))) ((ctr (toH (orb q))) (sw2 (half a))) = ∑ i ∈ range (NP (mc (cl p))), ang (cl p) (cl q) (fk a) * (Pb (mc (cl p)) (p - st (cl p)) i * …)
    refine sumc fun i hi => ?_
    --> i : ℕ;  hi : i < NP (mc (cl p))
    --> ⊢ (ip (Pb (mc (cl p)) (p - st (cl p)) i • p1 (cl p) (al (mc (cl p)) i) (ze (mc (cl p)) i))) … = …
    rw [mul_left_comm, map_smul, LinearMap.smul_apply, smul_eq_mul]; refine congrArg _ ?_
    --> ⊢ (ip (p1 (cl p) (al (mc (cl p)) i) (ze (mc (cl p)) i))) … = ang (cl p) (cl q) (fk a) * …
    rw [← sw, orb, col_cut hb.1 q1 q4, map_sum ip, LinearMap.sum_apply, mul_sum]
    refine sumc fun j hj => ?_
    --> j : ℕ;  hj : j < NP (mc (cl q))
    --> ⊢ (ip (Pb (mc (cl q)) (q - st (cl q)) j • p1 (cl q) (al (mc (cl q)) j) (ze (mc (cl q)) j))) ((ctr (toH …)) (half a)) = ang (cl p) (cl q) (fk a) * (Pb (mc (cl q)) (q - st (cl q)) j * …)
    rw [mul_left_comm, map_smul, LinearMap.smul_apply, smul_eq_mul]; refine congrArg _ ?_
    --> ⊢ (ip (p1 (cl q) (al (mc (cl q)) j) (ze (mc (cl q)) j))) … = ang (cl p) (cl q) (fk a) * …
    rw [half, map_sum, map_sum, mul_sum]
    refine sumc fun u hu => ?_
    --> u : ℕ;  hu : u < fl (jb a)
    --> ⊢ … (… (fc (jb a) u • g2 (fk a) (ge (flo (jb a) + u)) (gp (flo (jb a) + u) 0) (gp (flo (jb a) + u) 1) (gp (flo (jb a) + u) 2) (gp (flo (jb a) + u) 3) (gp (flo (jb a) + u) 4))) = ang (cl p) (cl q) (fk a) * (fc (jb a) u * …)
    rw [mul_left_comm, map_smul, map_smul, smul_eq_mul, cf_g2 (hc.1.1 _ (by omega)) (hb.1.1 _ (mc_lt p1') i (hi.trans_le (hb.1.2.1 _ (mc_lt p1')).1))
      (hb.1.1 _ (mc_lt q1) j (hj.trans_le (hb.1.2.1 _ (mc_lt q1)).1))]
  rw [E, FH]; clear E sw
  by_cases s : mn (mc (fk a)) (mc (cl p)) (if mc (cl q) = mc (cl p) + mc (fk a) then 1 else 0) = mc (cl q)
  --> s : mn (mc (fk a)) (mc (cl p)) (if mc (cl q) = mc (cl p) + mc (fk a) then 1 else 0) = mc (cl q)
  --> ⊢ (long)
  · have X := hc.1.2.2.2.1 _ l4 _ (mc_lt p1') (if mc (cl q) = mc (cl p) + mc (fk a) then 1 else 0) (by split_ifs <;> omega)
    rw [m, s] at X; replace X := X.resolve_left (mc_lt q1).not_ge
    --> X : ∀ i < NP (mc (cl p)), ∀ j < NP (mc (cl q)), ∀ t < 4, xd (mc (fk a)) (xo (mc (fk a)) (mc (cl p)) (mc (cl q)) + i * NP (mc (cl q)) + j) t = if t = 0 then mc (cl p) else if t = 1 then mc (cl q) else if t = 2 then i else j
    --> ⊢ (long)
    rw [C3, if_pos p4]; refine congrArg _ (sumc fun i hi => congrArg _ ?_)
    --> i : ℕ;  hi : i < NP (mc (cl p))  ⊢ (long)
    simp only [C2, m, s]; rw [if_pos ⟨mc_lt q1, hi, q4⟩]; refine sumc fun j hj => congrArg _ ?_
    --> j : ℕ;  hj : j < NP (mc (cl q))
    --> ⊢ ∑ u ∈ range (fl (jb a)), fc (jb a) u * ri (mc (cl p)) (mc (cl q)) (mc (fk a)) (al (mc (cl p)) i) (ze (mc (cl p)) i) (al (mc (cl q)) j) (ze (mc (cl q)) j) (ge (flo (jb a) + u)) (gp (flo (jb a) + u) 0) (gp (flo (jb a) + u) 1) (gp (flo (jb a) + u) 2) (gp (flo (jb a) + u) 3) (gp (flo (jb a) + u) 4) = C1 (xo (mc (fk a)) (mc (cl p)) (mc (cl q)) + i * NP (mc (cl q)) + j) (jb a)
    replace X := X i hi j hj
    --> X : ∀ t < 4, xd (mc (fk a)) (xo (mc (fk a)) (mc (cl p)) (mc (cl q)) + i * NP (mc (cl q)) + j) t = if t = 0 then mc (cl p) else if t = 1 then mc (cl q) else if t = 2 then i else j
    rw [C1, m, X 0 (by omega), if_pos rfl, if_pos (mc_lt p1')]; refine sumc fun u hu => congrArg _ ?_
    --> u : ℕ;  hu : u < fl (jb a)  ⊢ … = Ov … (flo (jb a) + u)
    simp [Ov, gm' u hu, m, X, mc_lt p1']
  --> s : ¬mn (mc (fk a)) (mc (cl p)) (if mc (cl q) = mc (cl p) + mc (fk a) then 1 else 0) = mc (cl q)
  --> ⊢ (long)
  · have : ang (cl p) (cl q) (fk a) = 0 := by
      have : ¬ mc (cl p) + mc (cl q) = mc (fk a) ∧ ¬ mc (cl p) + mc (fk a) = mc (cl q) ∧ ¬ mc (cl q) + mc (fk a) = mc (cl p) := by unfold mn at s; /-> s : ¬(if … = 1 then mc (cl p) + mc (fk a) else mc (cl p) - mc (fk a) + (mc (fk a) - mc (cl p))) = mc (cl q) -/ split_ifs at s <;> first | contradiction | omega
      rw [ang, if_neg (by unfold mc at this; omega)]; /-> ⊢ (↑0 + a3 (cl p) (cl q) (fk a) + a3 (cl p) (fk a) (cl q) + a3 (cl q) (fk a) (cl p)) / 4 = 0 -/ simp [a3, this]
    simp [this]
lemma cf_F2 {a p q} (ha : a < NF) (hp : p < M) (hq : q < M) : cf p q (F2 a) = FP a p q := by
  rw [F2_half (NFA ha), map_add, map_smul, cf_swap, cf_half ha hp hq, cf_half ha hq hp]; /-> ⊢ FH a p q + sg (jb a) • FH a q p = FP a p q -/ rfl
lemma win {c p} (h : c < 12) (hp : p < M) (f : ℕ → ℝ) (z : ∀ q < M, okt c p q = 0 → f q = 0) : ∑ q ∈ range (wn c p), f (wl c p + q) = ∑ q ∈ range M, f q :=
  sum_win (hc.1.2.2.2.2.1 c h p hp).1 fun q hq n => z q hq (((hc.1.2.2.2.2.1 c h p hp).2 q hq).resolve_right n)
lemma win2 {c} (h : c < 12) (f g : ℕ → ℕ → ℝ) (z : ∀ p < M, ∀ q < M, okt c p q = 0 → f p q = 0) :
    ∑ p ∈ range M, ∑ q ∈ range (wn c p), f p (wl c p + q) * g p (wl c p + q) = S2 M fun p q => f p q * g p q :=
  sumc fun p hp => win h hp (fun q => f p q * g p q) fun q hq e => by rw [z p hp q hq e, zero_mul]
lemma FF_eq {a b} (ha : a < NF) (hb' : b < NF) : (S2 M fun p q => cf p q (F2 a) * cf p q (F2 b)) = FF a b := by
  rw [FF, win2 (Nat.lt_succ_of_lt (hc.1.2.1 a (NFA ha)).1) (FP a) (FP b) fun p hp q hq e => (hc.1.2.2.2.2.2.1 a ha p hp q hq).resolve_left (not_not.2 e)]
  --> ⊢ (S2 M fun p q => (cf p q) (F2 a) * (cf p q) (F2 b)) = S2 M fun p q => FP a p q * FP b p q
  exact S2c fun p hp q hq => by rw [cf_F2 ha hp hq, cf_F2 hb' hp hq]
lemma pp_F2 {a b} (ha : a < NF) (hb' : b < NF) : pp (F2 a) (F2 b) = GF 0 a b - FF a b := by rw [pp_def, FF_eq ha hb', GF0 (NFA ha) (NFA hb')]
end

section
open Numerics hiding RR ZZ
structure Dom (n : ℕ) (G : ℕ → ℕ → ℝ) (b : ℕ → ℝ) (c : ℝ) : Prop where
  le : ∀ x : ℕ → ℝ, 2 * ∑ i ∈ range n, x i * b i - ∑ i ∈ range n, ∑ j ∈ range n, x i * G i j * x j ≤ c
section
variable {n : ℕ} {G H : ℕ → ℕ → ℝ} {a b : ℕ → ℝ} {c d : ℝ}
lemma Dom.add (h : Dom n G a c) (k : Dom n H b d) : Dom n (fun i j => G i j + H i j) (fun i => a i + b i) (c + d) :=
  ⟨fun x => by simp only [mul_add, add_mul, sum_add_distrib]; /-> ⊢ 2 * ∑ x_1 ∈ range n, x x_1 * a x_1 + 2 * ∑ x_1 ∈ range n, x x_1 * b x_1 - (∑ x_1 ∈ range n, ∑ x_2 ∈ range n, x x_1 * G x_1 x_2 * x x_2 + ∑ x_1 ∈ range n, ∑ x_2 ∈ range n, x x_1 * H x_1 x_2 * x x_2) ≤ c + d -/ linarith [h.1 x, k.1 x]⟩
lemma Dom.sum {G : ℕ → ℕ → ℕ → ℝ} {b : ℕ → ℕ → ℝ} {c : ℕ → ℝ} (m) (h : ∀ k, Dom n (G k) (b k) (c k)) :
    Dom n (fun i j => ∑ k ∈ range m, G k i j) (fun i => ∑ k ∈ range m, b k i) (∑ k ∈ range m, c k) := by
  induction m with
  --> ⊢ Dom n (fun i j => ∑ k ∈ range 0, G k i j) (fun i => ∑ k ∈ range 0, b k i) (∑ k ∈ range 0, c k)
  | zero => exact ⟨by simp⟩
  --> ih : Dom n (fun i j => ∑ k ∈ range m, G k i j) (fun i => ∑ k ∈ range m, b k i) (∑ k ∈ range m, c k)
  --> ⊢ Dom n (fun i j => ∑ k ∈ range (m + 1), G k i j) (fun i => ∑ k ∈ range (m + 1), b k i) (∑ k ∈ range (m + 1), c k)
  | succ m ih => simp only [sum_range_succ]; /-> ⊢ Dom n (fun i j => ∑ k ∈ range m, G k i j + G m i j) (fun i => ∑ k ∈ range m, b k i + b m i) (∑ k ∈ range m, c k + c m) -/ exact ih.add (h m)
lemma Dom.form {V : Type} [AddCommGroup V] [Module ℝ V] (n) (B : V →ₗ[ℝ] V →ₗ[ℝ] ℝ) (sy : ∀ f g, B f g = B g f) (nn : ∀ f, 0 ≤ B f f) (v : ℕ → V) (w : V) :
    Dom n (fun i j => B (v i) (v j)) (fun i => B (v i) w) (B w w) := ⟨fun x => by
  --> ⊢ 2 * ∑ i ∈ range n, x i * (B (v i)) w - ∑ i ∈ range n, ∑ j ∈ range n, x i * (B (v i)) (v j) * x j ≤ (B w) w
  have := nn (∑ i ∈ range n, x i • v i - w)
  --> this : 0 ≤ (B (∑ i ∈ range n, x i • v i - w)) (∑ i ∈ range n, x i • v i - w)
  simp only [map_sub, LinearMap.sub_apply, sy w (∑ _ ∈ _, _)] at this
  --> this : 0 ≤ (B (∑ i ∈ range n, x i • v i)) (∑ i ∈ range n, x i • v i) - (B (∑ i ∈ range n, x i • v i)) w - ((B (∑ i ∈ range n, x i • v i)) w - (B w) w)
  rw [bil] at this
  --> this : 0 ≤ ∑ i ∈ range n, x i * ∑ j ∈ range n, x j * (B (v i)) (v j) - (B (∑ i ∈ range n, x i • v i)) w - …
  simp only [map_sum, map_smul, LinearMap.sum_apply, LinearMap.smul_apply, smul_eq_mul, mul_sum] at this
  --> this : 0 ≤ ∑ x_1 ∈ range n, ∑ i ∈ range n, x x_1 * (x i * (B (v x_1)) (v i)) - ∑ x_1 ∈ range n, x x_1 * (B (v x_1)) w - (∑ x_1 ∈ range n, x x_1 * (B (v x_1)) w - (B w) w)
  simp only [mul_assoc, mul_comm (B _ _) (x _)]; /-> ⊢ … - ∑ x_1 ∈ range n, ∑ x_2 ∈ range n, x x_1 * (x x_2 * (B (v x_1)) (v x_2)) ≤ (B w) w -/ linarith⟩
lemma Dom.one (n) (v : ℕ → ℝ) (w : ℝ) : Dom n (fun i j => v i * v j) (fun i => v i * w) (w ^ 2) := sq w ▸ Dom.form n (LinearMap.mul ℝ ℝ) mul_comm mul_self_nonneg v w
lemma Dom.congr (h : Dom n G a c) (e : ∀ i < n, ∀ j < n, G i j = H i j) (f : ∀ i < n, a i = b i) (g : c ≤ d) : Dom n H b d := ⟨fun x => by
  --> ⊢ 2 * ∑ i ∈ range n, x i * b i - ∑ i ∈ range n, ∑ j ∈ range n, x i * H i j * x j ≤ d
  refine le_trans (le_of_eq ?_) ((h.1 x).trans g); congr 1
  --> ⊢ 2 * ∑ i ∈ range n, x i * b i = 2 * ∑ i ∈ range n, x i * a i
  · exact congrArg _ (sumc fun i hi => by rw [f i hi])
  --> ⊢ ∑ i ∈ range n, ∑ j ∈ range n, x i * H i j * x j = ∑ i ∈ range n, ∑ j ∈ range n, x i * G i j * x j
  · exact sumc fun i hi => sumc fun j hj => by rw [e i hi j hj]⟩
lemma psd_diag {D : ℕ → ℝ} (h : psd n fun i j => (if i = j then D i else 0) - G i j) (x : ℕ → ℝ) : ∑ i ∈ range n, ∑ j ∈ range n, x i * G i j * x j ≤ ∑ i ∈ range n, x i * D i * x i := by
  have := h x
  simp only [mul_sub, sub_mul, sum_sub_distrib, sub_nonneg] at this
  --> this : ∑ x_1 ∈ range n, ∑ x_2 ∈ range n, x x_1 * G x_1 x_2 * x x_2 ≤ ∑ x_1 ∈ range n, ∑ x_2 ∈ range n, (x x_1 * if x_1 = x_2 then D x_1 else 0) * x x_2
  exact this.trans_eq (sumc fun i hi => by simp [hi])
end
def UU (x : ℕ → ℝ) : ℝ := ∑ i ∈ range 2, (∑ p ∈ range M, uu i p * x p)^2
def FL (L : ℕ) (a : ℕ → ℝ) : Fn 2 := ∑ k ∈ range (lln L), a k • F2 (llo L + k)
def ZS (L : ℕ) (g : Fn 2) (Φ : ℕ → ℕ → ℝ) : ℝ := ∑ k ∈ range (lln L), (ip (F2 (llo L + k)) g - S2 M fun p q => FP (llo L + k) p q * Φ p q)^2
lemma B_FL (B : BF 2) (L a g) : B (FL L a) g = ∑ k ∈ range (lln L), a k * B (F2 (llo L + k)) g := by
  simp only [FL, map_sum, map_smul, LinearMap.sum_apply, LinearMap.smul_apply, smul_eq_mul]
def Bq (x : ℕ → ℝ) (q : ℕ) : ℝ := be q * x q + ∑ i ∈ range 2, uu i q * ∑ p ∈ range M, uu i p * x p
lemma BB_Bq (x y) : BB x y = ∑ q ∈ range M, Bq x q * y q := by
  simp only [BB, Bq, sum2, add_mul, sum_add_distrib, mul_right_comm (uu _ _) (∑ _ ∈ _, _), ← sum_mul]; /-> ⊢ ∑ p ∈ range M, be p * x p * y p + ((∑ p ∈ range M, uu 0 p * x p) * ∑ p ∈ range M, uu 0 p * y p + (∑ p ∈ range M, uu 1 p * x p) * ∑ p ∈ range M, uu 1 p * y p) = ∑ p ∈ range M, be p * x p * y p + ((∑ i ∈ range M, uu 0 i * y i) * ∑ p ∈ range M, uu 0 p * x p + (∑ i ∈ range M, uu 1 i * y i) * ∑ p ∈ range M, uu 1 p * x p) -/ ring
lemma BB_lin (x y : ℕ → ℝ) (t : ℝ) : BB (fun p => x p + t * y p) (fun p => x p + t * y p) = BB x x + 2 * t * BB y x + t^2 * BB y y := by
  have : ∀ p, be p * (x p + t * y p) * (x p + t * y p) = be p * x p * x p + 2 * t * (be p * y p * x p) + t^2 * (be p * y p * y p) := fun p => by ring
  simp only [BB, sum2, this]; simp only [mul_add (uu _ _), mul_left_comm (uu _ _) t, sum_add_distrib, ← mul_sum]; ring
lemma BB_Bm (x y) : BB x y = S2 M fun p q => x p * Bm p q * y q := by
  rw [BB_Bq, S2, sum_comm]; refine sumc fun q hq => ?_
  --> q : ℕ;  hq : q < M  ⊢ Bq x q * y q = ∑ x_1 ∈ range M, x x_1 * Bm x_1 q * y q
  simp only [← sum_mul, Bq, Bm, sum2, mul_add, sum_add_distrib, ← mul_assoc, mul_comm (x _) (uu _ _)]; congr 1; simp [hq]; /-> ⊢ be q * x q + (uu 0 q * ∑ p ∈ range M, uu 0 p * x p + uu 1 q * ∑ p ∈ range M, uu 1 p * x p) = x q * be q + ((∑ i ∈ range M, uu 0 i * x i) * uu 0 q + (∑ i ∈ range M, uu 1 i * x i) * uu 1 q) -/ ring
def alp (u : Fn 1) : ℝ := aa 0 u u - BB (e1 · u) (e1 · u)
def chg (d p q : ℕ) : ℝ := if p < M ∧ q < M then dW d q else dga d (min (min p M) (min q M))

variable [hb : Fact FactsNb] [hc : Fact FactsNc] [hd : Fact FactsNd]
lemma alp_nn (u) : 0 ≤ alp u := by simpa [alp] using one_el' two_pos u
lemma lNF {L k} (h : L < 2) (hk : k < lln L) : llo L + k < NF := by have := (hd.1.1 L h).1; /-> this : llo L + lln L ≤ NF -/ omega
lemma cf_FL {L p q} (h : L < 2) (hp : p < M) (hq : q < M) (a) : cf p q (FL L a) = ∑ k ∈ range (lln L), a k * FP (llo L + k) p q := by
  rw [FL, map_sum]; /-> ⊢ ∑ x ∈ range (lln L), (cf p q) (a x • F2 (llo L + x)) = ∑ k ∈ range (lln L), a k * FP (llo L + k) p q -/ exact sumc fun k hk => by rw [map_smul, cf_F2 (lNF h hk) hp hq]; /-> k : ℕ;  hk : k < lln L  ⊢ a k • FP (llo L + k) p q = a k * FP (llo L + k) p q -/ rfl
lemma baz_list {L} (h : L < 2) (f g : Fn 2) :
    2 * ip f g - cr w12 0 f f + ∑ k ∈ range (lln L), (ip (F2 (llo L + k)) g - cr w12 0 f (F2 (llo L + k)))^2 ≤ cv w12 0 g g := by
  obtain ⟨x, hx⟩ : ∃ x : ℕ → ℝ, ∀ k, ip (F2 (llo L + k)) g - cr w12 0 f (F2 (llo L + k)) = x k := ⟨_, fun _ => rfl⟩
  have a := bazley w12_ne 0 (f + FL L x) g
  --> a : 2 * (ip (f + FL L x)) g - ((cr w12 0) (f + FL L x)) (f + FL L x) ≤ ((cv w12 0) g) g
  have b : cr w12 0 (FL L x) (FL L x) ≤ _ := le_trans (by
    --> ⊢ ((cr w12 0) (FL L x)) (FL L x) ≤ ∑ i ∈ range (lln L), ∑ j ∈ range (lln L), x i * GLs 1 L i j * x j
    rw [FL, bil]; exact suml fun i hi => by rw [mul_sum]; exact suml fun j hj => by rw [GLs, if_pos ⟨hi, hj⟩, GF1 (NFA (lNF h hi)) (NFA (lNF h hj))]; linarith) (psd_diag (hd.1.1 L h).2 x)
  --> b : ((cr w12 0) (FL L x)) (FL L x) ≤ ∑ i ∈ range (lln L), x i * 1 * x i
  have c : ip (FL L x) g - cr w12 0 (FL L x) f = ∑ k ∈ range (lln L), x k * x k := by rw [B_FL, B_FL, ← sum_sub_distrib]; /-> ⊢ ∑ x_1 ∈ range (lln L), (x x_1 * (ip (F2 (llo L + x_1))) g - x x_1 * ((cr w12 0) (F2 (llo L + x_1))) f) = ∑ k ∈ range (lln L), x k * x k -/ exact sumc fun k _ => by rw [← mul_sub, cr_comm, hx]
  simp only [map_add, LinearMap.add_apply, cr_comm _ _ f (FL _ _), hx, sq, mul_one] at a b ⊢; /-> a : 2 * ((ip f) g + (ip (FL L x)) g) - (((cr w12 0) f) f + ((cr w12 0) (FL L x)) f + (((cr w12 0) (FL L x)) f + ((cr w12 0) (FL L x)) (FL L x))) ≤ ((cv w12 0) g) g;  b : ((cr w12 0) (FL L x)) (FL L x) ≤ ∑ x_1 ∈ range (lln L), x x_1 * x x_1  ⊢ 2 * (ip f) g - ((cr w12 0) f) f + ∑ x_1 ∈ range (lln L), x x_1 * x x_1 ≤ ((cv w12 0) g) g -/ linarith
lemma leak {b : ℝ} (h : 0 < b) (T g : Fn 2) : 2 * (S2 M fun p q => cf p q T * cf p q g) - pp T T / b - b * pp g g ≤ 2 * ip T g := by
  have a := pp_nn (T + b • g)
  --> a : 0 ≤ (pp (T + b • g)) (T + b • g)
  simp only [map_add, map_smul, LinearMap.add_apply, LinearMap.smul_apply, smul_eq_mul, pp_comm g T] at a
  --> a : 0 ≤ (pp T) T + b * (pp T) g + b * ((pp T) g + b * (pp g) g)
  have : -2 * pp T g - b * pp g g ≤ pp T T / b := by rw [le_div_iff₀ h]; /-> ⊢ (-2 * (pp T) g - b * (pp g) g) * b ≤ (pp T) T -/ linarith
  linarith [pp_def T g]

lemma dev_fit {d} (h : d < 4) (g : Fn 2) (hg : sw2 g = g) {Y Z} (hY : Y = F2 (dj d 0)) (hZ : Z = F2 (dj d 1)) :
    dK d + dG d 1 3 3 + 2 * (ip (F2 (dj d 2)) g - ip (F2 (dj d 3)) g) + (2 * (aa 1 (g - Y) (g - Y) + dt d * aa 1 Z Z - dpar d 0 / 100 * vn ZZ 1 (g - Y - Z) (g - Y - Z) - aa 1 g g)
      + (dpar d 3 * ip Y Y + dpar d 4 * ip Z Z - dpar d 1 * ip (g - Y - Z) (g - Y - Z) - 2 * dpar d 2 * ip Y g)) ≤ dpar d 3 * FF (dj d 0) (dj d 0) + dpar d 4 * FF (dj d 1) (dj d 1) := by
  obtain ⟨t0, t1, e0, -⟩ := hd.1.2.2.2.2.1 d h
  --> t0 : 0 < dpar d 0;  t1 : dpar d 0 < 1;  e0 : 0 < dpar d 1
  have J := hd.1.2.2.2.1 d h
  --> J : ∀ t < 14, (dj d t < if t < 3 then NF else NA) ∧ fk (dj d t) = 0 ∧ fs (jb (dj d t)) = if t < 9 then 0 else 1
  have na : ∀ t < 14, dj d t < NA := fun t ht => by have := (J t ht).1; split_ifs at this; /-> t : ℕ;  ht : t < 14;  h✝ : t < 3;  this : dj d t < NF  ⊢ dj d t < NA -/ exacts [NFA this, this]
  have k0 := fun t ht => (J t ht).2.1
  --> k0 : ∀ t < 14, fk (dj d t) = 0
  have sy : ∀ t < 9, sw2 (F2 (dj d t)) = F2 (dj d t) := fun t ht => by rw [F2_sw (na t (by omega)), sg, (J t (by omega)).2.2]; /-> t : ℕ;  ht : t < 9  ⊢ (if (if t < 9 then 0 else 1) = 0 then 1 else -1) • F2 (dj d t) = F2 (dj d t) -/ simp [ht]
  have an : ∀ a < 5, ∀ f, sw2 f = f → ip (F2 (dj d (a + 9))) f = 0 := fun a ha f hf => by
    --> a : ℕ;  ha : a < 5;  f : Fn 2;  hf : sw2 f = f  ⊢ (ip (F2 (dj d (a + 9)))) f = 0
    have := ip_pm (Equiv.swap 0 1) (F2 (dj d (a + 9))) f
    --> this : (ip ((pm (Equiv.swap 0 1)) (F2 (dj d (a + 9))))) ((pm (Equiv.swap 0 1)) f) = (ip (F2 (dj d (a + 9)))) f
    rw [← sw2, hf, F2_sw (na _ (by omega)), sg, (J _ (by omega)).2.2] at this
    --> this : (ip ((if (if a + 9 < 9 then 0 else 1) = 0 then 1 else -1) • F2 (dj d (a + 9)))) f = (ip (F2 (dj d (a + 9)))) f
    simp at this; /-> this : -(ip (F2 (dj d (a + 9)))) f = (ip (F2 (dj d (a + 9)))) f -/ linarith
  have G0 : ∀ a < 14, ∀ b < 14, dG d 0 a b = ip (F2 (dj d a)) (F2 (dj d b)) := fun a x b y => (GF0 (na a x) (na b y)).symm
  have G2 : ∀ a < 14, ∀ b < 14, dG d 2 a b = ip (lin2 dtg (dj d a)) (F2 (dj d b)) := fun a x b y => by
    --> a : ℕ;  x : a < 14;  b : ℕ;  y : b < 14  ⊢ dG d 2 a b = (ip (lin2 dtg (dj d a))) (F2 (dj d b))
    rw [← kin_F2 (na a x) (k0 a x)]; /-> ⊢ dG d 2 a b = ((kin 0) (F2 (dj d a))) (F2 (dj d b)) + ((kin 1) (F2 (dj d a))) (F2 (dj d b)) -/ exact (GF2 (na a x) (na b y) (k0 a x) (k0 b y)).symm
  have G4 : ∀ a < 14, ∀ b < 14, dG d 4 a b = vn ZZ 1 (F2 (dj d a)) (F2 (dj d b)) := fun a x b y => (GF4 (na a x) (na b y) (k0 a x) (k0 b y)).symm
  have G5 : ∀ n, ∀ a < 14, ∀ b < 14, dG d (n + 5) a b = cr (un 1) (RR n) (F2 (dj d a)) (F2 (dj d b)) := fun n a x b y => (GF5 (na a x) (na b y) (k0 a x) (k0 b y) n).symm
  have G3 : dG d 3 0 0 = _ := (GF3 (na 0 (by omega)) (na 0 (by omega)) (k0 0 (by omega)) (k0 0 (by omega))).symm
  --> G3 : dG d 3 0 0 = (ip (lin2 dtg (dj d 0))) (lin2 dtg (dj d 0))
  have A : ∀ a < 9, ∀ f, sw2 f = f → ip (lin2 dtg (dj d a)) f + 3.3 * ip (F2 (dj d a)) f - 2 * vn ZZ 1 (F2 (dj d a)) f = 2 * aa 1 (F2 (dj d a)) f := fun a ha f hf => by
    --> a : ℕ;  ha : a < 9;  f : Fn 2;  hf : sw2 f = f
    --> ⊢ (ip (lin2 dtg (dj d a))) f + 3.3 * (ip (F2 (dj d a))) f - 2 * ((vn ZZ 1) (F2 (dj d a))) f = 2 * ((aa 1) (F2 (dj d a))) f
    have := kin_pm (Equiv.swap 0 1) 1 (F2 (dj d a)) f
    --> this : ((kin ((Equiv.swap 0 1) 1)) ((pm (Equiv.swap 0 1)) (F2 (dj d a)))) ((pm (Equiv.swap 0 1)) f) = ((kin 1) (F2 (dj d a))) f
    rw [← sw2, hf, sy a ha, Equiv.swap_apply_right] at this
    --> this : ((kin 0) (F2 (dj d a))) f = ((kin 1) (F2 (dj d a))) f
    rw [← kin_F2 (na a (by omega)) (k0 a (by omega)), this, aa, op_def]; /-> ⊢ ((kin 1) (F2 (dj d a))) f + ((kin 1) (F2 (dj d a))) f + 3.3 * (ip (F2 (dj d a))) f - 2 * ((vn ZZ 1) (F2 (dj d a))) f = 2 * (1 * ((kin 1) (F2 (dj d a))) f + 1.65 * (ip (F2 (dj d a))) f - ((vn ZZ 1) (F2 (dj d a))) f) -/ ring
  have GA : ∀ a < 9, ∀ b < 9, dA d a b = 2 * aa 1 (F2 (dj d a)) (F2 (dj d b)) := fun a x b y => by
    --> a : ℕ;  x : a < 9;  b : ℕ;  y : b < 9  ⊢ dA d a b = 2 * ((aa 1) (F2 (dj d a))) (F2 (dj d b))
    rw [← A a x _ (sy b y), dA, G0, G2, G4] <;> omega
  have sf : sw2 (g - Y - Z) = g - Y - Z := by simp [hY, hZ, hg, sy]
  have f1 := fitV 1 ZZ (fun a _ => (ZZ_pos a).le) (ν := dpar d 0 / 100) (by positivity) Y (g - Y - Z) fun a => F2 (dj d (a + 4)) + F2 (dj d (a + 9))
  --> f1 : 2 * (((vn ZZ 1) Y) (g - Y - Z) - (ip (∑ a ∈ range 5, ZZ a • (F2 (dj d (a + 4)) + F2 (dj d (a + 9))))) (g - Y - Z)) - dpar d 0 / 100 * ((vn ZZ 1) (g - Y - Z)) (g - Y - Z) ≤ (((vn ZZ 1) Y) Y + ∑ a ∈ range 5, ZZ a * (((cr (un 1) (RR a)) (F2 (dj d (a + 4)) + F2 (dj d (a + 9)))) (F2 (dj d (a + 4)) + F2 (dj d (a + 9))) - 2 * (ip (F2 (dj d (a + 4)) + F2 (dj d (a + 9)))) Y)) / (dpar d 0 / 100)
  have f2 := fitS e0 1 (lin2 dtg (dj d 0)) (∑ a ∈ range 9, dU d a • F2 (dj d a)) (g - Y - Z)
  --> f2 : -2 * (1 * (ip (lin2 dtg (dj d 0))) (g - Y - Z) + (ip (∑ a ∈ range 9, dU d a • F2 (dj d a))) (g - Y - Z)) - dpar d 1 * (ip (g - Y - Z)) (g - Y - Z) ≤ (1 ^ 2 * (ip (lin2 dtg (dj d 0))) (lin2 dtg (dj d 0)) + 2 * 1 * (ip (∑ a ∈ range 9, dU d a • F2 (dj d a))) (lin2 dtg (dj d 0)) + (ip (∑ a ∈ range 9, dU d a • F2 (dj d a))) (∑ a ∈ range 9, dU d a • F2 (dj d a))) / dpar d 1
  have f3 := (add_le_add f2 (mul_le_mul_of_nonneg_left f1 zero_le_two)).trans_eq (c := dErr d) (by
    rw [dErr, G3, one_pow, one_mul, mul_one, bil, ip_comm (∑ _ ∈ _, _), map_sum, hY, G4 0 (by omega) 0 (by omega)]; congr 3
    --> ⊢ (ip (lin2 dtg (dj d 0))) (lin2 dtg (dj d 0)) + 2 * ∑ x ∈ range 9, (ip (lin2 dtg (dj d 0))) (dU d x • F2 (dj d x)) = (ip (lin2 dtg (dj d 0))) (lin2 dtg (dj d 0)) + 2 * ∑ a ∈ range 9, dU d a * dG d 2 0 a
    · exact congrArg _ (congrArg _ (sumc fun a ha => by rw [G2 0 (by omega) a (by omega), map_smul]; /-> a : ℕ;  ha : a < 9  ⊢ dU d a • (ip (lin2 dtg (dj d 0))) (F2 (dj d a)) = dU d a * (ip (lin2 dtg (dj d 0))) (F2 (dj d a)) -/ rfl))
    --> ⊢ ∑ i ∈ range 9, dU d i * ∑ j ∈ range 9, dU d j * (ip (F2 (dj d i))) (F2 (dj d j)) = ∑ a ∈ range 9, dU d a * ∑ b ∈ range 9, dU d b * dG d 0 a b
    · exact sumc fun a ha => congrArg _ (sumc fun b hb' => by rw [G0 a (by omega) b (by omega)])
    · refine congrArg _ (sumc fun a ha => congrArg₂ _ (nZZ a).symm ?_)
      --> a : ℕ;  ha : a < 5
      --> ⊢ ((cr (un 1) (RR a)) (F2 (dj d (a + 4)) + F2 (dj d (a + 9)))) (F2 (dj d (a + 4)) + F2 (dj d (a + 9))) - 2 * (ip (F2 (dj d (a + 4)) + F2 (dj d (a + 9)))) (F2 (dj d 0)) = dG d (a + 5) (a + 4) (a + 4) + 2 * dG d (a + 5) (a + 4) (a + 9) + dG d (a + 5) (a + 9) (a + 9) - 2 * dG d 0 (a + 4) 0
      simp (disch := omega) only [G5, G0, map_add, LinearMap.add_apply, an a ha _ (sy 0 (by omega)), cr_comm _ _ (F2 (dj d (a + 9))) (F2 (dj d (a + 4)))]; ring)
  --> f3 : -2 * (1 * (ip (lin2 dtg (dj d 0))) (g - Y - Z) + (ip (∑ a ∈ range 9, dU d a • F2 (dj d a))) (g - Y - Z)) - dpar d 1 * (ip (g - Y - Z)) (g - Y - Z) + 2 * (2 * (((vn ZZ 1) Y) (g - Y - Z) - (ip (∑ a ∈ range 5, ZZ a • (F2 (dj d (a + 4)) + F2 (dj d (a + 9))))) (g - Y - Z)) - dpar d 0 / 100 * ((vn ZZ 1) (g - Y - Z)) (g - Y - Z)) ≤ dErr d
  have f4 : ip (∑ a ∈ range 9, dU d a • F2 (dj d a)) (g - Y - Z) + 2 * ip (∑ a ∈ range 5, ZZ a • (F2 (dj d (a + 4)) + F2 (dj d (a + 9)))) (g - Y - Z) =
      (3.3 + dpar d 2) * ip Y (g - Y - Z) - ip (F2 (dj d 2)) (g - Y - Z) + ip (F2 (dj d 3)) (g - Y - Z) := by
    generalize g - Y - Z = f at sf
    --> f : Fn 2;  sf : sw2 f = f
    --> ⊢ … f + 2 * … f = (3.3 + dpar d 2) * (ip Y) f - (ip (F2 (dj d 2))) f + (ip (F2 (dj d 3))) f
    simp only [map_sum, map_smul, map_add, LinearMap.sum_apply, LinearMap.smul_apply, LinearMap.add_apply, smul_eq_mul]
    --> ⊢ ∑ x ∈ range 9, dU d x * (ip (F2 (dj d x))) f + 2 * ∑ x ∈ range 5, ZZ x * ((ip (F2 (dj d (x + 4)))) f + (ip (F2 (dj d (x + 9)))) f) = …
    rw [sumc (n := 5) fun a ha => by rw [an a ha f sf]]
    --> ⊢ … + 2 * ∑ i ∈ range 5, ZZ i * ((ip (F2 (dj d (i + 4)))) f + 0) = …
    simp [sum_range_succ, dU, nZZ, hY]; ring
  have f5 := A 0 (by omega) _ sf
  --> f5 : (ip (lin2 dtg (dj d 0))) (g - Y - Z) + 3.3 * (ip (F2 (dj d 0))) (g - Y - Z) - 2 * ((vn ZZ 1) (F2 (dj d 0))) (g - Y - Z) = 2 * ((aa 1) (F2 (dj d 0))) (g - Y - Z)
  simp (disch := omega) only [dK, GA, sum2, G0, ← hY, ← hZ, Nat.reduceAdd] at f5 ⊢
  --> f5 : … + 3.3 * (ip Y) (g - Y - Z) - 2 * ((vn ZZ 1) Y) (g - Y - Z) = 2 * ((aa 1) Y) (g - Y - Z)
  --> ⊢ 2 * ((aa 1) Y) Y + 2 * (2 * ((aa 1) Y) Z) - dt d * (2 * ((aa 1) Z) Z) - dErr d - 2 * ((ip (F2 (dj d 2))) Y - (ip (F2 (dj d 3))) Y - dpar d 2 * (ip Y) Y + ((ip (F2 (dj d 2))) Z - (ip (F2 (dj d 3))) Z - dpar d 2 * (ip Y) Z)) - (dpar d 3 * ((ip Y) Y - FF (dj d 0) (dj d 0)) + dpar d 4 * ((ip Z) Z - FF (dj d 1) (dj d 1))) - dG d 1 3 3 + dG d 1 3 3 + … + … ≤ …
  generalize ip (g - Y - Z) (g - Y - Z) = x1, vn ZZ 1 (g - Y - Z) (g - Y - Z) = x2 at *
  --> x1 x2 : ℝ;  f1 : … - dpar d 0 / 100 * x2 ≤ …;  f2 : … - dpar d 1 * x1 ≤ …
  --> f3 : … - dpar d 1 * x1 + 2 * (… - dpar d 0 / 100 * x2) ≤ dErr d
  --> ⊢ … + (2 * (… - dpar d 0 / 100 * x2 - ((aa 1) g) g) + (… - dpar d 1 * x1 - 2 * dpar d 2 * (ip Y) g)) ≤ …
  have s : aa 1 g Y = aa 1 Y g := op_comm ..
  simp only [map_sub, LinearMap.sub_apply] at f3 f4 f5 ⊢
  --> f5 : (ip (lin2 dtg (dj d 0))) g - (ip (lin2 dtg (dj d 0))) Y - (ip (lin2 dtg (dj d 0))) Z + 3.3 * ((ip Y) g - (ip Y) Y - (ip Y) Z) - 2 * (((vn ZZ 1) Y) g - ((vn ZZ 1) Y) Y - ((vn ZZ 1) Y) Z) = 2 * (((aa 1) Y) g - ((aa 1) Y) Y - ((aa 1) Y) Z)
  --> ⊢ … + (2 * (((aa 1) g) g - ((aa 1) Y) g - (((aa 1) g) Y - ((aa 1) Y) Y) + dt d * ((aa 1) Z) Z - dpar d 0 / 100 * x2 - ((aa 1) g) g) + …) ≤ …
  linarith

theorem device {d} (h : d < 4) (g : Fn 2) (hg : sw2 g = g) (Φ : ℕ → ℕ → ℝ) (hΦ : ∀ p q, ¬(p < M ∧ q < M) → Φ p q = 0) : ∃ err : ℕ → ℝ, Tendsto err atTop (𝓝 0) ∧ ∀ N ≥ M,
    dK d + dG d 1 3 3 + 2 * (ip (F2 (dj d 2)) g - ip (F2 (dj d 3)) g) + (S2 M fun p q => dCon d (Φ p q) p q) + 2 * (S2 M fun p q => dLin d (Φ p q) p q * cf p q g)
      - (S2 N fun p q => chg d p q * (cf p q g - Φ p q)^2) ≤ 2 * ∑ p ∈ range N, alp (cc p g) + err N := by
  obtain ⟨t0, t1, e0, ps3, psM⟩ := hd.1.2.2.2.2.1 d h
  --> t0 : 0 < dpar d 0;  t1 : dpar d 0 < 1;  e0 : 0 < dpar d 1
  --> ps3 : psd 3 fun s t => dQ d (dga d M) (dpar d 1) 1 s t
  --> psM : psd (3 * M) fun i j => dP d (i % 3) (i / 3) (j % 3) (j / 3)
  have J := hd.1.2.2.2.1 d h
  --> J : ∀ t < 14, (dj d t < if t < 3 then NF else NA) ∧ fk (dj d t) = 0 ∧ fs (jb (dj d t)) = if t < 9 then 0 else 1
  have nf : ∀ t < 2, dj d t < NF := fun t ht => by simpa [show t < 3 by omega] using (J t (by omega)).1
  have sy : ∀ t < 2, ∀ p q, cf q p (F2 (dj d t)) = cf p q (F2 (dj d t)) := fun t ht p q => by
    --> t : ℕ;  ht : t < 2;  p q : ℕ  ⊢ (cf q p) (F2 (dj d t)) = (cf p q) (F2 (dj d t))
    rw [← cf_swap, F2_sw (NFA (nf t ht)), sg, (J t (by omega)).2.2]; /-> ⊢ (cf p q) ((if (if t < 9 then 0 else 1) = 0 then 1 else -1) • F2 (dj d t)) = (cf p q) (F2 (dj d t)) -/ simp [show t < 9 by omega]
  have sg' : ∀ p q, cf q p g = cf p q g := fun p q => by rw [← cf_swap, hg]
  have cF : ∀ t < 2, ∀ p < M, ∀ q < M, FP (dj d t) p q = cf p q (F2 (dj d t)) := fun t ht p hp q hq => (cf_F2 (nf t ht) hp hq).symm
  have cB : ∀ t < 2, ∀ p < M, ∀ q < M, dB d t p q = Bq (cf p · (F2 (dj d t))) q := fun t ht p hp q hq => by
    --> t : ℕ;  ht : t < 2;  p : ℕ;  hp : p < M;  q : ℕ;  hq : q < M
    --> ⊢ dB d t p q = Bq (fun x => (cf p x) (F2 (dj d t))) q
    rw [dB, Bq, cF t ht p hp q hq]; /-> ⊢ be q * (cf p q) (F2 (dj d t)) + ∑ i ∈ range 2, uu i q * du d t i p = be q * (cf p q) (F2 (dj d t)) + ∑ i ∈ range 2, uu i q * ∑ p_1 ∈ range M, uu i p_1 * (cf p p_1) (F2 (dj d t)) -/ exact congrArg _ (sumc fun i _ => congrArg _ (sumc fun q hq => by rw [cF t ht p hp q hq]))
  have fit := dev_fit h g hg rfl rfl
  rw [← FF_eq (nf 0 two_pos) (nf 0 two_pos), ← FF_eq (nf 1 one_lt_two) (nf 1 one_lt_two)] at fit
  have two : ∀ P : ℕ → Prop, (∀ t < 2, P t) → P 0 ∧ P 1 := fun P h => ⟨h 0 two_pos, h 1 one_lt_two⟩
  replace sy := two _ sy; replace cF := two _ cF; replace cB := two _ cB
  --> sy : (∀ (p q : ℕ), (cf q p) (F2 (dj d 0)) = (cf p q) (F2 (dj d 0))) ∧ ∀ (p q : ℕ), (cf q p) (F2 (dj d 1)) = (cf p q) (F2 (dj d 1))
  --> cF : (∀ p < M, ∀ q < M, FP (dj d 0) p q = (cf p q) (F2 (dj d 0))) ∧ ∀ p < M, ∀ q < M, FP (dj d 1) p q = (cf p q) (F2 (dj d 1))
  --> cB : (∀ p < M, ∀ q < M, dB d 0 p q = Bq (fun x => (cf p x) (F2 (dj d 0))) q) ∧ ∀ p < M, ∀ q < M, dB d 1 p q = Bq (fun x => (cf p x) (F2 (dj d 1))) q
  generalize F2 (dj d 0) = Y, F2 (dj d 1) = Z at *
  --> Y Z : Fn 2
  --> fit : dK d + dG d 1 3 3 + 2 * ((ip (F2 (dj d 2))) g - (ip (F2 (dj d 3))) g) + (2 * (((aa 1) (g - Y)) (g - Y) + dt d * ((aa 1) Z) Z - dpar d 0 / 100 * ((vn ZZ 1) (g - Y - Z)) (g - Y - Z) - ((aa 1) g) g) + (dpar d 3 * (ip Y) Y + dpar d 4 * (ip Z) Z - dpar d 1 * (ip (g - Y - Z)) (g - Y - Z) - 2 * dpar d 2 * (ip Y) g)) ≤ (dpar d 3 * S2 M fun p q => (cf p q) Y * (cf p q) Y) + dpar d 4 * S2 M fun p q => (cf p q) Z * (cf p q) Z
  --> sy : (∀ (p q : ℕ), (cf q p) Y = (cf p q) Y) ∧ ∀ (p q : ℕ), (cf q p) Z = (cf p q) Z
  --> cF : (∀ p < M, ∀ q < M, FP (dj d 0) p q = (cf p q) Y) ∧ ∀ p < M, ∀ q < M, FP (dj d 1) p q = (cf p q) Z
  --> cB : (∀ p < M, ∀ q < M, dB d 0 p q = Bq (fun x => (cf p x) Y) q) ∧ ∀ p < M, ∀ q < M, dB d 1 p q = Bq (fun x => (cf p x) Z) q
  have L := ((((((hs_aa 0 (g - Y)).add ((hs_aa 0 Z).mul_left (dt d))).sub ((fr_spec.1.vn ZZ 0 (g - Y - Z)).mul_left (dpar d 0 / 100))).sub (hs_aa 0 g)).tendsto_sum_nat).const_mul 2).add
    (((((lim2 Y Y).const_mul (dpar d 3)).add ((lim2 Z Z).const_mul (dpar d 4))).sub ((up2 (g - Y - Z)).2.const_mul (dpar d 1))).sub ((lim2 Y g).const_mul (2 * dpar d 2)))
  refine ⟨_, tendsto_sub_nhds_zero_iff.2 L, fun N hN => ?_⟩
  --> N : ℕ;  hN : N ≥ M  ⊢ (long)
  clear L
  let R := fun p => BB (cf p · Y) (cf p · Y) - 2 * BB (cf p · Y) (cf p · g) + dt d * BB (cf p · Z) (cf p · Z) - dpar d 0 * ∑ q ∈ range M, vv q * cf p q (g - Y - Z) ^ 2
  have c1 : ∀ p < N, R p ≤ (aa 0 (cc p (g - Y)) (cc p (g - Y)) + dt d * aa 0 (cc p Z) (cc p Z) - dpar d 0 / 100 * vn ZZ 0 (ctr (fr p) (g - Y - Z)) (ctr (fr p) (g - Y - Z)) - aa 0 (cc p g) (cc p g)) + alp (cc p g) := fun p _ => by
    --> p : ℕ;  x✝ : p < N
    --> ⊢ R p ≤ ((aa 0) ((cc p) (g - Y))) ((cc p) (g - Y)) + dt d * ((aa 0) ((cc p) Z)) ((cc p) Z) - dpar d 0 / 100 * ((vn ZZ 0) ((ctr (fr p)) (g - Y - Z))) ((ctr (fr p)) (g - Y - Z)) - ((aa 0) ((cc p) g)) ((cc p) g) + alp ((cc p) g)
    have X : ∀ (u : Fn 2) (z : Fn 2) (t : ℝ), alp (cc p (u + t • z)) = alp (cc p u) + 2 * t * (aa 0 (cc p z) (cc p u) - BB (cf p · z) (cf p · u)) + t^2 * alp (cc p z) := fun u z t => by
      --> u z : Fn 2;  t : ℝ
      --> ⊢ alp ((cc p) (u + t • z)) = alp ((cc p) u) + 2 * t * (((aa 0) ((cc p) z)) ((cc p) u) - BB (fun x => (cf p x) z) fun x => (cf p x) u) + t ^ 2 * alp ((cc p) z)
      have : aa 0 (cc p u) (cc p z) = aa 0 (cc p z) (cc p u) := op_comm ..
      simp only [alp, map_add, map_smul, smul_eq_mul, BB_lin, cf_def, LinearMap.add_apply, LinearMap.smul_apply, this]; ring
    have a := one_el' one_lt_two (cc p (g - Y - Z))
    --> a : (BB (fun x => (e1 x) ((cc p) (g - Y - Z))) fun x => (e1 x) ((cc p) (g - Y - Z))) + ↑1 * (((vn ZZ 0) ((cc p) (g - Y - Z))) ((cc p) (g - Y - Z)) / 100 - ∑ p_1 ∈ range M, vv p_1 * (e1 p_1) ((cc p) (g - Y - Z)) ^ 2) ≤ ((aa 0) ((cc p) (g - Y - Z))) ((cc p) (g - Y - Z))
    have b := alp_nn (cc p (g - Y + dt d • Z))
    --> b : 0 ≤ alp ((cc p) (g - Y + dt d • Z))
    have c := X (g - Y) Z (-1)
    --> c : alp ((cc p) (g - Y + -1 • Z)) = alp ((cc p) (g - Y)) + 2 * -1 * (((aa 0) ((cc p) Z)) ((cc p) (g - Y)) - BB (fun x => (cf p x) Z) fun x => (cf p x) (g - Y)) + (-1) ^ 2 * alp ((cc p) Z)
    have e := BB_lin (cf p · g) (cf p · Y) (-1)
    --> e : (BB (fun p_1 => (cf p p_1) g + -1 * (cf p p_1) Y) fun p_1 => (cf p p_1) g + -1 * (cf p p_1) Y) = ((BB (fun x => (cf p x) g) fun x => (cf p x) g) + 2 * -1 * BB (fun x => (cf p x) Y) fun x => (cf p x) g) + (-1) ^ 2 * BB (fun x => (cf p x) Y) fun x => (cf p x) Y
    rw [X] at b
    --> b : 0 ≤ alp ((cc p) (g - Y)) + 2 * dt d * (((aa 0) ((cc p) Z)) ((cc p) (g - Y)) - BB (fun x => (cf p x) Z) fun x => (cf p x) (g - Y)) + dt d ^ 2 * alp ((cc p) Z)
    simp only [neg_one_smul, neg_one_mul, ← sub_eq_add_neg, ← map_sub] at c e
    --> c : alp ((cc p) (g - Y - Z)) = …
    --> e : (BB (fun p_1 => (cf p p_1) (g - Y)) fun p_1 => (cf p p_1) (g - Y)) = …
    have k : dt d * (1 - dpar d 0) = dpar d 0 := div_mul_cancel₀ _ (by linarith)
    have : dpar d 0 * alp (cc p (g - Y - Z)) ≤ alp (cc p (g - Y)) + dt d * alp (cc p Z) := by
      rw [c]; generalize aa 0 (cc p Z) _ - BB _ _ = w at b ⊢
      --> w : ℝ;  b : 0 ≤ alp ((cc p) (g - Y)) + 2 * dt d * w + dt d ^ 2 * alp ((cc p) Z)
      --> ⊢ dpar d 0 * (alp ((cc p) (g - Y)) + 2 * -1 * w + (-1) ^ 2 * alp ((cc p) Z)) ≤ …
      linear_combination mul_le_mul_of_nonneg_left b (sub_nonneg.2 t1.le) + (2 * w + (dt d - 1) * alp (cc p Z)) * k
    simp only [alp, cf_def, R, Nat.cast_one, show ctr (n := 1) (fr p) = cc p from rfl] at this a ⊢
    --> this : dpar d 0 * (((aa 0) ((cc p) (g - Y - Z))) ((cc p) (g - Y - Z)) - BB (fun x => (cf p x) (g - Y - Z)) fun x => (cf p x) (g - Y - Z)) ≤ (((aa 0) ((cc p) (g - Y))) ((cc p) (g - Y)) - BB (fun x => (cf p x) (g - Y)) fun x => (cf p x) (g - Y)) + dt d * (((aa 0) ((cc p) Z)) ((cc p) Z) - BB (fun x => (cf p x) Z) fun x => (cf p x) Z)
    --> a : (BB (fun x => (cf p x) (g - Y - Z)) fun x => (cf p x) (g - Y - Z)) + 1 * (… - ∑ p_1 ∈ range M, vv p_1 * (cf p p_1) (g - Y - Z) ^ 2) ≤ …
    --> ⊢ (((BB (fun x => (cf p x) Y) fun x => (cf p x) Y) - 2 * BB (fun x => (cf p x) Y) fun x => (cf p x) g) + dt d * BB (fun x => (cf p x) Z) fun x => (cf p x) Z) - dpar d 0 * ∑ q ∈ range M, vv q * (cf p q) (g - Y - Z) ^ 2 ≤ … - dpar d 0 / 100 * ((vn ZZ 0) ((cc p) (g - Y - Z))) ((cc p) (g - Y - Z)) - ((aa 0) ((cc p) g)) ((cc p) g) + (((aa 0) ((cc p) g)) ((cc p) g) - BB (fun x => (cf p x) g) fun x => (cf p x) g)
    linarith [mul_le_mul_of_nonneg_left a t0.le]
  let b := fun p q => dpar d 3 * (cf p q Y * cf p q Y) + dpar d 4 * (cf p q Z * cf p q Z) - dpar d 1 * cf p q (g - Y - Z) ^ 2 - 2 * dpar d 2 * (cf p q Y * cf p q g) + chg d p q * (cf p q g - Φ p q)^2
  have c2 : (S2 M fun p q => dCon d (Φ p q) p q + 2 * (dLin d (Φ p q) p q * cf p q g) + dpar d 3 * (cf p q Y * cf p q Y) + dpar d 4 * (cf p q Z * cf p q Z)) = 2 * ∑ p ∈ range M, R p + S2 M b := by
    simp only [S2, R, BB_Bq, mul_sum, ← sum_sub_distrib, ← sum_add_distrib]
    refine sumc fun p hp => sumc fun q hq => ?_
    --> p : ℕ;  hp : p < M;  q : ℕ;  hq : q < M
    --> ⊢ … = 2 * (Bq (fun x => (cf p x) Y) q * (cf p q) Y - 2 * (Bq (fun x => (cf p x) Y) q * (cf p q) g) + dt d * (Bq (fun x => (cf p x) Z) q * (cf p q) Z) - dpar d 0 * (vv q * (cf p q) (g - Y - Z) ^ 2)) + b p q
    simp only [dCon, dLin, b, chg, hp, hq, and_self, if_true, cF, cB, dW, map_sub]; ring
  have c3 : ∀ p ≥ M, 0 ≤ R p + ∑ q ∈ range M, b p q := fun p hp => by
    --> p : ℕ;  hp : p ≥ M  ⊢ 0 ≤ R p + ∑ q ∈ range M, b p q
    have D : ∀ n (f : ℕ → ℕ → ℝ), ∑ u ∈ range (3 * n), f (u % 3) (u / 3) = ∑ u ∈ range n, (f 0 u + f 1 u + f 2 u) := fun n f => by
      --> n : ℕ;  f : ℕ → ℕ → ℝ
      --> ⊢ ∑ u ∈ range (3 * n), f (u % 3) (u / 3) = ∑ u ∈ range n, (f 0 u + f 1 u + f 2 u)
      induction n with
      --> ⊢ ∑ u ∈ range (3 * 0), f (u % 3) (u / 3) = ∑ u ∈ range 0, (f 0 u + f 1 u + f 2 u)
      | zero => simp
      --> ih : ∑ u ∈ range (3 * n), f (u % 3) (u / 3) = ∑ u ∈ range n, (f 0 u + f 1 u + f 2 u)
      --> ⊢ ∑ u ∈ range (3 * (n + 1)), f (u % 3) (u / 3) = ∑ u ∈ range (n + 1), (f 0 u + f 1 u + f 2 u)
      | succ n ih => simp [Nat.mul_succ, sum_range_succ, ih, Nat.mul_add_div]; /-> ⊢ ∑ u ∈ range n, (f 0 u + f 1 u + f 2 u) + f 0 n + f 1 n + f 2 n = ∑ u ∈ range n, (f 0 u + f 1 u + f 2 u) + (f 0 n + f 1 n + f 2 n) -/ ring
    let x := fun s q => if s = 0 then cf p q g else if s = 1 then cf p q Y else cf p q Z
    have := psM fun i => x (i % 3) (i / 3)
    --> this : 0 ≤ ∑ i ∈ range (3 * M), ∑ j ∈ range (3 * M), x (i % 3) (i / 3) * (fun i j => dP d (i % 3) (i / 3) (j % 3) (j / 3)) i j * x (j % 3) (j / 3)
    rw [sumc fun i _ => D M fun t q => x (i % 3) (i / 3) * dP d (i % 3) (i / 3) t q * x t q, sum_comm,
      sumc fun q _ => D M fun s r => x s r * dP d s r 0 q * x 0 q + x s r * dP d s r 1 q * x 1 q + x s r * dP d s r 2 q * x 2 q, sum_comm, ← S2,
      S2c (g := fun r q => cf p r Y * Bm r q * cf p q Y - cf p r Y * Bm r q * cf p q g - cf p r g * Bm r q * cf p q Y + dt d * (cf p r Z * Bm r q * cf p q Z)
        + if r = q then b p r - dpar d 0 * (vv r * cf p r (g - Y - Z) ^ 2) else 0) fun r hr q _ => by
        --> this : 0 ≤ S2 M fun y x_1 => x 0 y * dP d 0 y 0 x_1 * x 0 x_1 + x 0 y * dP d 0 y 1 x_1 * x 1 x_1 + x 0 y * dP d 0 y 2 x_1 * x 2 x_1 + (x 1 y * dP d 1 y 0 x_1 * x 0 x_1 + x 1 y * dP d 1 y 1 x_1 * x 1 x_1 + x 1 y * dP d 1 y 2 x_1 * x 2 x_1) + (x 2 y * dP d 2 y 0 x_1 * x 0 x_1 + x 2 y * dP d 2 y 1 x_1 * x 1 x_1 + x 2 y * dP d 2 y 2 x_1 * x 2 x_1)
        --> r : ℕ;  hr : r < M;  q : ℕ;  x✝ : q < M  ⊢ (long)
        by_cases e : r = q
        --> e : r = q  ⊢ (long)
        · subst e; simp [x, dP, dQ, b, show chg d p r = dga d r by rw [chg, if_neg (by omega)]; congr 1; omega, hΦ p r (by omega)]; ring
        --> e : ¬r = q  ⊢ (long)
        · simp [x, dP, e]; ring] at this
    --> this : 0 ≤ S2 M fun r q => (cf p r) Y * Bm r q * (cf p q) Y - (cf p r) Y * Bm r q * (cf p q) g - (cf p r) g * Bm r q * (cf p q) Y + dt d * ((cf p r) Z * Bm r q * (cf p q) Z) + if r = q then b p r - dpar d 0 * (vv r * (cf p r) (g - Y - Z) ^ 2) else 0
    simp only [S2_add, S2_sub, S2_mul, ← BB_Bm] at this
    --> this : 0 ≤ ((((BB (fun p_1 => (cf p p_1) Y) fun p_1 => (cf p p_1) Y) - BB (fun p_1 => (cf p p_1) Y) fun q => (cf p q) g) - BB (fun q => (cf p q) g) fun p_1 => (cf p p_1) Y) + dt d * BB (fun p_1 => (cf p p_1) Z) fun p_1 => (cf p p_1) Z) + S2 M fun p_1 q => if p_1 = q then b p p_1 - dpar d 0 * (vv p_1 * (cf p p_1) (g - Y - Z) ^ 2) else 0
    rw [S2, sumc fun r hr => sum_ite_eq_of_mem _ _ _ (mem_range.2 hr), sum_sub_distrib, ← mul_sum] at this
    --> this : 0 ≤ … + (∑ x ∈ range M, b p x - dpar d 0 * ∑ i ∈ range M, vv i * (cf p i) (g - Y - Z) ^ 2)
    have s : BB (cf p · g) (cf p · Y) = BB (cf p · Y) (cf p · g) := by unfold BB; congr 1 <;> exact sumc fun _ _ => by ring
    simp only [R]; /-> ⊢ 0 ≤ (((BB (fun x => (cf p x) Y) fun x => (cf p x) Y) - 2 * BB (fun x => (cf p x) Y) fun x => (cf p x) g) + dt d * BB (fun x => (cf p x) Z) fun x => (cf p x) Z) - dpar d 0 * ∑ q ∈ range M, vv q * (cf p q) (g - Y - Z) ^ 2 + ∑ q ∈ range M, b p q -/ linarith
  have c4 : ∀ p ≥ M, ∀ q ≥ M, 0 ≤ b p q := fun p hp q hq => by
    --> p : ℕ;  hp : p ≥ M;  q : ℕ;  hq : q ≥ M  ⊢ 0 ≤ b p q
    have := ps3 fun s => if s = 0 then cf p q g else if s = 1 then cf p q Y else cf p q Z
    --> this : 0 ≤ ∑ i ∈ range 3, ∑ j ∈ range 3, (if i = 0 then (cf p q) g else if i = 1 then (cf p q) Y else (cf p q) Z) * (fun s t => dQ d (dga d M) (dpar d 1) 1 s t) i j * if j = 0 then (cf p q) g else if j = 1 then (cf p q) Y else (cf p q) Z
    simp [sum_range_succ, dQ] at this
    --> this : 0 ≤ (cf p q) g * (-dpar d 1 + dga d M) * (cf p q) g + (cf p q) g * (dpar d 1 + -dpar d 2) * (cf p q) Y + (cf p q) g * dpar d 1 * (cf p q) Z + ((cf p q) Y * (dpar d 1 + -dpar d 2) * (cf p q) g + (cf p q) Y * (-dpar d 1 + dpar d 3) * (cf p q) Y + -((cf p q) Y * dpar d 1 * (cf p q) Z)) + ((cf p q) Z * dpar d 1 * (cf p q) g + -((cf p q) Z * dpar d 1 * (cf p q) Y) + (cf p q) Z * (-dpar d 1 + dpar d 4) * (cf p q) Z)
    simp [b, chg, hp.not_gt, hp, hq, hΦ p q (by omega)]; /-> ⊢ 0 ≤ dpar d 3 * ((cf p q) Y * (cf p q) Y) + dpar d 4 * ((cf p q) Z * (cf p q) Z) - dpar d 1 * ((cf p q) g - (cf p q) Y - (cf p q) Z) ^ 2 - 2 * dpar d 2 * ((cf p q) Y * (cf p q) g) + dga d M * (cf p q) g ^ 2 -/ linarith
  have c5 : 2 * ∑ p ∈ range M, R p + S2 M b ≤ 2 * ∑ p ∈ range N, R p + S2 N b := by
    obtain ⟨K, rfl⟩ := Nat.exists_eq_add_of_le hN
    --> K : ℕ;  hN : M + K ≥ M;  c1 : ∀ p < M + K, …
    --> ⊢ 2 * ∑ p ∈ range M, R p + S2 M b ≤ 2 * ∑ p ∈ range (M + K), R p + S2 (M + K) b
    have a1 := sumn (n := K) fun p _ => c3 (M + p) (by omega)
    --> a1 : 0 ≤ ∑ i ∈ range K, (R (M + i) + ∑ q ∈ range M, b (M + i) q)
    have a2 := sumn (n := K) fun p _ => sumn (n := K) fun q _ => c4 (M + p) (by omega) (M + q) (by omega)
    --> a2 : 0 ≤ ∑ i ∈ range K, ∑ i_1 ∈ range K, b (M + i) (M + i_1)
    have a3 : ∑ p ∈ range M, ∑ q ∈ range K, b p (M + q) = ∑ p ∈ range K, ∑ q ∈ range M, b (M + p) q := sum_comm.trans (sumc fun p _ => sumc fun q _ => by
      --> p : ℕ;  x✝¹ : p < K;  q : ℕ;  x✝ : q < M  ⊢ b q (M + p) = b (M + p) q
      simp [b, chg, hΦ, sy.1 q, sy.2 q, sg' q])
    simp only [S2, sum_range_add, sum_add_distrib] at a1 ⊢; /-> a1 : 0 ≤ ∑ x ∈ range K, R (M + x) + ∑ x ∈ range K, ∑ q ∈ range M, b (M + x) q  ⊢ 2 * ∑ p ∈ range M, R p + ∑ p ∈ range M, ∑ q ∈ range M, b p q ≤ 2 * (∑ p ∈ range M, R p + ∑ x ∈ range K, R (M + x)) + (∑ p ∈ range M, ∑ q ∈ range M, b p q + ∑ x ∈ range K, ∑ q ∈ range M, b (M + x) q + (∑ x ∈ range M, ∑ x_1 ∈ range K, b x (M + x_1) + ∑ x ∈ range K, ∑ x_1 ∈ range K, b (M + x) (M + x_1))) -/ linarith
  have c6 := suml c1
  --> c6 : ∑ i ∈ range N, R i ≤ ∑ i ∈ range N, (((aa 0) ((cc i) (g - Y))) ((cc i) (g - Y)) + dt d * ((aa 0) ((cc i) Z)) ((cc i) Z) - dpar d 0 / 100 * ((vn ZZ 0) ((ctr (fr i)) (g - Y - Z))) ((ctr (fr i)) (g - Y - Z)) - ((aa 0) ((cc i) g)) ((cc i) g) + alp ((cc i) g))
  --> ⊢ (long)
  rw [sum_add_distrib] at c6
  --> c6 : ∑ i ∈ range N, R i ≤ ∑ x ∈ range N, (((aa 0) ((cc x) (g - Y))) ((cc x) (g - Y)) + dt d * ((aa 0) ((cc x) Z)) ((cc x) Z) - dpar d 0 / 100 * ((vn ZZ 0) ((ctr (fr x)) (g - Y - Z))) ((ctr (fr x)) (g - Y - Z)) - ((aa 0) ((cc x) g)) ((cc x) g)) + ∑ x ∈ range N, alp ((cc x) g)
  --> ⊢ (long)
  rw [← c2] at c5
  --> c5 : (S2 M fun p q => dCon d (Φ p q) p q + 2 * (dLin d (Φ p q) p q * (cf p q) g) + dpar d 3 * ((cf p q) Y * (cf p q) Y) + dpar d 4 * ((cf p q) Z * (cf p q) Z)) ≤ 2 * ∑ p ∈ range N, R p + S2 N b
  --> ⊢ (long)
  simp only [b, S2_add, S2_sub, S2_mul] at c5
  simp only [Fin.succ_zero_eq_one]
  linarith
end

section
open Numerics hiding RR ZZ
def QM (T : ℕ → ℕ → ℝ) (x : ℕ → ℝ) : ℝ := S2 M fun p q => x p * T p q * x q
def TB (N t : ℕ) (δ : ℕ → ℕ → ℝ) : ℝ := ∑ q ∈ range N, QM (gO t 0 (k4 q)) (δ · q) + ∑ p ∈ range N, QM (gO t 1 (k4 p)) (δ p)
lemma sum_flat (n) (f : ℕ → ℕ → ℝ) : ∑ I ∈ range (n * n), f (I / n) (I % n) = S2 n f := by
  suffices ∀ m, ∑ I ∈ range (n * m), f (I / n) (I % n) = ∑ i ∈ range m, ∑ j ∈ range n, f i j from this n
  intro m; induction m with
  --> ⊢ ∑ I ∈ range (n * 0), f (I / n) (I % n) = ∑ i ∈ range 0, ∑ j ∈ range n, f i j
  | zero => simp
  | succ m ih =>
    --> m : ℕ;  ih : ∑ I ∈ range (n * m), f (I / n) (I % n) = ∑ i ∈ range m, ∑ j ∈ range n, f i j
    --> ⊢ ∑ I ∈ range (n * (m + 1)), f (I / n) (I % n) = ∑ i ∈ range (m + 1), ∑ j ∈ range n, f i j
    rw [Nat.mul_succ, sum_range_add, ih, sum_range_succ]
    --> ⊢ ∑ i ∈ range m, ∑ j ∈ range n, f i j + ∑ x ∈ range n, f ((n * m + x) / n) ((n * m + x) % n) = ∑ x ∈ range m, ∑ j ∈ range n, f x j + ∑ j ∈ range n, f m j
    exact congrArg _ (sumc fun j hj => by rw [Nat.mul_add_div (by omega), Nat.mul_add_mod, Nat.div_eq_of_lt hj, Nat.mod_eq_of_lt hj]; /-> j : ℕ;  hj : j < n  ⊢ f (m + 0) j = f m j -/ rfl)
variable [hb : Fact FactsNb] [hc : Fact FactsNc] [hd : Fact FactsNd]
lemma TB_cut {N} (hN : M ≤ N) (t δ) : TB N t δ = TB M t δ := by
  have := M2le
  --> this : 2 ≤ M
  unfold TB; /-> ⊢ (∑ q ∈ range N, QM (gO t 0 (k4 q)) fun x => δ x q) + ∑ p ∈ range N, QM (gO t 1 (k4 p)) (δ p) = (∑ q ∈ range M, QM (gO t 0 (k4 q)) fun x => δ x q) + ∑ p ∈ range M, QM (gO t 1 (k4 p)) (δ p) -/ congr 1 <;> exact sum_cut hN fun p a _ => by simp [QM, gO, show k4 p = 4 by rw [k4, if_neg (by omega), if_neg a.not_gt]]
lemma lx_ok {p} (h : p < M) : lx p < M ∧ pos p < M ∧ pos (lx p) = p ∧ lx (pos p) = p ∧ grp p < NG ∧ if pos p < NL then grp p < 3 else 3 ≤ grp p ∧ 2 ≤ p := hd.1.2.2.1.1 p h
lemma sum_lx (f : ℕ → ℝ) : ∑ p ∈ range M, f p = ∑ i ∈ range M, f (lx i) := by
  refine sum_nbij' pos lx ?_ ?_ ?_ ?_ ?_ <;> intro p h <;> simp [lx_ok (mem_range.1 h)]
lemma sum_L (f : ℕ → ℕ → ℝ) : ∑ p ∈ range M, (if pos p < NL then f (pos p) p else 0) = ∑ i ∈ range NL, f i (lx i) := by
  have l := hd.1.2.2.1.2.1
  --> l : NL ≤ M
  rw [sum_lx, sum_cut l fun i a b => by rw [(lx_ok b).2.2.1, if_neg a.not_gt]]; /-> ⊢ (∑ i ∈ range NL, if pos (lx i) < NL then f (pos (lx i)) (lx i) else 0) = ∑ i ∈ range NL, f i (lx i) -/ exact sumc fun i a => by rw [(lx_ok (a.trans_le l)).2.2.1, if_pos a]
lemma S2_L (f : ℕ → ℕ → ℕ → ℕ → ℝ) : (S2 M fun p q => if pos p < NL ∧ pos q < NL then f (pos p) (pos q) p q else 0) = S2 NL fun i j => f i j (lx i) (lx j) := by
  refine Eq.trans (sumc fun p _ => ?_) (sum_L fun i p => ∑ j ∈ range NL, f i j p (lx j))
  --> p : ℕ;  x✝ : p < M
  --> ⊢ ∑ q ∈ range M, (fun p q => …) p q = if pos p < NL then ∑ j ∈ range NL, f (pos p) j p (lx j) else 0
  by_cases a : pos p < NL
  --> a : pos p < NL
  · simp only [a, true_and, if_true]; /-> ⊢ (∑ x ∈ range M, if pos x < NL then f (pos p) (pos x) p x else 0) = ∑ j ∈ range NL, f (pos p) j p (lx j) -/ exact sum_L fun j q => f _ j p q
  --> a : ¬pos p < NL
  · simp [a]
lemma sum_grp (f : ℕ → ℕ → ℝ) : ∑ p ∈ range M, f (grp p) p = ∑ g ∈ range NG, ∑ i ∈ range (gn g), f g (lx (go g + i)) := by
  obtain ⟨-, -, s0, sM, s1, -⟩ := hd.1.2.2.1
  --> s0 : go 0 = 0;  sM : go NG = M
  --> s1 : ∀ g < NG, go (g + 1) = go g + gn g ∧ ∀ i < gn g, grp (lx (go g + i)) = g
  rw [sum_lx, ← sM]
  --> ⊢ ∑ i ∈ range (go NG), f (grp (lx i)) (lx i) = ∑ g ∈ range NG, ∑ i ∈ range (gn g), f g (lx (go g + i))
  suffices ∀ k ≤ NG, ∑ i ∈ range (go k), f (grp (lx i)) (lx i) = ∑ g ∈ range k, ∑ i ∈ range (gn g), f g (lx (go g + i)) from this _ le_rfl
  --> ⊢ ∀ k ≤ NG, ∑ i ∈ range (go k), f (grp (lx i)) (lx i) = ∑ g ∈ range k, ∑ i ∈ range (gn g), f g (lx (go g + i))
  intro k hk; induction k with
  --> hk : 0 ≤ NG
  --> ⊢ ∑ i ∈ range (go 0), f (grp (lx i)) (lx i) = ∑ g ∈ range 0, ∑ i ∈ range (gn g), f g (lx (go g + i))
  | zero => simp [s0]
  --> k : ℕ
  --> ih : k ≤ NG → ∑ i ∈ range (go k), f (grp (lx i)) (lx i) = ∑ g ∈ range k, ∑ i ∈ range (gn g), f g (lx (go g + i))
  --> hk : k + 1 ≤ NG
  --> ⊢ ∑ i ∈ range (go (k + 1)), f (grp (lx i)) (lx i) = ∑ g ∈ range (k + 1), ∑ i ∈ range (gn g), f g (lx (go g + i))
  | succ k ih => rw [(s1 k hk).1, sum_range_add, sum_range_succ _ k, ih (by omega)]; /-> ⊢ ∑ g ∈ range k, … + ∑ x ∈ range (gn k), f (grp (lx (go k + x))) (lx (go k + x)) = ∑ x ∈ range k, ∑ i ∈ range (gn x), f x (lx (go x + i)) + ∑ i ∈ range (gn k), f k (lx (go k + i)) -/ exact congrArg _ (sumc fun l hl => by rw [(s1 k hk).2 l hl])
lemma VV_add (L k) : VV (gix L (4 + k)) = FP (llo L + k) ∧ vk (gix L (4 + k)) = fk (llo L + k) := by
  rw [show gix L (4 + k) = llo L + k + 4 by unfold gix; split_ifs <;> omega]; /-> ⊢ VV (llo L + k + 4) = FP (llo L + k) ∧ vk (llo L + k + 4) = fk (llo L + k) -/ exact ⟨by ext p q; simp [VV], by simp [vk]⟩
lemma VG_eq {L k l} (hL : L < 2) (hk : k < 4 + lln L) (hl : l < 4 + lln L) (w : ℕ → ℕ → ℝ) :
    (S2 NG fun g f => w g f * VG (min (gix L k) (gix L l)) (max (gix L k) (gix L l)) g f) = S2 M fun p q => w (grp p) (grp q) * (VV (gix L k) p q * VV (gix L l) p q) := by
  wlog o : gix L k ≤ gix L l generalizing k l
  --> this : ∀ {k l : ℕ}, k < 4 + lln L → l < 4 + lln L → gix L k ≤ gix L l → (S2 NG fun g f => w g f * VG (min (gix L k) (gix L l)) (max (gix L k) (gix L l)) g f) = S2 M fun p q => w (grp p) (grp q) * (VV (gix L k) p q * VV (gix L l) p q)
  --> o : ¬gix L k ≤ gix L l
  · simpa only [min_comm, max_comm, mul_comm (VV (gix L l) _ _)] using this hl hk (by omega)
  --> o : gix L k ≤ gix L l
  have z : ∀ k < 4 + lln L, ∀ p < M, ∀ q < M, okt (vk (gix L k)) p q = 0 → VV (gix L k) p q = 0 := fun k hk p a q b => by
    --> hk✝ : k✝ < 4 + lln L;  o : gix L k✝ ≤ gix L l;  p : ℕ;  a : p < M;  q : ℕ;  b : q < M
    --> ⊢ okt (vk (gix L k)) p q = 0 → VV (gix L k) p q = 0
    rcases lt_or_ge k 4 with c | c
    --> c : k < 4
    · simp only [gix, vk, c, if_true]; /-> ⊢ okt 0 p q = 0 → VV k p q = 0 -/ exact fun e => (hd.1.2.2.1.2.2.2.2.2 k c p a q b).resolve_left (not_not.2 e)
    --> c : 4 ≤ k
    · obtain ⟨k, rfl⟩ := Nat.exists_eq_add_of_le c
      --> hk : 4 + k < 4 + lln L;  c : 4 ≤ 4 + k
      --> ⊢ okt (vk (gix L (4 + k))) p q = 0 → VV (gix L (4 + k)) p q = 0
      simp only [VV_add]; /-> ⊢ okt (fk (llo L + k)) p q = 0 → FP (llo L + k) p q = 0 -/ exact fun e => (hc.1.2.2.2.2.2.1 _ (lNF hL (by omega)) p a q b).resolve_left (not_not.2 e)
  rw [min_eq_left o, max_eq_right o]
  --> ⊢ (S2 NG fun g f => w g f * VG (gix L k) (gix L l) g f) = …
  have zk := z k hk; have zl := z l hl; clear z
  --> zk : ∀ p < M, ∀ q < M, okt (vk (gix L k)) p q = 0 → VV (gix L k) p q = 0
  --> zl : ∀ p < M, ∀ q < M, okt (vk (gix L l)) p q = 0 → VV (gix L l) p q = 0
  generalize gix L k = a, gix L l = b at *
  --> a b : ℕ;  o : a ≤ b;  zk : ∀ p < M, ∀ q < M, okt (vk a) p q = 0 → VV a p q = 0
  --> zl : ∀ p < M, ∀ q < M, okt (vk b) p q = 0 → VV b p q = 0
  --> ⊢ (S2 NG fun g f => w g f * VG a b g f) = S2 M fun p q => w (grp p) (grp q) * (VV a p q * VV b p q)
  simp only [S2, VG, o, if_true, mul_sum]; rw [sumc fun g _ => sum_comm]
  --> ⊢ (∑ i ∈ range NG, ∑ y ∈ range (gn i), ∑ x ∈ range NG, w i x * if meet (vk a) (vk b) (lx (go i + y)) = 0 then 0 else ∑ x_1 ∈ range (gn x), if okt (vk a) (lx (go i + y)) (lx (go x + x_1)) = 0 then 0 else VV a (lx (go i + y)) (lx (go x + x_1)) * VV b (lx (go i + y)) (lx (go x + x_1))) = ∑ x ∈ range M, ∑ x_1 ∈ range M, w (grp x) (grp x_1) * (VV a x x_1 * VV b x x_1)
  refine (sum_grp fun g p => ∑ f ∈ range NG, w g f * if meet (vk a) (vk b) p = 0 then 0 else ∑ j ∈ range (gn f), if okt (vk a) p (lx (go f + j)) = 0 then 0 else VV a p (lx (go f + j)) * VV b p (lx (go f + j))).symm.trans (sumc fun p hp => ?_)
  --> p : ℕ;  hp : p < M
  --> ⊢ (∑ f ∈ range NG, w (grp p) f * if meet (vk a) (vk b) p = 0 then 0 else ∑ j ∈ range (gn f), if okt (vk a) p (lx (go f + j)) = 0 then 0 else VV a p (lx (go f + j)) * VV b p (lx (go f + j))) = ∑ x ∈ range M, w (grp p) (grp x) * (VV a p x * VV b p x)
  by_cases m : meet (vk a) (vk b) p = 0
  --> m : meet (vk a) (vk b) p = 0
  · simp only [m, if_true, mul_zero, sum_const_zero]
    --> ⊢ 0 = ∑ x ∈ range M, w (grp p) (grp x) * (VV a p x * VV b p x)
    exact (sumz fun q hq => mul_eq_zero_of_right _ (mul_eq_zero.2 ((Nat.mul_eq_zero.1 (sum_eq_zero_iff.1 m q (mem_range.2 hq))).imp (zk p hp q hq) (zl p hp q hq)))).symm
  --> m : ¬meet (vk a) (vk b) p = 0
  · simp only [m, if_false, mul_sum]
    --> ⊢ (∑ x ∈ range NG, ∑ i ∈ range (gn x), w (grp p) x * if okt (vk a) p (lx (go x + i)) = 0 then 0 else VV a p (lx (go x + i)) * VV b p (lx (go x + i))) = …
    refine (sum_grp fun f q => w (grp p) f * if okt (vk a) p q = 0 then 0 else VV a p q * VV b p q).symm.trans (sumc fun q hq => ?_)
    --> q : ℕ;  hq : q < M
    --> ⊢ (w (grp p) (grp q) * if okt (vk a) p q = 0 then 0 else VV a p q * VV b p q) = w (grp p) (grp q) * (VV a p q * VV b p q)
    split_ifs with e; rw [zk p hp q hq e, zero_mul]; /-> e : ¬okt (vk a) p q = 0  ⊢ w (grp p) (grp q) * (VV a p q * VV b p q) = w (grp p) (grp q) * (VV a p q * VV b p q) -/ rfl
lemma TB_eq (t e) (δ : ℕ → ℕ → ℝ) : ∑ p ∈ range M, QM (gO t e (k4 p)) (δ p) =
    ∑ k ∈ range NL, (S2 NL fun i j => δ (lx k) (lx i) * gT t e (k4 (lx k)) i j * δ (lx k) (lx j)) + if gx t = 1 then UU (δ 0) else 0 := by
  have := M2le
  --> this : 2 ≤ M
  rw [← sum_L fun _ p => S2 NL fun i j => δ p (lx i) * gT t e (k4 p) i j * δ p (lx j), ← sum_ite_eq_of_mem' (range M) 0 (fun p => if gx t = 1 then UU (δ p) else 0) (mem_range.2 (by omega)), ← sum_add_distrib]
  --> ⊢ … = ∑ x ∈ range M, ((if pos x < NL then S2 NL fun i j => δ x (lx i) * gT t e (k4 x) i j * δ x (lx j) else 0) + if x = 0 then if gx t = 1 then UU (δ x) else 0 else 0)
  refine sumc fun p hp => ?_
  --> p : ℕ;  hp : p < M
  --> ⊢ QM (gO t e (k4 p)) (δ p) = (if pos p < NL then S2 NL fun i j => δ p (lx i) * gT t e (k4 p) i j * δ p (lx j) else 0) + if p = 0 then if gx t = 1 then UU (δ p) else 0 else 0
  have a : (k4 p < 3 ↔ pos p < NL) ∧ (k4 p = 0 ↔ p = 0) := by have := (lx_ok hp).2.2.2.2.2; unfold k4; /-> this : if pos p < NL then grp p < 3 else 3 ≤ grp p ∧ 2 ≤ p  ⊢ ((if p < 2 then p else if p < M then if pos p < NL then 2 else 3 else 4) < 3 ↔ pos p < NL) ∧ ((if p < 2 then p else if p < M then if pos p < NL then 2 else 3 else 4) = 0 ↔ p = 0) -/ split_ifs at this ⊢ <;> simp <;> omega
  simp only [QM, gO, mul_add, add_mul, S2_add, a]; congr 1
  --> ⊢ (S2 M fun p_1 q => (δ p p_1 * if pos p_1 < NL ∧ pos q < NL ∧ pos p < NL then gT t e (k4 p) (pos p_1) (pos q) else 0) * δ p q) = if pos p < NL then … else 0
  · rw [← S2_L fun i j x y => δ p x * gT t e (k4 p) i j * δ p y]; /-> ⊢ … = if pos p < NL then S2 M fun p_1 q => if pos p_1 < NL ∧ pos q < NL then δ p p_1 * gT t e (k4 p) (pos p_1) (pos q) * δ p q else 0 else 0 -/ by_cases b : pos p < NL <;> simp [b]
  --> ⊢ (S2 M fun p_1 q => (δ p p_1 * if p = 0 ∧ gx t = 1 then u2 p_1 q else 0) * δ p q) = …
  · rw [← ite_and]; by_cases b : p = 0 ∧ gx t = 1
    --> b : p = 0 ∧ gx t = 1  ⊢ … = if p = 0 ∧ gx t = 1 then UU (δ p) else 0
    · simp only [if_pos b, UU, u2, sum2, sq, sum_mul_sum, ← sum_add_distrib]; /-> ⊢ (S2 M fun p_1 q => δ p p_1 * (uu 0 p_1 * uu 0 q + uu 1 p_1 * uu 1 q) * δ p q) = ∑ x ∈ range M, ∑ x_1 ∈ range M, (uu 0 x * δ p x * (uu 0 x_1 * δ p x_1) + uu 1 x * δ p x * (uu 1 x_1 * δ p x_1)) -/ exact S2c fun _ _ _ _ => by ring
    --> b : ¬(p = 0 ∧ gx t = 1)  ⊢ … = if p = 0 ∧ gx t = 1 then UU (δ p) else 0
    · simp [b]

theorem gap2 {t} (ht : t < NTY) (g : Fn 2) (Φ δ : ℕ → ℕ → ℝ) (hδ : ∀ p q, δ p q = cf p q g - Φ p q) :
    (S2 M fun p q => Jt t p q * δ p q ^ 2) - gb t * pp g g ≤ ZS (gL t) g Φ + TB M t δ := by
  obtain ⟨L2, b0, J0, Y0, ps⟩ := hd.1.2.1 t ht
  --> L2 : gL t < 2;  b0 : 0 < gb t;  J0 : ∀ g < NG, ∀ f < NG, g < 3 ∧ f < 3 ∨ gJ t g f < 0
  --> Y0 : gx t = 1 ∨ ∀ k < 4, ∀ I < NL * NL, gY t I k = 0;  ps : psd (NL * NL) fun I J => gM t I J
  have M0 : 0 < M := by have := M2le; /-> this : 2 ≤ M -/ omega
  let x := fun I => δ (lx (I / NL)) (lx (I % NL))
  obtain ⟨y, hy⟩ : ∃ y : ℕ → ℝ, ∀ k, ∑ I ∈ range (NL * NL), x I * gY t I k = y k := ⟨_, fun _ => rfl⟩
  let ρ := fun p q => ∑ k ∈ range (4 + lln (gL t)), y k * VV (gix (gL t) k) p q
  let f := FL (gL t) fun k => y (4 + k)
  have K : ∑ k ∈ range (4 + lln (gL t)), y k * ∑ l ∈ range (4 + lln (gL t)), y l * gK k l t = (S2 M fun p q => gw t (grp p) (grp q) * ρ p q ^ 2) + pp f f / gb t := by
    have a : pp f f = ∑ k ∈ range (4 + lln (gL t)), y k * ∑ l ∈ range (4 + lln (gL t)), y l * gP (gL t) k l := by
      rw [sum_range_add, sumz (n := 4) fun k a => by simp [gP, a.not_ge], zero_add]; refine (bil ..).trans (sumc fun k a => congrArg _ ?_)
      --> k : ℕ;  a : k < lln (gL t)
      --> ⊢ ∑ j ∈ range (lln (gL t)), y (4 + j) * (pp (F2 (llo (gL t) + k))) (F2 (llo (gL t) + j)) = ∑ l ∈ range (4 + lln (gL t)), y l * gP (gL t) (4 + k) l
      rw [sum_range_add, sumz (n := 4) fun k a => by simp [gP, a.not_ge], zero_add]; refine sumc fun l b => congrArg _ ?_
      --> l : ℕ;  b : l < lln (gL t)
      --> ⊢ (pp (F2 (llo (gL t) + k))) (F2 (llo (gL t) + l)) = gP (gL t) (4 + k) (4 + l)
      have := VG_eq L2 (k := 4 + k) (l := 4 + l) (by omega) (by omega) fun _ _ => 1
      --> this : (S2 NG fun g f => 1 * VG (min (gix (gL t) (4 + k)) (gix (gL t) (4 + l))) (max (gix (gL t) (4 + k)) (gix (gL t) (4 + l))) g f) = S2 M fun p q => 1 * (VV (gix (gL t) (4 + k)) p q * VV (gix (gL t) (4 + l)) p q)
      simp only [one_mul, VV_add] at this
      --> this : (S2 NG fun g f => …) = S2 M fun p q => FP (llo (gL t) + k) p q * FP (llo (gL t) + l) p q
      rw [gP, if_pos (by omega), ← S2, this, pp_def, Nat.add_sub_cancel_left, Nat.add_sub_cancel_left, GLs, if_pos ⟨a, b⟩, GF0 (NFA (lNF L2 a)) (NFA (lNF L2 b))]
      --> ⊢ (GF 0 (llo (gL t) + k) (llo (gL t) + l) - S2 M fun p q => (cf p q) (F2 (llo (gL t) + k)) * (cf p q) (F2 (llo (gL t) + l))) = GF 0 (llo (gL t) + k) (llo (gL t) + l) - S2 M fun p q => FP (llo (gL t) + k) p q * FP (llo (gL t) + l) p q
      exact congrArg _ (S2c fun p c q d => by rw [cf_F2 (lNF L2 a) c d, cf_F2 (lNF L2 b) c d])
    simp only [a, ρ, sq, sum_mul_sum]; simp only [mul_sum, S2_sum, sum_div, ← sum_add_distrib]
    --> ⊢ ∑ x ∈ range (4 + lln (gL t)), ∑ i ∈ range (4 + lln (gL t)), y x * (y i * gK x i t) = ∑ x ∈ range (4 + lln (gL t)), ∑ x_1 ∈ range (4 + lln (gL t)), ((S2 M fun p q => gw t (grp p) (grp q) * (y x * VV (gix (gL t) x) p q * (y x_1 * VV (gix (gL t) x_1) p q))) + y x * (y x_1 * gP (gL t) x x_1) / gb t)
    refine sumc fun k a => sumc fun l b => ?_
    --> k : ℕ;  a : k < 4 + lln (gL t);  l : ℕ;  b : l < 4 + lln (gL t)
    --> ⊢ y k * (y l * gK k l t) = (S2 M fun p q => gw t (grp p) (grp q) * (y k * VV (gix (gL t) k) p q * (y l * VV (gix (gL t) l) p q))) + y k * (y l * gP (gL t) k l) / gb t
    simp only [gK, a, b, and_self, if_true]; rw [← S2, VG_eq L2 a b, mul_add, mul_add, ← S2_mul, ← S2_mul]
    --> ⊢ (S2 M fun p q => y k * (y l * (gw t (grp p) (grp q) * (VV (gix (gL t) k) p q * VV (gix (gL t) l) p q)))) + y k * (y l * (gP (gL t) k l / gb t)) = …
    exact congrArg₂ _ (S2c fun _ _ _ _ => by ring) (by ring)
  have P := ps x
  simp only [gM, mul_sub, sub_mul, mul_add, add_mul, sum_add_distrib, sum_sub_distrib] at P
  have p1 : ∑ I ∈ range (NL * NL), ∑ J ∈ range (NL * NL), (x I * ∑ k ∈ range (4 + lln (gL t)), gY t I k * gZ t J k) * x J =
      2 * (S2 NL fun i j => ρ (lx i) (lx j) * δ (lx i) (lx j)) - ∑ k ∈ range (4 + lln (gL t)), y k ^ 2 - ∑ k ∈ range (4 + lln (gL t)), y k * ∑ l ∈ range (4 + lln (gL t)), y l * gK k l t := by
    refine Eq.trans (b := ∑ k ∈ range (4 + lln (gL t)), y k * ∑ J ∈ range (NL * NL), x J * gZ t J k) ?_ ?_
    --> ⊢ … = ∑ k ∈ range (4 + lln (gL t)), y k * ∑ J ∈ range (NL * NL), x J * gZ t J k
    · simp only [← hy, sum_mul_sum]; simp only [mul_sum, sum_mul]; /-> ⊢ ∑ x_1 ∈ range (NL * NL), ∑ x_2 ∈ range (NL * NL), ∑ i ∈ range (4 + lln (gL t)), x x_1 * (gY t x_1 i * gZ t x_2 i) * x x_2 = ∑ x_1 ∈ range (4 + lln (gL t)), ∑ i ∈ range (NL * NL), ∑ j ∈ range (NL * NL), x i * gY t i x_1 * (x j * gZ t j x_1) -/ exact (S2_sum _ _).trans (sumc fun _ _ => S2c fun _ _ _ _ => by ring)
    --> ⊢ ∑ k ∈ range (4 + lln (gL t)), y k * ∑ J ∈ range (NL * NL), x J * gZ t J k = …
    simp only [ρ, sum_mul, S2_sum]; rw [mul_sum, ← sum_sub_distrib, ← sum_sub_distrib]; refine sumc fun k a => ?_
    --> k : ℕ;  a : k < 4 + lln (gL t)
    --> ⊢ … = (2 * S2 NL fun p q => y k * VV (gix (gL t) k) (lx p) (lx q) * δ (lx p) (lx q)) - y k ^ 2 - …
    have : ∑ J ∈ range (NL * NL), x J * ∑ l ∈ range (4 + lln (gL t)), gY t J l * gK k l t = ∑ l ∈ range (4 + lln (gL t)), y l * gK k l t := by
      simp only [← hy, mul_sum, sum_mul, mul_assoc]; /-> ⊢ ∑ x_1 ∈ range (NL * NL), ∑ i ∈ range (4 + lln (gL t)), x x_1 * (gY t x_1 i * gK k i t) = ∑ x_1 ∈ range (4 + lln (gL t)), ∑ x_2 ∈ range (NL * NL), x x_2 * (gY t x_2 x_1 * gK k x_1 t) -/ exact sum_comm
    simp only [gZ, a, if_true, mul_sub, sum_sub_distrib, hy, this, sq]; congr 2
    --> ⊢ y k * ∑ x_1 ∈ range (NL * NL), x x_1 * (2 * VV (gix (gL t) k) (lx (x_1 / NL)) (lx (x_1 % NL))) = 2 * …
    rw [← sum_flat, mul_sum, mul_sum]; /-> ⊢ ∑ i ∈ range (NL * NL), y k * (x i * (2 * VV (gix (gL t) k) (lx (i / NL)) (lx (i % NL)))) = ∑ i ∈ range (NL * NL), 2 * (y k * VV (gix (gL t) k) (lx (i / NL)) (lx (i % NL)) * δ (lx (i / NL)) (lx (i % NL))) -/ exact sumc fun _ _ => by ring
  have F : ∀ f : ℕ → ℕ → ℕ → ℕ → ℝ, ∑ I ∈ range (NL * NL), ∑ J ∈ range (NL * NL), x I * f (I / NL) (I % NL) (J / NL) (J % NL) * x J = S2 NL fun i j => S2 NL fun k l => δ (lx i) (lx j) * f i j k l * δ (lx k) (lx l) := fun f => by
    --> K : … = … + (pp f✝) f✝ / gb t;  f : ℕ → ℕ → ℕ → ℕ → ℝ
    --> ⊢ ∑ I ∈ range (NL * NL), ∑ J ∈ range (NL * NL), x I * f (I / NL) (I % NL) (J / NL) (J % NL) * x J = S2 NL fun i j => S2 NL fun k l => δ (lx i) (lx j) * f i j k l * δ (lx k) (lx l)
    simp only [← sum_flat]; /-> ⊢ … = ∑ I ∈ range (NL * NL), ∑ I_1 ∈ range (NL * NL), δ (lx (I / NL)) (lx (I % NL)) * f (I / NL) (I % NL) (I_1 / NL) (I_1 % NL) * δ (lx (I_1 / NL)) (lx (I_1 % NL)) -/ rfl
  have p2 := (F fun i j k l => if j = l then gT t 0 (k4 (lx j)) i k else 0).trans ((S2_swap _).trans (sumc (g := fun k => S2 NL fun i j => δ (lx i) (lx k) * gT t 0 (k4 (lx k)) i j * δ (lx j) (lx k)) fun k a => by simp [S2, a]))
  --> p2 : ∑ I ∈ range (NL * NL), ∑ J ∈ range (NL * NL), (x I * if I % NL = J % NL then gT t 0 (k4 (lx (I % NL))) (I / NL) (J / NL) else 0) * x J = ∑ i ∈ range NL, S2 NL fun i_1 j => δ (lx i_1) (lx i) * gT t 0 (k4 (lx i)) i_1 j * δ (lx j) (lx i)
  have p3 := (F fun i j k l => if i = k then gT t 1 (k4 (lx i)) j l else 0).trans (sumc (g := fun k => S2 NL fun i j => δ (lx k) (lx i) * gT t 1 (k4 (lx k)) i j * δ (lx k) (lx j)) fun k a => by simp [S2, a])
  --> p3 : ∑ I ∈ range (NL * NL), ∑ J ∈ range (NL * NL), (x I * if I / NL = J / NL then gT t 1 (k4 (lx (I / NL))) (I % NL) (J % NL) else 0) * x J = ∑ i ∈ range NL, S2 NL fun i_1 j => δ (lx i) (lx i_1) * gT t 1 (k4 (lx i)) i_1 j * δ (lx i) (lx j)
  have p4 : ∑ I ∈ range (NL * NL), ∑ J ∈ range (NL * NL), x I * (if I = J then gJ t (grp (lx (I / NL))) (grp (lx (I % NL))) else 0) * x J = S2 NL fun i j => gJ t (grp (lx i)) (grp (lx j)) * δ (lx i) (lx j) ^ 2 := by
    rw [← sum_flat]; /-> ⊢ … = ∑ I ∈ range (NL * NL), gJ t (grp (lx (I / NL))) (grp (lx (I % NL))) * δ (lx (I / NL)) (lx (I % NL)) ^ 2 -/ exact sumc fun I a => by simp [a]; /-> I : ℕ;  a : I < NL * NL  ⊢ x I * … * x I = … -/ ring
  rw [p1, p2, p3, p4, K, ← S2_L fun _ _ p q => ρ p q * δ p q, ← S2_L fun _ _ p q => gJ t (grp p) (grp q) * δ p q ^ 2] at P
  have A := S2l (N := M) (f := fun p q => Jt t p q * δ p q ^ 2 + 2 * (if pos p < NL ∧ pos q < NL then ρ p q * δ p q else 0))
    (g := fun p q => 2 * (ρ p q * δ p q) + gw t (grp p) (grp q) * ρ p q ^ 2 + if pos p < NL ∧ pos q < NL then gJ t (grp p) (grp q) * δ p q ^ 2 else 0) fun p a q b => by
    --> p : ℕ;  a : p < M;  q : ℕ;  b : q < M
    --> ⊢ (Jt t p q * δ p q ^ 2 + 2 * if pos p < NL ∧ pos q < NL then ρ p q * δ p q else 0) ≤ 2 * (ρ p q * δ p q) + gw t (grp p) (grp q) * ρ p q ^ 2 + if pos p < NL ∧ pos q < NL then gJ t (grp p) (grp q) * δ p q ^ 2 else 0
    have : ∀ p < M, pos p < NL ↔ grp p < 3 := fun p a => by have := (lx_ok a).2.2.2.2.2; /-> a✝ : p✝ < M;  this : if pos p < NL then grp p < 3 else 3 ≤ grp p ∧ 2 ≤ p  ⊢ pos p < NL ↔ grp p < 3 -/ split_ifs at this <;> omega
    simp only [Jt, gw, a, b, and_self, if_true, this]; split_ifs with e
    --> e : grp p < 3 ∧ grp q < 3
    --> ⊢ gJ t (grp p) (grp q) * δ p q ^ 2 + 2 * (ρ p q * δ p q) ≤ 2 * (ρ p q * δ p q) + 0 * ρ p q ^ 2 + gJ t (grp p) (grp q) * δ p q ^ 2
    · linarith
    --> e : ¬(grp p < 3 ∧ grp q < 3)
    --> ⊢ gJ t (grp p) (grp q) * δ p q ^ 2 + 2 * 0 ≤ 2 * (ρ p q * δ p q) + 1 / -gJ t (grp p) (grp q) * ρ p q ^ 2 + 0
    · have n := neg_pos.2 ((J0 _ (lx_ok a).2.2.2.2.1 _ (lx_ok b).2.2.2.2.1).resolve_left e)
      --> n : 0 < -gJ t (grp p) (grp q)
      have : ∀ a > 0, ∀ x t : ℝ, 0 ≤ 2 * x * t + a * x^2 + 1 / a * t^2 := fun a h x t => by field_simp; linarith [sq_nonneg (a * x + t)]
      linarith [this _ n (δ p q) (ρ p q)]
  --> A : (S2 M fun p q => Jt t p q * δ p q ^ 2 + 2 * if pos p < NL ∧ pos q < NL then ρ p q * δ p q else 0) ≤ S2 M fun p q => 2 * (ρ p q * δ p q) + gw t (grp p) (grp q) * ρ p q ^ 2 + if pos p < NL ∧ pos q < NL then gJ t (grp p) (grp q) * δ p q ^ 2 else 0
  simp only [S2_add, S2_mul] at A
  --> A : ((S2 M fun p q => Jt t p q * δ p q ^ 2) + 2 * S2 M fun p q => …) ≤ ((2 * S2 M fun p q => ρ p q * δ p q) + S2 M fun p q => gw t (grp p) (grp q) * ρ p q ^ 2) + S2 M fun p q => …
  have B : 2 * (S2 M fun p q => ρ p q * δ p q) - ∑ k ∈ range (4 + lln (gL t)), y k ^ 2 ≤ ((if gx t = 1 then UU (δ · 0) else 0) + if gx t = 1 then UU (δ 0) else 0) + (ZS (gL t) g Φ - 2 * pp f g) := by
    simp only [ρ, sum_mul, S2_sum, mul_assoc, S2_mul]; rw [mul_sum, ← sum_sub_distrib, sum_range_add]; refine add_le_add ?_ ?_
    --> ⊢ ∑ x ∈ range 4, (2 * (y x * S2 M fun p q => VV (gix (gL t) x) p q * δ p q) - y x ^ 2) ≤ … + if gx t = 1 then UU (δ 0) else 0
    · split_ifs with e
      --> e : gx t = 1  ⊢ … ≤ (UU fun x => δ x 0) + UU (δ 0)
      · refine (suml (g := fun k => (S2 M fun p q => VV (gix (gL t) k) p q * δ p q)^2) fun k _ => by linarith [sq_nonneg (y k - S2 M fun p q => VV (gix (gL t) k) p q * δ p q)]).trans_eq ?_
        --> ⊢ ∑ i ∈ range 4, (S2 M fun p q => VV (gix (gL t) i) p q * δ p q) ^ 2 = (UU fun x => δ x 0) + UU (δ 0)
        simp [sum_range_succ, gix, VV, S2, M0, UU]; /-> ⊢ (∑ x ∈ range M, uu 0 x * δ x 0) ^ 2 + (∑ x ∈ range M, uu 1 x * δ x 0) ^ 2 + (∑ x ∈ range M, uu 0 x * δ 0 x) ^ 2 + (∑ x ∈ range M, uu 1 x * δ 0 x) ^ 2 = (∑ x ∈ range M, uu 0 x * δ x 0) ^ 2 + (∑ x ∈ range M, uu 1 x * δ x 0) ^ 2 + ((∑ p ∈ range M, uu 0 p * δ 0 p) ^ 2 + (∑ x ∈ range M, uu 1 x * δ 0 x) ^ 2) -/ ring
      --> e : ¬gx t = 1
      --> ⊢ ∑ x ∈ range 4, (2 * (y x * S2 M fun p q => VV (gix (gL t) x) p q * δ p q) - y x ^ 2) ≤ 0 + 0
      · exact (sumz fun k a => by rw [← hy, sumz fun I b => by rw [Y0.resolve_left e k a I b, mul_zero]]; simp).trans_le (by simp)
    --> ⊢ ∑ x ∈ range (lln (gL t)), (2 * (y (4 + x) * S2 M fun p q => VV (gix (gL t) (4 + x)) p q * δ p q) - y (4 + x) ^ 2) ≤ ZS (gL t) g Φ - 2 * (pp f) g
    · rw [B_FL, mul_sum, ZS, ← sum_sub_distrib]; refine suml fun k a => ?_
      --> k : ℕ;  a : k < lln (gL t)
      --> ⊢ 2 * (y (4 + k) * S2 M fun p q => VV (gix (gL t) (4 + k)) p q * δ p q) - y (4 + k) ^ 2 ≤ ((ip (F2 (llo (gL t) + k))) g - S2 M fun p q => FP (llo (gL t) + k) p q * Φ p q) ^ 2 - 2 * (y (4 + k) * (pp (F2 (llo (gL t) + k))) g)
      rw [pp_def, S2c (f := fun p q => cf p q _ * _) fun p c q d => by rw [cf_F2 (lNF L2 a) c d]]
      --> ⊢ … ≤ … - 2 * (y (4 + k) * ((ip (F2 (llo (gL t) + k))) g - S2 M fun p q => FP (llo (gL t) + k) p q * (cf p q) g))
      simp only [VV_add, hδ, mul_sub, S2_sub]
      --> ⊢ 2 * (y (4 + k) * …) - 2 * (y (4 + k) * S2 M fun p q => FP (llo (gL t) + k) p q * Φ p q) - y (4 + k) ^ 2 ≤ ((ip (F2 (llo (gL t) + k))) g - S2 M fun p q => FP (llo (gL t) + k) p q * Φ p q) ^ 2 - (2 * (y (4 + k) * (ip (F2 (llo (gL t) + k))) g) - 2 * (y (4 + k) * S2 M fun p q => FP (llo (gL t) + k) p q * (cf p q) g))
      linarith [sq_nonneg (y (4 + k) - (ip (F2 (llo (gL t) + k)) g - S2 M fun p q => FP (llo (gL t) + k) p q * Φ p q))]
  rw [TB, TB_eq t 1 δ, TB_eq t 0 fun p q => δ q p]; /-> ⊢ … ≤ ZS (gL t) g Φ + (((∑ k ∈ range NL, S2 NL fun i j => δ (lx i) (lx k) * gT t 0 (k4 (lx k)) i j * δ (lx j) (lx k)) + if gx t = 1 then UU fun q => δ q 0 else 0) + ((∑ k ∈ range NL, S2 NL fun i j => δ (lx k) (lx i) * gT t 1 (k4 (lx k)) i j * δ (lx k) (lx j)) + if gx t = 1 then UU (δ 0) else 0)) -/ linarith [leak b0 f g, pp_def f g]
end

section
abbrev T4 := ℕ → ℕ → ℕ → ℕ → ℝ
def S4 (N : ℕ) (f : T4) : ℝ := S2 N fun r s => S2 N fun p q => f r s p q
section
variable {N : ℕ} {f g : T4}
lemma S4c (h : ∀ r < N, ∀ s < N, ∀ p < N, ∀ q < N, f r s p q = g r s p q) : S4 N f = S4 N g := S2c fun r a s b => S2c (h r a s b)
lemma S4e (h : ∀ r s p q, f r s p q = g r s p q) : S4 N f = S4 N g := S4c fun _ _ _ _ _ _ _ _ => h ..
lemma S4l (h : ∀ r s p q, f r s p q ≤ g r s p q) : S4 N f ≤ S4 N g := S2l fun _ _ _ _ => S2l fun _ _ _ _ => h ..
lemma S4n (h : ∀ r s p q, 0 ≤ g r s p q) : 0 ≤ S4 N g := S2n fun _ _ _ _ => S2n fun _ _ _ _ => h ..
lemma S4_add : S4 N (fun r s p q => f r s p q + g r s p q) = S4 N f + S4 N g := by simp only [S4, S2_add]
lemma S4_sub : S4 N (fun r s p q => f r s p q - g r s p q) = S4 N f - S4 N g := by simp only [S4, S2_sub]
lemma S4_mul (c) : S4 N (fun r s p q => c * f r s p q) = c * S4 N f := by simp only [S4, S2_mul]
@[simp] lemma S4_zero : S4 N (fun _ _ _ _ => 0) = 0 := by simp [S4]
lemma S4_sum (n) (f : ℕ → T4) : S4 N (fun r s p q => ∑ i ∈ range n, f i r s p q) = ∑ i ∈ range n, S4 N (f i) := by simp only [S4, S2_sum]
lemma S4_prod (A B : ℕ → ℕ → ℝ) : S2 N A * S2 N B = S4 N fun r s p q => A r s * B p q := by simp only [S4, S2_mul]; simp only [mul_comm _ (S2 N B), S2_mul]
lemma S4_cut {m} (h : m ≤ N) (z : ∀ r s p q, ¬(r < m ∧ s < m ∧ p < m ∧ q < m) → f r s p q = 0) : S4 N f = S4 m f :=
  (S2_cut h fun r s _ => sumz fun p _ => sumz fun q _ => z r s p q (by omega)).trans (S2c fun r _ s _ => S2_cut h fun p q _ => z r s p q (by omega))
lemma S4_01 (f : T4) : S4 N (fun r s p q => f s r p q) = S4 N f := (S2_swap fun r s => S2 N (f r s)).symm
lemma S4_12 (f : T4) : S4 N (fun r s p q => f r p s q) = S4 N f := sumc fun _ _ => sum_comm
lemma S4_23 (f : T4) : S4 N (fun r s p q => f r s q p) = S4 N f := S2c fun _ _ _ _ => sum_comm
lemma S4_02 (f : T4) : S4 N (fun r s p q => f p s r q) = S4 N f := (S4_01 _).trans ((S4_12 _).trans (S4_01 f))
lemma S4_13 (f : T4) : S4 N (fun r s p q => f r q p s) = S4 N f := (S4_12 _).trans ((S4_23 _).trans (S4_12 f))
lemma S4_fl (f : T4) : S4 N (fun r s p q => f s r q p) = S4 N f := (S4_01 _).trans (S4_23 f)
def sy8 (f : T4) : T4 := fun r s p q => f r s p q + f s r q p + (f r q p s + f q r s p) + (f p s r q + f s p q r + (f p q r s + f q p s r))
lemma S4_sy8 (f : T4) : S4 N (sy8 f) = 8 * S4 N f := by
  refine S4_add.trans ?_
  --> ⊢ ((S4 N fun r s p q => f r s p q + f s r q p + (f r q p s + f q r s p)) + S4 N fun r s p q => f p s r q + f s p q r + (f p q r s + f q p s r)) = 8 * S4 N f
  rw [S4_02 fun r s p q => f r s p q + f s r q p + (f r q p s + f q r s p), S4_add, S4_13 fun r s p q => f r s p q + f s r q p, S4_add, S4_fl f]; /-> ⊢ S4 N f + S4 N f + (S4 N f + S4 N f) + (S4 N f + S4 N f + (S4 N f + S4 N f)) = 8 * S4 N f -/ ring
lemma by8 (h : ∀ r s p q, sy8 f r s p q = sy8 g r s p q) : S4 N f = S4 N g := by
  have := S4e (N := N) h; rw [S4_sy8, S4_sy8] at this; /-> this : 8 * S4 N f = 8 * S4 N g -/ linarith
def sy3 (f : T4) : T4 := fun r s p q => f r s p q + f s r p q + f r p s q
lemma by24 (h : ∀ r s p q, sy8 (sy3 f) r s p q = sy8 (sy3 g) r s p q) : S4 N f = S4 N g := by
  have := by8 (N := N) h; unfold sy3 at this; simp only [S4_add] at this
  --> this : ((S4 N f + S4 N fun r s => f s r) + S4 N fun r s p => f r p s) = (S4 N g + S4 N fun r s => g s r) + S4 N fun r s p => g r p s
  rw [S4_01 f, S4_12 f, S4_01 g, S4_12 g] at this; /-> this : S4 N f + S4 N f + S4 N f = S4 N g + S4 N g + S4 N g -/ linarith
end
structure Sy (σ : ℝ) (c : T4) : Prop where
  a : ∀ r s p q, c p s r q = - c r s p q
  b : ∀ r s p q, c r q p s = - c r s p q
  f : ∀ r s p q, c s r q p = σ * c r s p q
section
variable {σ : ℝ} {c d : T4} {N : ℕ}
lemma Sy.all (h : Sy σ c) (r s p q) : c p s r q = - c r s p q ∧ c r q p s = - c r s p q ∧ c p q r s = c r s p q ∧
    c s r q p = σ * c r s p q ∧ c q r s p = -(σ * c r s p q) ∧ c s p q r = -(σ * c r s p q) ∧ c q p s r = σ * c r s p q := by
  simp [h.f r s p q, h.f r q p s, h.f p s r q, h.f p q r s, h.a r s p q, h.a r q p s, h.b r s p q]
lemma Sy.sub (h : Sy σ c) (k : Sy σ d) : Sy σ fun r s p q => c r s p q - d r s p q := by
  constructor <;> intro r s p q <;> simp only [h.all r s p q, k.all r s p q] <;> ring
lemma Sy.add (h : Sy σ c) (k : Sy σ d) : Sy σ fun r s p q => c r s p q + d r s p q := by
  constructor <;> intro r s p q <;> simp only [h.all r s p q, k.all r s p q] <;> ring
lemma Sy.zero : Sy σ fun _ _ _ _ => 0 := by constructor <;> simp
lemma Sy.sum {c : ℕ → T4} (n) (h : ∀ t < n, Sy σ (c t)) : Sy σ fun r s p q => ∑ t ∈ range n, c t r s p q := by
  induction n with
  --> h : ∀ t < 0, Sy σ (c t)  ⊢ Sy σ fun r s p q => ∑ t ∈ range 0, c t r s p q
  | zero => exact Sy.zero
  --> ih : (∀ t < n, Sy σ (c t)) → Sy σ fun r s p q => ∑ t ∈ range n, c t r s p q
  --> h : ∀ t < n + 1, Sy σ (c t)  ⊢ Sy σ fun r s p q => ∑ t ∈ range (n + 1), c t r s p q
  | succ n ih => simp only [sum_range_succ]; /-> ⊢ Sy σ fun r s p q => ∑ t ∈ range n, c t r s p q + c n r s p q -/ exact (ih fun t a => h t (by omega)).add (h n (by omega))
lemma Sy.z1 (h : Sy σ c) (r s q) : c r s r q = 0 := by linarith [h.a r s r q]
lemma Sy.z2 (h : Sy σ c) (r s p) : c r s p s = 0 := by linarith [h.b r s p s]
def A8 (f : T4) : T4 := fun r s p q => (f r s p q - f r q p s - (f p s r q - f p q r s) + (f s r q p - f s p q r) - (f q r s p - f q p s r)) / 8
lemma sy_A8 (f) : Sy 1 (A8 f) := by constructor <;> intros <;> simp only [A8] <;> ring
lemma Sy.dotA (h : Sy 1 c) (f : T4) : S4 N (fun r s p q => A8 f r s p q * c r s p q) = S4 N fun r s p q => f r s p q * c r s p q :=
  by8 fun r s p q => by simp only [sy8, A8, h.all r s p q]; ring
end
def tm (σ x y : ℝ) (A B : ℕ → ℕ → ℝ) : T4 := fun r s p q => x * (A r s * B p q + B r s * A p q) + y * (A r p * B s q + B r p * A s q) + -σ * x * (A r q * B s p + B r q * A s p)
structure Good (σ y : ℝ) (A B : ℕ → ℕ → ℝ) : Prop where
  s : σ = 1 ∧ y = 0 ∨ σ = -1
  a : ∀ p q, A q p = σ * A p q
  b : ∀ p q, B q p = σ * B p q
section
variable {σ τ y y' : ℝ} {A B C D : ℕ → ℕ → ℝ} {c : T4}
lemma ori (h : ∀ p q, A q p = σ * A p q) (r s p q) : A s r = σ * A r s ∧ A p r = σ * A r p ∧ A q r = σ * A r q ∧ A p s = σ * A s p ∧ A q s = σ * A s q ∧ A q p = σ * A p q :=
  ⟨h .., h .., h .., h .., h .., h ..⟩
lemma Good.sy (h : Good σ y A B) (x) : Sy 1 (tm σ x y A B) := by
  constructor <;> intro r s p q <;> simp only [tm, ori h.a r s p q, ori h.b r s p q] <;> rcases h.s with ⟨rfl, rfl⟩ | rfl <;> ring
lemma Good.dot (h : Good σ y A B) (k : Sy 1 c) (x N) : S4 N (fun r s p q => tm σ x y A B r s p q * c r s p q) =
    S4 N fun r s p q => A r s * B p q * (4 * x * c r s p q + 2 * y * c r p s q) := by
  simp only [mul_add (_ * _) (4 * x * _), S4_add]
  --> ⊢ … = (S4 N fun r s p q => A r s * B p q * (4 * x * c r s p q)) + S4 N fun r s p q => A r s * B p q * (2 * y * c r p s q)
  rw [← S4_12 fun r s p q => A r s * B p q * (2 * y * c r p s q), ← S4_add]
  --> ⊢ … = S4 N fun r s p q => A r s * B p q * (4 * x * c r s p q) + A r p * B s q * (2 * y * c r s p q)
  refine by8 fun r s p q => ?_
  --> r s p q : ℕ
  --> ⊢ sy8 (fun r s p q => tm σ x y A B r s p q * c r s p q) r s p q = sy8 (fun r s p q => …) r s p q
  simp only [sy8, k.all r s p q, (h.sy x).all r s p q]
  simp only [tm, ori h.a r s p q, ori h.b r s p q]; rcases h.s with ⟨rfl, rfl⟩ | rfl <;> ring
lemma Good.ip (h : Good σ y A B) (k : Good τ y' C D) (x x' N) : S4 N (fun r s p q => tm σ x y A B r s p q * tm τ x' y' C D r s p q) =
    2 * (x * x' + y * y' + -σ * x * (-τ * x')) * ((S2 N fun p q => A p q * C p q) * (S2 N fun p q => B p q * D p q) + (S2 N fun p q => A p q * D p q) * S2 N fun p q => B p q * C p q)
    + 8 * (-σ * x * y' + y * (-τ * x') - x * x') * S2 N fun p q => (∑ s ∈ range N, A p s * C q s) * ∑ s ∈ range N, B q s * D p s := by
  have : (S2 N fun p q => (∑ s ∈ range N, A p s * C q s) * ∑ s ∈ range N, B q s * D p s) = S4 N fun r s p q => A r p * C s p * (B s q * D r q) := S2c fun _ _ _ _ => sum_mul_sum ..
  rw [this, S4_prod, S4_prod, ← S4_add, ← S4_mul, ← S4_mul, ← S4_add, h.dot (k.sy x')]
  --> ⊢ (S4 N fun r s p q => A r s * B p q * (4 * x * tm τ x' y' C D r s p q + 2 * y * tm τ x' y' C D r p s q)) = S4 N fun r s p q => … * (A r s * C r s * (B p q * D p q) + A r s * D r s * (B p q * C p q)) + … * (A r p * C s p * (B s q * D r q))
  refine by24 fun r s p q => ?_
  --> r s p q : ℕ  ⊢ sy8 (sy3 …) r s p q = sy8 (sy3 …) r s p q
  simp only [sy8, sy3, tm, ori h.a r s p q, ori h.b r s p q, ori k.a r s p q, ori k.b r s p q]
  rcases h.s with ⟨rfl, rfl⟩ | rfl <;> rcases k.s with ⟨rfl, rfl⟩ | rfl <;> ring
end
def vi (r : ℕ) : ℕ := if r < 2 then 0 else 1
def lv (r s p q : ℕ) : ℕ := vi r + vi s + vi p + vi q
lemma lv_all (r s p q) : lv p s r q = lv r s p q ∧ lv r q p s = lv r s p q ∧ lv p q r s = lv r s p q ∧
    lv s r q p = lv r s p q ∧ lv q r s p = lv r s p q ∧ lv s p q r = lv r s p q ∧ lv q p s r = lv r s p q := by unfold lv; /-> ⊢ vi p + vi s + vi r + vi q = vi r + vi s + vi p + vi q ∧ vi r + vi q + vi p + vi s = vi r + vi s + vi p + vi q ∧ vi p + vi q + vi r + vi s = vi r + vi s + vi p + vi q ∧ vi s + vi r + vi q + vi p = vi r + vi s + vi p + vi q ∧ vi q + vi r + vi s + vi p = vi r + vi s + vi p + vi q ∧ vi s + vi p + vi q + vi r = vi r + vi s + vi p + vi q ∧ vi q + vi p + vi s + vi r = vi r + vi s + vi p + vi q -/ omega
lemma vi_cases (r) : r < 2 ∧ vi r = 0 ∨ 2 ≤ r ∧ vi r = 1 := by unfold vi; /-> ⊢ r < 2 ∧ (if r < 2 then 0 else 1) = 0 ∨ 2 ≤ r ∧ (if r < 2 then 0 else 1) = 1 -/ split_ifs <;> omega
lemma lv_lt (r s p q) : lv r s p q < 5 := by have := vi_cases r; have := vi_cases s; have := vi_cases p; have := vi_cases q; unfold lv; /-> this✝² : r < 2 ∧ vi r = 0 ∨ 2 ≤ r ∧ vi r = 1;  this✝¹ : s < 2 ∧ vi s = 0 ∨ 2 ≤ s ∧ vi s = 1;  this✝ : p < 2 ∧ vi p = 0 ∨ 2 ≤ p ∧ vi p = 1;  this : q < 2 ∧ vi q = 0 ∨ 2 ≤ q ∧ vi q = 1  ⊢ vi r + vi s + vi p + vi q < 5 -/ omega
def hw2 (s q : ℕ) : ℝ := if s ≤ q then (if s < q then 2 else 1) else 0
def WW : T4 := fun r s p q => if lv r s p q = 4 then 1 else if vi r = 0 then (12 / (4 - lv r s p q) : ℕ) * hw2 s q / 3 else 0
lemma WW_nn (r s p q) : 0 ≤ WW r s p q := by unfold WW hw2; /-> ⊢ 0 ≤ if lv r s p q = 4 then 1 else if vi r = 0 then (↑(12 / (4 - lv r s p q)) * if s ≤ q then if s < q then 2 else 1 else 0) / 3 else 0 -/ split_ifs <;> positivity
lemma WW_sum (r s p q) : sy8 WW r s p q = 8 := by
  have : ∀ s q, hw2 q s = 2 - hw2 s q := fun s q => by unfold hw2; /-> ⊢ (if q ≤ s then if q < s then 2 else 1 else 0) = 2 - if s ≤ q then if s < q then 2 else 1 else 0 -/ split_ifs <;> first | omega | norm_num
  simp only [sy8, WW, lv_all r s p q, this s q, this r p]
  rcases vi_cases r with ⟨-, a⟩ | ⟨-, a⟩ <;> rcases vi_cases s with ⟨-, b⟩ | ⟨-, b⟩ <;> rcases vi_cases p with ⟨-, c⟩ | ⟨-, c⟩ <;> rcases vi_cases q with ⟨-, d⟩ | ⟨-, d⟩ <;>
    simp [lv, a, b, c, d] <;> ring

open Equiv (swap)
lemma cc_pm {n} (r) (i j : Fin n) (f : Fn (n+1)) : cc r (pm (swap i.succ j.succ) f) = pm (swap i j) (cc r f) := Fn.ext fun y => by
  --> ⊢ ↑((cc r) ((pm (swap i.succ j.succ)) f)) y = ↑((pm (swap i j)) ((cc r) f)) y
  simp only [cc, pm_apply, ctr_apply, ct]; congr; ext u; congr 2; funext k
  --> u : X 1;  k : Fin (n + 1)  ⊢ (jn u y ∘ ⇑(swap i.succ j.succ)) k = jn u (y ∘ ⇑(swap i j)) k
  refine Fin.cases ?_ (fun k => ?_) k
  --> ⊢ (jn u y ∘ ⇑(swap i.succ j.succ)) 0 = jn u (y ∘ ⇑(swap i j)) 0
  · rw [Function.comp_apply, Equiv.swap_apply_of_ne_of_ne (Fin.succ_ne_zero _).symm (Fin.succ_ne_zero _).symm]; /-> ⊢ jn u y 0 = jn u (y ∘ ⇑(swap i j)) 0 -/ rfl
  --> k : Fin n  ⊢ (jn u y ∘ ⇑(swap i.succ j.succ)) k.succ = jn u (y ∘ ⇑(swap i j)) k.succ
  · rw [Function.comp_apply, (Fin.succ_injective n).swap_apply]; /-> ⊢ jn u y ((swap i j) k).succ = jn u (y ∘ ⇑(swap i j)) k.succ -/ rfl
def c4 (Ψ : Fn 4) : T4 := fun r s p q => cf p q (cc s (cc r Ψ))
lemma cc_01 (r s) (Ψ : Fn 4) : cc s (cc r (pm (swap 0 1) Ψ)) = cc r (cc s Ψ) := cc_swap ..
lemma cc_12 (r s p) (Ψ : Fn 4) : cc p (cc s (cc r (pm (swap 1 2) Ψ))) = cc s (cc p (cc r Ψ)) := by rw [← cc_swap s p (cc r Ψ), ← cc_pm]; /-> ⊢ … = (cc p) ((cc s) ((cc r) ((pm (swap (Fin.succ 0) (Fin.succ 1))) Ψ))) -/ rfl
lemma cc_23 (r s) (Ψ : Fn 4) : cc s (cc r (pm (swap 2 3) Ψ)) = sw2 (cc s (cc r Ψ)) := by rw [sw2, ← cc_pm, ← cc_pm]; /-> ⊢ (cc s) ((cc r) ((pm (swap 2 3)) Ψ)) = (cc s) ((cc r) ((pm (swap (Fin.succ 0).succ (Fin.succ 1).succ)) Ψ)) -/ rfl
lemma c4_01 (Ψ r s p q) : c4 (pm (swap 0 1) Ψ) r s p q = c4 Ψ s r p q := by rw [c4, cc_01]; /-> ⊢ (cf p q) ((cc r) ((cc s) Ψ)) = c4 Ψ s r p q -/ rfl
lemma c4_12 (Ψ r s p q) : c4 (pm (swap 1 2) Ψ) r s p q = c4 Ψ r p s q := by rw [c4, ← cf_def, cc_12]; /-> ⊢ (e1 q) ((cc s) ((cc p) ((cc r) Ψ))) = c4 Ψ r p s q -/ rfl
lemma c4_23 (Ψ r s p q) : c4 (pm (swap 2 3) Ψ) r s p q = c4 Ψ r s q p := by rw [c4, cc_23, cf_swap]; /-> ⊢ (cf q p) ((cc s) ((cc r) Ψ)) = c4 Ψ r s q p -/ rfl
lemma c4_add (Ψ φ r s p q) : c4 (Ψ + φ) r s p q = c4 Ψ r s p q + c4 φ r s p q := by simp [c4]
lemma c4_sub (Ψ φ r s p q) : c4 (Ψ - φ) r s p q = c4 Ψ r s p q - c4 φ r s p q := by simp [c4]
lemma c4_neg (Ψ r s p q) : c4 (-Ψ) r s p q = - c4 Ψ r s p q := by simp [c4]
lemma c4_smul (a : ℝ) (Ψ r s p q) : c4 (a • Ψ) r s p q = a * c4 Ψ r s p q := by simp [c4]
def flp : Equiv.Perm (Fin 4) := swap 0 1 * swap 2 3
structure FS (σ : ℝ) (Ψ : Fn 4) : Prop where
  a : pm (swap 0 2) Ψ = -Ψ
  b : pm (swap 1 3) Ψ = -Ψ
  f : pm flp Ψ = σ • Ψ
lemma cc_02 (r s p) (Ψ : Fn 4) : cc p (cc s (cc r (pm (swap 0 2) Ψ))) = cc r (cc s (cc p Ψ)) := by
  rw [show swap (0 : Fin 4) 2 = swap 0 1 * (swap 1 2 * swap 0 1) by decide, ← pm_pm, ← pm_pm, cc_01, cc_12, cc_01]
lemma c4_02 (Ψ r s p q) : c4 (pm (swap 0 2) Ψ) r s p q = c4 Ψ p s r q := by rw [c4, ← cf_def, cc_02]; /-> ⊢ (e1 q) ((cc r) ((cc s) ((cc p) Ψ))) = c4 Ψ p s r q -/ rfl
lemma c4_13 (Ψ r s p q) : c4 (pm (swap 1 3) Ψ) r s p q = c4 Ψ r q p s := by
  rw [show swap (1 : Fin 4) 3 = swap 1 2 * (swap 2 3 * swap 1 2) by decide, ← pm_pm, ← pm_pm, c4_12, c4_23, c4_12]
lemma c4_fl (Ψ r s p q) : c4 (pm flp Ψ) r s p q = c4 Ψ s r q p := by rw [flp, ← pm_pm, c4_01, c4_23]
lemma FS.sy {σ Ψ} (h : FS σ Ψ) : Sy σ (c4 Ψ) :=
  ⟨fun r s p q => by rw [← c4_02, h.a, c4_neg], fun r s p q => by rw [← c4_13, h.b, c4_neg], fun r s p q => by rw [← c4_fl, h.f, c4_smul]⟩
lemma FS.sub {σ Ψ φ} (h : FS σ Ψ) (k : FS σ φ) : FS σ (Ψ - φ) := by constructor <;> simp only [map_sub, h.a, h.b, h.f, k.a, k.b, k.f] <;> module
lemma FS.smul {σ Ψ} (h : FS σ Ψ) (a : ℝ) : FS σ (a • Ψ) := by constructor <;> simp only [map_smul, h.a, h.b, h.f] <;> module
def w23 : Fin 4 → ℝ := Fin.cons 0 (Fin.cons 0 w12)
variable [hb : Fact FactsNb]
lemma up3 (f : Fn 3) : Up (fun N => ∑ s ∈ range N, S2 N fun p q => cf p q (cc s f) ^ 2) (ip f f) := Up.sum (hs_ip f) fun _ => up2 _
lemma up4 (Ψ : Fn 4) : Up (fun N => S4 N fun r s p q => c4 Ψ r s p q ^ 2) (ip Ψ Ψ) := Up.sum (hs_ip Ψ) fun _ => up3 _
lemma lim4 (f g : Fn 4) : Tendsto (fun N => S4 N fun r s p q => c4 f r s p q * c4 g r s p q) atTop (𝓝 (ip f g)) := by
  convert (((up4 (f + g)).2.sub (up4 f).2).sub (up4 g).2).const_mul (1/2) using 2
  --> x✝ : ℕ
  --> ⊢ (S4 x✝ …) = 1 / 2 * (((S4 x✝ fun r s p q => c4 (f + g) r s p q ^ 2) - S4 x✝ fun r s p q => c4 f r s p q ^ 2) - S4 x✝ fun r s p q => c4 g r s p q ^ 2)
  · simp only [← S4_sub, ← S4_mul, c4_add]; /-> ⊢ … = S4 x✝ fun r s p q => 1 / 2 * ((c4 f r s p q + c4 g r s p q) ^ 2 - c4 f r s p q ^ 2 - c4 g r s p q ^ 2) -/ exact S4e fun _ _ _ _ => by ring
  --> ⊢ (ip f) g = 1 / 2 * ((ip (f + g)) (f + g) - (ip f) f - (ip g) g)
  · simp only [map_add, LinearMap.add_apply, ip_comm g f]; ring
lemma up22 (Ψ : Fn 4) : Up (fun N => S2 N fun r s => ip (cc s (cc r Ψ)) (cc s (cc r Ψ))) (ip Ψ Ψ) := Up.sum (hs_ip Ψ) fun _ => Up.sum (hs_ip _) fun _ => Up.const (ip_nn _)
lemma upw (Ψ : Fn 4) : Up (fun N => S2 N fun r s => cv w12 0 (cc s (cc r Ψ)) (cc s (cc r Ψ))) (cv w23 0 Ψ Ψ) :=
  Up.sum (fr_spec.1.cv _ _ Ψ) fun _ => Up.sum (fr_spec.1.cv _ _ _) fun _ => Up.const (cv_nn _ _ _)
end

section
open Numerics hiding RR ZZ
def Am (h k t e p q : ℕ) : ℝ := if p < M ∧ q < M then TM h k t e p q else 0
def TG (k : ℕ) (A : ℕ → ℕ → ℕ → ℕ → ℝ) : T4 := fun r s p q => ∑ t ∈ range (nt k), tm (ts k t) (txj 0 k t) (txj 1 k t) (A t 0) (A t 1) r s p q
def TT (h k : ℕ) : T4 := TG k (Am h k)
lemma txj2 (k t) : txj 2 k t = -ts k t * txj 0 k t := rfl
lemma ts_cases (k t) : ts k t = 1 ∧ txj 1 k t = 0 ∨ ts k t = -1 := by
  have : ts k t = 1 ∨ ts k t = -1 := by unfold ts ps; /-> ⊢ (if k < 3 then if Ps t = 0 then 1 else -1 else if k = 3 ∨ vy t = 0 then 1 else -1) = 1 ∨ (if k < 3 then if Ps t = 0 then 1 else -1 else if k = 3 ∨ vy t = 0 then 1 else -1) = -1 -/ split_ifs <;> simp
  exact this.imp_left fun h => ⟨h, by simp [txj, xj, h]⟩
lemma TT_out (h k r s p q) (z : ¬(r < M ∧ s < M ∧ p < M ∧ q < M)) : TT h k r s p q = 0 := sumz fun t _ => by
  --> ⊢ tm (ts k t) (txj 0 k t) (txj 1 k t) (Am h k t 0) (Am h k t 1) r s p q = 0
  obtain a | a | a | a : ¬r < M ∨ ¬s < M ∨ ¬p < M ∨ ¬q < M := by omega
  all_goals simp [tm, Am, a]
def mid (y : ℕ) (c : T4) : T4 := if y = 0 then c else fun r s p q => c r p s q
lemma Bq_lin (a b : ℝ) (x y : ℕ → ℝ) (q) : Bq (fun q => a * x q + y q) q = a * Bq x q + Bq y q := by
  simp only [Bq, sum2, mul_add (uu _ _) (a * _), sum_add_distrib, mul_left_comm _ a, ← mul_sum]; /-> ⊢ be q * (a * x q + y q) + (a * (uu 0 q * ∑ i ∈ range M, uu 0 i * x i + uu 1 q * ∑ i ∈ range M, uu 1 i * x i) + (uu 0 q * ∑ x ∈ range M, uu 0 x * y x + uu 1 q * ∑ x ∈ range M, uu 1 x * y x)) = a * (be q * x q + (uu 0 q * ∑ p ∈ range M, uu 0 p * x p + uu 1 q * ∑ p ∈ range M, uu 1 p * x p)) + (be q * y q + (uu 0 q * ∑ x ∈ range M, uu 0 x * y x + uu 1 q * ∑ x ∈ range M, uu 1 x * y x)) -/ ring
lemma Bq_sum (n) (x : ℕ → ℕ → ℝ) (q) : Bq (fun q => ∑ t ∈ range n, x t q) q = ∑ t ∈ range n, Bq (x t) q := by
  induction n with
  --> ⊢ Bq (fun q => ∑ t ∈ range 0, x t q) q = ∑ t ∈ range 0, Bq (x t) q
  | zero => simp [Bq]
  --> ih : Bq (fun q => ∑ t ∈ range n, x t q) q = ∑ t ∈ range n, Bq (x t) q
  --> ⊢ Bq (fun q => ∑ t ∈ range (n + 1), x t q) q = ∑ t ∈ range (n + 1), Bq (x t) q
  | succ n ih => simpa [sum_range_succ, ih] using Bq_lin 1 1 (fun q => ∑ t ∈ range n, x t q) (x n) q

variable [hb : Fact FactsNb] [hc : Fact FactsNc] [hd : Fact FactsNd] [he : Fact FactsNe]
lemma FP_sym {k} (p q) : FP k q p = sg (jb k) * FP k p q := by unfold FP; /-> ⊢ FH k q p + sg (jb k) * FH k p q = sg (jb k) * (FH k p q + sg (jb k) * FH k q p) -/ rcases sg_cases (jb k) with h | h <;> rw [h] <;> ring
variable {h : ℕ} (hh : h < 2)
include hh
lemma TM_z {k t e p q} (hk : k < 5) (ht : t < nt k) (e2 : e < 2) (hp : p < M) (hq : q < M) (z : okt 0 p q = 0) : TM h k t e p q = 0 :=
  (he.1.2.1 p hp h hh k hk t ht e e2 q hq).resolve_left (not_not.2 z)
lemma TT_in {k r s p q} (hk : k < 5) (a : r < M) (b : s < M) (c : p < M) (d : q < M) : TT h k r s p q = ten h k r s p q := by
  have : ∀ j {r s p q}, r < M → s < M → p < M → q < M → tn h k j r s p q = ∑ t ∈ range (nt k), txj j k t * (TM h k t 0 r s * TM h k t 1 p q + TM h k t 1 r s * TM h k t 0 p q) := fun j r s p q a b c d => by
    --> a✝ : r✝ < M;  b✝ : s✝ < M;  c✝ : p✝ < M;  d✝ : q✝ < M;  j : ℕ
    --> ⊢ tn h k j r s p q = ∑ t ∈ range (nt k), txj j k t * (TM h k t 0 r s * TM h k t 1 p q + TM h k t 1 r s * TM h k t 0 p q)
    rw [tn]; split_ifs with z
    --> z : okt 0 r s = 0 ∨ okt 0 p q = 0
    --> ⊢ 0 = ∑ t ∈ range (nt k), txj j k t * (TM h k t 0 r s * TM h k t 1 p q + TM h k t 1 r s * TM h k t 0 p q)
    · refine (sumz fun t ht => ?_).symm
      --> t : ℕ;  ht : t < nt k
      --> ⊢ txj j k t * (TM h k t 0 r s * TM h k t 1 p q + TM h k t 1 r s * TM h k t 0 p q) = 0
      rcases z with z | z
      --> z : okt 0 r s = 0
      · simp [TM_z hh hk ht _ a b z]
      --> z : okt 0 p q = 0
      · simp [TM_z hh hk ht _ c d z]
    --> z : ¬(okt 0 r s = 0 ∨ okt 0 p q = 0)
    --> ⊢ … = ∑ t ∈ range (nt k), txj j k t * (TM h k t 0 r s * TM h k t 1 p q + TM h k t 1 r s * TM h k t 0 p q)
    · rfl
  simp only [ten, this, a, b, c, d, TT, TG, tm, Am, and_self, if_true, sum_add_distrib, txj2]
lemma Th_eq {y L k r s} (hy : y < 2) (hr : r < M) (hs : s < M) : (S2 M fun p q => FP (llo L + k) p q * mid y (TT h 0) r s p q) = Th h y L k r s ∨ 2 ≤ L := by
  rcases le_or_gt 2 L with hL | hL
  --> hL : 2 ≤ L
  · exact .inr hL
  --> hL : L < 2
  left
  --> ⊢ (S2 M fun p q => FP (llo L + k) p q * mid y (TT h 0) r s p q) = Th h y L k r s
  have z : ∀ t < NT, ∀ e < 2, ∀ p < M, ∀ q < M, okt 0 p q = 0 → Pd h t e p q = 0 := fun t ht e e2 p hp q hq z => by
    --> t : ℕ;  ht : t < NT;  e : ℕ;  e2 : e < 2;  p : ℕ;  hp : p < M;  q : ℕ;  hq : q < M;  z : okt 0 p q = 0
    --> ⊢ Pd h t e p q = 0
    simpa [TM] using TM_z hh (k := 0) (by omega) ht e2 hp hq z
  have fb : ∀ t < NT, ∀ e < 2, FB h (llo L + k) t e = S2 M fun p q => Pd h t e p q * FP (llo L + k) p q := fun t ht e e2 => win2 (by omega) _ _ (z t ht e e2)
  have af : ∀ t < NT, ∀ e < 2, ∑ q ∈ range (wn 0 s), Pd h t (1 - e) s (wl 0 s + q) * (if L = 0 then AF0 h k t e r (wl 0 s + q) else AF1 h k t e r (wl 0 s + q)) =
      S2 M fun p q => Pd h t (1 - e) s p * (Pd h t e r q * FP (llo L + k) p q) := fun t ht e e2 => by
    --> t : ℕ;  ht : t < NT;  e : ℕ;  e2 : e < 2
    --> ⊢ (∑ q ∈ range (wn 0 s), Pd h t (1 - e) s (wl 0 s + q) * if L = 0 then AF0 h k t e r (wl 0 s + q) else AF1 h k t e r (wl 0 s + q)) = S2 M fun p q => Pd h t (1 - e) s p * (Pd h t e r q * FP (llo L + k) p q)
    rw [win (by omega) hs (fun q => Pd h t (1 - e) s q * if L = 0 then AF0 h k t e r q else AF1 h k t e r q) fun q hq o => by rw [z t ht _ (by omega) s hs q hq o, zero_mul]]
    --> ⊢ (∑ q ∈ range M, Pd h t (1 - e) s q * if L = 0 then AF0 h k t e r q else AF1 h k t e r q) = …
    refine sumc fun p _ => ?_
    --> p : ℕ;  x✝ : p < M
    --> ⊢ (Pd h t (1 - e) s p * if L = 0 then AF0 h k t e r p else AF1 h k t e r p) = ∑ q ∈ range M, (fun p q => …) p q
    rw [← mul_sum, ← win (c := 0) (by omega) hr _ fun q hq o => by rw [z t ht e e2 r hr q hq o, zero_mul]]
    --> ⊢ … = Pd h t (1 - e) s p * ∑ q ∈ range (wn 0 r), Pd h t e r (wl 0 r + q) * FP (llo L + k) p (wl 0 r + q)
    interval_cases L <;> rfl
  have sw : ∀ A B : ℕ → ℝ, (S2 M fun p q => B q * (A p * FP (llo L + k) p q)) = sg (jb (llo L + k)) * S2 M fun p q => B p * (A q * FP (llo L + k) p q) := fun A B => by
    --> A B : ℕ → ℝ
    --> ⊢ (S2 M fun p q => B q * (A p * FP (llo L + k) p q)) = sg (jb (llo L + k)) * S2 M fun p q => B p * (A q * FP (llo L + k) p q)
    rw [S2_swap, ← S2_mul]; /-> ⊢ (S2 M fun p q => B p * (A q * FP (llo L + k) q p)) = S2 M fun p q => sg (jb (llo L + k)) * (B p * (A q * FP (llo L + k) p q)) -/ exact S2c fun p _ q _ => by rw [FP_sym p q]; /-> p : ℕ;  x✝¹ : p < M;  q : ℕ;  x✝ : q < M  ⊢ B p * (A q * (sg (jb (llo L + k)) * FP (llo L + k) p q)) = … -/ ring
  rw [Th, S2c (g := fun p q => ∑ t ∈ range NT, ∑ e ∈ range 2, (xj y (ps t) (Px t 0) (Px t 1) * Pd h t e r s * (Pd h t (1 - e) p q * FP (llo L + k) p q)
    + (xj (1 - y) (ps t) (Px t 0) (Px t 1) * (Pd h t (1 - e) s q * (Pd h t e r p * FP (llo L + k) p q)) - (if y = 0 then ps t else 1) * Px t 0 * (Pd h t (1 - e) s p * (Pd h t e r q * FP (llo L + k) p q)))))]
  · rw [S2_sum]; refine sumc fun t ht => ?_
    --> t : ℕ;  ht : t < NT  ⊢ (long)
    rw [S2_sum]; refine sumc fun e e2 => ?_
    --> e : ℕ;  e2 : e < 2  ⊢ (long)
    rw [S2_add, S2_sub, S2_mul, S2_mul, S2_mul, sw, af t ht e e2, fb t ht _ (by omega)]; ring
  --> ⊢ ∀ p < M, ∀ q < M, … = ∑ t ∈ range NT, ∑ e ∈ range 2, (xj y (ps t) (Px t 0) (Px t 1) * Pd h t e r s * (Pd h t (1 - e) p q * FP (llo L + k) p q) + (xj (1 - y) (ps t) (Px t 0) (Px t 1) * (Pd h t (1 - e) s q * (Pd h t e r p * FP (llo L + k) p q)) - (if y = 0 then ps t else 1) * Px t 0 * (Pd h t (1 - e) s p * (Pd h t e r q * FP (llo L + k) p q))))
  · intro p hp q hq
    --> p : ℕ;  hp : p < M;  q : ℕ;  hq : q < M
    interval_cases y <;> simp only [mid, if_true, one_ne_zero, if_false, TT, TG, mul_sum] <;> refine sumc fun t ht => ?_
    --> hy : 0 < 2;  t : ℕ;  ht : t < nt 0
    --> ⊢ FP (llo L + k) p q * tm (ts 0 t) (txj 0 0 t) (txj 1 0 t) (Am h 0 t 0) (Am h 0 t 1) r s p q = ∑ x ∈ range 2, (xj 0 (ps t) (Px t 0) (Px t 1) * Pd h t x r s * (Pd h t (1 - x) p q * FP (llo L + k) p q) + (xj (1 - 0) (ps t) (Px t 0) (Px t 1) * (Pd h t (1 - x) s q * (Pd h t x r p * FP (llo L + k) p q)) - ps t * Px t 0 * (Pd h t (1 - x) s p * (Pd h t x r q * FP (llo L + k) p q))))
    all_goals simp [sum2, tm, Am, hr, hs, hp, hq, TM, txj, xj, ts, tx, he.1.1 t ht h hh _ _ s hs p hp]; unfold ps; split_ifs <;> ring
lemma Th_eq' {y L} (hy : y < 2) (hL : L < 2) (k) {r s} (hr : r < M) (hs : s < M) : (S2 M fun p q => FP (llo L + k) p q * mid y (TT h 0) r s p q) = Th h y L k r s :=
  (Th_eq hh hy hr hs).resolve_right hL.not_ge
omit hh in lemma good_of {k t} (s : ∀ e < 2, ∀ p < M, ∀ q < M, TM h k t e q p = ts k t * TM h k t e p q) : Good (ts k t) (txj 1 k t) (Am h k t 0) (Am h k t 1) := by
  refine ⟨ts_cases k t, ?_, ?_⟩ <;> intro p q <;> simp only [Am, and_comm (a := q < M)] <;> split_ifs with a <;> first | exact s _ (by omega) p a.1 q a.2 | simp
lemma good0 {k t} (hk : k < 3) (ht : t < NT) : Good (ts k t) (txj 1 k t) (Am h k t 0) (Am h k t 1) := good_of fun e e2 p hp q hq => by
  --> ⊢ TM h k t e q p = ts k t * TM h k t e p q
  simp only [TM, ts, hk, if_true, PB, he.1.1 t ht h hh e e2 p hp q hq]; unfold ps; /-> ⊢ (if k = e + 1 then PB1 h t e q p + (if Ps t = 0 then 1 else -1) * PB1 h t e p q + e0 / 2 * ((if Ps t = 0 then 1 else -1) * Pd h t e p q) else (if Ps t = 0 then 1 else -1) * Pd h t e p q) = (if Ps t = 0 then 1 else -1) * if k = e + 1 then PB1 h t e p q + (if Ps t = 0 then 1 else -1) * PB1 h t e q p + e0 / 2 * Pd h t e p q else Pd h t e p q -/ split_ifs <;> ring
lemma good {k t} (hk : k < 5) (ht : t < nt k) : Good (ts k t) (txj 1 k t) (Am h k t 0) (Am h k t 1) := by
  obtain a | rfl | rfl : k < 3 ∨ k = 3 ∨ k = 4 := by omega
  · exact good0 hh a (by simpa [nt, a] using ht)
  --> ⊢ Good (ts 3 t) (txj 1 3 t) (Am h 3 t 0) (Am h 3 t 1)
  · refine good_of fun e _ p hp q hq => ?_
    --> e : ℕ;  x✝ : e < 2;  p : ℕ;  hp : p < M;  q : ℕ;  hq : q < M
    --> ⊢ TM h 3 t e q p = ts 3 t * TM h 3 t e p q
    have f : ∀ p q, FP (llo 0 + t) q p = FP (llo 0 + t) p q := fun p q => by rw [FP_sym, (he.1.2.2.2.1.2 t ht).1, one_mul]
    have : Th h 0 0 t q p = Th h 0 0 t p q := by
      rw [← Th_eq' hh two_pos two_pos _ hp hq, ← Th_eq' hh two_pos two_pos _ hq hp, S2_swap]
      --> ⊢ (S2 M fun p_1 q_1 => FP (llo 0 + t) q_1 p_1 * mid 0 (TT h 0) q p q_1 p_1) = S2 M fun p_1 q_1 => FP (llo 0 + t) p_1 q_1 * mid 0 (TT h 0) p q p_1 q_1
      exact S2c fun r _ s _ => congrArg₂ _ (f ..) (((Sy.sum _ fun t ht => (good0 hh (k := 0) (by omega) ht).sy _).f p q r s).trans (one_mul _))
    simp [TM, ts, Th0, this, f p q, or_comm]
  --> ⊢ Good (ts 4 t) (txj 1 4 t) (Am h 4 t 0) (Am h 4 t 1)
  · exact good_of fun e e2 p _ q _ => by rw [← (he.1.2.2.2.1.1 h hh t ht e e2).2.2.2]; /-> e : ℕ;  e2 : e < 2;  p : ℕ;  x✝¹ : p < M;  q : ℕ;  x✝ : q < M  ⊢ TM h 4 t e q p = sg (jb (vj h t e)) * TM h 4 t e p q -/ exact FP_sym p q
lemma sy_TT {k} (hk : k < 5) : Sy 1 (TT h k) := Sy.sum _ fun t ht => (good hh hk ht).sy _

lemma one_src {c} (k : Sy 1 c) : S4 M (fun r s p q => (e0 * TT h 0 r s p q + 4 * Bq (TT h 0 r s p) q) * c r s p q) = S4 M fun r s p q => (TT h 1 r s p q + TT h 2 r s p q) * c r s p q := by
  unfold TT TG
  simp only [Bq_sum, show nt 1 = nt 0 from rfl, show nt 2 = nt 0 from rfl, mul_sum, ← sum_add_distrib, sum_mul, S4_sum]
  --> ⊢ (∑ i ∈ range (nt 0), S4 M fun r s p q => (e0 * tm (ts 0 i) (txj 0 0 i) (txj 1 0 i) (Am h 0 i 0) (Am h 0 i 1) r s p q + 4 * Bq (tm (ts 0 i) (txj 0 0 i) (txj 1 0 i) (Am h 0 i 0) (Am h 0 i 1) r s p) q) * c r s p q) = ∑ i ∈ range (nt 0), S4 M fun r s p q => (tm (ts 1 i) (txj 0 1 i) (txj 1 1 i) (Am h 1 i 0) (Am h 1 i 1) r s p q + tm (ts 2 i) (txj 0 2 i) (txj 1 2 i) (Am h 2 i 0) (Am h 2 i 1) r s p q) * c r s p q
  refine sumc fun t ht => ?_
  --> t : ℕ;  ht : t < nt 0
  --> ⊢ (S4 M fun r s p q => (e0 * tm (ts 0 t) (txj 0 0 t) (txj 1 0 t) (Am h 0 t 0) (Am h 0 t 1) r s p q + 4 * Bq (tm (ts 0 t) (txj 0 0 t) (txj 1 0 t) (Am h 0 t 0) (Am h 0 t 1) r s p) q) * c r s p q) = S4 M fun r s p q => (tm (ts 1 t) (txj 0 1 t) (txj 1 1 t) (Am h 1 t 0) (Am h 1 t 1) r s p q + tm (ts 2 t) (txj 0 2 t) (txj 1 2 t) (Am h 2 t 0) (Am h 2 t 1) r s p q) * c r s p q
  have G := good hh (k := 0) (by omega) ht
  --> G : Good (ts 0 t) (txj 1 0 t) (Am h 0 t 0) (Am h 0 t 1)
  have B : ∀ e, ∀ p < M, ∀ q < M, PB1 h t e p q = Bq (Am h 0 t e p) q := fun e p hp q hq => by
    --> e p : ℕ;  hp : p < M;  q : ℕ;  hq : q < M  ⊢ PB1 h t e p q = Bq (Am h 0 t e p) q
    have : ∀ q < M, Am h 0 t e p q = Pd h t e p q := fun q hq => by simp [Am, hp, hq, TM]
    rw [PB1, Bq, this q hq]; /-> ⊢ be q * Pd h t e p q + ∑ i ∈ range 2, uu i q * Pu h t e i p = be q * Pd h t e p q + ∑ i ∈ range 2, uu i q * ∑ p_1 ∈ range M, uu i p_1 * Am h 0 t e p p_1 -/ exact congrArg _ (sumc fun i _ => congrArg _ (sumc fun q hq => by rw [this q hq]))
  have E : ∀ (σ x y) (A B : ℕ → ℕ → ℝ) (hA : ∀ p q, A q p = σ * A p q) (hB : ∀ p q, B q p = σ * B p q) (hs : σ = 1 ∧ y = 0 ∨ σ = -1),
      S4 M (fun r s p q => (e0 * tm σ x y A B r s p q + 4 * Bq (tm σ x y A B r s p) q) * c r s p q) = S4 M fun r s p q =>
      (tm σ x y (fun p q => Bq (A p) q + σ * Bq (A q) p + e0 / 2 * A p q) B r s p q + tm σ x y A (fun p q => Bq (B p) q + σ * Bq (B q) p + e0 / 2 * B p q) r s p q) * c r s p q := fun σ x y A B hA hB hs => by
    --> σ x y : ℝ;  A B : ℕ → ℕ → ℝ;  hA : ∀ (p q : ℕ), A q p = σ * A p q
    --> hB : ∀ (p q : ℕ), B q p = σ * B p q;  hs : σ = 1 ∧ y = 0 ∨ σ = -1
    --> ⊢ (S4 M fun r s p q => (e0 * tm σ x y A B r s p q + 4 * Bq (tm σ x y A B r s p) q) * c r s p q) = S4 M fun r s p q => (tm σ x y (fun p q => Bq (A p) q + σ * Bq (A q) p + e0 / 2 * A p q) B r s p q + tm σ x y A (fun p q => Bq (B p) q + σ * Bq (B q) p + e0 / 2 * B p q) r s p q) * c r s p q
    have : ∀ r s p q, Bq (tm σ x y A B r s p) q = x * A r s * Bq (B p) q + (x * B r s * Bq (A p) q + (y * A r p * Bq (B s) q + (y * B r p * Bq (A s) q + (-σ * x * B s p * Bq (A r) q + (-σ * x * A s p * Bq (B r) q + Bq (fun _ => 0) q))))) := fun r s p q => by
      --> r s p q : ℕ
      --> ⊢ Bq (tm σ x y A B r s p) q = x * A r s * Bq (B p) q + (x * B r s * Bq (A p) q + (y * A r p * Bq (B s) q + (y * B r p * Bq (A s) q + (-σ * x * B s p * Bq (A r) q + (-σ * x * A s p * Bq (B r) q + Bq (fun x => 0) q)))))
      simp only [← Bq_lin _ 0]; congr 1; ext q; rw [tm]; /-> ⊢ x * (A r s * B p q + B r s * A p q) + y * (A r p * B s q + B r p * A s q) + -σ * x * (A r q * B s p + B r q * A s p) = x * A r s * B p q + (x * B r s * A p q + (y * A r p * B s q + (y * B r p * A s q + (-σ * x * B s p * A r q + (-σ * x * A s p * B r q + 0))))) -/ ring
    --> this : ∀ (r s p q : ℕ), Bq (tm σ x y A B r s p) q = x * A r s * Bq (B p) q + (x * B r s * Bq (A p) q + (y * A r p * Bq (B s) q + (y * B r p * Bq (A s) q + (-σ * x * B s p * Bq (A r) q + (-σ * x * A s p * Bq (B r) q + Bq (fun x => 0) q)))))
    have z : ∀ q, Bq (fun _ => 0) q = 0 := by simp [Bq]
    --> z : ∀ (q : ℕ), Bq (fun x => 0) q = 0
    refine by8 fun r s p q => ?_
    --> r s p q : ℕ  ⊢ sy8 (fun r s p q => …) r s p q = sy8 (fun r s p q => …) r s p q
    simp only [sy8, this, z, k.all r s p q]; simp only [tm, ori hA r s p q, ori hB r s p q]
    rcases hs with ⟨rfl, rfl⟩ | rfl <;> ring
  refine (E _ _ _ _ _ G.a G.b G.s).trans (S4c fun r a s b p c d e => congrArg (· * _) ?_)
  --> k : Sy 1 c✝
  --> E : ∀ (σ x y : ℝ) (A B : ℕ → ℕ → ℝ), (∀ (p q : ℕ), A q p = σ * A p q) → (∀ (p q : ℕ), B q p = σ * B p q) → σ = 1 ∧ y = 0 ∨ σ = -1 → (S4 M fun r s p q => … * c✝ r s p q) = S4 M fun r s p q => … * c✝ r s p q
  --> r : ℕ;  a : r < M;  s : ℕ;  b : s < M;  p : ℕ;  c : p < M;  d : ℕ;  e : d < M  ⊢ (long)
  simp only [tm, ← B, a, b, c, e]
  simp [Am, a, b, c, e, TM, PB, txj, ts, tx]
lemma dense_src {c} (k : Sy 1 c) : S4 M (fun r s p q => TT h 3 r s p q * c r s p q) = S4 M fun r s p q => (4 * ∑ t ∈ range (lln 0), Th0 h t r s * FP (llo 0 + t) p q) * c r s p q := by
  simp only [TT, TG, mul_sum, sum_mul, S4_sum]
  --> ⊢ (∑ i ∈ range (nt 3), S4 M fun r s p q => tm (ts 3 i) (txj 0 3 i) (txj 1 3 i) (Am h 3 i 0) (Am h 3 i 1) r s p q * c r s p q) = ∑ i ∈ range (lln 0), S4 M fun r s p q => 4 * (Th0 h i r s * FP (llo 0 + i) p q) * c r s p q
  refine sumc fun t ht => ((good hh (k := 3) (by omega) ht).dot k _ _).trans (S4c fun r a s b p c d e => ?_)
  --> k : Sy 1 c✝;  t : ℕ;  ht : t < nt 3;  r : ℕ;  a : r < M;  s : ℕ;  b : s < M;  p : ℕ;  c : p < M
  --> d : ℕ;  e : d < M
  --> ⊢ Am h 3 t 0 r s * Am h 3 t 1 p d * (4 * txj 0 3 t * c✝ r s p d + 2 * txj 1 3 t * c✝ r p s d) = 4 * (Th0 h t r s * FP (llo 0 + t) p d) * c✝ r s p d
  simp [Am, a, b, c, e, TM, txj, ts, tx, xj]; /-> ⊢ Th0 h t r s * FP (llo 0 + t) p d * (4 * c✝ r s p d) = 4 * (Th0 h t r s * FP (llo 0 + t) p d) * c✝ r s p d -/ ring

def Aq (h k t e p q : ℕ) : ℝ := if p < 2 ∨ q < 2 then 0 else Am h k t e p q
omit hh in lemma TG_Aq (k r s p q) : TG k (Aq h k) r s p q = if lv r s p q = 4 then TT h k r s p q else 0 := by
  have := vi_cases r; have := vi_cases s; have := vi_cases p; have := vi_cases q
  --> this✝² : r < 2 ∧ vi r = 0 ∨ 2 ≤ r ∧ vi r = 1;  this✝¹ : s < 2 ∧ vi s = 0 ∨ 2 ≤ s ∧ vi s = 1
  --> this✝ : p < 2 ∧ vi p = 0 ∨ 2 ≤ p ∧ vi p = 1;  this : q < 2 ∧ vi q = 0 ∨ 2 ≤ q ∧ vi q = 1
  split_ifs with e <;> unfold lv at e
  --> e : vi r + vi s + vi p + vi q = 4  ⊢ TG k (Aq h k) r s p q = TT h k r s p q
  · obtain ⟨a, b, c, d⟩ : ¬r < 2 ∧ ¬s < 2 ∧ ¬p < 2 ∧ ¬q < 2 := by omega
    simp only [TT, TG, tm, Aq, a, b, c, d, or_self, if_false]
  --> e : ¬vi r + vi s + vi p + vi q = 4  ⊢ TG k (Aq h k) r s p q = 0
  · obtain a | a | a | a : r < 2 ∨ s < 2 ∨ p < 2 ∨ q < 2 := by omega
    all_goals exact sumz fun t _ => by simp only [tm, Aq, a, true_or, or_true, if_true]; ring
lemma qg_eq {k l} (hk : k < 5) (hl : l < 5) : S4 M (fun r s p q => TG k (Aq h k) r s p q * TG l (Aq h l) r s p q) = qg h k l := by
  wlog o : l ≤ k generalizing k l
  --> this : ∀ {k l : ℕ}, k < 5 → l < 5 → l ≤ k → (S4 M fun r s p q => TG k (Aq h k) r s p q * TG l (Aq h l) r s p q) = qg h k l
  --> o : ¬l ≤ k
  · simpa only [qg, max_comm, min_comm, mul_comm] using this hl hk (by omega)
  --> o : l ≤ k
  have G : ∀ k < 5, ∀ t < nt k, Good (ts k t) (txj 1 k t) (Aq h k t 0) (Aq h k t 1) := fun k hk t ht => by
    --> hk✝ : k✝ < 5;  o : l ≤ k✝;  t : ℕ;  ht : t < nt k
    --> ⊢ Good (ts k t) (txj 1 k t) (Aq h k t 0) (Aq h k t 1)
    have g := good hh hk ht
    --> g : Good (ts k t) (txj 1 k t) (Am h k t 0) (Am h k t 1)
    refine ⟨g.s, fun p q => ?_, fun p q => ?_⟩ <;> simp only [Aq, or_comm (a := q < 2), g.a p q, g.b p q, mul_ite, mul_zero]
  have Q : ∀ k t e, ∀ p < M, ∀ q < M, Aq h k t e p q = TQ h k t e p q := fun k t e p hp q hq => by rw [Aq, Am, if_pos (And.intro hp hq)]; /-> hk : k✝ < 5;  o : l ≤ k✝;  t e p : ℕ;  hp : p < M;  q : ℕ;  hq : q < M  ⊢ (if p < 2 ∨ q < 2 then 0 else TM h k t e p q) = TQ h k t e p q -/ rfl
  simp only [qg, max_eq_left o, min_eq_right o, TG, sum_mul_sum, S4_sum]
  --> ⊢ (∑ x ∈ range (nt k), ∑ i ∈ range (nt l), S4 M fun r s p q => tm (ts k x) (txj 0 k x) (txj 1 k x) (Aq h k x 0) (Aq h k x 1) r s p q * tm (ts l i) (txj 0 l i) (txj 1 l i) (Aq h l i 0) (Aq h l i 1) r s p q) = ∑ x ∈ range (nt k), ∑ x_1 ∈ range (nt l), qt x x_1 h k l
  refine sumc fun t ht => sumc fun u hu => ?_
  --> t : ℕ;  ht : t < nt k;  u : ℕ;  hu : u < nt l
  --> ⊢ (S4 M fun r s p q => tm (ts k t) (txj 0 k t) (txj 1 k t) (Aq h k t 0) (Aq h k t 1) r s p q * tm (ts l u) (txj 0 l u) (txj 1 l u) (Aq h l u 0) (Aq h l u 1) r s p q) = qt t u h k l
  have z : ∀ e < 2, ∀ p < M, ∀ q < M, okt 0 p q = 0 → TQ h k t e p q = 0 := fun e e2 p hp q hq z => by rw [TQ, TM_z hh hk ht e2 hp hq z, ite_self]
  rw [qt]; split_ifs with n
  --> n : l ≤ k ∧ qz h k t ≠ 0 ∧ qz h l u ≠ 0
  --> ⊢ … = (2 * ∑ j ∈ range 3, txj j k t * txj j l u) * (qd h k t 0 l u 0 * qd h k t 1 l u 1 + qd h k t 0 l u 1 * qd h k t 1 l u 0) + 8 * (txj 2 k t * txj 1 l u + txj 1 k t * txj 2 l u - txj 0 k t * txj 0 l u) * ∑ p ∈ range M, ∑ q ∈ range (wn 0 p), qp h k t 0 l u p (wl 0 p + q) * qp h k t 1 l u (wl 0 p + q) p
  · have d : ∀ e < 2, ∀ f, (S2 M fun p q => Aq h k t e p q * Aq h l u f p q) = qd h k t e l u f := fun e e2 f => by
      --> e : ℕ;  e2 : e < 2;  f : ℕ  ⊢ (S2 M fun p q => Aq h k t e p q * Aq h l u f p q) = qd h k t e l u f
      rw [qd, win2 (by omega) (TQ h k t e) (TQ h l u f) (z e e2)]; /-> ⊢ (S2 M fun p q => Aq h k t e p q * Aq h l u f p q) = S2 M fun p q => TQ h k t e p q * TQ h l u f p q -/ exact S2c fun p a q b => by simp only [Q, a, b]
    have P : ∀ e < 2, ∀ p < M, ∀ q < M, ∑ s ∈ range M, Aq h k t e p s * Aq h l u e q s = qp h k t e l u p q := fun e e2 p a q b => by
      --> e : ℕ;  e2 : e < 2;  p : ℕ;  a : p < M;  q : ℕ;  b : q < M
      --> ⊢ ∑ s ∈ range M, Aq h k t e p s * Aq h l u e q s = qp h k t e l u p q
      rw [qp, win (by omega) a (fun s => TQ h k t e p s * TQ h l u e q s) fun s c o => by rw [z e e2 p a s c o, zero_mul]]; /-> ⊢ ∑ s ∈ range M, Aq h k t e p s * Aq h l u e q s = ∑ q_1 ∈ range M, TQ h k t e p q_1 * TQ h l u e q q_1 -/ exact sumc fun s c => by simp only [Q, a, b, c]
    rw [(G k hk t ht).ip (G l hl u hu), d 0 two_pos, d 0 two_pos, d 1 one_lt_two, d 1 one_lt_two, sum_range_succ, sum2,
      win2 (by omega) (qp h k t 0 l u) (fun p q => qp h k t 1 l u q p), S2c fun p a q b => by rw [P 0 two_pos p a q b, P 1 one_lt_two q b p a]]
    · rfl
    --> ⊢ ∀ p < M, ∀ q < M, okt 0 p q = 0 → qp h k t 0 l u p q = 0
    intro p a q b o
    --> p : ℕ;  a : p < M;  q : ℕ;  b : q < M;  o : okt 0 p q = 0
    rw [← P 0 two_pos p a q b]
    --> ⊢ ∑ s ∈ range M, Aq h k t 0 p s * Aq h l u 0 q s = 0
    refine sumz fun s c => mul_eq_zero.2 (((he.1.2.2.1 p a q b s c).resolve_left (not_not.2 o)).imp (fun o => ?_) fun o => ?_)
    --> s : ℕ;  c : s < M;  o : okt 0 p s = 0  ⊢ Aq h k t 0 p s = 0
    · rw [Q _ _ _ p a s c, z 0 two_pos p a s c o]
    --> s : ℕ;  c : s < M;  o : okt 0 q s = 0  ⊢ Aq h l u 0 q s = 0
    · rw [Q _ _ _ q b s c, TQ, TM_z hh hl hu two_pos b c o, ite_self]
  --> n : ¬(l ≤ k ∧ qz h k t ≠ 0 ∧ qz h l u ≠ 0)
  --> ⊢ (S4 M fun r s p q => tm (ts k t) (txj 0 k t) (txj 1 k t) (Aq h k t 0) (Aq h k t 1) r s p q * tm (ts l u) (txj 0 l u) (txj 1 l u) (Aq h l u 0) (Aq h l u 1) r s p q) = 0
  · have Z : ∀ k, ∀ t < nt k, qz h k t = 0 → ∀ p < M, ∀ q < M, Aq h k t 0 p q = 0 := fun k t ht z p a q b => by
      --> hk : k✝ < 5;  o : l ≤ k✝;  ht✝ : t✝ < nt k✝
      --> z✝ : ∀ e < 2, ∀ p < M, ∀ q < M, okt 0 p q = 0 → TQ h k✝ t✝ e p q = 0
      --> n : ¬(l ≤ k✝ ∧ qz h k✝ t✝ ≠ 0 ∧ qz h l u ≠ 0);  z : qz h k t = 0;  p : ℕ;  a : p < M;  q : ℕ
      --> b : q < M  ⊢ Aq h k t 0 p q = 0
      rw [Q _ _ _ p a q b]; simp [qz, ht] at z
      --> z : ∑ p ∈ range M, ∑ q ∈ range M, TQ h k t 0 p q ^ 2 = 0  ⊢ TQ h k t 0 p q = 0
      exact pow_eq_zero_iff two_ne_zero |>.1 ((sum_eq_zero_iff_of_nonneg fun _ _ => sq_nonneg _).1 ((sum_eq_zero_iff_of_nonneg fun _ _ => sumn fun _ _ => sq_nonneg _).1 z p (mem_range.2 a)) q (mem_range.2 b))
    refine (S4c fun r a s b p c q d => ?_).trans S4_zero
    --> r : ℕ;  a : r < M;  s : ℕ;  b : s < M;  p : ℕ;  c : p < M;  q : ℕ;  d : q < M
    --> ⊢ tm (ts k t) (txj 0 k t) (txj 1 k t) (Aq h k t 0) (Aq h k t 1) r s p q * tm (ts l u) (txj 0 l u) (txj 1 l u) (Aq h l u 0) (Aq h l u 1) r s p q = 0
    obtain e | e : qz h k t = 0 ∨ qz h l u = 0 := by omega
    · simp [tm, Z k t ht e, a, b, c, d]
    · simp [tm, Z l u hu e, a, b, c, d]

def Av (h t e p q : ℕ) : ℝ := cf p q (F2 (vj h t e))
lemma goodv {t} (ht : t < NV) : Good (ts 4 t) (txj 1 4 t) (Av h t 0) (Av h t 1) := by
  have : ∀ e < 2, ∀ p q, Av h t e q p = ts 4 t * Av h t e p q := fun e e2 p q => by
    --> e : ℕ;  e2 : e < 2;  p q : ℕ  ⊢ Av h t e q p = ts 4 t * Av h t e p q
    obtain ⟨-, a, -, b⟩ := he.1.2.2.2.1.1 h hh t ht e e2
    --> a : vj h t e < NF;  b : sg (jb (vj h t e)) = ts 4 t
    rw [Av, ← cf_swap, F2_sw (NFA a), map_smul, b]; /-> ⊢ ts 4 t • (cf p q) (F2 (vj h t e)) = ts 4 t * Av h t e p q -/ rfl
  exact ⟨ts_cases _ _, this 0 two_pos, this 1 one_lt_two⟩
lemma sy_v : Sy 1 (TG 4 (Av h)) := Sy.sum _ fun t ht => (goodv hh ht).sy _
lemma v_in {r s p q} (a : r < M) (b : s < M) (c : p < M) (d : q < M) : TG 4 (Av h) r s p q = TT h 4 r s p q := sumc fun t ht => by
  --> ⊢ tm (ts 4 t) (txj 0 4 t) (txj 1 4 t) (Av h t 0) (Av h t 1) r s p q = tm (ts 4 t) (txj 0 4 t) (txj 1 4 t) (Am h 4 t 0) (Am h 4 t 1) r s p q
  have := fun e e2 => (he.1.2.2.2.1.1 h hh t ht e e2).2.1
  --> this : ∀ e < 2, vj h t e < NF
  simp [tm, Av, Am, cf_F2, this, a, b, c, d, TM]
lemma v_out : ∃ err : ℕ → ℝ, Tendsto err atTop (𝓝 0) ∧ ∀ N ≥ M,
    S4 N (fun r s p q => if r < M ∧ s < M ∧ p < M ∧ q < M then 0 else TG 4 (Av h) r s p q ^ 2) ≤ vN h 0 - vN h 1 + err N := by
  let X : ℕ → T4 := fun j r s p q => ∑ t ∈ range NV, txj j 4 t * (Av h t 0 r s * Av h t 1 p q + Av h t 1 r s * Av h t 0 p q)
  let Y : T4 := fun r s p q => 2.5 * X 0 r s p q ^ 2 + 5 * X 1 r p s q ^ 2 + 2.5 * X 2 r q s p ^ 2
  let G := fun N t u e f => S2 N fun p q => Av h t e p q * Av h u f p q
  have nf := fun t ht e e2 => (he.1.2.2.2.1.1 h hh t ht e e2).2.1
  --> nf : ∀ t < NV, ∀ e < 2, vj h t e < NF
  have E : ∀ N, S4 N Y = ∑ j ∈ range 3, (if j = 1 then 5 else 2.5) * ∑ t ∈ range NV, ∑ u ∈ range NV, 2 * txj j 4 t * txj j 4 u * (G N t u 0 0 * G N t u 1 1 + G N t u 0 1 * G N t u 1 0) := fun N => by
    --> N : ℕ
    --> ⊢ S4 N Y = ∑ j ∈ range 3, (if j = 1 then 5 else 2.5) * ∑ t ∈ range NV, ∑ u ∈ range NV, 2 * txj j 4 t * txj j 4 u * (G N t u 0 0 * G N t u 1 1 + G N t u 0 1 * G N t u 1 0)
    have : ∀ j, ∑ t ∈ range NV, ∑ u ∈ range NV, 2 * txj j 4 t * txj j 4 u * (G N t u 0 0 * G N t u 1 1 + G N t u 0 1 * G N t u 1 0) = S4 N fun r s p q => X j r s p q ^ 2 := fun j => by
      --> j : ℕ  ⊢ … = S4 N fun r s p q => X j r s p q ^ 2
      simp only [X, sq, sum_mul_sum, S4_sum]; refine sumc fun t _ => sumc fun u _ => ?_
      --> t : ℕ;  x✝¹ : t < NV;  u : ℕ;  x✝ : u < NV
      --> ⊢ … = S4 N fun r s p q => txj j 4 t * (Av h t 0 r s * Av h t 1 p q + Av h t 1 r s * Av h t 0 p q) * (txj j 4 u * (Av h u 0 r s * Av h u 1 p q + Av h u 1 r s * Av h u 0 p q))
      refine Eq.trans (b := txj j 4 t * txj j 4 u * (G N t u 0 0 * G N t u 1 1 + G N t u 0 1 * G N t u 1 0 + G N t u 1 1 * G N t u 0 0 + G N t u 1 0 * G N t u 0 1)) (by ring) ?_
      --> ⊢ txj j 4 t * txj j 4 u * (G N t u 0 0 * G N t u 1 1 + G N t u 0 1 * G N t u 1 0 + G N t u 1 1 * G N t u 0 0 + G N t u 1 0 * G N t u 0 1) = …
      simp only [G, S4_prod, ← S4_add, ← S4_mul]; /-> ⊢ (S4 N fun r s p q => txj j 4 t * txj j 4 u * (Av h t 0 r s * Av h u 0 r s * (Av h t 1 p q * Av h u 1 p q) + Av h t 0 r s * Av h u 1 r s * (Av h t 1 p q * Av h u 0 p q) + Av h t 1 r s * Av h u 1 r s * (Av h t 0 p q * Av h u 0 p q) + Av h t 1 r s * Av h u 0 r s * (Av h t 0 p q * Av h u 1 p q))) = … -/ exact S4e fun _ _ _ _ => by ring
    simp only [this, Y, S4_add, S4_mul]
    --> ⊢ (((2.5 * S4 N fun r s p q => X 0 r s p q ^ 2) + 5 * S4 N fun r s p q => X 1 r p s q ^ 2) + 2.5 * S4 N fun r s p q => X 2 r q s p ^ 2) = ∑ x ∈ range 3, (if x = 1 then 5 else 2.5) * S4 N fun r s p q => X x r s p q ^ 2
    rw [S4_12 fun r s p q => X 1 r s p q ^ 2, S4_23 fun r s p q => X 2 r p s q ^ 2, S4_12 fun r s p q => X 2 r s p q ^ 2]; /-> ⊢ ((… + 5 * S4 N fun r s p q => X 1 r s p q ^ 2) + 2.5 * S4 N fun r s p q => X 2 r s p q ^ 2) = … -/ simp [sum_range_succ]
  have L : Tendsto (fun N => S4 N Y) atTop (𝓝 (vN h 0)) := by
    simp only [E]; refine tendsto_finset_sum _ fun j _ => .const_mul _ (tendsto_finset_sum _ fun t ht => tendsto_finset_sum _ fun u hu => .const_mul _ ?_)
    --> j : ℕ;  x✝ : j ∈ range 3;  t : ℕ;  ht : t ∈ range NV;  u : ℕ;  hu : u ∈ range NV
    --> ⊢ Tendsto (fun N => G N t u 0 0 * G N t u 1 1 + G N t u 0 1 * G N t u 1 0) atTop (𝓝 (vG h t u 0 0 0 * vG h t u 1 1 0 + vG h t u 0 1 0 * vG h t u 1 0 0))
    have : ∀ e < 2, ∀ f < 2, Tendsto (G · t u e f) atTop (𝓝 (vG h t u e f 0)) := fun e a f b => by
      --> e : ℕ;  a : e < 2;  f : ℕ;  b : f < 2  ⊢ Tendsto (fun x => G x t u e f) atTop (𝓝 (vG h t u e f 0))
      rw [vG, if_pos rfl, ← GF0 (NFA (nf t (mem_range.1 ht) e a)) (NFA (nf u (mem_range.1 hu) f b))]; /-> ⊢ Tendsto (fun x => G x t u e f) atTop (𝓝 ((ip (F2 (vj h t e))) (F2 (vj h u f)))) -/ exact lim2 _ _
    refine .add (.mul ?_ ?_) (.mul ?_ ?_) <;> exact this _ (by omega) _ (by omega)
  have P : S4 M Y = vN h 1 := (E M).trans (sumc fun j _ => congrArg _ (sumc fun t ht => sumc fun u hu => by simp [G, Av, vG, FF_eq, nf t ht, nf u hu]))
  refine ⟨_, tendsto_sub_nhds_zero_iff.2 L, fun N hN => ?_⟩
  --> N : ℕ;  hN : N ≥ M  ⊢ … ≤ vN h 0 - vN h 1 + (S4 N Y - vN h 0)
  have C : S4 N (fun r s p q => if r < M ∧ s < M ∧ p < M ∧ q < M then Y r s p q else 0) = S4 M Y :=
    (S4_cut hN fun _ _ _ _ z => if_neg z).trans (S4c fun r a s b p c q d => if_pos ⟨a, b, c, d⟩)
  rw [sub_add_sub_cancel', ← P, ← C, ← S4_sub]
  --> ⊢ … ≤ S4 N fun r s p q => Y r s p q - if r < M ∧ s < M ∧ p < M ∧ q < M then Y r s p q else 0
  refine S4l fun r s p q => ?_
  --> r s p q : ℕ  ⊢ (if r < M ∧ s < M ∧ p < M ∧ q < M then 0 else TG 4 (Av h) r s p q ^ 2) ≤ …
  split_ifs
  --> h✝ : r < M ∧ s < M ∧ p < M ∧ q < M  ⊢ 0 ≤ Y r s p q - Y r s p q
  · simp
  --> h✝ : ¬(r < M ∧ s < M ∧ p < M ∧ q < M)  ⊢ TG 4 (Av h) r s p q ^ 2 ≤ Y r s p q - 0
  · rw [show TG 4 (Av h) r s p q = X 0 r s p q + X 1 r p s q + X 2 r q s p by simp only [X, ← sum_add_distrib]; /-> ⊢ TG 4 (Av h) r s p q = ∑ x ∈ range NV, (txj 0 4 x * (Av h x 0 r s * Av h x 1 p q + Av h x 1 r s * Av h x 0 p q) + txj 1 4 x * (Av h x 0 r p * Av h x 1 s q + Av h x 1 r p * Av h x 0 s q) + txj 2 4 x * (Av h x 0 r q * Av h x 1 s p + Av h x 1 r q * Av h x 0 s p)) -/ rfl]
    --> ⊢ (X 0 r s p q + X 1 r p s q + X 2 r q s p) ^ 2 ≤ Y r s p q - 0
    simp only [Y]; /-> ⊢ … ≤ 2.5 * X 0 r s p q ^ 2 + 5 * X 1 r p s q ^ 2 + 2.5 * X 2 r q s p ^ 2 - 0 -/ linarith [sq_nonneg (X 0 r s p q - X 2 r q s p), sq_nonneg (X 0 r s p q - 2 * X 1 r p s q), sq_nonneg (X 2 r q s p - 2 * X 1 r p s q)]
end

section
open Numerics hiding RR ZZ
open Equiv (swap)
def GG (y r s : ℕ) (Ψ : Fn 4) : Fn 2 := cc s (cc r (if y = 0 then Ψ else pm (swap 1 2) Ψ))
lemma cf_GG (y r s Ψ p q) : cf p q (GG y r s Ψ) = mid y (c4 Ψ) r s p q := by unfold GG mid; split_ifs; /-> h✝ : y = 0  ⊢ (cf p q) ((cc s) ((cc r) Ψ)) = c4 Ψ r s p q -/ exacts [rfl, c4_12 ..]
def ww (y r s : ℕ) : ℝ := omg y (k4 r) (k4 s)
lemma ww_nn (y r s) : 0 ≤ ww y r s := Nat.cast_nonneg _
lemma ww_add (y r s) : ww y r s + ww y s r ≤ (if y = 0 then 8 else 4) ∧ ww 0 r s + ww 0 s r = 8 := by
  unfold ww omg; generalize k4 r = a, k4 s = b; generalize kco a = c, kco b = d
  --> a b c d : ℕ
  --> ⊢ (↑((if y = 0 then 4 else if a < 2 then 2 else 0) * if c < d then 2 else if c = d then 1 else 0) + ↑((if y = 0 then 4 else if b < 2 then 2 else 0) * if d < c then 2 else if d = c then 1 else 0) ≤ if y = 0 then 8 else 4) ∧ ↑((if 0 = 0 then 4 else if a < 2 then 2 else 0) * if c < d then 2 else if c = d then 1 else 0) + ↑((if 0 = 0 then 4 else if b < 2 then 2 else 0) * if d < c then 2 else if d = c then 1 else 0) = 8
  constructor <;> split_ifs <;> first | contradiction | omega | norm_num
def EE (Ψ : Fn 4) : ℝ := e0 * ip Ψ Ψ + 4 * aa 3 Ψ Ψ + 4 * cv w23 0 Ψ Ψ + 2 * cv w23 0 (pm (swap 1 2) Ψ) (pm (swap 1 2) Ψ)
def DY (h y : ℕ) : T4 := fun r s p q => Dt h y (k4 r) (k4 s) (min p M) (min q M)
def DD (h : ℕ) : T4 := fun r s p q => DY h 0 r s p q + DY h 1 r p s q
def ob (h r s p q : ℕ) : ℝ := if p < M then 4 * ju h (k4 r) (k4 s) (k4 q) p else 0
def rem (h N y r s : ℕ) (Ψ : Fn 4) (Φ : T4) : ℝ := cv w12 0 (GG y r s Ψ) (GG y r s Ψ) - ZS (if r < 2 then 1 else 0) (GG y r s Ψ) (mid y Φ r s)
  + bl h y (k4 r) (k4 s) * pp (GG y r s Ψ) (GG y r s Ψ) + if y = 0 ∧ r = s ∧ r < 2 then S2 N fun p q => chg (2 * h + r) p q * (cf p q (GG y r s Ψ) - mid y Φ r s p q)^2 else 0
lemma k4_cases (r) : r < 2 ∧ k4 r = r ∨ 2 ≤ r ∧ (k4 r = 2 ∨ k4 r = 3 ∨ k4 r = 4) := by unfold k4; /-> ⊢ r < 2 ∧ (if r < 2 then r else if r < M then if pos r < NL then 2 else 3 else 4) = r ∨ 2 ≤ r ∧ ((if r < 2 then r else if r < M then if pos r < NL then 2 else 3 else 4) = 2 ∨ (if r < 2 then r else if r < M then if pos r < NL then 2 else 3 else 4) = 3 ∨ (if r < 2 then r else if r < M then if pos r < NL then 2 else 3 else 4) = 4) -/ split_ifs <;> omega
lemma k4_lt (r) : k4 r < 5 := by have := k4_cases r; /-> this : r < 2 ∧ k4 r = r ∨ 2 ≤ r ∧ (k4 r = 2 ∨ k4 r = 3 ∨ k4 r = 4) -/ omega
lemma split_sym {N i} (hi : i < N) (f : ℕ → ℕ → ℝ) (sy : ∀ p q, f q p = f p q) (z : f i i = 0) :
    S2 N f = 2 * ∑ p ∈ range N, f p i + S2 N fun p q => if p = i ∨ q = i then 0 else f p q := by
  rw [S2c (g := fun p q => (if q = i then f p i else 0) + (if p = i then f q i else 0) + if p = i ∨ q = i then 0 else f p q) fun p _ q _ => by
    --> p : ℕ;  x✝¹ : p < N;  q : ℕ;  x✝ : q < N
    --> ⊢ f p q = ((if q = i then f p i else 0) + if p = i then f q i else 0) + if p = i ∨ q = i then 0 else f p q
    by_cases a : p = i <;> by_cases b : q = i <;> simp [a, b, z, sy i q], S2_add, S2_add]
  --> ⊢ (((S2 N fun p q => if q = i then f p i else 0) + S2 N fun p q => if p = i then f q i else 0) + …) = 2 * ∑ p ∈ range N, f p i + S2 N fun p q => if p = i ∨ q = i then 0 else f p q
  congr 1; simp [S2, hi]; /-> ⊢ ∑ x ∈ range N, f x i + ∑ x ∈ range N, f x i = 2 * ∑ x ∈ range N, f x i -/ ring
lemma mid_out {Φ : T4} (z : ∀ r s p q, ¬(r < M ∧ s < M ∧ p < M ∧ q < M) → Φ r s p q = 0) (y r s p q) (k : ¬(r < M ∧ s < M ∧ p < M ∧ q < M)) : mid y Φ r s p q = 0 := by
  unfold mid; /-> ⊢ (if y = 0 then Φ else fun r s p q => Φ r p s q) r s p q = 0 -/ split_ifs <;> exact z _ _ _ _ (by omega)

variable [hb : Fact FactsNb] [hc : Fact FactsNc] [hd : Fact FactsNd] [he : Fact FactsNe]
lemma k4_min (r) : k4 (min r M) = k4 r := by
  have := M2le; rcases le_total r M with o | o
  --> this : 2 ≤ M;  o : r ≤ M
  · rw [min_eq_left o]
  --> this : 2 ≤ M;  o : M ≤ r
  · unfold k4; /-> ⊢ (if min r M < 2 then min r M else if min r M < M then if pos (min r M) < NL then 2 else 3 else 4) = if r < 2 then r else if r < M then if pos r < NL then 2 else 3 else 4 -/ split_ifs <;> omega
lemma aa_lim (Ψ : Fn 4) : Tendsto (fun N => S2 N fun r s => ∑ p ∈ range N, (alp (cc p (cc s (cc r Ψ))) + BB (c4 Ψ r s p) (c4 Ψ r s p))) atTop (𝓝 (aa 3 Ψ Ψ)) := by
  obtain ⟨C, hC⟩ : ∃ C, ∀ u : Fn 1, 0 ≤ aa 0 u u + C * ip u u := ⟨∑ p ∈ range M, |be p|, fun u => by
    --> u : Fn 1  ⊢ 0 ≤ ((aa 0) u) u + (∑ p ∈ range M, |be p|) * (ip u) u
    have a := alp_nn u
    --> a : 0 ≤ alp u
    have b : 0 ≤ ∑ p ∈ range M, (be p * e1 p u * e1 p u + |be p| * ip u u) := sumn fun p hp => by
      --> p : ℕ;  hp : p < M  ⊢ 0 ≤ be p * (e1 p) u * (e1 p) u + |be p| * (ip u) u
      have := (single_le_sum (fun p _ => sq_nonneg (e1 p u)) (mem_range.2 hp)).trans ((up1 u).1 M).2
      --> this : (e1 p) u ^ 2 ≤ (ip u) u
      nlinarith [abs_nonneg (be p), neg_abs_le (be p), sq_nonneg (e1 p u)]
    rw [sum_add_distrib, ← sum_mul] at b; rw [alp, BB] at a
    --> a : 0 ≤ ((aa 0) u) u - (∑ p ∈ range M, be p * (e1 p) u * (e1 p) u + ∑ i ∈ range 2, (∑ p ∈ range M, uu i p * (e1 p) u) * ∑ p ∈ range M, uu i p * (e1 p) u)
    --> b : 0 ≤ ∑ x ∈ range M, be x * (e1 x) u * (e1 x) u + (∑ i ∈ range M, |be i|) * (ip u) u
    linarith [sumn (n := 2) fun i _ => mul_self_nonneg (∑ p ∈ range M, uu i p * e1 p u)]⟩
  have H := fun {n} (i : Fin n) f => (hs_aa i f).add ((hs_ip f).mul_left C)
  --> H : ∀ {n : ℕ} (i : Fin n) (f : Fn (n + 1)), HasSum (fun b => ((aa i) ((cc b) f)) ((cc b) f) + C * (ip ((cc b) f)) ((cc b) f)) (((aa i.succ) f) f + C * (ip f) f)
  have := (Up.sum (H (Fin.succ (Fin.succ 0)) Ψ) fun _ => Up.sum (H _ _) fun _ => Up.sum (H 0 _) fun _ => Up.const (hC _)).2.sub
    ((Up.sum (hs_ip Ψ) fun _ => Up.sum (hs_ip _) fun _ => Up.sum (hs_ip _) fun _ => Up.const (ip_nn _)).2.const_mul C)
  simp only [sum_add_distrib, ← mul_sum, add_sub_cancel_right] at this
  --> this : Tendsto (fun x => ∑ x_1 ∈ range x, ∑ x_2 ∈ range x, ∑ x ∈ range x, ((aa 0) ((cc x) ((cc x_2) ((cc x_1) Ψ)))) ((cc x) ((cc x_2) ((cc x_1) Ψ)))) atTop (𝓝 (((aa (Fin.succ 0).succ.succ) Ψ) Ψ))
  exact this.congr fun N => sumc fun _ _ => sumc fun _ _ => sumc fun _ _ => (sub_add_cancel _ _).symm
lemma w_sum {σ Ψ} (k : FS σ Ψ) (s2 : σ * σ = 1) (y N) : (S2 N fun r s => ww y r s * cv w12 0 (GG y r s Ψ) (GG y r s Ψ)) ≤
    (if y = 0 then 8 else 4) / 2 * cv w23 0 (if y = 0 then Ψ else pm (swap 1 2) Ψ) (if y = 0 then Ψ else pm (swap 1 2) Ψ) := by
  have sy : ∀ r s, cv w12 0 (GG y s r Ψ) (GG y s r Ψ) = cv w12 0 (GG y r s Ψ) (GG y r s Ψ) := fun r s => by
    --> r s : ℕ  ⊢ ((cv w12 0) (GG y s r Ψ)) (GG y s r Ψ) = ((cv w12 0) (GG y r s Ψ)) (GG y r s Ψ)
    unfold GG; split_ifs
    --> h✝ : y = 0
    --> ⊢ ((cv w12 0) ((cc r) ((cc s) Ψ))) ((cc r) ((cc s) Ψ)) = ((cv w12 0) ((cc s) ((cc r) Ψ))) ((cc s) ((cc r) Ψ))
    · have : sw2 (cc r (cc s Ψ)) = σ • cc s (cc r Ψ) := by rw [← cc_23, ← cc_01, pm_pm, ← flp, k.f]; /-> ⊢ (cc s) ((cc r) (σ • Ψ)) = σ • (cc s) ((cc r) Ψ) -/ simp
      have e : ∀ g, cv w12 0 (sw2 g) (sw2 g) = cv w12 0 g g := fun g => by
        --> g : Fn 2  ⊢ ((cv w12 0) (sw2 g)) (sw2 g) = ((cv w12 0) g) g
        have : ∀ x, r2 (w12 ∘ swap 0 1) 0 x = r2 w12 0 x := fun x => sum_congr rfl fun _ _ => by simp [lf, w12] <;> ring
        simp only [sw2, cv_pm]; /-> ⊢ ((cv (w12 ∘ ⇑(swap 0 1)) 0) g) g = ((cv w12 0) g) g -/ simp only [cv_def, this]
      rw [← e, this]; /-> ⊢ ((cv w12 0) (σ • (cc s) ((cc r) Ψ))) (σ • (cc s) ((cc r) Ψ)) = … -/ simp [← mul_assoc, s2]
    --> h✝ : ¬y = 0
    --> ⊢ ((cv w12 0) ((cc r) ((cc s) ((pm (swap 1 2)) Ψ)))) ((cc r) ((cc s) ((pm (swap 1 2)) Ψ))) = ((cv w12 0) ((cc s) ((cc r) ((pm (swap 1 2)) Ψ)))) ((cc s) ((cc r) ((pm (swap 1 2)) Ψ)))
    · rw [← cc_01 r s, pm_pm, show swap (0 : Fin 4) 1 * swap 1 2 = swap 1 2 * swap 0 2 by decide, ← pm_pm, k.a]; /-> ⊢ ((cv w12 0) ((cc s) ((cc r) ((pm (swap 1 2)) (-Ψ))))) ((cc s) ((cc r) ((pm (swap 1 2)) (-Ψ)))) = … -/ simp
  have a := S2_swap (N := N) fun r s => ww y r s * cv w12 0 (GG y r s Ψ) (GG y r s Ψ)
  --> a : (S2 N fun r s => ww y r s * ((cv w12 0) (GG y r s Ψ)) (GG y r s Ψ)) = S2 N fun p q => ww y q p * ((cv w12 0) (GG y q p Ψ)) (GG y q p Ψ)
  have b := S2l (N := N) fun r _ s _ => mul_le_mul_of_nonneg_right (ww_add y r s).1 (cv_nn w12 0 (GG y r s Ψ))
  --> b : (S2 N fun r s => (ww y r s + ww y s r) * ((cv w12 0) (GG y r s Ψ)) (GG y r s Ψ)) ≤ S2 N fun r s => (if y = 0 then 8 else 4) * ((cv w12 0) (GG y r s Ψ)) (GG y r s Ψ)
  rw [S2c (f := fun r s => ww y s r * _) fun r _ s _ => by rw [sy]] at a
  --> a : … = S2 N fun r s => ww y s r * ((cv w12 0) (GG y r s Ψ)) (GG y r s Ψ)
  simp only [add_mul, S2_add, S2_mul] at b
  --> b : ((S2 N fun p q => ww y p q * ((cv w12 0) (GG y p q Ψ)) (GG y p q Ψ)) + S2 N fun p q => ww y q p * ((cv w12 0) (GG y p q Ψ)) (GG y p q Ψ)) ≤ (if y = 0 then 8 else 4) * S2 N fun p q => ((cv w12 0) (GG y p q Ψ)) (GG y p q Ψ)
  have c : (S2 N fun r s => cv w12 0 (GG y r s Ψ) (GG y r s Ψ)) ≤ _ := ((upw _).1 N).2
  --> c : (S2 N fun r s => ((cv w12 0) (GG y r s Ψ)) (GG y r s Ψ)) ≤ ((cv w23 0) (if y = 0 then Ψ else (pm (swap 1 2)) Ψ)) (if y = 0 then Ψ else (pm (swap 1 2)) Ψ)
  linarith [mul_le_mul_of_nonneg_left c (show (0:ℝ) ≤ if y = 0 then 8 else 4 by split_ifs <;> norm_num)]
lemma al_sum {σ Ψ} (k : FS σ Ψ) {N} (hN : 2 ≤ N) : ∑ i ∈ range 2, 2 * ∑ p ∈ range N, alp (cc p (GG 0 i i Ψ)) ≤ S2 N fun r s => ∑ p ∈ range N, alp (cc p (cc s (cc r Ψ))) := by
  rw [S2_swap]; refine le_trans (suml fun i hi => ?_) (sum_le_sum_of_subset_of_nonneg (range_mono hN) fun _ _ _ => sumn fun _ _ => sumn fun _ _ => alp_nn _)
  --> i : ℕ;  hi : i < 2
  --> ⊢ … ≤ ∑ q ∈ range N, (fun p q => ∑ p_1 ∈ range N, alp ((cc p_1) ((cc p) ((cc q) Ψ)))) i q
  have a : ∀ r p, cc r (cc i (cc p Ψ)) = - cc p (cc i (cc r Ψ)) := fun r p => by rw [← cc_02, k.a]; /-> r p : ℕ  ⊢ (cc p) ((cc i) ((cc r) (-Ψ))) = -(cc p) ((cc i) ((cc r) Ψ)) -/ simp
  have sy : ∀ r p, alp (cc r (cc i (cc p Ψ))) = alp (cc p (cc i (cc r Ψ))) := fun r p => by rw [a r p]; /-> r p : ℕ  ⊢ alp (-(cc p) ((cc i) ((cc r) Ψ))) = alp ((cc p) ((cc i) ((cc r) Ψ))) -/ simp [alp, BB]
  have z : cc i (cc i (cc i Ψ)) = 0 := by linear_combination (norm := module) (1/2 : ℝ) • a i i
  refine le_trans ?_ (split_sym (hi.trans_le hN) (fun r p => alp (cc p (cc i (cc r Ψ)))) sy (by simp [z, alp, BB])).ge
  --> ⊢ … ≤ 2 * ∑ p ∈ range N, alp ((cc i) ((cc i) ((cc p) Ψ))) + S2 N fun p q => if p = i ∨ q = i then 0 else alp ((cc q) ((cc i) ((cc p) Ψ)))
  exact le_add_of_le_of_nonneg (congrArg (2 * ·) (sumc fun p _ => sy p i)).le (S2n fun _ _ _ _ => by split_ifs; /-> x✝² : x✝³ < N;  x✝ : x✝¹ < N;  h✝ : x✝³ = i ∨ x✝¹ = i  ⊢ 0 ≤ 0 -/ exacts [le_rfl, alp_nn _])
variable {h : ℕ} (hh : h < 2)
include hh
lemma one_gap {σ δ} (k : Sy σ δ) (s2 : σ * σ = 1) {N} (hN : M ≤ N) :
    S4 N (fun r s p q => ob h r s p q * δ r s p q ^ 2) + (S2 N fun r s => ww 0 r s * TB N (ty h 0 (k4 r) (k4 s)) (mid 0 δ r s)) + (S2 N fun r s => ww 1 r s * TB N (ty h 1 (k4 r) (k4 s)) (mid 1 δ r s))
      ≤ 4 * S2 N fun r s => ∑ p ∈ range N, BB (δ r s p) (δ r s p) := by
  have f : ∀ T r s q, QM T (fun p => δ s r q p) = QM T (δ r s · q) ∧ QM T (δ r q · s) = QM T (δ r s · q) ∧ QM T (δ s · q r) = QM T (δ r s · q) := fun T r s q => by
    --> T : ℕ → ℕ → ℝ;  r s q : ℕ
    --> ⊢ ((QM T fun p => δ s r q p) = QM T fun x => δ r s x q) ∧ ((QM T fun x => δ r q x s) = QM T fun x => δ r s x q) ∧ (QM T fun x => δ s x q r) = QM T fun x => δ r s x q
    simp only [QM, fun p => k.all r s p q]; /-> ⊢ ((S2 M fun p q_1 => σ * δ r s p q * T p q_1 * (σ * δ r s q_1 q)) = S2 M fun p q_1 => δ r s p q * T p q_1 * δ r s q_1 q) ∧ ((S2 M fun p q_1 => -δ r s p q * T p q_1 * -δ r s q_1 q) = S2 M fun p q_1 => δ r s p q * T p q_1 * δ r s q_1 q) ∧ (S2 M fun p q_1 => -(σ * δ r s p q) * T p q_1 * -(σ * δ r s q_1 q)) = S2 M fun p q_1 => δ r s p q * T p q_1 * δ r s q_1 q -/ rcases mul_self_eq_one_iff.1 s2 with rfl | rfl <;> simp
  let E := fun f : ℕ → ℕ → ℕ → ℝ => S2 N fun r s => ∑ q ∈ range N, f r s q
  have s01 : ∀ f, E f = E fun r s q => f s r q := fun f => S2_swap _
  have s12 : ∀ f, E f = E fun r s q => f r q s := fun f => sumc fun _ _ => sum_comm
  have ec : ∀ {f g : ℕ → ℕ → ℕ → ℝ}, (∀ r s q, f r s q = g r s q) → E f = E g := fun h => congrArg E (funext₃ h)
  have P : 0 ≤ E fun r s q => QM (OB h (k4 r) (k4 s) (k4 q)) (δ r s · q) + QM (OB h (k4 r) (k4 q) (k4 s)) (δ r s · q) := S2n fun r _ s _ => sumn fun q _ => by
    --> r : ℕ;  x✝² : r < N;  s : ℕ;  x✝¹ : s < N;  q : ℕ;  x✝ : q < N
    --> ⊢ 0 ≤ (fun r s q => (QM (OB h (k4 r) (k4 s) (k4 q)) fun x => δ r s x q) + QM (OB h (k4 r) (k4 q) (k4 s)) fun x => δ r s x q) r s q
    have : ∀ b < 5, ∀ c < 5, b ≤ c → ∀ x, 0 ≤ QM (OB h (k4 r) b c) x + QM (OB h (k4 r) c b) x := fun b a1 c a2 o x => by
      --> b : ℕ;  a1 : b < 5;  c : ℕ;  a2 : c < 5;  o : b ≤ c;  x : ℕ → ℝ
      --> ⊢ 0 ≤ QM (OB h (k4 r) b c) x + QM (OB h (k4 r) c b) x
      have l := k4_lt r
      --> l : k4 r < 5
      have := (he.1.2.2.2.2.2.2.1 (5 * h + k4 r) (by omega) b a1 c a2).resolve_left o.not_gt x
      rw [show (5 * h + k4 r) / 5 = h by omega, show (5 * h + k4 r) % 5 = k4 r by omega] at this
      simpa only [QM, S2, mul_add, add_mul, sum_add_distrib] using this
    rcases le_total (k4 s) (k4 q) with o | o
    --> o : k4 s ≤ k4 q
    · exact this _ (k4_lt s) _ (k4_lt q) o _
    --> o : k4 q ≤ k4 s
    · exact (this _ (k4_lt q) _ (k4_lt s) o _).trans_eq (add_comm _ _)
  have a0 : (E fun r s q => QM (OB h (k4 r) (k4 q) (k4 s)) (δ r s · q)) = E fun r s q => QM (OB h (k4 r) (k4 s) (k4 q)) (δ r s · q) := (s12 _).trans (ec fun r s q => (f _ r s q).2.1)
  have a1 : (E fun r s p => BB (δ r s p) (δ r s p)) = E fun r s q => QM Bm (δ r s · q) := (s01 _).trans (ec fun r s q => (BB_Bm _ _).trans (f _ r s q).1)
  have a2 : (E fun r s p => ww 0 r s * QM (gO (ty h 0 (k4 r) (k4 s)) 1 (k4 p)) (δ r s p)) = E fun r s q => ww 0 s r * QM (gO (ty h 0 (k4 s) (k4 r)) 1 (k4 q)) (δ r s · q) :=
    (s01 _).trans (ec fun r s q => congrArg _ (f _ r s q).1)
  have a3 : (E fun r s q => ww 1 r s * QM (gO (ty h 1 (k4 r) (k4 s)) 0 (k4 q)) (δ r · s q)) = E fun r s q => ww 1 s q * QM (gO (ty h 1 (k4 s) (k4 q)) 0 (k4 r)) (δ r s · q) :=
    (s12 _).trans ((s01 _).trans (ec fun r s q => congrArg _ (f _ r s q).2.2))
  have a4 : (E fun r s p => ww 1 r s * QM (gO (ty h 1 (k4 r) (k4 s)) 1 (k4 p)) (δ r p s)) = E fun r s q => ww 1 s q * QM (gO (ty h 1 (k4 s) (k4 q)) 1 (k4 r)) (δ r s · q) :=
    (s12 _).trans ((s01 _).trans (ec fun r s q => congrArg _ (f _ r s q).1))
  have a5 : S4 N (fun r s p q => ob h r s p q * δ r s p q ^ 2) = E fun r s q => 4 * QM Bm (δ r s · q) - QM (OB h (k4 r) (k4 s) (k4 q)) (δ r s · q)
      - ww 0 r s * QM (gO (ty h 0 (k4 r) (k4 s)) 0 (k4 q)) (δ r s · q) - ww 0 s r * QM (gO (ty h 0 (k4 s) (k4 r)) 1 (k4 q)) (δ r s · q)
      - ww 1 s q * QM (gO (ty h 1 (k4 s) (k4 q)) 0 (k4 r)) (δ r s · q) - ww 1 s q * QM (gO (ty h 1 (k4 s) (k4 q)) 1 (k4 r)) (δ r s · q) := S2c fun r _ s _ => (S2_swap _).trans (sumc fun q _ => by
    --> r : ℕ;  x✝² : r < N;  s : ℕ;  x✝¹ : s < N;  q : ℕ;  x✝ : q < N  ⊢ (long)
    dsimp only
    rw [sum_cut hN fun p a _ => by rw [ob, if_neg a.not_gt, zero_mul]]
    simp only [QM, ← S2_mul, ← S2_sub]; refine sumc fun p a => ?_
    --> p : ℕ;  a : p < M  ⊢ (long)
    rw [ob, if_pos a, ← sum_ite_eq_of_mem (range M) p (fun _ => 4 * ju h (k4 r) (k4 s) (k4 q) p * δ r s p q ^ 2) (mem_range.2 a)]
    refine sumc fun t _ => ?_
    --> t : ℕ;  x✝ : t < M  ⊢ (long)
    simp only [OB, Bm, u2, ww]; split_ifs with e
    --> e : p = t  ⊢ (long)
    · subst e; ring
    --> e : ¬p = t  ⊢ (long)
    · ring)
  rw [a5]; simp only [E, TB, mid, if_true, one_ne_zero, if_false, mul_add, mul_sum, sum_add_distrib, sum_sub_distrib, S2_add, S2_sub] at P a0 a1 a2 a3 a4 ⊢
  --> P : 0 ≤ (S2 N fun p q => ∑ x ∈ range N, QM (OB h (k4 p) (k4 q) (k4 x)) fun x_1 => δ p q x_1 x) + S2 N fun p q => ∑ x ∈ range N, QM (OB h (k4 p) (k4 x) (k4 q)) fun x_1 => δ p q x_1 x
  --> a0 : (S2 N fun r s => ∑ x ∈ range N, QM (OB h (k4 r) (k4 x) (k4 s)) fun x_1 => δ r s x_1 x) = S2 N fun r s => ∑ x ∈ range N, QM (OB h (k4 r) (k4 s) (k4 x)) fun x_1 => δ r s x_1 x
  --> a1 : (S2 N fun r s => ∑ x ∈ range N, BB (δ r s x) (δ r s x)) = S2 N fun r s => ∑ x ∈ range N, QM Bm fun x_1 => δ r s x_1 x
  --> a2 : (S2 N fun r s => ∑ x ∈ range N, ww 0 r s * QM (gO (ty h 0 (k4 r) (k4 s)) 1 (k4 x)) (δ r s x)) = S2 N fun r s => ∑ x ∈ range N, ww 0 s r * QM (gO (ty h 0 (k4 s) (k4 r)) 1 (k4 x)) fun x_1 => δ r s x_1 x
  --> a3 : (S2 N fun r s => ∑ x ∈ range N, ww 1 r s * QM (gO (ty h 1 (k4 r) (k4 s)) 0 (k4 x)) fun x_1 => δ r x_1 s x) = S2 N fun r s => ∑ x ∈ range N, ww 1 s x * QM (gO (ty h 1 (k4 s) (k4 x)) 0 (k4 r)) fun x_1 => δ r s x_1 x
  --> a4 : (S2 N fun r s => ∑ x ∈ range N, ww 1 r s * QM (gO (ty h 1 (k4 r) (k4 s)) 1 (k4 x)) (δ r x s)) = S2 N fun r s => ∑ x ∈ range N, ww 1 s x * QM (gO (ty h 1 (k4 s) (k4 x)) 1 (k4 r)) fun x_1 => δ r s x_1 x
  --> ⊢ (long)
  simp only [← mul_sum _ _ (4:ℝ), S2_mul]; linarith
lemma sp_gap {y} (hy : y < 2) (r s Ψ) {Φ δ : T4} (z : ∀ r s p q, ¬(r < M ∧ s < M ∧ p < M ∧ q < M) → Φ r s p q = 0) (hδ : ∀ r s p q, δ r s p q = c4 Ψ r s p q - Φ r s p q) {N} (hN : M ≤ N) :
    (S2 N fun p q => DY h y r s p q * mid y δ r s p q ^ 2) + ww y r s * rem h N y r s Ψ Φ ≤ ww y r s * cv w12 0 (GG y r s Ψ) (GG y r s Ψ)
      + ((if y = 0 then e0 * (S2 N fun p q => δ r s p q ^ 2) + (S2 N fun p q => ob h r s p q * δ r s p q ^ 2) else 0) + ww y r s * TB N (ty h y (k4 r) (k4 s)) (mid y δ r s))
      + ww y r s * (gb (ty h y (k4 r) (k4 s)) + bl h y (k4 r) (k4 s)) * (ip (GG y r s Ψ) (GG y r s Ψ) - S2 N fun p q => cf p q (GG y r s Ψ) ^ 2) := by
  obtain ⟨t1, t2, -⟩ := he.1.2.2.2.2.2.1 h hh y hy _ (k4_lt r) _ (k4_lt s)
  --> t1 : ty h y (k4 r) (k4 s) < NTY;  t2 : gL (ty h y (k4 r) (k4 s)) = if k4 r < 2 then 1 else 0
  have d : ∀ p q, mid y δ r s p q = cf p q (GG y r s Ψ) - mid y Φ r s p q := fun p q => by rw [cf_GG]; unfold mid; /-> p q : ℕ  ⊢ (if y = 0 then δ else fun r s p q => δ r p s q) r s p q = (if y = 0 then c4 Ψ else fun r s p q => c4 Ψ r p s q) r s p q - (if y = 0 then Φ else fun r s p q => Φ r p s q) r s p q -/ split_ifs <;> exact hδ ..
  have g := gap2 t1 _ _ _ d
  --> g : (S2 M fun p q => Jt (ty h y (k4 r) (k4 s)) p q * mid y δ r s p q ^ 2) - gb (ty h y (k4 r) (k4 s)) * (pp (GG y r s Ψ)) (GG y r s Ψ) ≤ ZS (gL (ty h y (k4 r) (k4 s))) (GG y r s Ψ) (mid y Φ r s) + TB M (ty h y (k4 r) (k4 s)) (mid y δ r s)
  have kr := k4_cases r; have ks := k4_cases s; have := M2le
  --> kr : r < 2 ∧ k4 r = r ∨ 2 ≤ r ∧ (k4 r = 2 ∨ k4 r = 3 ∨ k4 r = 4)
  --> ks : s < 2 ∧ k4 s = s ∨ 2 ≤ s ∧ (k4 s = 2 ∨ k4 s = 3 ∨ k4 s = 4);  this : 2 ≤ M
  rw [t2, if_congr (show k4 r < 2 ↔ r < 2 by omega) rfl rfl, ← TB_cut hN] at g
  --> g : … ≤ ZS (if r < 2 then 1 else 0) (GG y r s Ψ) (mid y Φ r s) + TB N (ty h y (k4 r) (k4 s)) (mid y δ r s)
  have e : (S2 N fun p q => DY h y r s p q * mid y δ r s p q ^ 2) = S2 N fun p q =>
      ww y r s * ((if p < M ∧ q < M then Jt (ty h y (k4 r) (k4 s)) p q * mid y δ r s p q ^ 2 else -(gb (ty h y (k4 r) (k4 s)) + bl h y (k4 r) (k4 s)) * cf p q (GG y r s Ψ) ^ 2)
      - if y = 0 ∧ r = s ∧ r < 2 then chg (2 * h + r) p q * mid y δ r s p q ^ 2 else 0) + if y = 0 then e0 * mid y δ r s p q ^ 2 + ob h r s p q * mid y δ r s p q ^ 2 else 0 := S2c fun p _ q _ => by
    --> p : ℕ;  x✝¹ : p < N;  q : ℕ;  x✝ : q < N
    --> ⊢ … = ww y r s * ((if p < M ∧ q < M then Jt (ty h y (k4 r) (k4 s)) p q * mid y δ r s p q ^ 2 else -… * (cf p q) (GG y r s Ψ) ^ 2) - if y = 0 ∧ r = s ∧ r < 2 then chg (2 * h + r) p q * mid y δ r s p q ^ 2 else 0) + if y = 0 then e0 * mid y δ r s p q ^ 2 + ob h r s p q * mid y δ r s p q ^ 2 else 0
    have m : ∀ p, min p M < M ↔ p < M := by omega
    have o : (if p < M then 4 * ju h (k4 r) (k4 s) (k4 q) (min p M) else 0) = ob h r s p q := ite_congr rfl (fun a => by rw [min_eq_left a.le]) fun _ => rfl
    have c : ∀ f : ℕ → ℝ, (if y = 0 ∧ k4 r = k4 s ∧ k4 r < 2 then f (k4 r) else 0) = if y = 0 ∧ r = s ∧ r < 2 then f r else 0 := fun f =>
      ite_congr (propext (by omega)) (fun _ => congrArg f (by omega)) fun _ => rfl
    simp only [DY, Dt, m, k4_min, o, chg]
    rw [← ww]
    by_cases a : p < M ∧ q < M
    --> a : p < M ∧ q < M  ⊢ (long)
    · simp only [a, and_self, true_and, if_true, min_eq_left a.1.le, min_eq_left a.2.le]; rw [c (fun k => dW (2 * h + k) q)]; /-> ⊢ (ww y r s * (Jt (ty h y (k4 r) (k4 s)) p q - 0 - if y = 0 ∧ r = s ∧ r < 2 then dW (2 * h + r) q else 0) + if y = 0 then e0 + ob h r s p q else 0) * mid y δ r s p q ^ 2 = ww y r s * (… - if y = 0 ∧ r = s ∧ r < 2 then dW (2 * h + r) q * mid y δ r s p q ^ 2 else 0) + … -/ split_ifs <;> ring
    --> a : ¬(p < M ∧ q < M)  ⊢ (long)
    · rw [Jt, c (fun k => dga (2 * h + k) (min (min p M) (min q M)))]
      simp only [m, a, show ¬(p < M ∧ q < M ∧ y = 0 ∧ k4 r = k4 s ∧ k4 r < 2) by omega, if_false, d, mid_out z y r s p q (by omega)]; split_ifs <;> ring
  have i : ∀ (P : Prop) [Decidable P] (f : ℕ → ℕ → ℝ), (S2 N fun p q => if P then f p q else 0) = if P then S2 N f else 0 := fun P _ f => by split_ifs <;> simp
  rw [e, S2_add, S2_mul, S2_sub, S2_ite hN, S2_mul, S2_mul, i, i, rem, S2_add, S2_mul]
  have := mul_le_mul_of_nonneg_left g (ww_nn y r s)
  --> this : ww y r s * ((S2 M fun p q => Jt (ty h y (k4 r) (k4 s)) p q * mid y δ r s p q ^ 2) - gb (ty h y (k4 r) (k4 s)) * (pp (GG y r s Ψ)) (GG y r s Ψ)) ≤ ww y r s * (ZS (if r < 2 then 1 else 0) (GG y r s Ψ) (mid y Φ r s) + TB N (ty h y (k4 r) (k4 s)) (mid y δ r s))
  --> ⊢ (long)
  simp only [← d, pp_def, ← sq] at this ⊢
  --> this : ww y r s * (… - gb (ty h y (k4 r) (k4 s)) * ((ip (GG y r s Ψ)) (GG y r s Ψ) - S2 M fun p q => (cf p q) (GG y r s Ψ) ^ 2)) ≤ …
  --> ⊢ (long)
  rcases eq_or_ne y 0 with rfl | e
  --> hy : 0 < 2;  t1 : ty h 0 (k4 r) (k4 s) < NTY
  --> t2 : gL (ty h 0 (k4 r) (k4 s)) = if k4 r < 2 then 1 else 0
  --> d : ∀ (p q : ℕ), mid 0 δ r s p q = (cf p q) (GG 0 r s Ψ) - mid 0 Φ r s p q
  --> g : (S2 M fun p q => Jt (ty h 0 (k4 r) (k4 s)) p q * mid 0 δ r s p q ^ 2) - gb (ty h 0 (k4 r) (k4 s)) * (pp (GG 0 r s Ψ)) (GG 0 r s Ψ) ≤ ZS (if r < 2 then 1 else 0) (GG 0 r s Ψ) (mid 0 Φ r s) + TB N (ty h 0 (k4 r) (k4 s)) (mid 0 δ r s)
  --> e : (S2 N fun p q => DY h 0 r s p q * mid 0 δ r s p q ^ 2) = S2 N fun p q => ww 0 r s * ((if p < M ∧ q < M then Jt (ty h 0 (k4 r) (k4 s)) p q * mid 0 δ r s p q ^ 2 else -(gb (ty h 0 (k4 r) (k4 s)) + bl h 0 (k4 r) (k4 s)) * (cf p q) (GG 0 r s Ψ) ^ 2) - if 0 = 0 ∧ r = s ∧ r < 2 then chg (2 * h + r) p q * mid 0 δ r s p q ^ 2 else 0) + if 0 = 0 then e0 * mid 0 δ r s p q ^ 2 + ob h r s p q * mid 0 δ r s p q ^ 2 else 0
  --> this : ww 0 r s * ((S2 M fun p q => Jt (ty h 0 (k4 r) (k4 s)) p q * mid 0 δ r s p q ^ 2) - gb (ty h 0 (k4 r) (k4 s)) * ((ip (GG 0 r s Ψ)) (GG 0 r s Ψ) - S2 M fun p q => (cf p q) (GG 0 r s Ψ) ^ 2)) ≤ ww 0 r s * (ZS (if r < 2 then 1 else 0) (GG 0 r s Ψ) (mid 0 Φ r s) + TB N (ty h 0 (k4 r) (k4 s)) (mid 0 δ r s))
  --> ⊢ (long)
  · simp only [if_true, show mid 0 δ = δ from rfl] at this ⊢; /-> this : ww 0 r s * ((S2 M fun p q => Jt (ty h 0 (k4 r) (k4 s)) p q * δ r s p q ^ 2) - …) ≤ ww 0 r s * (… + TB N (ty h 0 (k4 r) (k4 s)) (δ r s))  ⊢ (long) -/ linarith
  --> e : y ≠ 0  ⊢ (long)
  · simp only [e, if_false] at this ⊢; linarith

theorem quad {σ Ψ Φ δ} (k : FS σ Ψ) (s2 : σ * σ = 1) (kΦ : Sy σ Φ) (z : ∀ r s p q, ¬(r < M ∧ s < M ∧ p < M ∧ q < M) → Φ r s p q = 0) (hδ : δ = fun r s p q => c4 Ψ r s p q - Φ r s p q) :
    ∃ err : ℕ → ℝ, Tendsto err atTop (𝓝 0) ∧ ∀ N ≥ M, S4 N (fun r s p q => DD h r s p q * δ r s p q ^ 2) + S4 M (fun r s p q => (e0 * Φ r s p q + 4 * Bq (Φ r s p) q) * (c4 Ψ r s p q + δ r s p q))
      + ∑ y ∈ range 2, (S2 N fun r s => ww y r s * rem h N y r s Ψ Φ) + 4 * ∑ i ∈ range 2, 2 * ∑ p ∈ range N, alp (cc p (GG 0 i i Ψ)) ≤ EE Ψ + err N := by
  obtain ⟨C, hC⟩ := Finite.exists_le fun x : Fin 2 × Fin 5 × Fin 5 => (omg x.1 x.2.1 x.2.2 : ℝ) * (gb (ty h x.1 x.2.1 x.2.2) + bl h x.1 x.2.1 x.2.2)
  --> C : ℝ
  --> hC : ∀ (i : Fin 2 × Fin 5 × Fin 5), ↑(omg ↑i.1 ↑i.2.1 ↑i.2.2) * (gb (ty h ↑i.1 ↑i.2.1 ↑i.2.2) + bl h ↑i.1 ↑i.2.1 ↑i.2.2) ≤ C
  let E := fun y N => S2 N fun r s => ip (GG y r s Ψ) (GG y r s Ψ) - S2 N fun p q => cf p q (GG y r s Ψ) ^ 2
  have L : ∀ y, Tendsto (fun N => C * E y N) atTop (𝓝 0) := fun y => by
    --> y : ℕ  ⊢ Tendsto (fun N => C * E y N) atTop (𝓝 0)
    have := ((up22 (if y = 0 then Ψ else pm (swap 1 2) Ψ)).2.sub (up4 (if y = 0 then Ψ else pm (swap 1 2) Ψ)).2).const_mul C
    rw [sub_self, mul_zero] at this; simp only [E, S2_sub]; /-> this : Tendsto (fun x => C * ((S2 x fun r s => (ip ((cc s) ((cc r) (if y = 0 then Ψ else (pm (swap 1 2)) Ψ)))) ((cc s) ((cc r) (if y = 0 then Ψ else (pm (swap 1 2)) Ψ)))) - S4 x fun r s p q => c4 (if y = 0 then Ψ else (pm (swap 1 2)) Ψ) r s p q ^ 2)) atTop (𝓝 0)  ⊢ Tendsto (fun N => C * ((S2 N fun p q => (ip (GG y p q Ψ)) (GG y p q Ψ)) - S2 N fun p q => S2 N fun p_1 q_1 => (cf p_1 q_1) (GG y p q Ψ) ^ 2)) atTop (𝓝 0) -/ exact this
  have L2 := ((L 0).add (L 1)).add (tendsto_sub_nhds_zero_iff.2 (((up4 Ψ).2.const_mul e0).add ((aa_lim Ψ).const_mul 4)))
  --> L2 : Tendsto (fun x => C * E 0 x + C * E 1 x + (((e0 * S4 x fun r s p q => c4 Ψ r s p q ^ 2) + 4 * S2 x fun r s => ∑ p ∈ range x, (alp ((cc p) ((cc s) ((cc r) Ψ))) + BB (c4 Ψ r s p) (c4 Ψ r s p))) - (e0 * (ip Ψ) Ψ + 4 * ((aa 3) Ψ) Ψ))) atTop (𝓝 (0 + 0 + 0))
  rw [add_zero, add_zero] at L2
  --> L2 : Tendsto … atTop (𝓝 0)
  refine ⟨_, L2, fun N hN => ?_⟩
  --> N : ℕ;  hN : N ≥ M
  --> ⊢ … ≤ EE Ψ + (C * E 0 N + C * E 1 N + (((e0 * S4 N fun r s p q => c4 Ψ r s p q ^ 2) + 4 * S2 N fun r s => ∑ p ∈ range N, (alp ((cc p) ((cc s) ((cc r) Ψ))) + BB (c4 Ψ r s p) (c4 Ψ r s p))) - (e0 * (ip Ψ) Ψ + 4 * ((aa 3) Ψ) Ψ)))
  have A := fun y (hy : y < 2) => S2l (N := N) fun r _ s _ => (sp_gap hh hy r s Ψ z (δ := δ) (by simp [hδ]) hN).trans
    (add_le_add le_rfl (mul_le_mul_of_nonneg_right (hC (⟨y, hy⟩, ⟨_, k4_lt r⟩, ⟨_, k4_lt s⟩)) (sub_nonneg.2 ((up2 (GG y r s Ψ)).1 N).2)))
  have a0 := A 0 two_pos; have a1 := A 1 one_lt_two
  --> a0 : (S2 N fun r s => (S2 N fun p q => DY h 0 r s p q * mid 0 δ r s p q ^ 2) + ww 0 r s * rem h N 0 r s Ψ Φ) ≤ S2 N fun r s => ww 0 r s * ((cv w12 0) (GG 0 r s Ψ)) (GG 0 r s Ψ) + ((if 0 = 0 then (e0 * S2 N fun p q => δ r s p q ^ 2) + S2 N fun p q => ob h r s p q * δ r s p q ^ 2 else 0) + ww 0 r s * TB N (ty h 0 (k4 r) (k4 s)) (mid 0 δ r s)) + C * ((ip (GG 0 r s Ψ)) (GG 0 r s Ψ) - S2 N fun p q => (cf p q) (GG 0 r s Ψ) ^ 2)
  --> a1 : (S2 N fun r s => (S2 N fun p q => DY h 1 r s p q * mid 1 δ r s p q ^ 2) + ww 1 r s * rem h N 1 r s Ψ Φ) ≤ S2 N fun r s => ww 1 r s * ((cv w12 0) (GG 1 r s Ψ)) (GG 1 r s Ψ) + ((if 1 = 0 then (e0 * S2 N fun p q => δ r s p q ^ 2) + S2 N fun p q => ob h r s p q * δ r s p q ^ 2 else 0) + ww 1 r s * TB N (ty h 1 (k4 r) (k4 s)) (mid 1 δ r s)) + C * ((ip (GG 1 r s Ψ)) (GG 1 r s Ψ) - S2 N fun p q => (cf p q) (GG 1 r s Ψ) ^ 2)
  have w0 := w_sum k s2 0 N; have w1 := w_sum k s2 1 N
  --> w0 : (S2 N fun r s => ww 0 r s * ((cv w12 0) (GG 0 r s Ψ)) (GG 0 r s Ψ)) ≤ (if 0 = 0 then 8 else 4) / 2 * ((cv w23 0) (if 0 = 0 then Ψ else (pm (swap 1 2)) Ψ)) (if 0 = 0 then Ψ else (pm (swap 1 2)) Ψ)
  --> w1 : (S2 N fun r s => ww 1 r s * ((cv w12 0) (GG 1 r s Ψ)) (GG 1 r s Ψ)) ≤ (if 1 = 0 then 8 else 4) / 2 * ((cv w23 0) (if 1 = 0 then Ψ else (pm (swap 1 2)) Ψ)) (if 1 = 0 then Ψ else (pm (swap 1 2)) Ψ)
  simp only [if_true, one_ne_zero, if_false, zero_add, S2_add, S2_mul] at a0 a1 w0 w1
  --> a1 : ((S2 N fun p q => S2 N fun p_1 q_1 => DY h 1 p q p_1 q_1 * mid 1 δ p q p_1 q_1 ^ 2) + S2 N fun p q => ww 1 p q * rem h N 1 p q Ψ Φ) ≤ ((S2 N fun p q => ww 1 p q * ((cv w12 0) (GG 1 p q Ψ)) (GG 1 p q Ψ)) + S2 N fun p q => ww 1 p q * TB N (ty h 1 (k4 p) (k4 q)) (mid 1 δ p q)) + C * S2 N fun p q => (ip (GG 1 p q Ψ)) (GG 1 p q Ψ) - S2 N fun p_1 q_1 => (cf p_1 q_1) (GG 1 p q Ψ) ^ 2
  --> w0 : (S2 N fun r s => ww 0 r s * ((cv w12 0) (GG 0 r s Ψ)) (GG 0 r s Ψ)) ≤ 8 / 2 * ((cv w23 0) Ψ) Ψ
  --> w1 : … ≤ 4 / 2 * ((cv w23 0) ((pm (swap 1 2)) Ψ)) ((pm (swap 1 2)) Ψ)
  have o := one_gap hh (hδ ▸ k.sy.sub kΦ : Sy σ δ) s2 hN
  --> o : (((S4 N fun r s p q => ob h r s p q * δ r s p q ^ 2) + S2 N fun r s => ww 0 r s * TB N (ty h 0 (k4 r) (k4 s)) (mid 0 δ r s)) + S2 N fun r s => ww 1 r s * TB N (ty h 1 (k4 r) (k4 s)) (mid 1 δ r s)) ≤ 4 * S2 N fun r s => ∑ p ∈ range N, BB (δ r s p) (δ r s p)
  have al := al_sum k (M2le.trans hN)
  --> al : ∑ i ∈ range 2, 2 * ∑ p ∈ range N, alp ((cc p) (GG 0 i i Ψ)) ≤ S2 N fun r s => ∑ p ∈ range N, alp ((cc p) ((cc s) ((cc r) Ψ)))
  have d : S4 N (fun r s p q => DD h r s p q * δ r s p q ^ 2) = S4 N (fun r s p q => DY h 0 r s p q * mid 0 δ r s p q ^ 2) + S4 N fun r s p q => DY h 1 r s p q * mid 1 δ r s p q ^ 2 := by
    rw [← S4_12 fun r s p q => DY h 1 r s p q * _, ← S4_add]; /-> ⊢ … = S4 N fun r s p q => … + DY h 1 r p s q * mid 1 δ r p s q ^ 2 -/ exact S4e fun _ _ _ _ => add_mul ..
  have sh : S4 M (fun r s p q => (e0 * Φ r s p q + 4 * Bq (Φ r s p) q) * (c4 Ψ r s p q + δ r s p q)) = e0 * (S4 N (fun r s p q => c4 Ψ r s p q ^ 2) - S4 N fun r s p q => δ r s p q ^ 2)
      + 4 * ((S2 N fun r s => ∑ p ∈ range N, BB (c4 Ψ r s p) (c4 Ψ r s p)) - S2 N fun r s => ∑ p ∈ range N, BB (δ r s p) (δ r s p)) := by
    have c : ∀ r s p, c4 Ψ r s p = fun q => δ r s p q + 1 * Φ r s p q := fun r s p => by simp [hδ]
    have zz : ∀ r s p, ¬(r < M ∧ s < M ∧ p < M) → BB (c4 Ψ r s p) (c4 Ψ r s p) - BB (δ r s p) (δ r s p) = 0 := fun r s p n => by simp [c, fun q => z r s p q (by omega)]
    rw [← S4_sub, S4_cut hN fun r s p q n => by simp [c, z r s p q n], ← S2_sub]; simp only [← sum_sub_distrib]
    --> ⊢ … = (e0 * S4 M fun r s p q => c4 Ψ r s p q ^ 2 - δ r s p q ^ 2) + 4 * S2 N fun p q => ∑ x ∈ range N, (BB (c4 Ψ p q x) (c4 Ψ p q x) - BB (δ p q x) (δ p q x))
    rw [S2_cut hN fun r s n => sumz fun p _ => zz r s p (by omega), S2c fun r _ s _ => sum_cut hN fun p _ _ => zz r s p (by omega)]
    --> ⊢ … = … + 4 * S2 M fun r s => ∑ i ∈ range M, (BB (c4 Ψ r s i) (c4 Ψ r s i) - BB (δ r s i) (δ r s i))
    simp only [c, BB_lin]; simp only [BB_Bq, S4, S2, mul_sum, ← sum_add_distrib, ← sum_sub_distrib]
    exact sumc fun _ _ => sumc fun _ _ => sumc fun _ _ => sumc fun _ _ => by ring
  rw [d, sh, sum2, EE]; simp only [S4, E, sum_add_distrib, S2_add] at o ⊢; /-> o : (((S2 N fun r s => S2 N fun p q => ob h r s p q * δ r s p q ^ 2) + …) + …) ≤ …  ⊢ (long) -/ linarith

omit hh in
lemma lin_sp {L} (hL : L < 2) {b : ℝ} (b0 : 0 < b) (g f S : Fn 2) (Φ : ℕ → ℕ → ℝ) (Θ x : ℕ → ℝ) (hΘ : ∀ k, (S2 M fun p q => FP (llo L + k) p q * Φ p q) = Θ k)
    (hx : ∀ k < lln L, x k = Θ k - cr w12 0 f (F2 (llo L + k))) {κ} (hκ : ∀ k < lln L, Numerics.sup (fk (llo L + k)) = κ ∨ x k = 0) :
    ∑ k ∈ range (lln L), cr w12 0 f (F2 (llo L + k)) ^ 2 - ∑ k ∈ range (lln L), Θ k ^ 2 - cr w12 0 f f - (∑ a ∈ range (lln L), x a * ∑ c ∈ range (lln L), x c * LK a c L) / b
      - (2 * ∑ k ∈ range (lln L), x k * pp S (F2 (llo L + k)) + pp S S) / b + 2 * (S2 M fun p q => (∑ k ∈ range (lln L), x k * FP (llo L + k) p q + cf p q S) * cf p q g)
      ≤ cv w12 0 g g - ZS L g Φ + b * pp g g + 2 * (ip S g - ip f g) := by
  have a := baz_list hL f g
  --> a : 2 * (ip f) g - ((cr w12 0) f) f + ∑ k ∈ range (lln L), ((ip (F2 (llo L + k))) g - ((cr w12 0) f) (F2 (llo L + k))) ^ 2 ≤ ((cv w12 0) g) g
  have l := leak b0 (FL L x + S) g
  --> l : (2 * S2 M fun p q => (cf p q) (FL L x + S) * (cf p q) g) - (pp (FL L x + S)) (FL L x + S) / b - b * (pp g) g ≤ 2 * (ip (FL L x + S)) g
  rw [S2c fun p hp q hq => by rw [map_add, cf_FL hL hp hq]] at l
  --> l : (2 * S2 M fun p q => (∑ k ∈ range (lln L), x k * FP (llo L + k) p q + (cf p q) S) * (cf p q) g) - (pp (FL L x + S)) (FL L x + S) / b - b * (pp g) g ≤ 2 * (ip (FL L x + S)) g
  have e : pp (FL L x) (FL L x) = ∑ a ∈ range (lln L), x a * ∑ c ∈ range (lln L), x c * LK a c L := by
    rw [FL, bil]; refine sumc fun a ha => mul_eq_mul_left_iff.2 ((hκ a ha).imp_left fun ea => sumc fun c hc' => mul_eq_mul_left_iff.2 ((hκ c hc').imp_left fun ec => ?_))
    --> a : ℕ;  ha : a < lln L;  ea : Numerics.sup (fk (llo L + a)) = κ;  c : ℕ;  hc' : c < lln L
    --> ec : Numerics.sup (fk (llo L + c)) = κ  ⊢ (pp (F2 (llo L + a))) (F2 (llo L + c)) = LK a c L
    rw [pp_F2 (lNF hL ha) (lNF hL hc'), LK, if_pos ⟨ha, hc', ea.trans ec.symm⟩, GLs, if_pos ⟨ha, hc'⟩]
  have c : pp (FL L x) S = ∑ k ∈ range (lln L), x k * pp S (F2 (llo L + k)) := (B_FL ..).trans (sumc fun k _ => by rw [pp_comm])
  have z : ∑ k ∈ range (lln L), (ip (F2 (llo L + k)) g - cr w12 0 f (F2 (llo L + k)))^2 = ZS L g Φ + 2 * ip (FL L x) g + ∑ k ∈ range (lln L), cr w12 0 f (F2 (llo L + k)) ^ 2 - ∑ k ∈ range (lln L), Θ k ^ 2 := by
    simp only [ZS, hΘ, B_FL, mul_sum, ← sum_add_distrib, ← sum_sub_distrib]; /-> ⊢ … = ∑ x_1 ∈ range (lln L), (((ip (F2 (llo L + x_1))) g - Θ x_1) ^ 2 + 2 * (x x_1 * (ip (F2 (llo L + x_1))) g) + ((cr w12 0) f) (F2 (llo L + x_1)) ^ 2 - Θ x_1 ^ 2) -/ exact sumc fun k hk => by rw [hx k hk]; /-> k : ℕ;  hk : k < lln L  ⊢ … = ((ip (F2 (llo L + k))) g - Θ k) ^ 2 + 2 * ((Θ k - ((cr w12 0) f) (F2 (llo L + k))) * (ip (F2 (llo L + k))) g) + ((cr w12 0) f) (F2 (llo L + k)) ^ 2 - Θ k ^ 2 -/ ring
  simp only [map_add, LinearMap.add_apply, pp_comm S (FL _ _), e, c] at l
  --> l : … - (∑ a ∈ range (lln L), x a * ∑ c ∈ range (lln L), x c * LK a c L + ∑ k ∈ range (lln L), x k * (pp S) (F2 (llo L + k)) + (∑ k ∈ range (lln L), x k * (pp S) (F2 (llo L + k)) + (pp S) S)) / b - b * (pp g) g ≤ 2 * ((ip (FL L x)) g + (ip S) g)
  linear_combination a + l - z
def Tsp (h : ℕ) : T4 := fun r s p q => if r < M ∧ s < M ∧ p < M ∧ q < M then Ty h 0 r s p q + Ty h 1 r p s q else 0
theorem linear {Ψ} (k : FS 1 Ψ) : ∃ err : ℕ → ℝ, Tendsto err atTop (𝓝 0) ∧ ∀ N ≥ M,
    ∑ y ∈ range 2, (S2 M fun r s => ww y r s * Numerics.Con h s y r) + 2 * S4 M (fun r s p q => (TT h 3 r s p q + A8 (Tsp h) r s p q) * c4 Ψ r s p q)
      ≤ ∑ y ∈ range 2, (S2 N fun r s => ww y r s * rem h N y r s Ψ (TT h 0)) + 4 * ∑ i ∈ range 2, 2 * ∑ p ∈ range N, alp (cc p (GG 0 i i Ψ)) + err N := by
  have M2 := M2le
  --> M2 : 2 ≤ M
  choose! err e1 e2 using fun i (hi : i < 2) => device (d := 2 * h + i) (by omega) (GG 0 i i Ψ) (by rw [GG, if_pos rfl, ← cc_23, ← cc_01, pm_pm, ← flp, k.f, one_smul])
    (mid 0 (TT h 0) i i) fun p q n => mid_out (TT_out h 0) _ _ _ _ _ (by omega)
  --> err : ℕ → ℕ → ℝ;  e1 : ∀ i < 2, Tendsto (err i) atTop (𝓝 0)
  refine ⟨fun N => 4 * (err 0 N + err 1 N), by simpa using ((e1 0 two_pos).add (e1 1 one_lt_two)).const_mul 4, fun N hN => ?_⟩
  --> N : ℕ;  hN : N ≥ M  ⊢ … ≤ … + (fun N => 4 * (err 0 N + err 1 N)) N
  have b0 := fun y hy r s => (he.1.2.2.2.2.2.1 h hh y hy _ (k4_lt r) _ (k4_lt s)).2.2.2
  --> b0 : ∀ y < 2, ∀ (r s : ℕ), 0 < bl h y (k4 r) (k4 s)
  have A : ∀ y < 2, (S2 M fun r s => ww y r s * rem h N y r s Ψ (TT h 0)) ≤ S2 N fun r s => ww y r s * rem h N y r s Ψ (TT h 0) := fun y hy => by
    --> y : ℕ;  hy : y < 2
    --> ⊢ (S2 M fun r s => ww y r s * rem h N y r s Ψ (TT h 0)) ≤ S2 N fun r s => ww y r s * rem h N y r s Ψ (TT h 0)
    have := S2n (N := N) (g := fun r s => if r < M ∧ s < M then 0 else ww y r s * rem h N y r s Ψ (TT h 0)) fun r _ s _ => by
      --> r : ℕ;  x✝¹ : r < N;  s : ℕ;  x✝ : s < N
      --> ⊢ 0 ≤ if r < M ∧ s < M then 0 else ww y r s * rem h N y r s Ψ (TT h 0)
      split_ifs with n; /-> n : r < M ∧ s < M  ⊢ 0 ≤ 0 -/ exact le_rfl
      --> n : ¬(r < M ∧ s < M)  ⊢ 0 ≤ ww y r s * rem h N y r s Ψ (TT h 0)
      refine mul_nonneg (ww_nn ..) ?_
      --> ⊢ 0 ≤ rem h N y r s Ψ (TT h 0)
      have a := baz_list (L := if r < 2 then 1 else 0) (by split_ifs <;> omega) 0 (GG y r s Ψ)
      --> a : 2 * (ip 0) (GG y r s Ψ) - ((cr w12 0) 0) 0 + ∑ k ∈ range (lln (if r < 2 then 1 else 0)), ((ip (F2 (llo (if r < 2 then 1 else 0) + k))) (GG y r s Ψ) - ((cr w12 0) 0) (F2 (llo (if r < 2 then 1 else 0) + k))) ^ 2 ≤ ((cv w12 0) (GG y r s Ψ)) (GG y r s Ψ)
      rw [rem, if_neg (show ¬(y = 0 ∧ r = s ∧ r < 2) by omega), ZS]
      --> ⊢ 0 ≤ ((cv w12 0) (GG y r s Ψ)) (GG y r s Ψ) - ∑ k ∈ range (lln (if r < 2 then 1 else 0)), ((ip (F2 (llo (if r < 2 then 1 else 0) + k))) (GG y r s Ψ) - S2 M fun p q => FP (llo (if r < 2 then 1 else 0) + k) p q * mid y (TT h 0) r s p q) ^ 2 + bl h y (k4 r) (k4 s) * (pp (GG y r s Ψ)) (GG y r s Ψ) + 0
      simp only [fun p q => mid_out (TT_out h 0) y r s p q (by omega), mul_zero, S2_zero, map_zero, LinearMap.zero_apply] at a ⊢
      --> a : 0 - 0 + ∑ x ∈ …, ((ip (F2 (llo (if r < 2 then 1 else 0) + x))) (GG y r s Ψ) - 0) ^ 2 ≤ …
      --> ⊢ 0 ≤ … - ∑ x ∈ …, ((ip (F2 (llo (if r < 2 then 1 else 0) + x))) (GG y r s Ψ) - 0) ^ 2 + … + 0
      linarith [mul_nonneg (b0 y hy r s).le (pp_nn (GG y r s Ψ))]
    --> this : 0 ≤ S2 N fun r s => if r < M ∧ s < M then 0 else ww y r s * rem h N y r s Ψ (TT h 0)
    rw [S2_ite hN, S2_zero] at this; /-> this : 0 ≤ 0 + ((S2 N fun r s => ww y r s * rem h N y r s Ψ (TT h 0)) - S2 M fun r s => ww y r s * rem h N y r s Ψ (TT h 0)) -/ linarith
  have B : ∀ y < 2, ∀ r < M, ∀ s < M, ww y r s * Numerics.Con h s y r + 2 * (S2 M fun p q => Ty h y r s p q * cf p q (GG y r s Ψ))
      + 2 * (if y = 0 then S2 M fun p q => (4 * ∑ t ∈ range (lln 0), Th0 h t r s * FP (llo 0 + t) p q) * cf p q (GG y r s Ψ) else 0)
      ≤ ww y r s * rem h N y r s Ψ (TT h 0) + if y = 0 ∧ r = s ∧ r < 2 then 4 * (2 * ∑ p ∈ range N, alp (cc p (GG 0 r r Ψ)) + err r N) else 0 := fun y hy r hr s hs => by
    --> y : ℕ;  hy : y < 2;  r : ℕ;  hr : r < M;  s : ℕ;  hs : s < M
    --> ⊢ ((ww y r s * Numerics.Con h s y r + 2 * S2 M fun p q => Ty h y r s p q * (cf p q) (GG y r s Ψ)) + 2 * if y = 0 then S2 M fun p q => (4 * ∑ t ∈ range (lln 0), Th0 h t r s * FP (llo 0 + t) p q) * (cf p q) (GG y r s Ψ) else 0) ≤ ww y r s * rem h N y r s Ψ (TT h 0) + if y = 0 ∧ r = s ∧ r < 2 then 4 * (2 * ∑ p ∈ range N, alp ((cc p) (GG 0 r r Ψ)) + err r N) else 0
    have kr := k4_cases r; have ks := k4_cases s
    --> kr : r < 2 ∧ k4 r = r ∨ 2 ≤ r ∧ (k4 r = 2 ∨ k4 r = 3 ∨ k4 r = 4)
    --> ks : s < 2 ∧ k4 s = s ∨ 2 ≤ s ∧ (k4 s = 2 ∨ k4 s = 3 ∨ k4 s = 4)
    by_cases r2 : r < 2
    --> r2 : r < 2
    · obtain ⟨s1, s2⟩ := he.1.2.2.2.2.1 s hs
      --> s1 : sr (cl s) 0 + sr (cl s) 1 ≤ lln 1
      --> s2 : ∀ h < 2, ∀ y < 2, ∀ r < 2, ∀ k < lln 1, sr (cl s) 0 ≤ k ∧ k < sr (cl s) 0 + sr (cl s) 1 ∧ Numerics.sup (fk (llo 1 + k)) = sr (cl s) 2 ∨ Tp h y r s k = 0
      replace s2 := s2 h hh y hy r r2
      --> s2 : ∀ k < lln 1, sr (cl s) 0 ≤ k ∧ k < sr (cl s) 0 + sr (cl s) 1 ∧ Numerics.sup (fk (llo 1 + k)) = sr (cl s) 2 ∨ Tp h y r s k = 0
      have T : ∀ p < M, ∀ q < M, Ty h y r s p q = ww y r s * (∑ k ∈ range (lln 1), Tp h y r s k * FP (llo 1 + k) p q + if y = 0 ∧ r = s then dL h r p q else 0) := fun p hp q hq => by
        --> p : ℕ;  hp : p < M;  q : ℕ;  hq : q < M
        --> ⊢ Ty h y r s p q = ww y r s * (∑ k ∈ range (lln 1), Tp h y r s k * FP (llo 1 + k) p q + if y = 0 ∧ r = s then dL h r p q else 0)
        simp only [Ty, r2, if_true]; refine congrArg _ (congrArg (· + _) ?_)
        --> ⊢ ∑ k ∈ range (sln (cl s) p q), Tp h y r s (sr (cl s) 0 + k) * FT p q (sr (cl s) 0 + k) = …
        obtain ⟨l1, l2⟩ := he.1.2.2.2.2.2.2.2.2.2.2.2.1 p hp q hq _ (hb.1.2.2.2.1 s hs).1
        --> l1 : sln (cl s) p q ≤ sr (cl s) 1
        --> l2 : ∀ k < sr (cl s) 1, k < sln (cl s) p q ∨ FT p q (sr (cl s) 0 + k) = 0
        refine sum_win (f := fun k => Tp h y r s k * FP (llo 1 + k) p q) (by omega) fun k hk n => mul_eq_zero.2 ((s2 k hk).symm.imp_right fun e => ?_)
        --> k : ℕ;  hk : k < lln 1;  n : ¬(sr (cl s) 0 ≤ k ∧ k < sr (cl s) 0 + sln (cl s) p q)
        --> e : sr (cl s) 0 ≤ k ∧ k < sr (cl s) 0 + sr (cl s) 1 ∧ Numerics.sup (fk (llo 1 + k)) = sr (cl s) 2
        --> ⊢ FP (llo 1 + k) p q = 0
        obtain ⟨j, rfl⟩ := Nat.exists_eq_add_of_le e.1
        --> k : FS 1 Ψ;  j : ℕ;  hk : sr (cl s) 0 + j < lln 1
        --> n : ¬(sr (cl s) 0 ≤ sr (cl s) 0 + j ∧ sr (cl s) 0 + j < sr (cl s) 0 + sln (cl s) p q)
        --> e : sr (cl s) 0 ≤ sr (cl s) 0 + j ∧ sr (cl s) 0 + j < sr (cl s) 0 + sr (cl s) 1 ∧ Numerics.sup (fk (llo 1 + (sr (cl s) 0 + j))) = sr (cl s) 2
        --> ⊢ FP (llo 1 + (sr (cl s) 0 + j)) p q = 0
        exact (l2 j (by omega)).resolve_left (by omega)
      rw [S2c fun p hp q hq => by rw [T p hp q hq, mul_assoc], S2_mul, rem]
      simp only [Th0, r2, true_or, if_true, zero_mul, sum_const_zero, mul_zero, S2_zero, ite_self, and_true, Numerics.Con]
      by_cases c : y = 0 ∧ r = s
      --> c : y = 0 ∧ r = s  ⊢ (long)
      · obtain ⟨rfl, rfl⟩ := c
        --> hy : 0 < 2;  hs : r < M;  ks : r < 2 ∧ k4 r = r ∨ 2 ≤ r ∧ (k4 r = 2 ∨ k4 r = 3 ∨ k4 r = 4)
        --> s1 : sr (cl r) 0 + sr (cl r) 1 ≤ lln 1
        --> s2 : ∀ k < lln 1, sr (cl r) 0 ≤ k ∧ k < sr (cl r) 0 + sr (cl r) 1 ∧ Numerics.sup (fk (llo 1 + k)) = sr (cl r) 2 ∨ Tp h 0 r r k = 0
        --> T : ∀ p < M, ∀ q < M, Ty h 0 r r p q = ww 0 r r * (∑ k ∈ range (lln 1), Tp h 0 r r k * FP (llo 1 + k) p q + if 0 = 0 ∧ r = r then dL h r p q else 0)
        --> ⊢ (long)
        have J := hd.1.2.2.2.1 (2 * h + r) (by omega)
        --> J : ∀ t < 14, (dj (2 * h + r) t < if t < 3 then NF else NA) ∧ fk (dj (2 * h + r) t) = 0 ∧ fs (jb (dj (2 * h + r) t)) = if t < 9 then 0 else 1
        --> ⊢ (long)
        have n2 : dj (2 * h + r) 2 < NF := (J 2 (by omega)).1
        have n3 : dj (2 * h + r) 3 < NA := (J 3 (by omega)).1
        have z : ∀ k < lln 1, cr w12 0 (F2 (dj (2 * h + r) 3)) (F2 (llo 1 + k)) = dz (2 * h + r) k := fun k hk => GF1 n3 (NFA (lNF one_lt_two hk))
        have a := lin_sp one_lt_two (b0 0 hy r r) (GG 0 r r Ψ) (F2 (dj (2 * h + r) 3)) (F2 (dj (2 * h + r) 2)) _ (Th1 h 0 r r) (Tp h 0 r r) (fun k => Th_eq' hh hy one_lt_two k hr hr)
          (fun k hk => by simp [Tp, z k hk]) fun k hk => (s2 k hk).imp_left (·.2.2)
        rw [sumc fun k hk => by rw [z k hk], sumc (f := fun k => _ * pp _ _) fun k hk => by rw [pp_F2 n2 (lNF one_lt_two hk)], pp_F2 n2 n2, GF1 n3 n3] at a
        have b := e2 r r2 N hN
        have t : ∀ p < M, ∀ q < M, ten h 0 r r p q = mid 0 (TT h 0) r r p q := fun p hp q hq => (TT_in hh (by omega) hr hr hp hq).symm
        rw [← S2, S2c fun p hp q hq => by rw [t p hp q hq], S2c (f := fun p q => (_ + ite _ _ _) * _) fun p hp q hq => by
          --> p : ℕ;  hp : p < M;  q : ℕ;  hq : q < M
          --> ⊢ (∑ k ∈ range (lln 1), Tp h 0 r r k * FP (llo 1 + k) p q + if 0 = 0 ∧ r = r then dL h r p q else 0) * (cf p q) (GG 0 r r Ψ) = ?m.1358 p q
          rw [if_pos ⟨rfl, rfl⟩, dL, t p hp q hq, ← cf_F2 n2 hp hq, ← add_assoc, add_mul], S2_add, show ww 0 r r = 4 by simp [ww, omg]]
        simp only [and_self, if_true, dG] at b ⊢; linarith
      --> c : ¬(y = 0 ∧ r = s)  ⊢ (long)
      · have a := lin_sp one_lt_two (b0 y hy r s) (GG y r s Ψ) 0 0 _ (Th1 h y r s) (Tp h y r s) (fun k => Th_eq' hh hy one_lt_two k hr hs) (fun k hk => by simp [Tp, c]) fun k hk => (s2 k hk).imp_left (·.2.2)
        simp only [c, if_false, map_zero, LinearMap.zero_apply, mul_zero, zero_pow two_ne_zero, sum_const_zero, add_zero, zero_div] at a ⊢
        --> a : (0 - ∑ k ∈ range (lln 1), Th1 h y r s k ^ 2 - 0 - (∑ a ∈ range (lln 1), Tp h y r s a * ∑ c ∈ range (lln 1), Tp h y r s c * LK a c 1) / bl h y (k4 r) (k4 s) - 0 + 2 * S2 M fun p q => (∑ k ∈ range (lln 1), Tp h y r s k * FP (llo 1 + k) p q) * (cf p q) (GG y r s Ψ)) ≤ ((cv w12 0) (GG y r s Ψ)) (GG y r s Ψ) - ZS 1 (GG y r s Ψ) (mid y (TT h 0) r s) + bl h y (k4 r) (k4 s) * (pp (GG y r s Ψ)) (GG y r s Ψ) + 2 * (0 - 0)
        --> ⊢ (long)
        linarith [mul_le_mul_of_nonneg_left a (ww_nn y r s)]
    --> r2 : ¬r < 2
    · simp only [Ty, rem, Numerics.Con, r2, if_false, and_false, zero_mul, S2_zero]
      --> ⊢ (ww y r s * (-∑ k ∈ range (lln 0), Th0 h k r s ^ 2 - (∑ a ∈ range (lln 0), Th0 h a r s * ∑ b ∈ range (lln 0), Th0 h b r s * LK a b 0) / bl h y (k4 r) (k4 s)) + 2 * 0 + …) ≤ ww y r s * (((cv w12 0) (GG y r s Ψ)) (GG y r s Ψ) - ZS 0 (GG y r s Ψ) (mid y (TT h 0) r s) + bl h y (k4 r) (k4 s) * (pp (GG y r s Ψ)) (GG y r s Ψ) + 0) + 0
      by_cases c : y = 0 ∧ ¬s < 2
      --> c : y = 0 ∧ ¬s < 2
      · obtain ⟨rfl, s2⟩ := c
        --> s2 : ¬s < 2;  hy : 0 < 2
        --> ⊢ (ww 0 r s * (… - … / bl h 0 (k4 r) (k4 s)) + 2 * 0 + 2 * if 0 = 0 then S2 M fun p q => … * (cf p q) (GG 0 r s Ψ) else 0) ≤ ww 0 r s * (((cv w12 0) (GG 0 r s Ψ)) (GG 0 r s Ψ) - ZS 0 (GG 0 r s Ψ) (mid 0 (TT h 0) r s) + bl h 0 (k4 r) (k4 s) * (pp (GG 0 r s Ψ)) (GG 0 r s Ψ) + 0) + 0
        have a := lin_sp two_pos (b0 0 hy r s) (GG 0 r s Ψ) 0 0 (mid 0 (TT h 0) r s) (Th0 h · r s) (Th0 h · r s) (fun k => by rw [Th_eq' hh hy two_pos k hr hs, Th0, if_neg (by omega)]) (by simp) fun k hk => .inl (congrArg _ (he.1.2.2.2.1.2 k hk).2)
        simp only [map_zero, LinearMap.zero_apply, mul_zero, zero_pow two_ne_zero, sum_const_zero, add_zero, zero_div] at a
        --> a : (0 - ∑ k ∈ range (lln 0), Th0 h k r s ^ 2 - 0 - (∑ a ∈ range (lln 0), Th0 h a r s * ∑ c ∈ range (lln 0), Th0 h c r s * LK a c 0) / bl h 0 (k4 r) (k4 s) - 0 + 2 * S2 M fun p q => (∑ k ∈ range (lln 0), Th0 h k r s * FP (llo 0 + k) p q) * (cf p q) (GG 0 r s Ψ)) ≤ ((cv w12 0) (GG 0 r s Ψ)) (GG 0 r s Ψ) - ZS 0 (GG 0 r s Ψ) (mid 0 (TT h 0) r s) + bl h 0 (k4 r) (k4 s) * (pp (GG 0 r s Ψ)) (GG 0 r s Ψ) + 2 * (0 - 0)
        rw [show ww 0 r s = 4 by simp only [ww, k4, r2, s2, hr, hs, if_true, if_false]; split_ifs <;> simp [omg, kco], if_pos rfl]; simp only [mul_assoc (4:ℝ), S2_mul]; /-> ⊢ 4 * … + 2 * 0 + 2 * (4 * S2 M fun p q => (∑ t ∈ range (lln 0), Th0 h t r s * FP (llo 0 + t) p q) * (cf p q) (GG 0 r s Ψ)) ≤ 4 * … + 0 -/ linarith
      --> c : ¬(y = 0 ∧ ¬s < 2)
      · rw [show ww y r s = 0 by rw [ww, Nat.cast_eq_zero]; unfold omg kco; /-> ⊢ ((if y = 0 then 4 else if k4 r < 2 then 2 else 0) * if (if k4 r = 3 then 2 else k4 r) < if k4 s = 3 then 2 else k4 s then 2 else if (if k4 r = 3 then 2 else k4 r) = if k4 s = 3 then 2 else k4 s then 1 else 0) = 0 -/ split_ifs <;> omega]
        --> ⊢ (0 * … + 2 * 0 + …) ≤ 0 * … + 0
        split_ifs with e
        --> e : y = 0
        --> ⊢ (0 * (-∑ k ∈ range (lln 0), Th0 h k r s ^ 2 - (∑ a ∈ range (lln 0), Th0 h a r s * ∑ b ∈ range (lln 0), Th0 h b r s * LK a b 0) / bl h y (k4 r) (k4 s)) + 2 * 0 + 2 * S2 M fun p q => (4 * ∑ t ∈ range (lln 0), Th0 h t r s * FP (llo 0 + t) p q) * (cf p q) (GG y r s Ψ)) ≤ 0 * (((cv w12 0) (GG y r s Ψ)) (GG y r s Ψ) - ZS 0 (GG y r s Ψ) (mid y (TT h 0) r s) + bl h y (k4 r) (k4 s) * (pp (GG y r s Ψ)) (GG y r s Ψ) + 0) + 0
        · simp [Th0, show s < 2 by omega]
        --> e : ¬y = 0
        --> ⊢ 0 * (-∑ k ∈ range (lln 0), Th0 h k r s ^ 2 - (∑ a ∈ range (lln 0), Th0 h a r s * ∑ b ∈ range (lln 0), Th0 h b r s * LK a b 0) / bl h y (k4 r) (k4 s)) + 2 * 0 + 2 * 0 ≤ 0 * (((cv w12 0) (GG y r s Ψ)) (GG y r s Ψ) - ZS 0 (GG y r s Ψ) (mid y (TT h 0) r s) + bl h y (k4 r) (k4 s) * (pp (GG y r s Ψ)) (GG y r s Ψ) + 0) + 0
        · simp
  have c0 := S2l (B 0 two_pos); have c1 := S2l (B 1 one_lt_two)
  simp only [if_true, one_ne_zero, if_false, false_and, true_and, S2_add, S2_mul, S2_zero, cf_GG] at c0 c1
  --> c1 : ((S2 M fun p q => ww 1 p q * Numerics.Con h q 1 p) + 2 * S2 M fun p q => S2 M fun p_1 q_1 => Ty h 1 p q p_1 q_1 * mid 1 (c4 Ψ) p q p_1 q_1) + 2 * 0 ≤ (S2 M fun p q => ww 1 p q * rem h N 1 p q Ψ (TT h 0)) + 0
  have c2 : ∀ f : ℕ → ℝ, (S2 M fun r s => if r = s ∧ r < 2 then f r else 0) = f 0 + f 1 := fun f => by
    --> f : ℕ → ℝ  ⊢ (S2 M fun r s => if r = s ∧ r < 2 then f r else 0) = f 0 + f 1
    rw [S2_cut M2 fun r s n => if_neg (by omega)]; /-> ⊢ (S2 2 fun r s => if r = s ∧ r < 2 then f r else 0) = f 0 + f 1 -/ simp [S2, sum2]
  rw [c2] at c0
  have c3 : S4 M (fun r s p q => Tsp h r s p q * c4 Ψ r s p q) = S4 M (fun r s p q => Ty h 0 r s p q * mid 0 (c4 Ψ) r s p q) + S4 M fun r s p q => Ty h 1 r s p q * mid 1 (c4 Ψ) r s p q := by
    rw [← S4_12 fun r s p q => Ty h 1 r s p q * _, ← S4_add]; /-> ⊢ … = S4 M fun r s p q => … + Ty h 1 r p s q * mid 1 (c4 Ψ) r p s q -/ exact S4c fun r a s b p c q d => by rw [Tsp, if_pos ⟨a, b, c, d⟩]; /-> r : ℕ;  a : r < M;  s : ℕ;  b : s < M;  p : ℕ;  c : p < M;  q : ℕ;  d : q < M  ⊢ (Ty h 0 r s p q + Ty h 1 r p s q) * c4 Ψ r s p q = … -/ exact add_mul ..
  simp only [add_mul, S4_add, dense_src hh k.sy, k.sy.dotA, c3, sum2]
  simp only [S4, show mid 0 (c4 Ψ) = c4 Ψ from rfl] at c0 ⊢; linarith [A 0 two_pos, A 1 one_lt_two]
end

section
open Equiv (swap)
def S3 (N : ℕ) (f : ℕ → ℕ → ℕ → ℝ) : ℝ := ∑ s ∈ range N, S2 N fun p q => f s p q
def Gm (N : ℕ) (c : T4) (r t : ℕ) : ℝ := S3 N fun s p q => c r s p q * c t s p q
def WL (N : ℕ) (c : T4) (l : ℕ) : ℝ := S4 N fun r s p q => (if lv r s p q = l then 1 else 0) * c r s p q ^ 2
section
variable {N : ℕ} {c : T4}
lemma S3_eq (f) : S3 N f = ∑ x ∈ range N ×ˢ range N ×ˢ range N, f x.1 x.2.1 x.2.2 := by simp only [S3, S2, sum_product]
lemma S3_cs (f g : ℕ → ℕ → ℕ → ℝ) : S3 N (fun s p q => f s p q * g s p q) ^ 2 ≤ S3 N (fun s p q => f s p q ^ 2) * S3 N fun s p q => g s p q ^ 2 := by
  simp only [S3_eq]; /-> ⊢ (∑ x ∈ range N ×ˢ range N ×ˢ range N, f x.1 x.2.1 x.2.2 * g x.1 x.2.1 x.2.2) ^ 2 ≤ (∑ x ∈ range N ×ˢ range N ×ˢ range N, f x.1 x.2.1 x.2.2 ^ 2) * ∑ x ∈ range N ×ˢ range N ×ˢ range N, g x.1 x.2.1 x.2.2 ^ 2 -/ exact sum_mul_sq_le_sq_mul_sq ..
lemma S3_nn (f : ℕ → ℕ → ℕ → ℝ) : 0 ≤ S3 N fun s p q => f s p q ^ 2 := by rw [S3_eq]; /-> ⊢ 0 ≤ ∑ x ∈ range N ×ˢ range N ×ˢ range N, f x.1 x.2.1 x.2.2 ^ 2 -/ positivity
lemma S4_S3 (a : ℕ → ℝ) (f : T4) : S4 N (fun r s p q => a r * f r s p q) = ∑ r ∈ range N, a r * S3 N (f r) := by simp only [S4, S3, S2, mul_sum]
lemma Gm_cs (a b : ℕ → ℝ) (a0 : ∀ r, 0 ≤ a r) (b0 : ∀ r, 0 ≤ b r) (c : T4) :
    (S2 N fun r t => a r * b t * Gm N c r t ^ 2) ≤ S4 N (fun r s p q => a r * c r s p q ^ 2) * S4 N fun r s p q => b r * c r s p q ^ 2 := by
  rw [S4_S3, S4_S3, sum_mul_sum]; refine S2l fun r _ t _ => ?_
  --> r : ℕ;  x✝¹ : r < N;  t : ℕ;  x✝ : t < N
  --> ⊢ a r * b t * Gm N c r t ^ 2 ≤ (a r * S3 N fun s p q => c r s p q ^ 2) * (b t * S3 N fun s p q => c t s p q ^ 2)
  rw [mul_mul_mul_comm]; /-> ⊢ a r * b t * Gm N c r t ^ 2 ≤ a r * b t * ((S3 N fun s p q => c r s p q ^ 2) * S3 N fun s p q => c t s p q ^ 2) -/ exact mul_le_mul_of_nonneg_left (S3_cs _ _) (mul_nonneg (a0 r) (b0 t))
lemma WL_nn (l) : 0 ≤ WL N c l := S4n fun _ _ _ _ => by split_ifs <;> positivity
lemma WL_sum (f : ℕ → ℝ) : S4 N (fun r s p q => f (lv r s p q) * c r s p q ^ 2) = ∑ l ∈ range 5, f l * WL N c l := by
  simp only [WL, ← S4_mul, ← S4_sum]; /-> ⊢ … = S4 N fun r s p q => ∑ i ∈ range 5, f i * ((if lv r s p q = i then 1 else 0) * c r s p q ^ 2) -/ exact S4e fun r s p q => by simp [lv_lt]
lemma WL_vi (k : Sy 1 c) (f : ℕ → ℝ) (a b : ℝ) : S4 N (fun r s p q => (a + b * vi r) * f (lv r s p q) * c r s p q ^ 2) = ∑ l ∈ range 5, (a + b * l / 4) * f l * WL N c l := by
  rw [← WL_sum]; refine by8 fun r s p q => ?_
  --> r s p q : ℕ
  --> ⊢ sy8 (fun r s p q => …) r s p q = sy8 (fun r s p q => (a + b * ↑(lv r s p q) / 4) * f (lv r s p q) * c r s p q ^ 2) r s p q
  simp only [sy8, k.all r s p q, lv_all r s p q]; generalize f _ = x; simp only [lv]; push_cast; /-> x : ℝ  ⊢ (long) -/ ring
lemma sum_occ (hN : 2 ≤ N) (f : ℕ → ℝ) : ∑ r ∈ range N, (1 - vi r) * f r = f 0 + f 1 := by
  rw [sum_cut hN fun r a _ => by simp [vi, a.not_gt], sum2]; /-> ⊢ (1 - ↑(vi 0)) * f 0 + (1 - ↑(vi 1)) * f 1 = f 0 + f 1 -/ simp [vi]
lemma vi_le (r) : (0:ℝ) ≤ 1 - vi r := by unfold vi; /-> ⊢ 0 ≤ 1 - ↑(if r < 2 then 0 else 1) -/ split_ifs <;> simp
lemma Gm_sym (r t) : Gm N c t r = Gm N c r t := by simp only [Gm, mul_comm]
lemma pauli (k : Sy 1 c) (hN : 2 ≤ N) {n} (hn : n = S4 N fun r s p q => c r s p q ^ 2) :
    Gm N c 0 1 ^ 2 ≤ (n / 2 - Gm N c 1 1) * (n / 2 - Gm N c 0 0) := by
  have e : Gm N c 0 1 = S3 N fun s p q => vi p * c 0 s p q * (vi p * c 1 s p q) := sumc fun s _ => S2c fun p _ q _ => by
    --> s : ℕ;  x✝² : s < N;  p : ℕ;  x✝¹ : p < N;  q : ℕ;  x✝ : q < N
    --> ⊢ (fun s p q => c 0 s p q * c 1 s p q) s p q = (fun s p q => ↑(vi p) * c 0 s p q * (↑(vi p) * c 1 s p q)) s p q
    rcases p with _ | _ | p <;> simp [vi, k.z1]
  have b : ∀ i < 2, ∀ j < 2, i ≠ j → (S3 N fun s p q => (vi p * c i s p q)^2) ≤ n / 2 - Gm N c j j := fun i hi j hj ne => by
    --> i : ℕ;  hi : i < 2;  j : ℕ;  hj : j < 2;  ne : i ≠ j
    --> ⊢ (S3 N fun s p q => (↑(vi p) * c i s p q) ^ 2) ≤ n / 2 - Gm N c j j
    have a : S4 N (fun r s p q => (if r = i then 1 else 0) * (vi p * c r s p q)^2 + (if r = j then 1 else 0) * (c r s p q * c r s p q)) = (S3 N fun s p q => (vi p * c i s p q)^2) + Gm N c j j := by
      rw [S4_add, S4_S3, S4_S3]; /-> ⊢ ((∑ r ∈ range N, (if r = i then 1 else 0) * S3 N fun s p q => (↑(vi p) * c r s p q) ^ 2) + ∑ r ∈ range N, (if r = j then 1 else 0) * S3 N fun s p q => c r s p q * c r s p q) = … -/ simp [hi.trans_le hN, hj.trans_le hN, Gm]
    have b := (S4_02 _).trans a
    --> b : (S4 N fun r s p q => (if p = i then 1 else 0) * (↑(vi r) * c p s r q) ^ 2 + (if p = j then 1 else 0) * (c p s r q * c p s r q)) = (S3 N fun s p q => (↑(vi p) * c i s p q) ^ 2) + Gm N c j j
    have := S4l (N := N) (g := fun r s p q => c r s p q ^ 2) (f := fun r s p q => ((if r = i then 1 else 0) * (vi p * c r s p q)^2 + (if r = j then 1 else 0) * (c r s p q * c r s p q))
      + ((if p = i then 1 else 0) * (vi r * c p s r q)^2 + (if p = j then 1 else 0) * (c p s r q * c p s r q))) fun r s p q => by
      --> r s p q : ℕ
      --> ⊢ (if r = i then 1 else 0) * (↑(vi p) * c r s p q) ^ 2 + (if r = j then 1 else 0) * (c r s p q * c r s p q) + ((if p = i then 1 else 0) * (↑(vi r) * c p s r q) ^ 2 + (if p = j then 1 else 0) * (c p s r q * c p s r q)) ≤ c r s p q ^ 2
      by_cases e : r = p
      --> e : r = p
      · simp [e, k.z1]
      --> e : ¬r = p
      simp only [k.a r s p q, vi]; /-> ⊢ (if r = i then 1 else 0) * (↑(if p < 2 then 0 else 1) * c r s p q) ^ 2 + … + ((if p = i then 1 else 0) * (↑(if r < 2 then 0 else 1) * -c r s p q) ^ 2 + (if p = j then 1 else 0) * (-c r s p q * -c r s p q)) ≤ c r s p q ^ 2 -/ split_ifs <;> first | omega | (push_cast; linarith [sq_nonneg (c r s p q)])
    --> this : (S4 N fun r s p q => (if r = i then 1 else 0) * (↑(vi p) * c r s p q) ^ 2 + (if r = j then 1 else 0) * (c r s p q * c r s p q) + ((if p = i then 1 else 0) * (↑(vi r) * c p s r q) ^ 2 + (if p = j then 1 else 0) * (c p s r q * c p s r q))) ≤ S4 N fun r s p q => c r s p q ^ 2
    rw [S4_add] at this; /-> this : ((S4 N fun r s p q => …) + S4 N fun r s p q => … + …) ≤ S4 N fun r s p q => c r s p q ^ 2 -/ linarith
  rw [e]; /-> ⊢ (S3 N fun s p q => ↑(vi p) * c 0 s p q * (↑(vi p) * c 1 s p q)) ^ 2 ≤ … -/ exact (S3_cs _ _).trans (mul_le_mul (b 0 two_pos 1 one_lt_two zero_ne_one) (b 1 one_lt_two 0 two_pos one_ne_zero) (S3_nn _) ((S3_nn _).trans (b 0 two_pos 1 one_lt_two zero_ne_one)))
def XN (w : ℕ → ℝ) : ℝ := w 1 + 2 * w 2 + 3 * w 3 + 4 * w 4
def NN (w : ℕ → ℝ) : ℝ := w 0 + w 1 + w 2 + w 3 + w 4
lemma WL_tot : S4 N (fun r s p q => c r s p q ^ 2) = NN (WL N c) := by simpa [sum_range_succ, NN] using WL_sum (N := N) (c := c) fun _ => 1
def RS (α β : ℝ) (w : ℕ → ℝ) : ℝ := 12 * α * (w 1 * w 2) + 12 * β * (w 2 * w 3) + 24 * β * (w 3 * w 4)
def LO (s α β : ℝ) (w : ℕ → ℝ) : ℝ := 8 * NN w ^ 2 - 4 * NN w * XN w + XN w ^ 2 / 2 + 4 * (1 - s) * (w 0 * w 1) - (1 / s - 1) * RS α β w
def HI (s α β : ℝ) (w : ℕ → ℝ) : ℝ := 8 * NN w ^ 2 - 4 * NN w * XN w + 2 * XN w ^ 2 + 4 * (1 + s) * (w 0 * w 1) + (1 / s + 1) * RS α β w
structure Par (s α β : ℝ) : Prop where
  s0 : 0 < s
  s1 : s < 1
  a0 : 0 < α
  b0 : 0 < β
  ab : 1 / α + 4 / (3 * β) ≤ 1
theorem obs_fin (k : Sy 1 c) (hN : 2 ≤ N) {σ α β} (P : Par σ α β) :
    LO σ α β (WL N c) ≤ 16 * (S2 N fun r t => Gm N c r t ^ 2) ∧ 16 * (S2 N fun r t => Gm N c r t ^ 2) ≤ HI σ α β (WL N c) := by
  obtain ⟨s0, s1, a0, b0, ab⟩ := P
  --> s0 : 0 < σ;  s1 : σ < 1;  a0 : 0 < α;  b0 : 0 < β;  ab : 1 / α + 4 / (3 * β) ≤ 1
  have v0 : ∀ r, (0:ℝ) ≤ vi r := fun _ => Nat.cast_nonneg _
  have sp : (S2 N fun r t => Gm N c r t ^ 2) = Gm N c 0 0 ^ 2 + Gm N c 1 1 ^ 2 + 2 * Gm N c 0 1 ^ 2 + 2 * (S2 N fun r t => (1 - vi r) * vi t * Gm N c r t ^ 2) + S2 N fun r t => vi r * vi t * Gm N c r t ^ 2 := by
    have a : (S2 N fun r t => (1 - vi r) * ((1 - vi t) * Gm N c r t ^ 2)) = Gm N c 0 0 ^ 2 + Gm N c 1 1 ^ 2 + 2 * Gm N c 0 1 ^ 2 := by
      simp only [S2, ← mul_sum, sum_occ hN, Gm_sym 0 1]; /-> ⊢ Gm N c 0 0 ^ 2 + Gm N c 0 1 ^ 2 + (Gm N c 0 1 ^ 2 + Gm N c 1 1 ^ 2) = … -/ ring
    rw [← a, two_mul]; nth_rewrite 1 [S2_swap fun r t => (1 - vi r) * vi t * Gm N c r t ^ 2]
    --> ⊢ (S2 N fun r t => Gm N c r t ^ 2) = (S2 N fun r t => (1 - ↑(vi r)) * ((1 - ↑(vi t)) * Gm N c r t ^ 2)) + ((S2 N fun p q => (1 - ↑(vi q)) * ↑(vi p) * Gm N c q p ^ 2) + …) + …
    simp only [← S2_add]; /-> ⊢ (S2 N fun r t => Gm N c r t ^ 2) = S2 N fun p q => (1 - ↑(vi p)) * ((1 - ↑(vi q)) * Gm N c p q ^ 2) + (… + (1 - ↑(vi p)) * ↑(vi q) * Gm N c p q ^ 2) + ↑(vi p) * ↑(vi q) * Gm N c p q ^ 2 -/ exact S2c fun r _ t _ => by rw [Gm_sym r t]; /-> r : ℕ;  x✝¹ : r < N;  t : ℕ;  x✝ : t < N  ⊢ Gm N c r t ^ 2 = (1 - ↑(vi r)) * ((1 - ↑(vi t)) * Gm N c r t ^ 2) + ((1 - ↑(vi t)) * ↑(vi r) * Gm N c r t ^ 2 + (1 - ↑(vi r)) * ↑(vi t) * Gm N c r t ^ 2) + ↑(vi r) * ↑(vi t) * Gm N c r t ^ 2 -/ ring
  have tv : S4 N (fun r s p q => vi r * c r s p q ^ 2) = XN (WL N c) / 4 := by
    have := WL_vi (N := N) k (fun _ => 1) 0 1; simp [sum_range_succ] at this; rw [this, XN]; /-> this : (S4 N fun r s p q => ↑(vi r) * c r s p q ^ 2) = 4⁻¹ * WL N c 1 + 2 / 4 * WL N c 2 + 3 / 4 * WL N c 3 + WL N c 4  ⊢ 4⁻¹ * WL N c 1 + 2 / 4 * WL N c 2 + 3 / 4 * WL N c 3 + WL N c 4 = (WL N c 1 + 2 * WL N c 2 + 3 * WL N c 3 + 4 * WL N c 4) / 4 -/ ring
  have to' : Gm N c 1 1 = NN (WL N c) - XN (WL N c) / 4 - Gm N c 0 0 := by
    have := S4_S3 (N := N) (fun r => 1 - vi r) fun r s p q => c r s p q ^ 2
    --> this : (S4 N fun r s p q => (1 - ↑(vi r)) * c r s p q ^ 2) = ∑ r ∈ range N, (1 - ↑(vi r)) * S3 N fun s p q => c r s p q ^ 2
    rw [sum_occ hN] at this; simp only [sub_mul, one_mul, S4_sub, tv, WL_tot] at this
    --> this : NN (WL N c) - XN (WL N c) / 4 = (S3 N fun s p q => c 0 s p q ^ 2) + S3 N fun s p q => c 1 s p q ^ 2
    simp only [Gm, ← sq]; /-> ⊢ (S3 N fun s p q => c 1 s p q ^ 2) = NN (WL N c) - XN (WL N c) / 4 - S3 N fun s p q => c 0 s p q ^ 2 -/ linarith
  have vv := Gm_cs (N := N) _ _ v0 v0 c
  --> vv : (S2 N fun r t => ↑(vi r) * ↑(vi t) * Gm N c r t ^ 2) ≤ (S4 N fun r s p q => ↑(vi r) * c r s p q ^ 2) * S4 N fun r s p q => ↑(vi r) * c r s p q ^ 2
  have vn := S2n (N := N) (g := fun r t => vi r * vi t * Gm N c r t ^ 2) fun _ _ _ _ => by positivity
  --> vn : 0 ≤ S2 N fun r t => ↑(vi r) * ↑(vi t) * Gm N c r t ^ 2
  have pl := pauli k hN WL_tot.symm
  --> pl : Gm N c 0 1 ^ 2 ≤ (NN (WL N c) / 2 - Gm N c 1 1) * (NN (WL N c) / 2 - Gm N c 0 0)
  let d : ℕ → T4 := fun L r s p q => (if vi s + vi p + vi q = L then 1 else 0) * c r s p q
  let Y := fun L => S2 N fun r t => (1 - vi r) * vi t * Gm N (d L) r t ^ 2
  have g : ∀ r t, Gm N c r t = Gm N (d 0) r t + (Gm N (d 1) r t + Gm N (d 2) r t + Gm N (d 3) r t) := fun r t => by
    --> r t : ℕ  ⊢ Gm N c r t = Gm N (d 0) r t + (Gm N (d 1) r t + Gm N (d 2) r t + Gm N (d 3) r t)
    simp only [Gm, S3, ← sum_add_distrib, ← S2_add]; refine sumc fun s _ => S2c fun p _ q _ => ?_
    --> s : ℕ;  x✝² : s < N;  p : ℕ;  x✝¹ : p < N;  q : ℕ;  x✝ : q < N
    --> ⊢ c r s p q * c t s p q = d 0 r s p q * d 0 t s p q + (d 1 r s p q * d 1 t s p q + d 2 r s p q * d 2 t s p q + d 3 r s p q * d 3 t s p q)
    rcases vi_cases s with ⟨-, b⟩ | ⟨-, b⟩ <;> rcases vi_cases p with ⟨-, e⟩ | ⟨-, e⟩ <;> rcases vi_cases q with ⟨-, f⟩ | ⟨-, f⟩ <;> simp [d, b, e, f]
  have y : ∀ L < 4, Y L ≤ (1 - L / 4) * WL N c L * ((L + 1) / 4 * WL N c (L + 1)) := fun L hL => (Gm_cs _ _ vi_le v0 _).trans_eq (congrArg₂ _
    (Eq.trans (S4e fun r s p q => by rcases vi_cases r with ⟨-, a⟩ | ⟨-, a⟩ <;> simp [d, lv, a]) ((WL_vi k (fun l => if l = L then 1 else 0) 1 (-1)).trans (by simp [show L < 5 by omega, neg_div, sub_eq_add_neg])))
    (Eq.trans (S4e fun r s p q => by rcases vi_cases r with ⟨-, a⟩ | ⟨-, a⟩ <;> simp [d, lv, a, add_assoc]) ((WL_vi k (fun l => if l = 1 + L then 1 else 0) 0 1).trans (by simp [hL, add_comm]))))
  have y0 : Y 0 = WL N c 0 * WL N c 1 / 8 := by
    have D : ∀ r t, Gm N (d 0) r t = 2 * (c r 0 0 1 * c t 0 0 1 + c r 0 1 1 * c t 0 1 1) := fun r t => by
      --> r t : ℕ  ⊢ Gm N (d 0) r t = 2 * (c r 0 0 1 * c t 0 0 1 + c r 0 1 1 * c t 0 1 1)
      refine Eq.trans (b := S3 N fun s p q => (1 - vi s) * ((1 - vi p) * ((1 - vi q) * (c r s p q * c t s p q)))) (sumc fun s _ => S2c fun p _ q _ => ?_) ?_
      --> s : ℕ;  x✝² : s < N;  p : ℕ;  x✝¹ : p < N;  q : ℕ;  x✝ : q < N
      --> ⊢ (fun s p q => d 0 r s p q * d 0 t s p q) s p q = (fun s p q => (1 - ↑(vi s)) * ((1 - ↑(vi p)) * ((1 - ↑(vi q)) * (c r s p q * c t s p q)))) s p q
      · rcases vi_cases s with ⟨-, b⟩ | ⟨-, b⟩ <;> rcases vi_cases p with ⟨-, e⟩ | ⟨-, e⟩ <;> rcases vi_cases q with ⟨-, f⟩ | ⟨-, f⟩ <;> simp [d, b, e, f]
      --> ⊢ (S3 N fun s p q => (1 - ↑(vi s)) * ((1 - ↑(vi p)) * ((1 - ↑(vi q)) * (c r s p q * c t s p q)))) = …
      · simp only [S3, S2, ← mul_sum, sum_occ hN, k.z2, k.b _ 0 _ 1]; /-> ⊢ 0 * 0 + c r 0 0 1 * c t 0 0 1 + (0 * 0 + c r 0 1 1 * c t 0 1 1) + (-c r 0 0 1 * -c t 0 0 1 + 0 * 0 + (-c r 0 1 1 * -c t 0 1 1 + 0 * 0)) = … -/ ring
    have a := (WL_vi (N := N) k (fun l => if l = 0 then 1 else 0) 1 (-1)).symm.trans ((S4e fun r s p q => by
      --> r s p q : ℕ
      --> ⊢ ((1 + -1 * ↑(vi r)) * if lv r s p q = 0 then 1 else 0) * c r s p q ^ 2 = (1 - ↑(vi r)) * (d 0 r s p q * d 0 r s p q)
      rcases vi_cases r with ⟨-, a⟩ | ⟨-, a⟩ <;> simp [d, lv, a, ← sq]).trans (S4_S3 (fun r => 1 - vi r) fun r s p q => d 0 r s p q * d 0 r s p q))
    --> a : ∑ l ∈ range 5, ((1 + -1 * ↑l / 4) * if l = 0 then 1 else 0) * WL N c l = ∑ r ∈ range N, (1 - ↑(vi r)) * S3 N fun s p q => d 0 r s p q * d 0 r s p q
    have b := (WL_vi (N := N) k (fun l => if l = 1 then 1 else 0) 0 1).symm.trans ((S4e fun r s p q => by
      --> r s p q : ℕ
      --> ⊢ ((0 + 1 * ↑(vi r)) * if lv r s p q = 1 then 1 else 0) * c r s p q ^ 2 = ↑(vi r) * (d 0 r s p q * d 0 r s p q)
      rcases vi_cases r with ⟨-, a⟩ | ⟨-, a⟩ <;> simp [d, lv, a, add_assoc, ← sq]).trans (S4_S3 (fun r => vi r) fun r s p q => d 0 r s p q * d 0 r s p q))
    --> b : ∑ l ∈ range 5, ((0 + 1 * ↑l / 4) * if l = 1 then 1 else 0) * WL N c l = ∑ r ∈ range N, ↑(vi r) * S3 N fun s p q => d 0 r s p q * d 0 r s p q
    simp only [sum_occ hN, ← Gm.eq_1, D] at a b
    --> a : … = 2 * (c 0 0 0 1 * c 0 0 0 1 + c 0 0 1 1 * c 0 0 1 1) + 2 * (c 1 0 0 1 * c 1 0 0 1 + c 1 0 1 1 * c 1 0 1 1)
    --> b : … = ∑ x ∈ range N, ↑(vi x) * (2 * (c x 0 0 1 * c x 0 0 1 + c x 0 1 1 * c x 0 1 1))
    simp [k.z1, k.a 0 0 1 1] at a b
    --> a : WL N c 0 = 2 * (c 0 0 1 1 * c 0 0 1 1) + 2 * (c 0 0 1 1 * c 0 0 1 1)
    --> b : 4⁻¹ * WL N c 1 = ∑ x ∈ range N, ↑(vi x) * (2 * (c x 0 0 1 * c x 0 0 1 + c x 0 1 1 * c x 0 1 1))
    simp only [Y, S2, mul_assoc, ← mul_sum, sum_occ hN, D, k.z1, k.a 0 0 1 1]
    --> ⊢ ∑ x ∈ range N, ↑(vi x) * (2 * (0 * c x 0 0 1 + c 0 0 1 1 * c x 0 1 1)) ^ 2 + ∑ x ∈ range N, ↑(vi x) * (2 * (-c 0 0 1 1 * c x 0 0 1 + 0 * c x 0 1 1)) ^ 2 = WL N c 0 * WL N c 1 / 8
    rw [a, show WL N c 1 = 4 * (4⁻¹ * WL N c 1) by ring, b]; simp only [mul_sum, sum_div, ← sum_add_distrib]; /-> ⊢ ∑ x ∈ range N, (… + …) = ∑ i ∈ range N, (2 * (c 0 0 1 1 * c 0 0 1 1) + 2 * (c 0 0 1 1 * c 0 0 1 1)) * (4 * (↑(vi i) * (2 * (c i 0 0 1 * c i 0 0 1 + c i 0 1 1 * c i 0 1 1)))) / 8 -/ exact sumc fun _ _ => by ring
  have R : 32 * (α * Y 1 + β * Y 2 + 3 * β * Y 3) ≤ RS α β (WL N c) := by
    have y1 := mul_le_mul_of_nonneg_left (y 1 (by omega)) a0.le
    --> y1 : α * Y 1 ≤ α * ((1 - ↑1 / 4) * WL N c 1 * ((↑1 + 1) / 4 * WL N c (1 + 1)))
    have y2 := mul_le_mul_of_nonneg_left (y 2 (by omega)) b0.le
    --> y2 : β * Y 2 ≤ β * ((1 - ↑2 / 4) * WL N c 2 * ((↑2 + 1) / 4 * WL N c (2 + 1)))
    have y3 := mul_le_mul_of_nonneg_left (y 3 (by omega)) b0.le
    --> y3 : β * Y 3 ≤ β * ((1 - ↑3 / 4) * WL N c 3 * ((↑3 + 1) / 4 * WL N c (3 + 1)))
    norm_num at y1 y2 y3; rw [RS]; /-> y1 : α * Y 1 ≤ α * (3 / 4 * WL N c 1 * (1 / 2 * WL N c 2));  y2 : β * Y 2 ≤ β * (1 / 2 * WL N c 2 * (3 / 4 * WL N c 3));  y3 : β * Y 3 ≤ β * (1 / 4 * WL N c 3 * WL N c 4)  ⊢ … ≤ 12 * α * (WL N c 1 * WL N c 2) + 12 * β * (WL N c 2 * WL N c 3) + 24 * β * (WL N c 3 * WL N c 4) -/ linarith
  have c3 : ∀ x y z : ℝ, (x + y + z)^2 ≤ α * x^2 + β * y^2 + 3 * β * z^2 := fun x y z => by
    --> x y z : ℝ  ⊢ (x + y + z) ^ 2 ≤ α * x ^ 2 + β * y ^ 2 + 3 * β * z ^ 2
    have : ∀ a > 0, ∀ x t : ℝ, 2 * x * t ≤ a * x^2 + 1 / a * t^2 := fun a h x t => by field_simp; /-> a : ℝ;  h : a > 0;  t : ℝ  ⊢ 2 * x * t * a ≤ x ^ 2 * a ^ 2 + t ^ 2 -/ linarith [sq_nonneg (a * x - t)]
    linear_combination this α a0 x (x+y+z) + this β b0 y (x+y+z) + this (3 * β) (by positivity) z (x+y+z) + (x+y+z)^2 * ab
  have i1 : 0 ≤ 1 / σ - 1 := by rw [sub_nonneg, le_div_iff₀ s0]; /-> ⊢ 1 * σ ≤ 1 -/ linarith
  have am : ∀ x t : ℝ, 2 * x * t ≤ σ * x^2 + 1 / σ * t^2 := fun x t => by field_simp; /-> x t : ℝ  ⊢ 2 * x * t * σ ≤ x ^ 2 * σ ^ 2 + t ^ 2 -/ linarith [sq_nonneg (σ * x - t)]
  have up : (S2 N fun r t => (1 - vi r) * vi t * Gm N c r t ^ 2) ≤ (1 + σ) * Y 0 + (1 / σ + 1) * (α * Y 1 + β * Y 2 + 3 * β * Y 3) := by
    simp only [Y, ← S2_mul, ← S2_add, g]; refine S2l fun r _ t _ => ?_
    --> r : ℕ;  x✝¹ : r < N;  t : ℕ;  x✝ : t < N
    --> ⊢ (1 - ↑(vi r)) * ↑(vi t) * (Gm N (d 0) r t + (Gm N (d 1) r t + Gm N (d 2) r t + Gm N (d 3) r t)) ^ 2 ≤ (1 + σ) * ((1 - ↑(vi r)) * ↑(vi t) * Gm N (d 0) r t ^ 2) + (1 / σ + 1) * (α * ((1 - ↑(vi r)) * ↑(vi t) * Gm N (d 1) r t ^ 2) + β * ((1 - ↑(vi r)) * ↑(vi t) * Gm N (d 2) r t ^ 2) + 3 * β * ((1 - ↑(vi r)) * ↑(vi t) * Gm N (d 3) r t ^ 2))
    linarith [mul_le_mul_of_nonneg_left (add_le_add (am (Gm N (d 0) r t) (Gm N (d 1) r t + Gm N (d 2) r t + Gm N (d 3) r t))
      (mul_le_mul_of_nonneg_left (c3 (Gm N (d 1) r t) (Gm N (d 2) r t) (Gm N (d 3) r t)) (show 0 ≤ 1 / σ + 1 by linarith))) (mul_nonneg (vi_le r) (v0 t))]
  have lo : (1 - σ) * Y 0 ≤ (S2 N fun r t => (1 - vi r) * vi t * Gm N c r t ^ 2) + (1 / σ - 1) * (α * Y 1 + β * Y 2 + 3 * β * Y 3) := by
    simp only [Y, ← S2_mul, ← S2_add, g]; refine S2l fun r _ t _ => ?_
    --> r : ℕ;  x✝¹ : r < N;  t : ℕ;  x✝ : t < N
    --> ⊢ (1 - σ) * ((1 - ↑(vi r)) * ↑(vi t) * Gm N (d 0) r t ^ 2) ≤ (1 - ↑(vi r)) * ↑(vi t) * (Gm N (d 0) r t + (Gm N (d 1) r t + Gm N (d 2) r t + Gm N (d 3) r t)) ^ 2 + (1 / σ - 1) * (α * ((1 - ↑(vi r)) * ↑(vi t) * Gm N (d 1) r t ^ 2) + β * ((1 - ↑(vi r)) * ↑(vi t) * Gm N (d 2) r t ^ 2) + 3 * β * ((1 - ↑(vi r)) * ↑(vi t) * Gm N (d 3) r t ^ 2))
    linarith [mul_le_mul_of_nonneg_left (add_le_add (am (-Gm N (d 0) r t) (Gm N (d 1) r t + Gm N (d 2) r t + Gm N (d 3) r t))
      (mul_le_mul_of_nonneg_left (c3 (Gm N (d 1) r t) (Gm N (d 2) r t) (Gm N (d 3) r t)) i1)) (mul_nonneg (vi_le r) (v0 t))]
  rw [y0] at up lo; rw [tv] at vv; rw [to'] at pl sp; rw [sp, LO, HI]
  --> sp : (S2 N fun r t => Gm N c r t ^ 2) = (Gm N c 0 0 ^ 2 + (NN (WL N c) - XN (WL N c) / 4 - Gm N c 0 0) ^ 2 + 2 * Gm N c 0 1 ^ 2 + …) + …
  --> vv : (S2 N fun r t => ↑(vi r) * ↑(vi t) * Gm N c r t ^ 2) ≤ XN (WL N c) / 4 * (XN (WL N c) / 4)
  --> pl : Gm N c 0 1 ^ 2 ≤ (NN (WL N c) / 2 - (NN (WL N c) - XN (WL N c) / 4 - Gm N c 0 0)) * (NN (WL N c) / 2 - Gm N c 0 0)
  --> up : … ≤ (1 + σ) * (WL N c 0 * WL N c 1 / 8) + …;  lo : (1 - σ) * (WL N c 0 * WL N c 1 / 8) ≤ …
  --> ⊢ (long)
  have R2 := mul_le_mul_of_nonneg_left R i1
  --> R2 : (1 / σ - 1) * (32 * (α * Y 1 + β * Y 2 + 3 * β * Y 3)) ≤ (1 / σ - 1) * RS α β (WL N c)  ⊢ (long)
  constructor
  --> ⊢ 8 * NN (WL N c) ^ 2 - 4 * NN (WL N c) * XN (WL N c) + XN (WL N c) ^ 2 / 2 + 4 * (1 - σ) * (WL N c 0 * WL N c 1) - (1 / σ - 1) * RS α β (WL N c) ≤ 16 * ((Gm N c 0 0 ^ 2 + (NN (WL N c) - XN (WL N c) / 4 - Gm N c 0 0) ^ 2 + 2 * Gm N c 0 1 ^ 2 + 2 * S2 N fun r t => (1 - ↑(vi r)) * ↑(vi t) * Gm N c r t ^ 2) + S2 N fun r t => ↑(vi r) * ↑(vi t) * Gm N c r t ^ 2)
  · linarith [sq_nonneg (Gm N c 0 1), sq_nonneg (NN (WL N c) - XN (WL N c) / 4 - 2 * Gm N c 0 0)]
  --> ⊢ 16 * ((Gm N c 0 0 ^ 2 + (NN (WL N c) - XN (WL N c) / 4 - Gm N c 0 0) ^ 2 + 2 * Gm N c 0 1 ^ 2 + 2 * S2 N fun r t => (1 - ↑(vi r)) * ↑(vi t) * Gm N c r t ^ 2) + S2 N fun r t => ↑(vi r) * ↑(vi t) * Gm N c r t ^ 2) ≤ 8 * NN (WL N c) ^ 2 - 4 * NN (WL N c) * XN (WL N c) + 2 * XN (WL N c) ^ 2 + 4 * (1 + σ) * (WL N c 0 * WL N c 1) + (1 / σ + 1) * RS α β (WL N c)
  · linarith
end

def UP (f g : X 4 → ℝ) (i j : Fin 4) : ℝ := ∫ x, ∫ y, f x * g y * f (Function.update x i (y j)) * g (Function.update y j (x i))
lemma UP_pm (f g : Fn 4) (σ τ : Equiv.Perm (Fin 4)) (i j) : UP f g i j = UP (pm σ f) (pm τ g) (σ i) (τ j) := by
  rw [UP, ← int_perm σ]; congr 1; ext x; rw [← int_perm τ]; /-> x : X 4  ⊢ ∫ (x_1 : X 4), ↑f (x ∘ ⇑σ) * ↑g (x_1 ∘ ⇑τ) * ↑f (Function.update (x ∘ ⇑σ) i ((x_1 ∘ ⇑τ) j)) * ↑g (Function.update (x_1 ∘ ⇑τ) j ((x ∘ ⇑σ) i)) = ∫ (y : X 4), ↑((pm σ) f) x * ↑((pm τ) g) y * ↑((pm σ) f) (Function.update x (σ i) (y (τ j))) * ↑((pm τ) g) (Function.update y (τ j) (x (σ i))) -/ simp [Function.update_comp_equiv]
variable [hb : Fact FactsNb]
lemma UP_lim (f g : Fn 4) : Tendsto (fun N => S2 N fun r t => Gm N (c4 f) r t * Gm N (c4 g) r t) atTop (𝓝 (UP f g 0 0)) := by
  let k := fun z : X 3 × X 3 => ∫ u, f (jn u z.1) * g (jn u z.2)
  let F := fun N (z : X 3 × X 3) => (∑ p ∈ range N, cc p f z.1 * cc p g z.2)^2
  let B := fun z : X 3 × X 3 => (∫ u, f (jn u z.1) ^ 2) * ∫ u, g (jn u z.2) ^ 2
  have IB : Integrable B (volume.prod volume) := by
    simp only [B, sq]; /-> ⊢ Integrable (fun z => (∫ (u : X 1), ↑f (jn u z.1) * ↑f (jn u z.1)) * ∫ (u : X 1), ↑g (jn u z.2) * ↑g (jn u z.2)) (volume.prod volume) -/ exact (jn_int (f.dec.mul f.dec).int).integral_prod_right.mul_prod (jn_int (g.dec.mul g.dec).int).integral_prod_right
  have FE : ∀ N z, F N z = ∑ r ∈ range N, ∑ t ∈ range N, cc r f z.1 * cc t f z.1 * (cc r g z.2 * cc t g z.2) := fun N z => by
    --> N : ℕ;  z : X 3 × X 3
    --> ⊢ F N z = ∑ r ∈ range N, ∑ t ∈ range N, ↑((cc r) f) z.1 * ↑((cc t) f) z.1 * (↑((cc r) g) z.2 * ↑((cc t) g) z.2)
    simp only [F, sq, sum_mul_sum]; /-> ⊢ ∑ i ∈ range N, ∑ j ∈ range N, ↑((cc i) f) z.1 * ↑((cc i) g) z.2 * (↑((cc j) f) z.1 * ↑((cc j) g) z.2) = … -/ exact sumc fun _ _ => sumc fun _ _ => by ring
  have I : ∀ r t, Integrable (fun z : X 3 × X 3 => cc r f z.1 * cc t f z.1 * (cc r g z.2 * cc t g z.2)) (volume.prod volume) := fun r t =>
    ((cc r f).dec.mul (cc t f).dec).int.mul_prod ((cc r g).dec.mul (cc t g).dec).int
  have IF : ∀ N, Integrable (F N) (volume.prod volume) := fun N => by rw [funext (FE N)]; /-> N : ℕ  ⊢ Integrable (fun x => ∑ r ∈ range N, ∑ t ∈ range N, ↑((cc r) f) x.1 * ↑((cc t) f) x.1 * (↑((cc r) g) x.2 * ↑((cc t) g) x.2)) (volume.prod volume) -/ exact integrable_finset_sum _ fun r _ => integrable_finset_sum _ fun t _ => I r t
  have bd : ∀ N z, ‖F N z‖ ≤ B z := fun N z => (Real.norm_of_nonneg (sq_nonneg _)).trans_le ((sum_mul_sq_le_sq_mul_sq ..).trans (mul_le_mul
    (sum_le_hasSum _ (fun _ _ => sq_nonneg _) (fr_spec.1.one (f.dec.sl z.1))) (sum_le_hasSum _ (fun _ _ => sq_nonneg _) (fr_spec.1.one (g.dec.sl z.2))) (by positivity) (by positivity)))
  have pt : ∀ z, Tendsto (F · z) atTop (𝓝 (k z ^ 2)) := fun z => by
    --> z : X 3 × X 3  ⊢ Tendsto (fun x => F x z) atTop (𝓝 (k z ^ 2))
    have : ∀ a b : H1, HasSum (fun p => inner ℝ (fr p) a * inner ℝ (fr p) b) (inner ℝ a b) := fun a b => by
      --> a b : ↥H1  ⊢ HasSum (fun p => inner ℝ (fr p) a * inner ℝ (fr p) b) (inner ℝ a b)
      have := (((fr_spec.1 (a + b)).sub (fr_spec.1 a)).sub (fr_spec.1 b)).mul_left (1/2)
      --> this : HasSum (fun i => 1 / 2 * (inner ℝ (fr i) (a + b) ^ 2 - inner ℝ (fr i) a ^ 2 - inner ℝ (fr i) b ^ 2)) (1 / 2 * (‖a + b‖ ^ 2 - ‖a‖ ^ 2 - ‖b‖ ^ 2))
      rw [norm_add_sq_real, show ∀ x y z : ℝ, 1/2 * (x + 2 * y + z - x - z) = y by intros; ring] at this
      --> this : HasSum … (inner ℝ a b)
      exact this.congr_fun fun p => by rw [inner_add_right]; /-> p : ℕ  ⊢ inner ℝ (fr p) a * inner ℝ (fr p) b = 1 / 2 * ((inner ℝ (fr p) a + inner ℝ (fr p) b) ^ 2 - inner ℝ (fr p) a ^ 2 - inner ℝ (fr p) b ^ 2) -/ ring
    have := this ((f.dec.sl z.1).l2.toLp _) ((g.dec.sl z.2).l2.toLp _)
    --> this : HasSum (fun p => inner ℝ (fr p) (MemLp.toLp (fun u => ↑f (jn u z.1)) ⋯) * inner ℝ (fr p) (MemLp.toLp (fun u => ↑g (jn u z.2)) ⋯)) (inner ℝ (MemLp.toLp (fun u => ↑f (jn u z.1)) ⋯) (MemLp.toLp (fun u => ↑g (jn u z.2)) ⋯))
    rw [inner_toLp2] at this; simp only [inner_toLp] at this; /-> this : HasSum (fun p => (∫ (u : X 1), ↑↑(fr p) u * ↑f (jn u z.1)) * ∫ (u : X 1), ↑↑(fr p) u * ↑g (jn u z.2)) (∫ (u : X 1), ↑f (jn u z.1) * ↑g (jn u z.2)) -/ exact this.tendsto_sum_nat.pow 2
  have L := tendsto_integral_of_dominated_convergence B (fun N => (IF N).1) IB (fun N => .of_forall (bd N)) (.of_forall pt)
  --> L : Tendsto (fun n => ∫ (a : X 3 × X 3), F n a ∂volume.prod volume) atTop (𝓝 (∫ (a : X 3 × X 3), k a ^ 2 ∂volume.prod volume))
  rw [integral_prod _ (IB.mono' (aestronglyMeasurable_of_tendsto_ae atTop (fun N => (IF N).1) (.of_forall pt)) (.of_forall fun z => le_of_tendsto' (pt z).norm (bd · z)))] at L
  --> L : Tendsto … atTop (𝓝 (∫ (x : X 3) (y : X 3), k (x, y) ^ 2))
  have U : UP f g 0 0 = ∫ z, ∫ y, k (z, y) ^ 2 := by
    obtain ⟨a, a0, C, C0, hC⟩ := f.dec.2
    --> a : ℝ;  a0 : a > 0;  C : ℝ;  C0 : 0 ≤ C;  hC : ∀ (x : X 4), ‖↑f x‖ ≤ C * rexp (-a * sq2 x)
    obtain ⟨b, b0, D, D0, hD⟩ := g.dec.2
    --> b : ℝ;  b0 : b > 0;  D : ℝ;  D0 : 0 ≤ D;  hD : ∀ (x : X 4), ‖↑g x‖ ≤ D * rexp (-b * sq2 x)
    have cf := f.dec.1; have cg := g.dec.1
    --> cf : Continuous ↑f;  cg : Continuous ↑g
    have J : Integrable (fun z : X 4 × X 4 => f z.1 * g z.2 * f (Function.update z.1 0 (z.2 0)) * g (Function.update z.2 0 (z.1 0))) (volume.prod volume) :=
      ((f.dec.int.mul_prod g.dec.int).mul_bdd (c := C) (Continuous.aestronglyMeasurable (by fun_prop)) (.of_forall fun z => (hC _).trans (mul_le_of_le_one_right C0 (gauss_le a0 _)))).mul_bdd
        (c := D) (Continuous.aestronglyMeasurable (by fun_prop)) (.of_forall fun z => (hD _).trans (mul_le_of_le_one_right D0 (gauss_le b0 _)))
    rw [UP, int_jn J.integral_prod_left]; congr 1; ext z
    --> z : X 3
    --> ⊢ ∫ (u : X 1) (y : X 4), ↑f (jn u z, y).1 * ↑g (jn u z, y).2 * ↑f (Function.update (jn u z, y).1 0 ((jn u z, y).2 0)) * ↑g (Function.update (jn u z, y).2 0 ((jn u z, y).1 0)) = ∫ (y : X 3), k (z, y) ^ 2
    have J2 : Integrable (fun w : X 1 × X 4 => f (jn w.1 z) * g w.2 * f (Function.update (jn w.1 z) 0 (w.2 0)) * g (Function.update w.2 0 (jn w.1 z 0))) (volume.prod volume) :=
      (((f.dec.sl z).int.mul_prod g.dec.int).mul_bdd (c := C) (Continuous.aestronglyMeasurable (by fun_prop)) (.of_forall fun z => (hC _).trans (mul_le_of_le_one_right C0 (gauss_le a0 _)))).mul_bdd
        (c := D) (Continuous.aestronglyMeasurable (by simp only [jn, Fin.cons_zero]; fun_prop)) (.of_forall fun z => (hD _).trans (mul_le_of_le_one_right D0 (gauss_le b0 _)))
    refine (integral_integral_swap J2).trans ((int_jn J2.integral_prod_right).trans ?_)
    --> ⊢ ∫ (y : X 3) (u : X 1) (x : X 1), ↑f (jn (x, jn u y).1 z) * ↑g (x, jn u y).2 * ↑f (Function.update (jn (x, jn u y).1 z) 0 ((x, jn u y).2 0)) * ↑g (Function.update (x, jn u y).2 0 (jn (x, jn u y).1 z 0)) = ∫ (y : X 3), k (z, y) ^ 2
    congr 1; ext y; simp only [k, sq, ← integral_mul_const]; simp only [← integral_const_mul]
    --> y : X 3
    --> ⊢ ∫ (u : X 1) (x : X 1), ↑f (jn x z) * ↑g (jn u y) * ↑f (Function.update (jn x z) 0 (jn u y 0)) * ↑g (Function.update (jn u y) 0 (jn x z 0)) = ∫ (a : X 1) (a_1 : X 1), ↑f (jn a z) * ↑g (jn a y) * (↑f (jn a_1 z) * ↑g (jn a_1 y))
    congr 1; ext v; congr 1; ext u; simp only [jn, Fin.update_cons_zero, Fin.cons_zero]; /-> v u : X 1  ⊢ ↑f (Fin.cons (u 0) z) * ↑g (Fin.cons (v 0) y) * ↑f (Fin.cons (v 0) z) * ↑g (Fin.cons (u 0) y) = ↑f (Fin.cons (v 0) z) * ↑g (Fin.cons (v 0) y) * (↑f (Fin.cons (u 0) z) * ↑g (Fin.cons (u 0) y)) -/ ring
  have E : ∀ N, ∫ z, F N z ∂volume.prod volume = S2 N fun r t => ip (cc r f) (cc t f) * ip (cc r g) (cc t g) := fun N => by
    --> N : ℕ
    --> ⊢ ∫ (z : X 3 × X 3), F N z ∂volume.prod volume = S2 N fun r t => (ip ((cc r) f)) ((cc t) f) * (ip ((cc r) g)) ((cc t) g)
    simp only [FE]; rw [integral_finset_sum _ fun r _ => integrable_finset_sum _ fun t _ => I r t]; refine sumc fun r _ => ?_
    --> r : ℕ;  x✝ : r < N
    --> ⊢ ∫ (a : X 3 × X 3), ∑ i ∈ range N, ↑((cc r) f) a.1 * ↑((cc i) f) a.1 * (↑((cc r) g) a.2 * ↑((cc i) g) a.2) ∂volume.prod volume = ∑ q ∈ range N, (fun r t => …) r q
    rw [integral_finset_sum _ fun t _ => I r t]; /-> ⊢ ∑ i ∈ range N, ∫ (a : X 3 × X 3), … ∂volume.prod volume = … -/ simp only [ip_def, ← integral_prod_mul]
  simp only [E, ← U] at L; clear E U pt bd IF I FE IB B F k
  --> L : Tendsto (fun n => S2 n fun r t => (ip ((cc r) f)) ((cc t) f) * (ip ((cc r) g)) ((cc t) g)) atTop (𝓝 (UP (↑f) (↑g) 0 0))
  have l3 : ∀ (f : Fn 4) r t, Tendsto (Gm · (c4 f) r t) atTop (𝓝 (ip (cc r f) (cc t f))) := fun f r t => by
    --> L : Tendsto (fun n => S2 n fun r t => (ip ((cc r) f✝)) ((cc t) f✝) * (ip ((cc r) g)) ((cc t) g)) atTop (𝓝 (UP (↑f✝) (↑g) 0 0))
    --> r t : ℕ  ⊢ Tendsto (fun x => Gm x (c4 f) r t) atTop (𝓝 ((ip ((cc r) f)) ((cc t) f)))
    convert (((up3 (cc r f + cc t f)).2.sub (up3 (cc r f)).2).sub (up3 (cc t f)).2).const_mul (1/2) using 2
    --> ⊢ Gm x✝ (c4 f) r t = 1 / 2 * (((∑ s ∈ range x✝, S2 x✝ fun p q => (cf p q) ((cc s) ((cc r) f + (cc t) f)) ^ 2) - ∑ s ∈ range x✝, S2 x✝ fun p q => (cf p q) ((cc s) ((cc r) f)) ^ 2) - ∑ s ∈ range x✝, S2 x✝ fun p q => (cf p q) ((cc s) ((cc t) f)) ^ 2)
    · simp only [← sum_sub_distrib, ← S2_sub, mul_sum, ← S2_mul, map_add]; /-> ⊢ Gm x✝ (c4 f) r t = ∑ x ∈ range x✝, S2 x✝ fun p q => 1 / 2 * (((cf p q) ((cc x) ((cc r) f)) + (cf p q) ((cc x) ((cc t) f))) ^ 2 - (cf p q) ((cc x) ((cc r) f)) ^ 2 - (cf p q) ((cc x) ((cc t) f)) ^ 2) -/ exact sumc fun _ _ => S2c fun _ _ _ _ => by simp only [c4]; /-> x✝⁴ : x✝⁵ < x✝⁶;  x✝² : x✝³ < x✝⁶;  x✝ : x✝¹ < x✝⁶  ⊢ (cf x✝³ x✝¹) ((cc x✝⁵) ((cc r) f)) * (cf x✝³ x✝¹) ((cc x✝⁵) ((cc t) f)) = 1 / 2 * (((cf x✝³ x✝¹) ((cc x✝⁵) ((cc r) f)) + (cf x✝³ x✝¹) ((cc x✝⁵) ((cc t) f))) ^ 2 - (cf x✝³ x✝¹) ((cc x✝⁵) ((cc r) f)) ^ 2 - (cf x✝³ x✝¹) ((cc x✝⁵) ((cc t) f)) ^ 2) -/ ring
    --> ⊢ (ip ((cc r) f)) ((cc t) f) = 1 / 2 * ((ip ((cc r) f + (cc t) f)) ((cc r) f + (cc t) f) - (ip ((cc r) f)) ((cc r) f) - (ip ((cc t) f)) ((cc t) f))
    · simp only [map_add, LinearMap.add_apply, ip_comm (cc t f) (cc r f)]; /-> ⊢ (ip ((cc r) f)) ((cc t) f) = 1 / 2 * ((ip ((cc r) f)) ((cc r) f) + (ip ((cc r) f)) ((cc t) f) + ((ip ((cc r) f)) ((cc t) f) + (ip ((cc t) f)) ((cc t) f)) - (ip ((cc r) f)) ((cc r) f) - (ip ((cc t) f)) ((cc t) f)) -/ ring
  have b3 : ∀ (f : Fn 4) N r t, Gm N (c4 f) r t ^ 2 ≤ ip (cc r f) (cc r f) * ip (cc t f) (cc t f) := fun f N r t =>
    (S3_cs _ _).trans (mul_le_mul ((up3 (cc r f)).1 N).2 ((up3 (cc t f)).1 N).2 (S3_nn _) (ip_nn _))
  let B := fun r t => ip (cc r f) (cc r f) * ip (cc t f) (cc t f) + ip (cc r g) (cc r g) * ip (cc t g) (cc t g)
  have bb : ∀ N r t, |Gm N (c4 f) r t * Gm N (c4 g) r t| ≤ B r t / 2 := fun N r t => by
    --> N r t : ℕ  ⊢ |Gm N (c4 f) r t * Gm N (c4 g) r t| ≤ B r t / 2
    rw [abs_le]; /-> ⊢ -(B r t / 2) ≤ Gm N (c4 f) r t * Gm N (c4 g) r t ∧ Gm N (c4 f) r t * Gm N (c4 g) r t ≤ B r t / 2 -/ constructor <;> linarith [b3 f N r t, b3 g N r t, sq_nonneg (Gm N (c4 f) r t + Gm N (c4 g) r t), sq_nonneg (Gm N (c4 f) r t - Gm N (c4 g) r t)]
  have W : ∀ F : ℕ → ℕ → ℕ → ℝ, (∀ r t, Up (F r t) (B r t)) → Tendsto (fun N => S2 N fun r t => F r t N) atTop (𝓝 (ip f f * ip f f + ip g g * ip g g)) := fun F h =>
    (Up.sum (((hs_ip f).mul_right _).add ((hs_ip g).mul_right _)) fun r => Up.sum (((hs_ip f).mul_left _).add ((hs_ip g).mul_left _)) (h r)).2
  have := (W _ fun r t => Up.const (by linarith [(abs_nonneg _).trans (bb 0 r t)])).sub
    (W (fun r t N => B r t - |Gm N (c4 f) r t * Gm N (c4 g) r t - ip (cc r f) (cc t f) * ip (cc r g) (cc t g)|) fun r t => by
      --> r t : ℕ
      --> ⊢ Up (fun N => B r t - |Gm N (c4 f) r t * Gm N (c4 g) r t - (ip ((cc r) f)) ((cc t) f) * (ip ((cc r) g)) ((cc t) g)|) (B r t)
      have l := (l3 f r t).mul (l3 g r t)
      --> l : Tendsto (fun x => Gm x (c4 f) r t * Gm x (c4 g) r t) atTop (𝓝 ((ip ((cc r) f)) ((cc t) f) * (ip ((cc r) g)) ((cc t) g)))
      refine ⟨fun N => ⟨sub_nonneg.2 ((abs_sub _ _).trans (by linarith [bb N r t, le_of_tendsto' l.abs (bb · r t)])), by simp⟩, ?_⟩
      --> ⊢ Tendsto … atTop (𝓝 (B r t))
      simpa using (tendsto_sub_nhds_zero_iff.2 l).abs.const_sub (B r t))
  --> this : Tendsto (fun x => (S2 x fun r t => B r t) - S2 x fun r t => B r t - |Gm x (c4 f) r t * Gm x (c4 g) r t - (ip ((cc r) f)) ((cc t) f) * (ip ((cc r) g)) ((cc t) g)|) atTop (𝓝 ((ip f) f * (ip f) f + (ip g) g * (ip g) g - ((ip f) f * (ip f) f + (ip g) g * (ip g) g)))
  simp only [S2_sub, sub_sub_cancel, sub_self] at this
  --> this : Tendsto (fun x => S2 x fun p q => |Gm x (c4 f) p q * Gm x (c4 g) p q - (ip ((cc p) f)) ((cc q) f) * (ip ((cc p) g)) ((cc q) g)|) atTop (𝓝 0)
  refine L.congr_dist (squeeze_zero (fun _ => dist_nonneg) (fun N => ?_) this)
  --> N : ℕ
  --> ⊢ dist (S2 N fun r t => (ip ((cc r) f)) ((cc t) f) * (ip ((cc r) g)) ((cc t) g)) (S2 N …) ≤ S2 N fun p q => |Gm N (c4 f) p q * Gm N (c4 g) p q - (ip ((cc p) f)) ((cc q) f) * (ip ((cc p) g)) ((cc q) g)|
  rw [dist_comm, Real.dist_eq, ← S2_sub]; /-> ⊢ |S2 N fun p q => …| ≤ S2 N fun p q => |Gm N (c4 f) p q * Gm N (c4 g) p q - (ip ((cc p) f)) ((cc q) f) * (ip ((cc p) g)) ((cc q) g)| -/ exact (abs_sum_le_sum_abs _ _).trans (suml fun _ _ => abs_sum_le_sum_abs _ _)

def wlv (Ψ : Fn 4) (l : ℕ) : ℝ := ⨆ N, WL N (c4 Ψ) l
lemma wlv_lim (Ψ l) : Tendsto (WL · (c4 Ψ) l) atTop (𝓝 (wlv Ψ l)) := tendsto_atTop_ciSup (fun a b h => by
  --> ⊢ WL a (c4 Ψ) l ≤ WL b (c4 Ψ) l
  simp only [WL, S4, S2, ← sum_product']; /-> ⊢ ∑ x ∈ range a ×ˢ range a ×ˢ range a ×ˢ range a, (if lv x.1 x.2.1 x.2.2.1 x.2.2.2 = l then 1 else 0) * c4 Ψ x.1 x.2.1 x.2.2.1 x.2.2.2 ^ 2 ≤ ∑ x ∈ range b ×ˢ range b ×ˢ range b ×ˢ range b, (if lv x.1 x.2.1 x.2.2.1 x.2.2.2 = l then 1 else 0) * c4 Ψ x.1 x.2.1 x.2.2.1 x.2.2.2 ^ 2 -/ exact sum_le_sum_of_subset_of_nonneg (by gcongr) fun _ _ _ => by split_ifs <;> positivity)
  ⟨ip Ψ Ψ, by rintro _ ⟨N, rfl⟩; /-> N : ℕ  ⊢ (fun x => WL x (c4 Ψ) l) N ≤ (ip Ψ) Ψ -/ exact le_trans (S4l fun _ _ _ _ => by split_ifs <;> simp [sq_nonneg]) ((up4 Ψ).1 N).2⟩
lemma wlv_nn (Ψ l) : 0 ≤ wlv Ψ l := ge_of_tendsto' (wlv_lim Ψ l) fun _ => WL_nn l
lemma wlv_cont (Ψ) {F : (ℕ → ℝ) → ℝ} (h : Continuous F) : Tendsto (fun N => F (WL N (c4 Ψ))) atTop (𝓝 (F (wlv Ψ))) := (h.tendsto _).comp (tendsto_pi_nhds.2 (wlv_lim Ψ))
@[fun_prop] lemma NN_cont : Continuous NN := by unfold NN; fun_prop
lemma LO_cont (s α β) : Continuous (LO s α β) := by unfold LO XN RS; /-> ⊢ Continuous fun w => 8 * NN w ^ 2 - 4 * NN w * (w 1 + 2 * w 2 + 3 * w 3 + 4 * w 4) + (w 1 + 2 * w 2 + 3 * w 3 + 4 * w 4) ^ 2 / 2 + 4 * (1 - s) * (w 0 * w 1) - (1 / s - 1) * (12 * α * (w 1 * w 2) + 12 * β * (w 2 * w 3) + 24 * β * (w 3 * w 4)) -/ fun_prop
lemma HI_cont (s α β) : Continuous (HI s α β) := by unfold HI XN RS; /-> ⊢ Continuous fun w => 8 * NN w ^ 2 - 4 * NN w * (w 1 + 2 * w 2 + 3 * w 3 + 4 * w 4) + 2 * (w 1 + 2 * w 2 + 3 * w 3 + 4 * w 4) ^ 2 + 4 * (1 + s) * (w 0 * w 1) + (1 / s + 1) * (12 * α * (w 1 * w 2) + 12 * β * (w 2 * w 3) + 24 * β * (w 3 * w 4)) -/ fun_prop
lemma wlv_tot (Ψ) : NN (wlv Ψ) = ip Ψ Ψ := tendsto_nhds_unique (wlv_cont Ψ NN_cont) ((up4 Ψ).2.congr fun _ => WL_tot)
theorem obs {u v : Fn 4} (hu : FS 1 u) (hv : FS (-1) v) {σ α β} (P : Par σ α β) :
    LO σ α β (wlv u) - 32 * (ip u u ^ 2 + 1 + ip v v) * ip v v ≤ 8 - unpaired (pm (swap 1 2) (u + v)) ∧ 8 - unpaired (pm (swap 1 2) (u + v)) ≤ HI σ α β (wlv u) + 32 * (ip u u ^ 2 + 1 + ip v v) * ip v v := by
  have e : 8 - unpaired (pm (swap 1 2) (u + v)) = 4 * (UP (u + v).fn (u + v).fn 0 0 + UP (u + v).fn (u - v).fn 0 0 + UP (u - v).fn (u + v).fn 0 0 + UP (u - v).fn (u - v).fn 0 0) := by
    let ρ : Fin 4 → Equiv.Perm (Fin 4) := ![1, swap 0 2, flp, flp * swap 1 3]
    have a : ∀ i, (ρ i * swap 1 2 : Equiv.Perm (Fin 4)) i = 0 := by decide
    have b : ∀ i, pm (ρ i * swap 1 2) (pm (swap 1 2) (u + v)) = ![u + v, -(u + v), u - v, -(u - v)] i := fun i => by
      --> i : Fin 4  ⊢ (pm (ρ i * swap 1 2)) ((pm (swap 1 2)) (u + v)) = ![u + v, -(u + v), u - v, -(u - v)] i
      rw [pm_pm, mul_assoc, Equiv.swap_mul_self, mul_one]
      --> ⊢ (pm (ρ i)) (u + v) = ![u + v, -(u + v), u - v, -(u - v)] i
      fin_cases i; /-> ⊢ (pm (ρ ((fun i => i) ⟨0, ⋯⟩))) (u + v) = ![u + v, -(u + v), u - v, -(u - v)] ((fun i => i) ⟨0, ⋯⟩) -/ rfl
      --> ⊢ (pm (ρ ((fun i => i) ⟨1, ⋯⟩))) (u + v) = ![u + v, -(u + v), u - v, -(u - v)] ((fun i => i) ⟨1, ⋯⟩)
      all_goals simp [ρ, ← pm_pm, hu.a, hu.b, hu.f, hv.a, hv.b, hv.f]; abel
    have n : ∀ f g : Fn 4, UP (-f).fn g 0 0 = UP f g 0 0 ∧ UP f (-g).fn 0 0 = UP f g 0 0 := fun f g => by simp [UP]
    rw [show ∀ f : X 4 → ℝ, unpaired f = 2 * (4:ℕ) - ∑ i, ∑ j, UP f f i j from fun _ => rfl, sum_congr rfl fun i _ => sum_congr rfl fun j _ => UP_pm (pm (swap 1 2) (u + v)) (pm (swap 1 2) (u + v)) (ρ i * swap 1 2) (ρ j * swap 1 2) i j]
    --> ⊢ 8 - (2 * ↑4 - ∑ i, ∑ j, UP (↑((pm (ρ i * swap 1 2)) ((pm (swap 1 2)) (u + v)))) (↑((pm (ρ j * swap 1 2)) ((pm (swap 1 2)) (u + v)))) ((ρ i * swap 1 2) i) ((ρ j * swap 1 2) j)) = …
    simp only [a, b]; simp only [Fin.sum_univ_four, Matrix.cons_val, n]; push_cast; ring
  have L := ((((UP_lim (u + v) (u + v)).add (UP_lim (u + v) (u - v))).add (UP_lim (u - v) (u + v))).add (UP_lim (u - v) (u - v))).const_mul 4
  rw [← e] at L
  --> L : Tendsto (fun x => 4 * ((((S2 x fun r t => Gm x (c4 (u + v)) r t * Gm x (c4 (u + v)) r t) + S2 x fun r t => Gm x (c4 (u + v)) r t * Gm x (c4 (u - v)) r t) + S2 x fun r t => Gm x (c4 (u - v)) r t * Gm x (c4 (u + v)) r t) + S2 x fun r t => Gm x (c4 (u - v)) r t * Gm x (c4 (u - v)) r t)) atTop (𝓝 (8 - unpaired ↑((pm (swap 1 2)) (u + v))))
  replace L := L.congr (f₂ := fun N => 16 * S2 N fun r t => (Gm N (c4 u) r t + Gm N (c4 v) r t)^2) fun N => by
    --> N : ℕ
    --> ⊢ 4 * ((((S2 N fun r t => Gm N (c4 (u + v)) r t * Gm N (c4 (u + v)) r t) + S2 N fun r t => Gm N (c4 (u + v)) r t * Gm N (c4 (u - v)) r t) + S2 N fun r t => Gm N (c4 (u - v)) r t * Gm N (c4 (u + v)) r t) + S2 N fun r t => Gm N (c4 (u - v)) r t * Gm N (c4 (u - v)) r t) = 16 * S2 N fun r t => (Gm N (c4 u) r t + Gm N (c4 v) r t) ^ 2
    simp only [← S2_add, ← S2_mul]; refine S2c fun r _ t _ => ?_
    --> r : ℕ;  x✝¹ : r < N;  t : ℕ;  x✝ : t < N  ⊢ 4 * (… + … + … + …) = 16 * …
    have : Gm N (c4 (u + v)) r t = 2 * (Gm N (c4 u) r t + Gm N (c4 v) r t) - Gm N (c4 (u - v)) r t := by
      simp only [Gm, S3_eq, ← sum_add_distrib, mul_sum, ← sum_sub_distrib, c4_add, c4_sub]; /-> ⊢ ∑ x ∈ range N ×ˢ range N ×ˢ range N, (c4 u r x.1 x.2.1 x.2.2 + c4 v r x.1 x.2.1 x.2.2) * (c4 u t x.1 x.2.1 x.2.2 + c4 v t x.1 x.2.1 x.2.2) = ∑ x ∈ range N ×ˢ range N ×ˢ range N, (2 * (c4 u r x.1 x.2.1 x.2.2 * c4 u t x.1 x.2.1 x.2.2 + c4 v r x.1 x.2.1 x.2.2 * c4 v t x.1 x.2.1 x.2.2) - (c4 u r x.1 x.2.1 x.2.2 - c4 v r x.1 x.2.1 x.2.2) * (c4 u t x.1 x.2.1 x.2.2 - c4 v t x.1 x.2.1 x.2.2)) -/ exact sum_congr rfl fun _ _ => by ring
    rw [this]; /-> ⊢ 4 * ((2 * (Gm N (c4 u) r t + Gm N (c4 v) r t) - Gm N (c4 (u - v)) r t) * (2 * (Gm N (c4 u) r t + Gm N (c4 v) r t) - Gm N (c4 (u - v)) r t) + (2 * (Gm N (c4 u) r t + Gm N (c4 v) r t) - Gm N (c4 (u - v)) r t) * Gm N (c4 (u - v)) r t + Gm N (c4 (u - v)) r t * (2 * (Gm N (c4 u) r t + Gm N (c4 v) r t) - Gm N (c4 (u - v)) r t) + …) = … -/ ring
  --> L : Tendsto (fun N => 16 * S2 N fun r t => (Gm N (c4 u) r t + Gm N (c4 v) r t) ^ 2) atTop …
  have B : ∀ (f : Fn 4) N, (S2 N fun r t => Gm N (c4 f) r t ^ 2) ≤ ip f f ^ 2 := fun f N => by
    --> f : Fn 4;  N : ℕ  ⊢ (S2 N fun r t => Gm N (c4 f) r t ^ 2) ≤ (ip f) f ^ 2
    have := Gm_cs (N := N) (fun _ => 1) (fun _ => 1) (fun _ => zero_le_one) (fun _ => zero_le_one) (c4 f)
    --> this : (S2 N fun r t => 1 * 1 * Gm N (c4 f) r t ^ 2) ≤ (S4 N fun r s p q => 1 * c4 f r s p q ^ 2) * S4 N fun r s p q => 1 * c4 f r s p q ^ 2
    simp only [one_mul, one_pow, ← sq] at this; /-> this : (S2 N fun r t => Gm N (c4 f) r t ^ 2) ≤ (S4 N fun r s p q => c4 f r s p q ^ 2) ^ 2 -/ exact this.trans (pow_le_pow_left₀ ((up4 f).1 N).1 ((up4 f).1 N).2 2)
  have C : ∀ N, |(S2 N fun r t => (Gm N (c4 u) r t + Gm N (c4 v) r t)^2) - S2 N fun r t => Gm N (c4 u) r t ^ 2| ≤ 2 * (ip u u ^ 2 + 1 + ip v v) * ip v v := fun N => by
    --> N : ℕ
    --> ⊢ |(S2 N fun r t => (Gm N (c4 u) r t + Gm N (c4 v) r t) ^ 2) - S2 N fun r t => Gm N (c4 u) r t ^ 2| ≤ 2 * ((ip u) u ^ 2 + 1 + (ip v) v) * (ip v) v
    have n := S2n (N := N) fun r _ t _ => sq_nonneg (Gm N (c4 v) r t)
    --> n : 0 ≤ S2 N fun r t => Gm N (c4 v) r t ^ 2
    have := abs_le_of_sq_le_sq' (a := S2 N fun r t => Gm N (c4 u) r t * Gm N (c4 v) r t) (b := ip u u * ip v v) (by
      --> ⊢ (S2 N fun r t => Gm N (c4 u) r t * Gm N (c4 v) r t) ^ 2 ≤ ((ip u) u * (ip v) v) ^ 2
      rw [mul_pow]; refine le_trans ?_ (mul_le_mul (B u N) (B v N) n (sq_nonneg _))
      --> ⊢ … ≤ (S2 N fun r t => Gm N (c4 u) r t ^ 2) * S2 N fun r t => Gm N (c4 v) r t ^ 2
      simp only [S2, ← sum_product']; exact sum_mul_sq_le_sq_mul_sq ..) (mul_nonneg (ip_nn _) (ip_nn _))
    --> this : (-((ip u) u * (ip v) v) ≤ S2 N fun r t => Gm N (c4 u) r t * Gm N (c4 v) r t) ∧ (S2 N fun r t => Gm N (c4 u) r t * Gm N (c4 v) r t) ≤ (ip u) u * (ip v) v
    simp only [add_sq, S2_add, mul_assoc, S2_mul]; rw [abs_le]
    constructor <;> linarith [B v N, mul_nonneg (sq_nonneg (ip u u - 1)) (ip_nn v), mul_nonneg (ip_nn u) (ip_nn v)]
  exact ⟨le_of_tendsto_of_tendsto ((wlv_cont u (LO_cont ..)).sub_const _) L ((eventually_ge_atTop 2).mono fun N hN => by dsimp only; /-> N : ℕ;  hN : 2 ≤ N  ⊢ LO σ α β (WL N (c4 u)) - … ≤ 16 * S2 N fun r t => (Gm N (c4 u) r t + Gm N (c4 v) r t) ^ 2 -/ linarith [(obs_fin hu.sy hN P).1, abs_le.1 (C N)]),
    le_of_tendsto_of_tendsto L ((wlv_cont u (HI_cont ..)).add_const _) ((eventually_ge_atTop 2).mono fun N hN => by dsimp only; /-> N : ℕ;  hN : 2 ≤ N  ⊢ (16 * S2 N fun r t => (Gm N (c4 u) r t + Gm N (c4 v) r t) ^ 2) ≤ HI σ α β (WL N (c4 u)) + … -/ linarith [(obs_fin hu.sy hN P).2, abs_le.1 (C N)])⟩
end

section
open Numerics hiding RR ZZ
lemma lag_le {d k La : ℝ} (h1 : k < La) (h2 : k * k < (d - k) * (La - k)) (A B P v δ φ : ℝ) :
    lag d k La A B P v ≤ (A + 2 * B) * P + 2 * (A + B) * δ + d * δ^2 - k * (φ + (P + δ))^2 + La * φ^2 + 2 * (v * φ) := by
  have a := sub_pos.2 h1; have b := sub_pos.2 h2
  --> a : 0 < La - k;  b : 0 < (d - k) * (La - k) - k * k
  rw [← sub_nonneg]; simp only [lag]
  --> ⊢ 0 ≤ … - ((A + B - k * P + B) * P - ((La - k) * (A + B - k * P) * (A + B - k * P) + (2 * k * (A + B - k * P) + (d - k) * (v - k * P)) * (v - k * P)) / ((d - k) * (La - k) - k * k))
  generalize hD : (d - k) * (La - k) - k * k = D at *
  --> D : ℝ;  hD : (d - k) * (La - k) - k * k = D;  b : 0 < D  ⊢ 0 ≤ … - ((A + B - k * P + B) * P - … / D)
  refine le_of_le_of_eq (b := ((La - k) * φ - k * δ + (v - k * P))^2 / (La - k) + (D * δ + (La - k) * (A + B - k * P) + k * (v - k * P))^2 / (D * (La - k))) (by positivity) ?_
  --> ⊢ ((La - k) * φ - k * δ + (v - k * P)) ^ 2 / (La - k) + (D * δ + (La - k) * (A + B - k * P) + k * (v - k * P)) ^ 2 / (D * (La - k)) = …
  field_simp; subst hD; /-> b : 0 < (d - k) * (La - k) - k * k  ⊢ (long) -/ ring
def ds (h : ℕ) : T4 := fun r s p q => sy8 (DD h) r s p q / 8
lemma ds_sum {σ δ} (k : Sy σ δ) (s2 : σ * σ = 1) (h N) : S4 N (fun r s p q => WW r s p q * (ds h r s p q * δ r s p q ^ 2)) = S4 N fun r s p q => DD h r s p q * δ r s p q ^ 2 := by8 fun r s p q => by
  --> ⊢ sy8 (fun r s p q => WW r s p q * (ds h r s p q * δ r s p q ^ 2)) r s p q = sy8 (fun r s p q => DD h r s p q * δ r s p q ^ 2) r s p q
  have := WW_sum r s p q
  --> this : sy8 WW r s p q = 8
  simp only [sy8, ds, k.all r s p q, neg_sq, mul_pow, sq σ, s2] at this ⊢
  --> this : WW r s p q + WW s r q p + (WW r q p s + WW q r s p) + (WW p s r q + WW s p q r + (WW p q r s + WW q p s r)) = 8
  --> ⊢ (long)
  linear_combination (DD h r s p q + DD h s r q p + (DD h r q p s + DD h q r s p) + (DD h p s r q + DD h s p q r + (DD h p q r s + DD h q p s r))) / 8 * δ r s p q ^ 2 * this
lemma WW_inv {N} (f : T4) (a : ∀ r s p q, f p s r q = f r s p q ∧ f s r q p = f r s p q) : S4 N (fun r s p q => WW r s p q * f r s p q) = S4 N f := by8 fun r s p q => by
  --> ⊢ sy8 (fun r s p q => WW r s p q * f r s p q) r s p q = sy8 f r s p q
  have := WW_sum r s p q
  --> this : sy8 WW r s p q = 8
  simp only [sy8, (a q p s r).2, (a s p q r).1, (a p s r q).2, (a q r s p).2, (a s r q p).1, (a r s p q).1, (a r s p q).2] at this ⊢
  --> this : WW r s p q + WW s r q p + (WW r q p s + WW q r s p) + (WW p s r q + WW s p q r + (WW p q r s + WW q p s r)) = 8
  --> ⊢ WW r s p q * f r s p q + WW s r q p * f r s p q + (WW r q p s * f r s p q + WW q r s p * f r s p q) + (WW p s r q * f r s p q + WW s p q r * f r s p q + (WW p q r s * f r s p q + WW q p s r * f r s p q)) = f r s p q + f r s p q + (f r s p q + f r s p q) + (f r s p q + f r s p q + (f r s p q + f r s p q))
  linear_combination f r s p q * this
variable [hb : Fact FactsNb] [hc : Fact FactsNc] [hd : Fact FactsNd] [he : Fact FactsNe]
lemma vi_min (r) : vi (min r M) = vi r := by have := M2le; exact if_congr (by omega) rfl rfl
lemma lev_eq (r s p q) : lev r s p q = lv r s p q := rfl
lemma dd_eq {σ δ} (k : Sy σ δ) (z : δ 0 0 1 1 = 0) (h r s p q) : dd h (min r M) (min s M) (min p M) (min q M) * δ r s p q ^ 2 = ds h r s p q * δ r s p q ^ 2 := by
  rw [dd]; split_ifs with e
  --> e : lev (min r M) (min s M) (min p M) (min q M) = 0 ∨ min r M = min p M ∧ min r M < M ∨ min s M = min q M ∧ min s M < M
  --> ⊢ 1000000 * δ r s p q ^ 2 = ds h r s p q * δ r s p q ^ 2
  · suffices δ r s p q = 0 by simp [this]
    rcases e with e | e | e
    --> e : lev (min r M) (min s M) (min p M) (min q M) = 0
    · simp only [lev_eq, lv, vi_min] at e
      --> e : vi r + vi s + vi p + vi q = 0
      obtain ⟨a, b, c, d⟩ : r < 2 ∧ s < 2 ∧ p < 2 ∧ q < 2 := by have := vi_cases r; have := vi_cases s; have := vi_cases p; have := vi_cases q; /-> this✝² : r < 2 ∧ vi r = 0 ∨ 2 ≤ r ∧ vi r = 1;  this✝¹ : s < 2 ∧ vi s = 0 ∨ 2 ≤ s ∧ vi s = 1;  this✝ : p < 2 ∧ vi p = 0 ∨ 2 ≤ p ∧ vi p = 1;  this : q < 2 ∧ vi q = 0 ∨ 2 ≤ q ∧ vi q = 1 -/ omega
      interval_cases r <;> interval_cases s <;> interval_cases p <;> interval_cases q <;> simp [k.z1, k.z2, k.a 0 _ 1, k.b _ 0 _ 1, z]
    --> e : min r M = min p M ∧ min r M < M
    · rw [show p = r by omega, k.z1]
    --> e : min s M = min q M ∧ min s M < M
    · rw [show q = s by omega, k.z2]
  --> e : ¬(lev (min r M) (min s M) (min p M) (min q M) = 0 ∨ min r M = min p M ∧ min r M < M ∨ min s M = min q M ∧ min s M < M)
  --> ⊢ (Dz h (min r M) (min s M) (min p M) (min q M) + Dz h (min p M) (min s M) (min r M) (min q M) + Dz h (min s M) (min r M) (min q M) (min p M) + Dz h (min q M) (min r M) (min s M) (min p M)) / 8 * δ r s p q ^ 2 = ds h r s p q * δ r s p q ^ 2
  · simp only [Dz, k4_min, ds, sy8, DD, DY]; ring
variable {h : ℕ} (hh : h < 2)
include hh
lemma d_quad {r s p q} (e : lv r s p q = 4) : rp h 1 ≤ ds h r s p q := by
  have := M2le
  --> this : 2 ≤ M
  obtain ⟨a, b, c, d⟩ : 2 ≤ r ∧ 2 ≤ s ∧ 2 ≤ p ∧ 2 ≤ q := by have := vi_cases r; have := vi_cases s; have := vi_cases p; have := vi_cases q; unfold lv at e; /-> e : vi r + vi s + vi p + vi q = 4;  this✝² : r < 2 ∧ vi r = 0 ∨ 2 ≤ r ∧ vi r = 1;  this✝¹ : s < 2 ∧ vi s = 0 ∨ 2 ≤ s ∧ vi s = 1;  this✝ : p < 2 ∧ vi p = 0 ∨ 2 ≤ p ∧ vi p = 1;  this : q < 2 ∧ vi q = 0 ∨ 2 ≤ q ∧ vi q = 1 -/ omega
  have z : ∀ r ≥ 2, ∀ s p q, DY h 1 r s p q = 0 := fun r a s p q => by simp [DY, Dt, omg, show ¬ k4 r ≤ 1 by have := k4_cases r; /-> e : lv r✝ s✝ p✝ q✝ = 4;  a✝ : 2 ≤ r✝;  b : 2 ≤ s✝;  c : 2 ≤ p✝;  d : 2 ≤ q✝;  a : r ≥ 2;  this : r < 2 ∧ k4 r = r ∨ 2 ≤ r ∧ (k4 r = 2 ∨ k4 r = 3 ∨ k4 r = 4) -/ omega]
  have : ∀ {r s p q}, 2 ≤ r → 2 ≤ s → 2 ≤ p → 2 ≤ q → 2 * rp h 1 ≤ DD h r s p q + DD h s r q p := fun {r s p q} a b c d => by
    --> e : lv r✝ s✝ p✝ q✝ = 4;  a✝ : 2 ≤ r✝;  b✝ : 2 ≤ s✝;  c✝ : 2 ≤ p✝;  d✝ : 2 ≤ q✝
    --> ⊢ 2 * rp h 1 ≤ DD h r s p q + DD h s r q p
    rw [DD, DD, z r a, z s b, add_zero, add_zero]; have := k4_cases r; have := k4_cases s
    --> this✝ : r < 2 ∧ k4 r = r ∨ 2 ≤ r ∧ (k4 r = 2 ∨ k4 r = 3 ∨ k4 r = 4)
    --> this : s < 2 ∧ k4 s = s ∨ 2 ≤ s ∧ (k4 s = 2 ∨ k4 s = 3 ∨ k4 s = 4)
    --> ⊢ 2 * rp h 1 ≤ DY h 0 r s p q + DY h 0 s r q p
    exact ((((he.1.2.2.2.2.2.2.2.2.1 h hh _ (k4_lt r) _ (k4_lt s) (min p M) (by omega) (min q M) (by omega)).resolve_left (by omega)).resolve_left (by omega)).resolve_left (by omega)).resolve_left (by omega)
  rw [ds, sy8]; /-> ⊢ rp h 1 ≤ (DD h r s p q + DD h s r q p + (DD h r q p s + DD h q r s p) + (DD h p s r q + DD h s p q r + (DD h p q r s + DD h q p s r))) / 8 -/ linarith [this a b c d, this a d c b, this c b a d, this c d a b]
lemma WW_ne {r s p q} (w : WW r s p q ≠ 0) (e : lv r s p q ≠ 4) : r < 2 ∧ s ≤ q := by
  have := vi_cases r
  --> this : r < 2 ∧ vi r = 0 ∨ 2 ≤ r ∧ vi r = 1
  unfold WW hw2 at w; /-> w : (if lv r s p q = 4 then 1 else if vi r = 0 then (↑(12 / (4 - lv r s p q)) * if s ≤ q then if s < q then 2 else 1 else 0) / 3 else 0) ≠ 0 -/ split_ifs at w <;> first | omega | simp at w
lemma d_low {σ δ} (k : Sy σ δ) (z : δ 0 0 1 1 = 0) {r s p q} (w : WW r s p q ≠ 0) :
    dmin h (lv r s p q) (if r < M ∧ s < M ∧ p < M ∧ q < M then 0 else 1) * δ r s p q ^ 2 ≤ ds h r s p q * δ r s p q ^ 2 := by
  by_cases e : lv r s p q = 4
  --> e : lv r s p q = 4
  · gcongr; rw [e]; /-> ⊢ dmin h 4 (if r < M ∧ s < M ∧ p < M ∧ q < M then 0 else 1) ≤ ds h r s p q -/ exact ((he.1.2.2.2.2.2.2.2.2.2.1 h hh).2.1 _ (by split_ifs <;> omega)).trans (d_quad hh e)
  --> e : ¬lv r s p q = 4
  obtain ⟨a, b⟩ := WW_ne hh w e
  --> a : r < 2;  b : s ≤ q
  have := M2le
  --> this : 2 ≤ M
  rw [← dd_eq k z]; gcongr
  --> ⊢ … ≤ dd h (min r M) (min s M) (min p M) (min q M)
  refine le_trans (le_of_eq ?_) ((he.1.2.2.2.2.2.2.2.1 (min s M) (by omega) h hh (min r M) (by omega) (min p M) (by omega) (min q M) (by omega)).resolve_left (by omega))
  --> ⊢ … = dmin h (lev (min r M) (min s M) (min p M) (min q M)) (if min s M < M ∧ min p M < M ∧ min q M < M then 0 else 1)
  simp only [lev_eq, lv, vi_min]; /-> ⊢ dmin h (vi r + vi s + vi p + vi q) … = dmin h (vi r + vi s + vi p + vi q) … -/ exact congrArg _ (if_congr (by omega) rfl rfl)
theorem gap_lb {σ Ψ} (k : FS σ Ψ) (s2 : σ * σ = 1) (z : c4 Ψ 0 0 1 1 = 0) : 0.001 * ip Ψ Ψ ≤ EE Ψ := by
  obtain ⟨err, e1, e2⟩ := quad hh k s2 Sy.zero (fun _ _ _ _ _ => rfl) (δ := c4 Ψ) (by simp)
  --> err : ℕ → ℝ;  e1 : Tendsto err atTop (𝓝 0)
  --> e2 : ∀ N ≥ M, (((S4 N fun r s p q => DD h r s p q * c4 Ψ r s p q ^ 2) + S4 M fun r s p q => (e0 * 0 + 4 * Bq (fun x => 0) q) * (c4 Ψ r s p q + c4 Ψ r s p q)) + ∑ y ∈ range 2, S2 N fun r s => ww y r s * rem h N y r s Ψ fun x x_1 x_2 x_3 => 0) + 4 * ∑ i ∈ range 2, 2 * ∑ p ∈ range N, alp ((cc p) (GG 0 i i Ψ)) ≤ EE Ψ + err N
  refine le_of_tendsto_of_tendsto ((up4 Ψ).2.const_mul _) (by simpa using e1.const_add (EE Ψ)) ((eventually_ge_atTop M).mono fun N hN => le_trans ?_ (e2 N hN))
  --> N : ℕ;  hN : M ≤ N
  --> ⊢ (fun x => 1e-3 * S4 x fun r s p q => c4 Ψ r s p q ^ 2) N ≤ (((S4 N fun r s p q => DD h r s p q * c4 Ψ r s p q ^ 2) + S4 M fun r s p q => (e0 * 0 + 4 * Bq (fun x => 0) q) * (c4 Ψ r s p q + c4 Ψ r s p q)) + ∑ y ∈ range 2, S2 N fun r s => ww y r s * rem h N y r s Ψ fun x x_1 x_2 x_3 => 0) + 4 * ∑ i ∈ range 2, 2 * ∑ p ∈ range N, alp ((cc p) (GG 0 i i Ψ))
  have a : 0.001 * S4 N (fun r s p q => c4 Ψ r s p q ^ 2) ≤ S4 N fun r s p q => DD h r s p q * c4 Ψ r s p q ^ 2 := by
    rw [← ds_sum k.sy s2, ← WW_inv (fun r s p q => c4 Ψ r s p q ^ 2) fun r s p q => by simp [k.sy.all r s p q, mul_pow, sq σ, s2], ← S4_mul]
    --> ⊢ (S4 N fun r s p q => 1e-3 * (WW r s p q * c4 Ψ r s p q ^ 2)) ≤ S4 N fun r s p q => WW r s p q * (ds h r s p q * c4 Ψ r s p q ^ 2)
    refine S4l fun r s p q => ?_
    --> r s p q : ℕ
    --> ⊢ 1e-3 * (WW r s p q * c4 Ψ r s p q ^ 2) ≤ WW r s p q * (ds h r s p q * c4 Ψ r s p q ^ 2)
    by_cases w : WW r s p q = 0
    --> w : WW r s p q = 0
    · simp [w]
    --> w : ¬WW r s p q = 0
    rw [mul_left_comm]; refine mul_le_mul_of_nonneg_left (le_trans ?_ (d_low hh k.sy z w)) (WW_nn ..)
    --> ⊢ 1e-3 * c4 Ψ r s p q ^ 2 ≤ dmin h (lv r s p q) (if r < M ∧ s < M ∧ p < M ∧ q < M then 0 else 1) * c4 Ψ r s p q ^ 2
    exact mul_le_mul_of_nonneg_right (((he.1.2.2.2.2.2.2.2.2.2.1 h hh).2.2 _ (lv_lt ..)).2.1 _ (by split_ifs <;> omega)).1 (sq_nonneg _)
  have b : 0 ≤ ∑ y ∈ range 2, S2 N fun r s => ww y r s * rem h N y r s Ψ fun _ _ _ _ => 0 := sumn fun y hy => S2n fun r _ s _ => mul_nonneg (ww_nn ..) (by
    --> y : ℕ;  hy : y < 2;  r : ℕ;  x✝¹ : r < N;  s : ℕ;  x✝ : s < N
    --> ⊢ 0 ≤ rem h N y r s Ψ fun x x_1 x_2 x_3 => 0
    refine add_nonneg (add_nonneg ?_ (mul_nonneg (he.1.2.2.2.2.2.1 h hh y hy _ (k4_lt r) _ (k4_lt s)).2.2.2.le (pp_nn _))) ?_
    --> ⊢ 0 ≤ ((cv w12 0) (GG y r s Ψ)) (GG y r s Ψ) - ZS (if r < 2 then 1 else 0) (GG y r s Ψ) (mid y (fun x x_1 x_2 x_3 => 0) r s)
    · simpa [ZS, mid] using baz_list (L := if r < 2 then 1 else 0) (by split_ifs <;> omega) 0 (GG y r s Ψ)
    --> ⊢ 0 ≤ if y = 0 ∧ r = s ∧ r < 2 then S2 N fun p q => chg (2 * h + r) p q * ((cf p q) (GG y r s Ψ) - mid y (fun x x_1 x_2 x_3 => 0) r s p q) ^ 2 else 0
    split_ifs with e
    --> e : y = 0 ∧ r = s ∧ r < 2
    --> ⊢ 0 ≤ S2 N fun p q => chg (2 * h + r) p q * ((cf p q) (GG y r s Ψ) - mid y (fun x x_1 x_2 x_3 => 0) r s p q) ^ 2
    · refine S2n fun p _ q _ => mul_nonneg ?_ (sq_nonneg _)
      --> p : ℕ;  x✝¹ : p < N;  q : ℕ;  x✝ : q < N  ⊢ 0 ≤ chg (2 * h + r) p q
      have := he.1.2.2.2.2.2.2.2.2.2.2.1 (2 * h + r) (by omega)
      --> this : ∀ p < M + 1, 0 ≤ dga (2 * h + r) p ∧ (p = M ∨ 0 ≤ dW (2 * h + r) p)
      rw [chg]; split_ifs
      --> h✝ : p < M ∧ q < M  ⊢ 0 ≤ dW (2 * h + r) q
      exacts [(this q (by omega)).2.resolve_left (by omega), (this _ (by omega)).1]
    --> e : ¬(y = 0 ∧ r = s ∧ r < 2)  ⊢ 0 ≤ 0
    · rfl)
  --> b : 0 ≤ ∑ y ∈ range 2, S2 N fun r s => ww y r s * rem h N y r s Ψ fun x x_1 x_2 x_3 => 0
  have c := sumn (n := 2) fun i _ => mul_nonneg zero_le_two (sumn (n := N) fun p _ => alp_nn (cc p (GG 0 i i Ψ)))
  --> c : 0 ≤ ∑ i ∈ range 2, 2 * ∑ i_1 ∈ range N, alp ((cc i_1) (GG 0 i i Ψ))
  simp only [Bq, mul_zero, sum_const_zero, add_zero, zero_mul, S4_zero]; /-> ⊢ (1e-3 * S4 N fun r s p q => c4 Ψ r s p q ^ 2) ≤ (… + …) + … -/ linarith

theorem dual_lb {Ψ φ} (k : FS 1 Ψ) (kφ : FS 1 φ) (z : c4 Ψ 0 0 1 1 = TT h 0 0 0 1 1) {V} (hV : Tendsto (fun N => S4 N fun r s p q => TG 4 (Av h) r s p q * c4 φ r s p q) atTop (𝓝 V)) :
    Numerics.dual h + ∑ l ∈ range 5, kk h l * wlv (φ + Ψ) l ≤ EE Ψ + rp h 0 * ip φ φ + 2 * V := by
  have M2 := M2le
  --> M2 : 2 ≤ M
  obtain ⟨δ, hδ⟩ : ∃ δ : T4, δ = fun r s p q => c4 Ψ r s p q - TT h 0 r s p q := ⟨_, rfl⟩
  have T := fun k hk => sy_TT hh (k := k) hk
  --> T : ∀ k < 5, Sy 1 (TT h k)
  have kδ : Sy 1 δ := hδ ▸ k.sy.sub (T 0 (by omega))
  have zδ : δ 0 0 1 1 = 0 := by simp [hδ, z]
  have cδ : ∀ r s p q, c4 Ψ r s p q = TT h 0 r s p q + δ r s p q := by simp [hδ]
  obtain ⟨er1, l1, q1⟩ := quad hh k (by simp) (T 0 (by omega)) (TT_out h 0) hδ
  --> er1 : ℕ → ℝ;  l1 : Tendsto er1 atTop (𝓝 0)
  --> q1 : ∀ N ≥ M, (((S4 N fun r s p q => DD h r s p q * δ r s p q ^ 2) + S4 M fun r s p q => (e0 * TT h 0 r s p q + 4 * Bq (TT h 0 r s p) q) * (c4 Ψ r s p q + δ r s p q)) + ∑ y ∈ range 2, S2 N fun r s => ww y r s * rem h N y r s Ψ (TT h 0)) + 4 * ∑ i ∈ range 2, 2 * ∑ p ∈ range N, alp ((cc p) (GG 0 i i Ψ)) ≤ EE Ψ + er1 N
  obtain ⟨er2, l2, q2⟩ := linear hh k
  --> er2 : ℕ → ℝ;  l2 : Tendsto er2 atTop (𝓝 0)
  --> q2 : ∀ N ≥ M, ((∑ y ∈ range 2, S2 M fun r s => ww y r s * Numerics.Con h s y r) + 2 * S4 M fun r s p q => (TT h 3 r s p q + A8 (Tsp h) r s p q) * c4 Ψ r s p q) ≤ (∑ y ∈ range 2, S2 N fun r s => ww y r s * rem h N y r s Ψ (TT h 0)) + 4 * ∑ i ∈ range 2, 2 * ∑ p ∈ range N, alp ((cc p) (GG 0 i i Ψ)) + er2 N
  obtain ⟨er3, l3, q3⟩ := v_out hh
  --> er3 : ℕ → ℝ;  l3 : Tendsto er3 atTop (𝓝 0)
  --> q3 : ∀ N ≥ M, (S4 N fun r s p q => if r < M ∧ s < M ∧ p < M ∧ q < M then 0 else TG 4 (Av h) r s p q ^ 2) ≤ vN h 0 - vN h 1 + er3 N
  obtain ⟨g0, g1, g2⟩ := he.1.2.2.2.2.2.2.2.2.2.1 h hh
  --> g0 : 0 ≤ rp h 2;  g1 : ∀ g < 2, dmin h 4 g ≤ rp h 1
  --> g2 : ∀ l < 5, kk h l < rp h 0 ∧ (∀ g < 2, 1e-3 ≤ dmin h l g ∧ kk h l * kk h l < (dmin h l g - kk h l) * (rp h 0 - kk h l)) ∧ -rp h 2 ≤ lag (dmin h l 1) (kk h l) (rp h 0) 0 0 0 1
  have L := ((((up4 φ).2.const_mul (rp h 0)).const_add (EE Ψ)).add (hV.const_mul 2)).add ((l1.add l2).add (l3.const_mul (rp h 2)))
  --> L : Tendsto (fun x => ((EE Ψ + rp h 0 * S4 x fun r s p q => c4 φ r s p q ^ 2) + 2 * S4 x fun r s p q => TG 4 (Av h) r s p q * c4 φ r s p q) + (er1 x + er2 x + rp h 2 * er3 x)) atTop (𝓝 (EE Ψ + rp h 0 * (ip φ) φ + 2 * V + (0 + 0 + rp h 2 * 0)))
  simp only [mul_zero, add_zero] at L
  --> L : Tendsto … atTop (𝓝 (EE Ψ + rp h 0 * (ip φ) φ + 2 * V))
  refine le_of_tendsto_of_tendsto ((tendsto_finset_sum _ fun l _ => (wlv_lim (φ + Ψ) l).const_mul (kk h l)).const_add _) L ((eventually_ge_atTop M).mono fun N hN => ?_)
  --> N : ℕ;  hN : M ≤ N
  --> ⊢ (fun x => dual h + ∑ c ∈ range 5, kk h c * WL x (c4 (φ + Ψ)) c) N ≤ (fun x => ((EE Ψ + rp h 0 * S4 x fun r s p q => c4 φ r s p q ^ 2) + 2 * S4 x fun r s p q => TG 4 (Av h) r s p q * c4 φ r s p q) + (er1 x + er2 x + rp h 2 * er3 x)) N
  clear L
  let ℓ : T4 := fun r s p q => (TT h 1 r s p q + TT h 2 r s p q) * (c4 Ψ r s p q + δ r s p q) + 2 * ((TT h 3 r s p q + A8 (Tsp h) r s p q) * c4 Ψ r s p q)
    - kk h (lv r s p q) * c4 (φ + Ψ) r s p q ^ 2 + rp h 0 * c4 φ r s p q ^ 2 + 2 * (TG 4 (Av h) r s p q * c4 φ r s p q) + rp h 2 * if r < M ∧ s < M ∧ p < M ∧ q < M then 0 else TG 4 (Av h) r s p q ^ 2
  have w := WW_inv (N := N) ℓ fun r s p q => by
    --> r s p q : ℕ  ⊢ ℓ p s r q = ℓ r s p q ∧ ℓ s r q p = ℓ r s p q
    have a : (p < M ∧ s < M ∧ r < M ∧ q < M ↔ r < M ∧ s < M ∧ p < M ∧ q < M) ∧ (s < M ∧ r < M ∧ q < M ∧ p < M ↔ r < M ∧ s < M ∧ p < M ∧ q < M) := by omega
    simp only [ℓ, a, lv_all r s p q, c4_add, (T 1 (by omega)).all r s p q, (T 2 (by omega)).all r s p q, (T 3 (by omega)).all r s p q, (sy_A8 _).all r s p q,
      k.sy.all r s p q, kφ.sy.all r s p q, kδ.all r s p q, (sy_v hh).all r s p q, neg_sq, one_mul, and_true]; ring
  --> w : (S4 N fun r s p q => WW r s p q * ℓ r s p q) = S4 N ℓ
  have out : ∀ r s p q, ¬(r < M ∧ s < M ∧ p < M ∧ q < M) → A8 (Tsp h) r s p q = 0 := fun r s p q n => by
    --> r s p q : ℕ;  n : ¬(r < M ∧ s < M ∧ p < M ∧ q < M)  ⊢ A8 (Tsp h) r s p q = 0
    obtain a | a | a | a : ¬r < M ∨ ¬s < M ∨ ¬p < M ∨ ¬q < M := by omega
    all_goals simp [A8, Tsp, a]
  have pw := S4l (N := N) (g := fun r s p q => WW r s p q * ℓ r s p q + WW r s p q * (ds h r s p q * δ r s p q ^ 2)) (f := fun r s p q => if r < M ∧ s < M ∧ p < M ∧ q < M then
      (if r < 2 then 1/3 else 0) * Numerics.slice h r s p q + ∑ i ∈ range 5, ∑ j ∈ range 5, qc (rp h 1) (kk h 4) (rp h 0) i j * (TG i (Aq h i) r s p q * TG j (Aq h j) r s p q) else 0) fun r s p q => by
    --> r s p q : ℕ
    --> ⊢ (if r < M ∧ s < M ∧ p < M ∧ q < M then (if r < 2 then 1 / 3 else 0) * Numerics.slice h r s p q + ∑ i ∈ range 5, ∑ j ∈ range 5, qc (rp h 1) (kk h 4) (rp h 0) i j * (TG i (Aq h i) r s p q * TG j (Aq h j) r s p q) else 0) ≤ WW r s p q * ℓ r s p q + WW r s p q * (ds h r s p q * δ r s p q ^ 2)
    obtain ⟨k1, k2, k3⟩ := g2 _ (lv_lt r s p q)
    --> k1 : kk h (lv r s p q) < rp h 0
    --> k2 : ∀ g < 2, 1e-3 ≤ dmin h (lv r s p q) g ∧ kk h (lv r s p q) * kk h (lv r s p q) < (dmin h (lv r s p q) g - kk h (lv r s p q)) * (rp h 0 - kk h (lv r s p q))
    --> k3 : -rp h 2 ≤ lag (dmin h (lv r s p q) 1) (kk h (lv r s p q)) (rp h 0) 0 0 0 1
    have m : ∀ x y, (WW r s p q ≠ 0 → x ≤ y) → WW r s p q * x ≤ WW r s p q * y := fun x y i => by
      --> x y : ℝ;  i : WW r s p q ≠ 0 → x ≤ y  ⊢ WW r s p q * x ≤ WW r s p q * y
      by_cases e : WW r s p q = 0
      --> e : WW r s p q = 0
      · simp [e]
      --> e : ¬WW r s p q = 0
      · exact mul_le_mul_of_nonneg_left (i e) (WW_nn ..)
    simp only [TG_Aq]; rw [← mul_add]
    --> ⊢ (if r < M ∧ s < M ∧ p < M ∧ q < M then … + ∑ x ∈ range 5, ∑ x_1 ∈ range 5, qc (rp h 1) (kk h 4) (rp h 0) x x_1 * ((if lv r s p q = 4 then TT h x r s p q else 0) * if lv r s p q = 4 then TT h x_1 r s p q else 0) else 0) ≤ WW r s p q * (ℓ r s p q + ds h r s p q * δ r s p q ^ 2)
    by_cases n : r < M ∧ s < M ∧ p < M ∧ q < M
    swap
    --> n : ¬(r < M ∧ s < M ∧ p < M ∧ q < M)
    · rw [if_neg n, ← mul_zero (WW r s p q)]; refine m _ _ fun w => ?_
      --> w : WW r s p q ≠ 0  ⊢ 0 ≤ ℓ r s p q + ds h r s p q * δ r s p q ^ 2
      have a := d_low hh kδ zδ w
      --> a : dmin h (lv r s p q) (if r < M ∧ s < M ∧ p < M ∧ q < M then 0 else 1) * δ r s p q ^ 2 ≤ ds h r s p q * δ r s p q ^ 2
      have b := lag_le k1 (k2 1 one_lt_two).2 0 0 0 (TG 4 (Av h) r s p q) (δ r s p q) (c4 φ r s p q)
      --> b : lag (dmin h (lv r s p q) 1) (kk h (lv r s p q)) (rp h 0) 0 0 0 (TG 4 (Av h) r s p q) ≤ (0 + 2 * 0) * 0 + 2 * (0 + 0) * δ r s p q + dmin h (lv r s p q) 1 * δ r s p q ^ 2 - kk h (lv r s p q) * (c4 φ r s p q + (0 + δ r s p q)) ^ 2 + rp h 0 * c4 φ r s p q ^ 2 + 2 * (TG 4 (Av h) r s p q * c4 φ r s p q)
      rw [show ∀ d k La v, lag d k La 0 0 0 v = lag d k La 0 0 0 1 * v^2 by intros; simp only [lag]; ring] at b
      --> b : lag (dmin h (lv r s p q) 1) (kk h (lv r s p q)) (rp h 0) 0 0 0 1 * TG 4 (Av h) r s p q ^ 2 ≤ …
      simp only [ℓ, c4_add, cδ, TT_out h _ r s p q n, out r s p q n, n, if_false] at a ⊢
      --> a : dmin h (lv r s p q) 1 * δ r s p q ^ 2 ≤ ds h r s p q * δ r s p q ^ 2
      --> ⊢ 0 ≤ (0 + 0) * (0 + δ r s p q + δ r s p q) + 2 * ((0 + 0) * (0 + δ r s p q)) - kk h (lv r s p q) * (c4 φ r s p q + (0 + δ r s p q)) ^ 2 + rp h 0 * c4 φ r s p q ^ 2 + 2 * (TG 4 (Av h) r s p q * c4 φ r s p q) + rp h 2 * TG 4 (Av h) r s p q ^ 2 + ds h r s p q * δ r s p q ^ 2
      linarith [mul_le_mul_of_nonneg_right k3 (sq_nonneg (TG 4 (Av h) r s p q))]
    --> n : r < M ∧ s < M ∧ p < M ∧ q < M
    obtain ⟨hr, hs, hp, hq⟩ := id n
    --> hr : r < M;  hs : s < M;  hp : p < M;  hq : q < M
    have G : ∀ d, dmin h (lv r s p q) 0 ≤ d → d * δ r s p q ^ 2 ≤ ds h r s p q * δ r s p q ^ 2 →
        lag d (kk h (lv r s p q)) (rp h 0) (TT h 1 r s p q + TT h 2 r s p q) (TT h 3 r s p q + A8 (Tsp h) r s p q) (TT h 0 r s p q) (TT h 4 r s p q) ≤ ℓ r s p q + ds h r s p q * δ r s p q ^ 2 := fun d a b => by
      --> d : ℝ;  a : dmin h (lv r s p q) 0 ≤ d;  b : d * δ r s p q ^ 2 ≤ ds h r s p q * δ r s p q ^ 2
      --> ⊢ lag d (kk h (lv r s p q)) (rp h 0) (TT h 1 r s p q + TT h 2 r s p q) (TT h 3 r s p q + A8 (Tsp h) r s p q) (TT h 0 r s p q) (TT h 4 r s p q) ≤ ℓ r s p q + ds h r s p q * δ r s p q ^ 2
      refine (lag_le k1 ((k2 0 two_pos).2.trans_le (mul_le_mul_of_nonneg_right (by linarith) (sub_pos.2 k1).le)) _ _ _ _ (δ r s p q) (c4 φ r s p q)).trans ?_
      --> ⊢ (TT h 1 r s p q + TT h 2 r s p q + 2 * …) * TT h 0 r s p q + 2 * (TT h 1 r s p q + TT h 2 r s p q + (TT h 3 r s p q + A8 (Tsp h) r s p q)) * δ r s p q + d * δ r s p q ^ 2 - kk h (lv r s p q) * (c4 φ r s p q + (TT h 0 r s p q + δ r s p q)) ^ 2 + rp h 0 * c4 φ r s p q ^ 2 + 2 * (TT h 4 r s p q * c4 φ r s p q) ≤ …
      simp only [ℓ, c4_add, cδ, if_pos n, v_in hh hr hs hp hq]; /-> ⊢ … ≤ (TT h 1 r s p q + TT h 2 r s p q) * (TT h 0 r s p q + δ r s p q + δ r s p q) + 2 * ((TT h 3 r s p q + A8 (Tsp h) r s p q) * (TT h 0 r s p q + δ r s p q)) - kk h (lv r s p q) * (c4 φ r s p q + (TT h 0 r s p q + δ r s p q)) ^ 2 + rp h 0 * c4 φ r s p q ^ 2 + 2 * (TT h 4 r s p q * c4 φ r s p q) + rp h 2 * 0 + ds h r s p q * δ r s p q ^ 2 -/ linarith
    have vr := vi_cases r
    --> vr : r < 2 ∧ vi r = 0 ∨ 2 ≤ r ∧ vi r = 1
    rw [if_pos n]
    --> ⊢ (if r < 2 then 1 / 3 else 0) * Numerics.slice h r s p q + ∑ x ∈ range 5, ∑ x_1 ∈ range 5, qc (rp h 1) (kk h 4) (rp h 0) x x_1 * ((if lv r s p q = 4 then TT h x r s p q else 0) * if lv r s p q = 4 then TT h x_1 r s p q else 0) ≤ WW r s p q * (ℓ r s p q + ds h r s p q * δ r s p q ^ 2)
    by_cases e : lv r s p q = 4
    --> e : lv r s p q = 4
    · refine le_trans (le_of_eq ?_) (m _ _ fun _ => G (rp h 1) (e ▸ g1 0 two_pos) (mul_le_mul_of_nonneg_right (d_quad hh e) (sq_nonneg _)))
      --> ⊢ … = WW r s p q * lag (rp h 1) (kk h (lv r s p q)) (rp h 0) (TT h 1 r s p q + TT h 2 r s p q) (TT h 3 r s p q + A8 (Tsp h) r s p q) (TT h 0 r s p q) (TT h 4 r s p q)
      have : ¬r < 2 ∧ ¬s < 2 ∧ ¬p < 2 ∧ ¬q < 2 := by have := vi_cases s; have := vi_cases p; have := vi_cases q; unfold lv at e; /-> e : vi r + vi s + vi p + vi q = 4;  this✝¹ : s < 2 ∧ vi s = 0 ∨ 2 ≤ s ∧ vi s = 1;  this✝ : p < 2 ∧ vi p = 0 ∨ 2 ≤ p ∧ vi p = 1;  this : q < 2 ∧ vi q = 0 ∨ 2 ≤ q ∧ vi q = 1 -/ omega
      simp only [WW, e, A8, Tsp, Ty, this, if_true, if_false]; simp [sum_range_succ, qc, lag]; ring
    --> e : ¬lv r s p q = 4
    · have E := dd_eq kδ zδ h r s p q
      --> E : dd h (min r M) (min s M) (min p M) (min q M) * δ r s p q ^ 2 = ds h r s p q * δ r s p q ^ 2
      rw [min_eq_left hr.le, min_eq_left hs.le, min_eq_left hp.le, min_eq_left hq.le] at E
      --> E : dd h r s p q * δ r s p q ^ 2 = ds h r s p q * δ r s p q ^ 2
      refine le_trans (le_of_eq ?_) (m _ _ fun w => G _ ?_ E.le)
      --> ⊢ … = WW r s p q * lag (dd h r s p q) (kk h (lv r s p q)) (rp h 0) (TT h 1 r s p q + TT h 2 r s p q) (TT h 3 r s p q + A8 (Tsp h) r s p q) (TT h 0 r s p q) (TT h 4 r s p q)
      · have A : A8 (Tsp h) r s p q = (Tz h r s p q - Tz h p s r q + Tz h s r q p - Tz h q r s p) / 8 := by
          have : ∀ r s p q, Tz h r s p q = Ty h 0 r s p q + Ty h 1 r p s q - (Ty h 0 r q p s + Ty h 1 r p q s) := fun r s p q => by
            --> k1 : kk h (lv r✝ s✝ p✝ q✝) < rp h 0
            --> k2 : ∀ g < 2, 1e-3 ≤ dmin h (lv r✝ s✝ p✝ q✝) g ∧ kk h (lv r✝ s✝ p✝ q✝) * kk h (lv r✝ s✝ p✝ q✝) < (dmin h (lv r✝ s✝ p✝ q✝) g - kk h (lv r✝ s✝ p✝ q✝)) * (rp h 0 - kk h (lv r✝ s✝ p✝ q✝))
            --> k3 : -rp h 2 ≤ lag (dmin h (lv r✝ s✝ p✝ q✝) 1) (kk h (lv r✝ s✝ p✝ q✝)) (rp h 0) 0 0 0 1
            --> m : ∀ (x y : ℝ), (WW r✝ s✝ p✝ q✝ ≠ 0 → x ≤ y) → WW r✝ s✝ p✝ q✝ * x ≤ WW r✝ s✝ p✝ q✝ * y
            --> n : r✝ < M ∧ s✝ < M ∧ p✝ < M ∧ q✝ < M;  hr : r✝ < M;  hs : s✝ < M;  hp : p✝ < M;  hq : q✝ < M
            --> G : ∀ (d : ℝ), dmin h (lv r✝ s✝ p✝ q✝) 0 ≤ d → d * δ r✝ s✝ p✝ q✝ ^ 2 ≤ ds h r✝ s✝ p✝ q✝ * δ r✝ s✝ p✝ q✝ ^ 2 → lag d (kk h (lv r✝ s✝ p✝ q✝)) (rp h 0) (TT h 1 r✝ s✝ p✝ q✝ + TT h 2 r✝ s✝ p✝ q✝) (TT h 3 r✝ s✝ p✝ q✝ + A8 (Tsp h) r✝ s✝ p✝ q✝) (TT h 0 r✝ s✝ p✝ q✝) (TT h 4 r✝ s✝ p✝ q✝) ≤ ℓ r✝ s✝ p✝ q✝ + ds h r✝ s✝ p✝ q✝ * δ r✝ s✝ p✝ q✝ ^ 2
            --> vr : r✝ < 2 ∧ vi r✝ = 0 ∨ 2 ≤ r✝ ∧ vi r✝ = 1;  e : ¬lv r✝ s✝ p✝ q✝ = 4
            --> E : dd h r✝ s✝ p✝ q✝ * δ r✝ s✝ p✝ q✝ ^ 2 = ds h r✝ s✝ p✝ q✝ * δ r✝ s✝ p✝ q✝ ^ 2
            --> ⊢ Tz h r s p q = Ty h 0 r s p q + Ty h 1 r p s q - (Ty h 0 r q p s + Ty h 1 r p q s)
            rw [Tz]; split_ifs with a; rfl; simp only [Ty, a, if_false]; /-> a : ¬r < 2  ⊢ 0 = 0 + 0 - (0 + 0) -/ ring
          simp only [this, A8, Tsp, hr, hs, hp, hq, and_self, if_true]
        simp (disch := omega) only [Numerics.slice, WW, hw2, wt, lev_eq, e, if_false, mul_zero, sum_const_zero, A, TT_in hh]
        generalize lag _ _ _ _ _ _ _ = x
        --> x : ℝ
        --> ⊢ ((if r < 2 then 1 / 3 else 0) * if s ≤ q then ↑(12 / (4 - lv r s p q) * if s < q then 2 else 1) * x else 0) + 0 = (if vi r = 0 then (↑(12 / (4 - lv r s p q)) * if s ≤ q then if s < q then 2 else 1 else 0) / 3 else 0) * x
        split_ifs <;> first | omega | ring1 | (simp only [Nat.cast_mul, Nat.cast_ofNat, Nat.cast_one]; ring)
      --> w : WW r s p q ≠ 0  ⊢ dmin h (lv r s p q) 0 ≤ dd h r s p q
      · obtain ⟨a, b⟩ := WW_ne hh w e
        --> a : r < 2;  b : s ≤ q
        have := (he.1.2.2.2.2.2.2.2.1 s (by omega) h hh r a p (by omega) q (by omega)).resolve_left (by omega)
        --> this : dmin h (lev r s p q) (if s < M ∧ p < M ∧ q < M then 0 else 1) ≤ dd h r s p q
        rwa [if_pos ⟨hs, hp, hq⟩] at this
  --> pw : (S4 N fun r s p q => if r < M ∧ s < M ∧ p < M ∧ q < M then (if r < 2 then 1 / 3 else 0) * Numerics.slice h r s p q + ∑ i ∈ range 5, ∑ j ∈ range 5, qc (rp h 1) (kk h 4) (rp h 0) i j * (TG i (Aq h i) r s p q * TG j (Aq h j) r s p q) else 0) ≤ S4 N fun r s p q => WW r s p q * ℓ r s p q + WW r s p q * (ds h r s p q * δ r s p q ^ 2)
  rw [S4_cut hN fun _ _ _ _ n => if_neg n, S4c fun r a s b p c q d => if_pos ⟨a, b, c, d⟩, S4_add, S4_add, w, ds_sum kδ (one_mul 1), S4_S3,
    sum_cut M2 fun r a _ => by rw [if_neg a.not_gt, zero_mul], sumc fun r a => by rw [if_pos a], ← mul_sum, S4_sum,
    sumc (n := 5) fun i a => by rw [S4_sum, sumc fun j b => by rw [S4_mul, qg_eq hh a b]]] at pw
  --> pw : 1 / 3 * ∑ i ∈ range 2, S3 M (Numerics.slice h i) + ∑ i ∈ range 5, ∑ i_1 ∈ range 5, qc (rp h 1) (kk h 4) (rp h 0) i i_1 * qg h i i_1 ≤ S4 N ℓ + S4 N fun r s p q => DD h r s p q * δ r s p q ^ 2
  have a1 := q1 N hN; have a2 := q2 N hN; have a3 := mul_le_mul_of_nonneg_left (q3 N hN) g0
  --> a1 : (((S4 N fun r s p q => DD h r s p q * δ r s p q ^ 2) + S4 M fun r s p q => (e0 * TT h 0 r s p q + 4 * Bq (TT h 0 r s p) q) * (c4 Ψ r s p q + δ r s p q)) + ∑ y ∈ range 2, S2 N fun r s => ww y r s * rem h N y r s Ψ (TT h 0)) + 4 * ∑ i ∈ range 2, 2 * ∑ p ∈ range N, alp ((cc p) (GG 0 i i Ψ)) ≤ EE Ψ + er1 N
  --> a2 : ((∑ y ∈ range 2, S2 M fun r s => ww y r s * Numerics.Con h s y r) + 2 * S4 M fun r s p q => (TT h 3 r s p q + A8 (Tsp h) r s p q) * c4 Ψ r s p q) ≤ (∑ y ∈ range 2, S2 N fun r s => ww y r s * rem h N y r s Ψ (TT h 0)) + 4 * ∑ i ∈ range 2, 2 * ∑ p ∈ range N, alp ((cc p) (GG 0 i i Ψ)) + er2 N
  --> a3 : (rp h 2 * S4 N fun r s p q => if r < M ∧ s < M ∧ p < M ∧ q < M then 0 else TG 4 (Av h) r s p q ^ 2) ≤ rp h 2 * (vN h 0 - vN h 1 + er3 N)
  rw [one_src hh (k.sy.add kδ), ← S4_cut (f := fun r s p q => (TT h 1 r s p q + TT h 2 r s p q) * (c4 Ψ r s p q + δ r s p q)) hN fun r s p q n => by simp [TT_out h _ r s p q n]] at a1
  --> a1 : ((… + S4 N fun r s p q => (TT h 1 r s p q + TT h 2 r s p q) * (c4 Ψ r s p q + δ r s p q)) + …) + … ≤ EE Ψ + er1 N
  rw [← S4_cut (f := fun r s p q => (TT h 3 r s p q + A8 (Tsp h) r s p q) * c4 Ψ r s p q) hN fun r s p q n => by simp [TT_out h _ r s p q n, out r s p q n]] at a2
  --> a2 : (… + 2 * S4 N …) ≤ …
  simp only [ℓ, S4_add, S4_sub, S4_mul, WL_sum (kk h)] at pw
  have D : Numerics.dual h = ∑ y ∈ range 2, (S2 M fun r s => ww y r s * Numerics.Con h s y r) + (∑ r ∈ range 2, S3 M (Numerics.slice h r)) / 3
    + ∑ i ∈ range 5, ∑ j ∈ range 5, qc (rp h 1) (kk h 4) (rp h 0) i j * qg h i j - rp h 2 * (vN h 0 - vN h 1) := rfl
  linarith
end

section
open Matrix
open Numerics hiding RR ZZ
open Equiv (swap)
def g4 {n} (A : Mat n) (s : Fin n → ℝ) : Fn n := pg 0 0 A s
lemma g4_eq {n} {A : Mat n} (h : A.PosDef) (s) : (g4 A s).fn = gs A s := by simp [g4, pg_eq h]
lemma pm_g4 {n} {A : Mat n} (h : A.PosDef) (s) (σ : Equiv.Perm (Fin n)) : pm σ⁻¹ (g4 A s) = g4 (A.submatrix σ σ) (s ∘ σ) := by
  ext x; rw [pm_apply, g4_eq h, g4_eq (h.submatrix σ.injective)]; unfold gs qf; congr 3; ext k
  --> x : X n;  k : Fin 3
  --> ⊢ cx s (x ∘ ⇑σ⁻¹) k ⬝ᵥ A *ᵥ cx s (x ∘ ⇑σ⁻¹) k = cx (s ∘ ⇑σ) x k ⬝ᵥ submatrix A ⇑σ ⇑σ *ᵥ cx (s ∘ ⇑σ) x k
  simp only [dotProduct, mulVec]; rw [← Equiv.sum_comp σ]; refine sum_congr rfl fun i _ => ?_
  --> i : Fin n;  x✝ : i ∈ univ
  --> ⊢ cx s (x ∘ ⇑σ⁻¹) k (σ i) * ∑ x_1, A (σ i) x_1 * cx s (x ∘ ⇑σ⁻¹) k x_1 = cx (s ∘ ⇑σ) x k i * ∑ x_1, submatrix A (⇑σ) (⇑σ) i x_1 * cx (s ∘ ⇑σ) x k x_1
  rw [← Equiv.sum_comp σ]; /-> ⊢ cx s (x ∘ ⇑σ⁻¹) k (σ i) * ∑ i_1, A (σ i) (σ i_1) * cx s (x ∘ ⇑σ⁻¹) k (σ i_1) = … -/ simp [cx]
def ve (i j : Fin 4) : BF 4 := cv (un i - un j) 0
def HH : BF 4 := ∑ i, (kin i + (∑ j ∈ Iio i, ve i j - vn ZZ i))
lemma HH_def (f g) : HH f g = ∑ i, (kin i f g + (∑ j ∈ Iio i, ve i j f g - vn ZZ i f g)) := by simp only [HH, LinearMap.sum_apply, LinearMap.add_apply, LinearMap.sub_apply]
lemma ve_sym (i j f g) : ve i j f g = ve j i f g := by
  have : ∀ x, r2 (un i - un j) 0 x = r2 (un j - un i) 0 x := fun x => sum_congr rfl fun _ _ => by simp [lf, sub_mul]; /-> x : X 4;  x✝¹ : Fin 3;  x✝ : x✝¹ ∈ univ  ⊢ (∑ x_1, un i x_1 * (x x_1).ofLp x✝¹ - ∑ x_1, un j x_1 * (x x_1).ofLp x✝¹) ^ 2 = (∑ x_1, un j x_1 * (x x_1).ofLp x✝¹ - ∑ x_1, un i x_1 * (x x_1).ofLp x✝¹) ^ 2 -/ ring
  simp only [ve, cv_def, this]
lemma ve_pm (σ : Equiv.Perm (Fin 4)) (i j f g) : ve (σ i) (σ j) (pm σ f) (pm σ g) = ve i j f g := by rw [ve, cv_pm, ve, ← un_perm σ i, ← un_perm σ j]; /-> ⊢ ((cv ((un (σ i) - un (σ j)) ∘ ⇑σ) 0) f) g = ((cv (un (σ i) ∘ ⇑σ - un (σ j) ∘ ⇑σ) 0) f) g -/ rfl
lemma sum_Iio4 (F : Fin 4 → Fin 4 → ℝ) : ∑ i, ∑ j ∈ Iio i, F i j = F 1 0 + F 2 0 + F 2 1 + F 3 0 + F 3 1 + F 3 2 := by
  simp only [← filter_gt_eq_Iio, sum_filter, Fin.sum_univ_four]; simp; ring
lemma HH_pm (σ f g) : HH (pm σ f) (pm σ g) = HH f g := by
  have : ∀ f g, HH f g = ∑ i, (kin i f g + ((∑ j, ve i j f g - ve i i f g) / 2 - vn ZZ i f g)) := fun f g => by
    --> ⊢ (HH f) g = ∑ i, (((kin i) f) g + ((∑ j, ((ve i j) f) g - ((ve i i) f) g) / 2 - ((vn ZZ i) f) g))
    simp only [HH_def, sum_add_distrib, sum_sub_distrib, sum_Iio4]; congr 2
    --> ⊢ ((ve 1 0) f) g + ((ve 2 0) f) g + ((ve 2 1) f) g + ((ve 3 0) f) g + ((ve 3 1) f) g + ((ve 3 2) f) g = ∑ x, (∑ j, ((ve x j) f) g - ((ve x x) f) g) / 2
    simp only [Fin.sum_univ_four, ve_sym 0 1, ve_sym 0 2, ve_sym 0 3, ve_sym 1 2, ve_sym 1 3, ve_sym 2 3]; /-> ⊢ … = (((ve 0 0) f) g + ((ve 1 0) f) g + ((ve 2 0) f) g + ((ve 3 0) f) g - ((ve 0 0) f) g) / 2 + (((ve 1 0) f) g + ((ve 1 1) f) g + ((ve 2 1) f) g + ((ve 3 1) f) g - ((ve 1 1) f) g) / 2 + (((ve 2 0) f) g + ((ve 2 1) f) g + ((ve 2 2) f) g + ((ve 3 2) f) g - ((ve 2 2) f) g) / 2 + (((ve 3 0) f) g + ((ve 3 1) f) g + ((ve 3 2) f) g + ((ve 3 3) f) g - ((ve 3 3) f) g) / 2 -/ ring
  rw [this, this, ← Equiv.sum_comp σ]; refine sum_congr rfl fun i _ => ?_
  --> i : Fin 4;  x✝ : i ∈ univ
  --> ⊢ ((kin (σ i)) ((pm σ) f)) ((pm σ) g) + ((∑ j, ((ve (σ i) j) ((pm σ) f)) ((pm σ) g) - ((ve (σ i) (σ i)) ((pm σ) f)) ((pm σ) g)) / 2 - ((vn ZZ (σ i)) ((pm σ) f)) ((pm σ) g)) = ((kin i) f) g + ((∑ j, ((ve i j) f) g - ((ve i i) f) g) / 2 - ((vn ZZ i) f) g)
  rw [← Equiv.sum_comp σ]; /-> ⊢ ((kin (σ i)) ((pm σ) f)) ((pm σ) g) + ((∑ i_1, ((ve (σ i) (σ i_1)) ((pm σ) f)) ((pm σ) g) - …) / 2 - …) = … -/ simp only [kin_pm, ve_pm, vn_pm]
lemma HH_comm (f g) : HH f g = HH g f := by simp only [HH_def, ve, kin_comm _ f, vn_comm _ _ f, cv_comm _ _ f]
lemma HH_EE {σ Ψ} (k : FS σ Ψ) (s2 : σ * σ = 1) : EE Ψ = HH Ψ Ψ - EU * ip Ψ Ψ := by
  have A : ∀ (τ : Equiv.Perm (Fin 4)) (s : ℝ), s * s = 1 → pm τ Ψ = s • Ψ → (∀ i, aa (τ i) Ψ Ψ = aa i Ψ Ψ) ∧ ∀ i j, ve (τ i) (τ j) Ψ Ψ = ve i j Ψ Ψ := fun τ s a b =>
    ⟨fun i => by simpa [b, ← mul_assoc, a, aa] using op_pm τ 1 1.65 ZZ i Ψ Ψ, fun i j => by simpa [b, ← mul_assoc, a] using ve_pm τ i j Ψ Ψ⟩
  obtain ⟨a1, a2⟩ := A (swap 0 2) (-1) (by simp) (by simp [k.a])
  --> a1 : ∀ (i : Fin 4), ((aa ((Equiv.swap 0 2) i)) Ψ) Ψ = ((aa i) Ψ) Ψ
  --> a2 : ∀ (i j : Fin 4), ((ve ((Equiv.swap 0 2) i) ((Equiv.swap 0 2) j)) Ψ) Ψ = ((ve i j) Ψ) Ψ
  obtain ⟨b1, b2⟩ := A (swap 1 3) (-1) (by simp) (by simp [k.b])
  --> b1 : ∀ (i : Fin 4), ((aa ((Equiv.swap 1 3) i)) Ψ) Ψ = ((aa i) Ψ) Ψ
  --> b2 : ∀ (i j : Fin 4), ((ve ((Equiv.swap 1 3) i) ((Equiv.swap 1 3) j)) Ψ) Ψ = ((ve i j) Ψ) Ψ
  obtain ⟨f1, f2⟩ := A flp σ s2 k.f
  --> f1 : ∀ (i : Fin 4), ((aa (flp i)) Ψ) Ψ = ((aa i) Ψ) Ψ
  --> f2 : ∀ (i j : Fin 4), ((ve (flp i) (flp j)) Ψ) Ψ = ((ve i j) Ψ) Ψ
  have w : cv w23 0 = ve 2 3 := congrArg (cv · 0) (funext fun i => by fin_cases i <;> simp [un] <;> rfl)
  have x : aa 0 Ψ Ψ = aa 2 Ψ Ψ ∧ aa 1 Ψ Ψ = aa 3 Ψ Ψ ∧ aa 2 Ψ Ψ = aa 3 Ψ Ψ := ⟨a1 2, b1 3, f1 3⟩
  have y : ve 2 3 (pm (swap 1 2) Ψ) (pm (swap 1 2) Ψ) = ve 1 3 Ψ Ψ ∧ ve 2 0 Ψ Ψ = ve 3 1 Ψ Ψ ∧ ve 3 0 Ψ Ψ = ve 3 2 Ψ Ψ ∧ ve 1 0 Ψ Ψ = ve 3 0 Ψ Ψ ∧ ve 2 1 Ψ Ψ = ve 2 3 Ψ Ψ :=
    ⟨ve_pm (swap 1 2) 1 3 Ψ Ψ, f2 3 1, a2 3 2, b2 3 0, b2 2 3⟩
  simp only [EE, w, HH_def, sum_add_distrib, sum_sub_distrib, sum_Iio4]
  --> ⊢ e0 * (ip Ψ) Ψ + 4 * ((aa 3) Ψ) Ψ + 4 * ((ve 2 3) Ψ) Ψ + 2 * ((ve 2 3) ((pm (Equiv.swap 1 2)) Ψ)) ((pm (Equiv.swap 1 2)) Ψ) = ∑ x, ((kin x) Ψ) Ψ + (((ve 1 0) Ψ) Ψ + ((ve 2 0) Ψ) Ψ + ((ve 2 1) Ψ) Ψ + ((ve 3 0) Ψ) Ψ + ((ve 3 1) Ψ) Ψ + ((ve 3 2) Ψ) Ψ - ∑ x, ((vn ZZ x) Ψ) Ψ) - EU * (ip Ψ) Ψ
  simp only [Fin.sum_univ_four, aa, op_def, e0] at x ⊢; linarith [ve_sym 2 3 Ψ Ψ, ve_sym 1 3 Ψ Ψ]

def MX4 (m : ℕ → ℕ → ℝ) : Mat 4 := Matrix.of fun i j => m i j
def V4 (b : ℕ → ℝ) : Fin 4 → ℝ := fun i => b i
def Z4 (m : ℕ → ℕ → ℝ) (b : ℕ → ℝ) (q : ℝ) : ℝ := z4 (m 0 0) (m 0 1) (m 0 2) (m 0 3) (m 1 1) (m 1 2) (m 1 3) (m 2 2) (m 2 3) (m 3 3) (b 0) (b 1) (b 2) (b 3) q
def J4 (m : ℕ → ℕ → ℝ) (a b : ℕ) : ℝ := if a ≤ b then cof (m 0 0) (m 0 1) (m 0 2) (m 0 3) (m 1 1) (m 1 2) (m 1 3) (m 2 2) (m 2 3) (m 3 3) a b else 0
def D4 (m : ℕ → ℕ → ℝ) : ℝ := m 0 0 * J4 m 0 0 + m 0 1 * J4 m 0 1 + m 0 2 * J4 m 0 2 + m 0 3 * J4 m 0 3
def C4 (m : ℕ → ℕ → ℝ) (a b : ℕ) : ℝ := J4 m (min a b) (max a b) / D4 m
lemma MX4_mul (m b) : MX4 m *ᵥ V4 b = V4 fun i => ∑ j ∈ range 4, m i j * b j := funext fun i => (sum_range (fun j => m i j * b j)).symm
lemma V4_dot (a b) : V4 a ⬝ᵥ V4 b = ∑ j ∈ range 4, a j * b j := (sum_range (fun j => a j * b j)).symm
set_option maxRecDepth 20000 in
lemma inv4 {m} (h : (MX4 m).PosDef) : MX4 m * MX4 (C4 m) = 1 ∧ ∀ b q, Z4 m b q = nz (MX4 m) * rexp (V4 b ⬝ᵥ MX4 (C4 m) *ᵥ V4 b - q) := by
  have s : ∀ i j : Fin 4, m j i = m i j := fun i j => congrFun₂ (pd_T h) i j
  have s : m 1 0 = m 0 1 ∧ m 2 0 = m 0 2 ∧ m 3 0 = m 0 3 ∧ m 2 1 = m 1 2 ∧ m 3 1 = m 1 3 ∧ m 3 2 = m 2 3 := ⟨s 0 1, s 0 2, s 0 3, s 1 2, s 1 3, s 2 3⟩
  have d : (MX4 m).det = D4 m := by
    rw [det_succ_row_zero]; simp [Fin.sum_univ_four, det_fin_three, Fin.succAbove, MX4, D4, J4, cof, s]; ring
  have d0 := d ▸ h.det_pos
  --> d0 : 0 < D4 m
  constructor
  --> ⊢ MX4 m * MX4 (C4 m) = 1
  · ext i j; simp only [Matrix.mul_apply, MX4, of_apply, C4, ← mul_div_assoc, ← sum_div, div_eq_iff d0.ne']
    --> i j : Fin 4  ⊢ ∑ i_1, m ↑i ↑i_1 * J4 m (min ↑i_1 ↑j) (max ↑i_1 ↑j) = 1 i j * D4 m
    fin_cases i <;> fin_cases j <;> simp [Fin.sum_univ_four, D4, J4, cof, s] <;> ring
  --> ⊢ ∀ (b : ℕ → ℝ) (q : ℝ), Z4 m b q = nz (MX4 m) * rexp (V4 b ⬝ᵥ MX4 (C4 m) *ᵥ V4 b - q)
  intro b q
  --> b : ℕ → ℝ;  q : ℝ
  have d2 : 0 < m 0 0 * m 1 1 - m 0 1 * m 0 1 := by
    have := (h.submatrix (e := (![0, 1] : Fin 2 → Fin 4)) (by decide)).det_pos
    --> this : 0 < (submatrix (MX4 m) ![0, 1] ![0, 1]).det
    rw [det_fin_two] at this; /-> this : 0 < submatrix (MX4 m) ![0, 1] ![0, 1] 0 0 * submatrix (MX4 m) ![0, 1] ![0, 1] 1 1 - submatrix (MX4 m) ![0, 1] ![0, 1] 0 1 * submatrix (MX4 m) ![0, 1] ![0, 1] 1 0 -/ simpa [MX4, s] using this
  unfold Z4 z4; extract_lets D x y z w r s' t u v E F
  --> D x y z w r s' t u v E F : ℝ
  --> ⊢ pi6 / (F * √F) * rexp (((m 1 1 * b 0 - 2 * m 0 1 * b 1) * b 0 + m 0 0 * b 1 * b 1 + ((t * u - 2 * s' * v) * u + r * v * v) / E) / D - q) = …
  have e : E = D * D4 m := by simp [E, r, s', t, x, y, z, w, D, D4, J4, cof]; ring
  have D0 : 0 < D := d2
  have f : F = D4 m := by simp only [F, e]; /-> ⊢ D * D4 m / D = D4 m -/ field_simp
  congr 1
  --> ⊢ pi6 / (F * √F) = nz (MX4 m)
  · rw [nz, d, f, div_pow, pow_succ (√(D4 m)), sq_sqrt d0.le, pi6, ← pow_mul, pow_mul _ 2 6, sq_sqrt pi_pos.le]
  --> ⊢ rexp (((m 1 1 * b 0 - 2 * m 0 1 * b 1) * b 0 + m 0 0 * b 1 * b 1 + ((t * u - 2 * s' * v) * u + r * v * v) / E) / D - q) = rexp (V4 b ⬝ᵥ MX4 (C4 m) *ᵥ V4 b - q)
  congr 2
  --> ⊢ … = V4 b ⬝ᵥ MX4 (C4 m) *ᵥ V4 b
  simp only [dotProduct, mulVec, MX4, of_apply, C4, div_mul_eq_mul_div, ← mul_div_assoc, ← sum_div]
  --> ⊢ … = (∑ i, V4 b i * ∑ i_1, J4 m (min ↑i ↑i_1) (max ↑i ↑i_1) * V4 b i_1) / D4 m
  rw [e, add_div' _ _ _ (by positivity), div_div, mul_right_comm D (D4 m) D, ← div_div]
  --> ⊢ ((… + m 0 0 * b 1 * b 1) * (D * D4 m) + …) / (D * D) / D4 m = …
  refine congrArg (· / D4 m) (div_eq_of_eq_mul (by positivity) ?_)
  --> ⊢ … + … = … * (D * D)
  simp [Fin.sum_univ_four, V4, u, v, r, s', t, x, y, z, w, D, D4, J4, cof]; ring
structure GP (A : ℕ → ℕ → ℝ) (s b : ℕ → ℝ) (q : ℝ) : Prop where
  pd : (MX4 A).PosDef
  b_eq : MX4 A *ᵥ V4 s = V4 b
  q_eq : V4 s ⬝ᵥ V4 b = q
section
variable {A B : ℕ → ℕ → ℝ} {s t a b : ℕ → ℝ} {p q : ℝ} (h : GP A s a p) (k : GP B t b q)
include h k
lemma isG4 : IsG (fun x => gs (MX4 A) (V4 s) x * gs (MX4 B) (V4 t) x) (Z4 (A + B) (a + b) (p + q)) (MX4 (C4 (A + B)) *ᵥ V4 (a + b)) (MX4 (C4 (A + B))) := by
  obtain ⟨i, z⟩ := inv4 (m := A + B) (h.pd.add k.pd)
  --> i : MX4 (A + B) * MX4 (C4 (A + B)) = 1
  --> z : ∀ (b : ℕ → ℝ) (q : ℝ), Z4 (A + B) b q = nz (MX4 (A + B)) * rexp (V4 b ⬝ᵥ MX4 (C4 (A + B)) *ᵥ V4 b - q)
  refine (congrArg (fun Z => IsG _ Z _ _) ?_).mp (isG_mul h.pd k.pd i _ _ (by rw [h.b_eq, k.b_eq]; /-> ⊢ MX4 (C4 (A + B)) *ᵥ V4 (a + b) = MX4 (C4 (A + B)) *ᵥ (V4 a + V4 b) -/ rfl))
  --> ⊢ nz (MX4 A + MX4 B) * rexp ((V4 s - V4 t) ⬝ᵥ MX4 A *ᵥ (MX4 (C4 (A + B)) *ᵥ V4 (a + b) - V4 s)) = Z4 (A + B) (a + b) (p + q)
  rw [z]; congr 2
  --> ⊢ (V4 s - V4 t) ⬝ᵥ … = V4 (a + b) ⬝ᵥ MX4 (C4 (A + B)) *ᵥ V4 (a + b) - (p + q)
  have e : (MX4 A + MX4 B) *ᵥ (MX4 (C4 (A + B)) *ᵥ V4 (a + b)) = V4 a + V4 b := by rw [mulVec_mulVec]; /-> ⊢ ((MX4 A + MX4 B) * MX4 (C4 (A + B))) *ᵥ V4 (a + b) = V4 a + V4 b -/ exact (congrArg (· *ᵥ _) i).trans (one_mulVec _)
  generalize MX4 (C4 (A + B)) *ᵥ V4 (a + b) = μ at *
  --> μ : Fin 4 → ℝ;  e : (MX4 A + MX4 B) *ᵥ μ = V4 a + V4 b
  --> ⊢ (V4 s - V4 t) ⬝ᵥ MX4 A *ᵥ (μ - V4 s) = V4 (a + b) ⬝ᵥ μ - (p + q)
  replace e := congrArg (V4 t ⬝ᵥ ·) e
  --> e : V4 t ⬝ᵥ (MX4 A + MX4 B) *ᵥ μ = V4 t ⬝ᵥ (V4 a + V4 b)
  simp only [show V4 (a + b) = V4 a + V4 b from rfl, add_mulVec, dotProduct_add, add_dotProduct, mulVec_sub, dotProduct_sub, sub_dotProduct, pd_sym h.pd _ μ, pd_sym k.pd _ μ, h.b_eq, k.b_eq, h.q_eq, k.q_eq, dotProduct_comm (V4 _) μ] at e ⊢
  --> e : μ ⬝ᵥ MX4 A *ᵥ V4 t + μ ⬝ᵥ V4 b = V4 t ⬝ᵥ V4 a + q
  --> ⊢ μ ⬝ᵥ V4 a - μ ⬝ᵥ MX4 A *ᵥ V4 t - (p - V4 t ⬝ᵥ V4 a) = μ ⬝ᵥ V4 a + μ ⬝ᵥ V4 b - (p + q)
  linarith
lemma ip_g4 : ip (g4 (MX4 A) (V4 s)) (g4 (MX4 B) (V4 t)) = Z4 (A + B) (a + b) (p + q) := by rw [ip_def, g4_eq h.pd, g4_eq k.pd, (isG4 h k).int]
lemma HH_g4 {C μ} (hC : C = C4 (A + B)) (hμ : μ = fun i => ∑ j ∈ range 4, C i j * (a + b) j) : HH (g4 (MX4 A) (V4 s)) (g4 (MX4 B) (V4 t)) = Z4 (A + B) (a + b) (p + q) *
    ∑ i ∈ range 4, (3 * A i i - 3 * ∑ x ∈ range 4, A i x * ∑ y ∈ range 4, C x y * A i y - 2 * (∑ x ∈ range 4, A i x * μ x - a i)^2
      + (∑ x ∈ range i, vee 0 (C i i - C i x - (C x i - C x x)) (μ i - μ x) - vne 0 (C i i) (μ i)) / sp2) := by
  have G := isG4 h k
  --> G : IsG (fun x => gs (MX4 A) (V4 s) x * gs (MX4 B) (V4 t) x) (Z4 (A + B) (a + b) (p + q)) (MX4 (C4 (A + B)) *ᵥ V4 (a + b)) (MX4 (C4 (A + B)))
  rw [← hC, MX4_mul, ← hμ] at G; clear hC hμ
  --> G : IsG (fun x => gs (MX4 A) (V4 s) x * gs (MX4 B) (V4 t) x) (Z4 (A + B) (a + b) (p + q)) (V4 μ) (MX4 C)
  generalize Z4 _ _ _ = Z at *
  --> Z : ℝ;  G : IsG (fun x => gs (MX4 A) (V4 s) x * gs (MX4 B) (V4 t) x) Z (V4 μ) (MX4 C)
  --> ⊢ (HH (g4 (MX4 A) (V4 s))) (g4 (MX4 B) (V4 t)) = Z * ∑ i ∈ range 4, (3 * A i i - 3 * ∑ x ∈ range 4, A i x * ∑ y ∈ range 4, C x y * A i y - 2 * (∑ x ∈ range 4, A i x * μ x - a i) ^ 2 + (∑ x ∈ range i, vee 0 (C i i - C i x - (C x i - C x x)) (μ i - μ x) - vne 0 (C i i) (μ i)) / sp2)
  have T : ∑ i, kin i (g4 (MX4 A) (V4 s)) (g4 (MX4 B) (V4 t)) = ∑ i : Fin 4, Z * (3 * A i i - 3 * ∑ x ∈ range 4, A i x * ∑ y ∈ range 4, C x y * A i y - 2 * (∑ x ∈ range 4, A i x * μ x - a i)^2) := by
    rw [g4, kin_pg0 h.pd, ← g4, ip_def, tp_eq, g4_eq h.pd, g4_eq k.pd]; simp only [mul_assoc]
    --> ⊢ ∫ (x : X 4), (3 * ∑ i, MX4 A i i + -2 * ∑ i, r2 (MX4 A i) (MX4 A i ⬝ᵥ V4 s) x) * (gs (MX4 A) (V4 s) x * gs (MX4 B) (V4 t) x) = …
    rw [G.T0, ← mul_sum, mul_sum, mul_sum, ← sum_sub_distrib]; refine congrArg _ (sum_congr rfl fun i _ => ?_)
    --> i : Fin 4;  x✝ : i ∈ univ
    --> ⊢ 3 * MX4 A i i - 2 * (1.5 * co (MX4 C) (MX4 A i) (MX4 A i) + (MX4 A i ⬝ᵥ V4 μ - MX4 A i ⬝ᵥ V4 s) ^ 2) = … - …
    rw [show MX4 A i ⬝ᵥ V4 s = a i from congrFun h.b_eq i, show MX4 A i i = A i i from rfl, show MX4 A i = V4 (A i) from rfl, co, MX4_mul, V4_dot, V4_dot]; /-> ⊢ 3 * A ↑i ↑i - 2 * (1.5 * ∑ j ∈ range 4, A (↑i) j * ∑ j_1 ∈ range 4, C j j_1 * A (↑i) j_1 + (∑ j ∈ range 4, A (↑i) j * μ j - a ↑i) ^ 2) = … -/ ring
  rw [HH_def, sum_add_distrib, T, ← sum_add_distrib, sum_range, mul_sum]; refine sum_congr rfl fun i _ => ?_
  --> i : Fin 4;  x✝ : i ∈ univ  ⊢ (long)
  rw [mul_add, sub_div, mul_sub _ (_ / _)]; congr 2
  --> ⊢ ∑ j < i, ((ve i j) (g4 (MX4 A) (V4 s))) (g4 (MX4 B) (V4 t)) = Z * ((∑ x ∈ range ↑i, vee 0 (C ↑i ↑i - C (↑i) x - (C x ↑i - C x x)) (μ ↑i - μ x)) / sp2)
  · rw [← Nat.Iio_eq_range, ← Fin.map_valEmbedding_Iio, sum_map, sum_div, mul_sum]; refine sum_congr rfl fun j hj => ?_
    --> j : Fin 4;  hj : j ∈ Iio i
    --> ⊢ … = Z * (vee 0 (C ↑i ↑i - C (↑i) (Fin.valEmbedding j) - (C (Fin.valEmbedding j) ↑i - C (Fin.valEmbedding j) (Fin.valEmbedding j))) (μ ↑i - μ (Fin.valEmbedding j)) / sp2)
    rw [ve, cv_def, g4_eq h.pd, g4_eq k.pd, G.cv0 fun e => by simpa [un, (mem_Iio.1 hj).ne'] using congrFun e i,
      show co (MX4 C) (un i - un j) (un i - un j) = C i i - C i j - (C j i - C j j) by simp [co, un, mulVec_sub, MX4]; /-> ⊢ C ↑i ↑i - C ↑j ↑i - (C ↑i ↑j - C ↑j ↑j) = C ↑i ↑i - C ↑i ↑j - (C ↑j ↑i - C ↑j ↑j) -/ ring]
    --> ⊢ Z * (fb (((un i - un j) ⬝ᵥ V4 μ - 0) / √(C ↑i ↑i - C ↑i ↑j - (C ↑j ↑i - C ↑j ↑j))) / (sp2 * √(C ↑i ↑i - C ↑i ↑j - (C ↑j ↑i - C ↑j ↑j)))) = …
    simp [un, vee, fa, V4]; left; /-> ⊢ fb ((μ ↑i - μ ↑j) / …) / … = fb ((μ ↑i - μ ↑j) / √(C ↑i ↑i - C ↑i ↑j - (C ↑j ↑i - C ↑j ↑j))) / √(C ↑i ↑i - C ↑i ↑j - (C ↑j ↑i - C ↑j ↑j)) / sp2 -/ ring
  --> ⊢ ((vn ZZ i) (g4 (MX4 A) (V4 s))) (g4 (MX4 B) (V4 t)) = Z * (vne 0 (C ↑i ↑i) (μ ↑i) / sp2)
  · simp only [vn_def, cv_def, g4_eq h.pd, g4_eq k.pd, G.cv0 (un_ne i), vne, sum_div, mul_sum, nZZ]
    --> ⊢ ∑ x ∈ range 5, ZZ x * (Z * (fb ((un i ⬝ᵥ V4 μ - RR x) / √(co (MX4 C) (un i) (un i))) / (sp2 * √(co (MX4 C) (un i) (un i))))) = ∑ i_1 ∈ range 5, Z * (ZZ i_1 * fa 0 ((μ ↑i - Numerics.RR i_1) / √(C ↑i ↑i)) √(C ↑i ↑i) / √(C ↑i ↑i) / sp2)
    exact sumc fun n _ => by simp [co, un, MX4, V4, fa, show Numerics.RR n = RR n from rfl]; /-> n : ℕ;  x✝ : n < 5  ⊢ ZZ n * (Z * (fb ((μ ↑i - RR n) / √(C ↑i ↑i)) / (sp2 * √(C ↑i ↑i)))) = Z * (ZZ n * fb ((μ ↑i - RR n) / √(C ↑i ↑i)) / √(C ↑i ↑i) / sp2) -/ ring
end

def PP : Fin 24 → Equiv.Perm (Fin 4) := ![1, swap 2 3, swap 1 2, swap 1 3 * swap 2 3, swap 1 2 * swap 2 3, swap 1 3, swap 0 1, swap 0 1 * swap 2 3, swap 0 2 * swap 1 2, swap 0 3 * swap 1 3 * swap 2 3, swap 0 2 * swap 1 2 * swap 2 3, swap 0 3 * swap 1 3, swap 0 1 * swap 1 2, swap 0 1 * swap 1 3 * swap 2 3, swap 0 2, swap 0 3 * swap 2 3, swap 0 2 * swap 1 3, swap 0 3 * swap 1 2 * swap 2 3, swap 0 1 * swap 1 2 * swap 2 3, swap 0 1 * swap 1 3, swap 0 2 * swap 2 3, swap 0 3, swap 0 2 * swap 1 3 * swap 2 3, swap 0 3 * swap 1 2]
def chi (a b c d : ℕ) : ℤ := if a % 2 = c % 2 then (if a < c then 1 else -1) * (if b < d then 1 else -1) else 0
def yo (σ : Fin 4 → Fin 4) : ℤ := chi (σ 0) (σ 1) (σ 2) (σ 3) + chi (σ 1) (σ 0) (σ 2) (σ 3)
lemma PP_bij : Function.Bijective PP := (Fintype.bijective_iff_injective_and_card _).2 ⟨by decide +kernel, by simp [Fintype.card_perm, Nat.factorial]⟩
lemma PP_pt : ∀ (j : Fin 24) (i : Fin 4), pt j i = ((PP j)⁻¹ i).val := by decide +kernel
def YS (y : (Fin 4 → Fin 4) → ℤ) (f : Fn 4) : Fn 4 := ∑ σ : Equiv.Perm (Fin 4), (y σ : ℝ) • pm σ f
lemma pm_YS (τ : Equiv.Perm (Fin 4)) (y f) : pm τ⁻¹ (YS y f) = YS (fun σ => y (τ ∘ σ)) f := by
  simp only [YS, map_sum, map_smul, pm_pm]; rw [← Equiv.sum_comp (Equiv.mulLeft τ)]; /-> ⊢ ∑ i, ↑(y ⇑((Equiv.mulLeft τ) i)) • (pm (τ⁻¹ * (Equiv.mulLeft τ) i)) f = ∑ x, ↑(y (⇑τ ∘ ⇑x)) • (pm x) f -/ simp
lemma sw_YS (i j y f) : pm (swap i j) (YS y f) = YS (fun σ => y (swap i j ∘ σ)) f := by rw [← pm_YS, Equiv.swap_inv]
lemma YS_add (y z f) : YS y f + YS z f = YS (fun σ => y σ + z σ) f := by simp only [YS, Int.cast_add, add_smul, sum_add_distrib]
lemma YS_mul (c : ℤ) (y f) : (c:ℝ) • YS y f = YS (fun σ => c * y σ) f := by simp only [YS, Int.cast_mul, mul_smul, smul_sum]
lemma YS_congr {y z} (f) (h : ∀ j, y (PP j) = z (PP j)) : YS y f = YS z f := sum_congr rfl fun σ _ => by obtain ⟨j, rfl⟩ := PP_bij.2 σ; /-> j : Fin 24;  x✝ : PP j ∈ univ  ⊢ ↑(y ⇑(PP j)) • (pm (PP j)) f = ↑(z ⇑(PP j)) • (pm (PP j)) f -/ rw [h]
lemma FS_YS (f) : FS 1 (YS yo f) := by
  have n : -YS yo f = YS (fun σ => -1 * yo σ) f := by rw [← YS_mul]; /-> ⊢ -YS yo f = ↑(-1) • YS yo f -/ simp
  refine ⟨?_, ?_, ?_⟩
  --> ⊢ (pm (Equiv.swap 0 2)) (YS yo f) = -YS yo f
  · rw [sw_YS, n]; /-> ⊢ YS (fun σ => yo (⇑(Equiv.swap 0 2) ∘ σ)) f = YS (fun σ => -1 * yo σ) f -/ exact YS_congr f (by decide +kernel)
  --> ⊢ (pm (Equiv.swap 1 3)) (YS yo f) = -YS yo f
  · rw [sw_YS, n]; /-> ⊢ YS (fun σ => yo (⇑(Equiv.swap 1 3) ∘ σ)) f = YS (fun σ => -1 * yo σ) f -/ exact YS_congr f (by decide +kernel)
  --> ⊢ (pm flp) (YS yo f) = 1 • YS yo f
  · rw [← inv_inv flp, pm_YS, one_smul]; /-> ⊢ YS (fun σ => yo (⇑flp⁻¹ ∘ σ)) f = YS yo f -/ exact YS_congr f (by decide +kernel)
lemma B_YS (B : BF 4) {y} (t : ℕ) (h : ∀ j : Fin 24, y (PP j) = 8 * ((pw t j : ℤ) - 2)) (f g) : B f (YS y g) = ∑ j : Fin 24, pW t j * B f (pm (PP j) g) := by
  rw [YS, ← PP_bij.sum_comp, map_sum]; /-> ⊢ ∑ x, (B f) (↑(y ⇑(PP x)) • (pm (PP x)) g) = ∑ j, pW t ↑j * (B f) ((pm (PP j)) g) -/ simp [h, pW]
lemma YS_YS (B : BF 4) (hB : ∀ σ f g, B (pm σ f) (pm σ g) = B f g) (f g) : B (YS yo f) (YS yo g) = ∑ j : Fin 24, pW 0 j * B f (pm (PP j) g) := by
  rw [← B_YS B 0 (y := fun σ => ∑ i : Fin 24, yo (PP i) * yo (PP i ∘ σ)) (by decide +kernel)]
  --> ⊢ (B (YS yo f)) (YS yo g) = (B f) (YS (fun σ => ∑ i, yo ⇑(PP i) * yo (⇑(PP i) ∘ σ)) g)
  have : ∀ τ, B (pm τ f) (YS yo g) = B f (YS (fun σ => yo (τ ∘ σ)) g) := fun τ => by rw [← pm_YS, ← hB τ f, pm_pm, mul_inv_cancel]; /-> τ : Equiv.Perm (Fin 4)  ⊢ (B ((pm τ) f)) (YS yo g) = (B ((pm τ) f)) ((pm 1) (YS yo g)) -/ rfl
  rw [YS.eq_1 yo f, ← PP_bij.sum_comp, map_sum B, LinearMap.sum_apply]; simp only [map_smul, LinearMap.smul_apply, this]
  --> ⊢ ∑ x, ↑(yo ⇑(PP x)) • (B f) (YS (fun σ => yo (⇑(PP x) ∘ σ)) g) = …
  simp only [YS, map_sum, map_smul, smul_eq_mul, Int.cast_sum, Int.cast_mul, mul_sum, sum_mul, mul_assoc]; /-> ⊢ ∑ x, ∑ i, ↑(yo ⇑(PP x)) * (↑(yo (⇑(PP x) ∘ ⇑i)) * (B f) ((pm i) g)) = ∑ x, ∑ x_1, ↑(yo ⇑(PP x_1)) * (↑(yo (⇑(PP x_1) ∘ ⇑x)) * (B f) ((pm x) g)) -/ exact sum_comm
def gk (k : ℕ) : Fn 4 := g4 (MX4 (A4 k)) (V4 (s4 k))
def phi (h : ℕ) : Fn 4 := ∑ k ∈ range KP, co4 h k • YS yo (gk k)
lemma FS_phi (h) : FS 1 (phi h) := by constructor <;> simp [phi, (FS_YS _).a, (FS_YS _).b, (FS_YS _).f]

variable [hb : Fact FactsNb] [hc : Fact FactsNc] [hd : Fact FactsNd] [he : Fact FactsNe] [hf : Fact FactsNf]
lemma gp_k {k} (hk : k < KP) : GP (A4 k) (s4 k) (b4 k) (q4 k) := by
  obtain ⟨a, b⟩ := hf.1.1 k hk
  --> a : ∀ a < 4, ∀ b < 4, A4 k a b = A4 k b a;  b : psd 4 fun a b => A4 k a b - if a = b then 1e-6 else 0
  refine ⟨PosDef.of_dotProduct_mulVec_pos (by ext i j; exact a j j.2 i i.2) fun x hx => ?_, MX4_mul _ _, V4_dot _ _⟩
  --> x : Fin 4 → ℝ;  hx : x ≠ 0  ⊢ 0 < star x ⬝ᵥ MX4 (A4 k) *ᵥ x
  have := b fun i => if h : i < 4 then x ⟨i, h⟩ else 0
  --> this : 0 ≤ ∑ i ∈ range 4, ∑ j ∈ range 4, (if h : i < 4 then x ⟨i, h⟩ else 0) * (fun a b => A4 k a b - if a = b then 1e-6 else 0) i j * if h : j < 4 then x ⟨j, h⟩ else 0
  have p := (PosDef.one (n := Fin 4) (R := ℝ)).dotProduct_mulVec_pos hx
  --> p : 0 < star x ⬝ᵥ 1 *ᵥ x
  rw [one_mulVec] at p
  --> p : 0 < star x ⬝ᵥ x
  simp [sum_range_succ, dotProduct, mulVec, Fin.sum_univ_four, MX4] at this p ⊢; linarith
lemma gp_p {k} (hk : k < KP) (j : Fin 24) : GP (pA k j) (fun a => s4 k (pt j a)) (pb k j) (q4 k) ∧ pm (PP j) (gk k) = g4 (MX4 (pA k j)) (V4 fun a => s4 k (pt j a)) := by
  have G := gp_k hk
  --> G : GP (A4 k) (s4 k) (b4 k) (q4 k)
  have a : MX4 (pA k j) = (MX4 (A4 k)).submatrix (PP j)⁻¹.toFun (PP j)⁻¹.toFun := by ext; simp only [MX4, pA, of_apply, PP_pt]; /-> i✝ j✝ : Fin 4  ⊢ A4 k ↑((PP j)⁻¹ i✝) ↑((PP j)⁻¹ j✝) = (of fun i j => A4 k ↑i ↑j).submatrix (PP j)⁻¹.toFun (PP j)⁻¹.toFun i✝ j✝ -/ rfl
  have b : ∀ s : ℕ → ℝ, (V4 fun a => s (pt j a)) = V4 s ∘ ⇑(PP j)⁻¹ := fun s => by ext; simp only [V4, PP_pt]; /-> s : ℕ → ℝ;  x✝ : Fin 4  ⊢ s ↑((PP j)⁻¹ x✝) = (V4 s ∘ ⇑(PP j)⁻¹) x✝ -/ rfl
  refine ⟨⟨a ▸ G.pd.submatrix (PP j)⁻¹.injective, ?_, ?_⟩, by rw [a, b]; /-> ⊢ (pm (PP j)) (gk k) = g4 (submatrix (MX4 (A4 k)) (PP j)⁻¹.toFun (PP j)⁻¹.toFun) (V4 (s4 k) ∘ ⇑(PP j)⁻¹) -/ exact pm_g4 G.pd _ (PP j)⁻¹⟩
  --> ⊢ (MX4 (pA k ↑j) *ᵥ V4 fun a => s4 k (pt (↑j) a)) = V4 (pb k ↑j)
  · rw [a, b, show V4 (pb k j) = _ from b (b4 k), ← G.b_eq]; ext i; /-> i : Fin 4  ⊢ (submatrix (MX4 (A4 k)) (PP j)⁻¹.toFun (PP j)⁻¹.toFun *ᵥ V4 (s4 k) ∘ ⇑(PP j)⁻¹) i = ((MX4 (A4 k) *ᵥ V4 (s4 k)) ∘ ⇑(PP j)⁻¹) i -/ exact Equiv.sum_comp (PP j)⁻¹ fun x => MX4 (A4 k) ((PP j)⁻¹ i) x * V4 (s4 k) x
  --> ⊢ (V4 fun a => s4 k (pt (↑j) a)) ⬝ᵥ V4 (pb k ↑j) = q4 k
  · rw [b, show V4 (pb k j) = _ from b (b4 k), ← G.q_eq]; /-> ⊢ V4 (s4 k) ∘ ⇑(PP j)⁻¹ ⬝ᵥ V4 (b4 k) ∘ ⇑(PP j)⁻¹ = V4 (s4 k) ⬝ᵥ V4 (b4 k) -/ exact Equiv.sum_comp (PP j)⁻¹ fun x => V4 (s4 k) x * V4 (b4 k) x
lemma S44_eq {k l} (o : l ≤ k) (j) : S44 k l j = Z4 (A4 k + pA l j) (b4 k + pb l j) (q4 k + q4 l) := if_pos o
lemma prim_of (B : BF 4) (sy : ∀ f g, B f g = B g f) (hB : ∀ σ f g, B (pm σ f) (pm σ g) = B f g) (w h)
    (e : ∀ k < KP, ∀ l ≤ k, ∀ j : Fin 24, B (gk k) (pm (PP j) (gk l)) = S44 k l j * if w = 0 then 1 else H44 0 k l j - EU) : B (phi h) (phi h) = prim h w := by
  have : ∀ k < KP, ∀ l ≤ k, B (YS yo (gk k)) (YS yo (gk l)) = G44 k l w := fun k a l b => by rw [YS_YS B hB, G44, if_pos b, sum_range]; /-> k : ℕ;  a : k < KP;  l : ℕ;  b : l ≤ k  ⊢ ∑ j, pW 0 ↑j * (B (gk k)) ((pm (PP j)) (gk l)) = ∑ i, pW 0 ↑i * (S44 k l ↑i * if w = 0 then 1 else H44 0 k l ↑i - EU) -/ simp only [e k a l b]
  rw [phi, bil]; refine sumc fun k a => congrArg _ (sumc fun l b => congrArg _ ?_)
  --> k : ℕ;  a : k < KP;  l : ℕ;  b : l < KP
  --> ⊢ (B (YS yo (gk k))) (YS yo (gk l)) = G44 (max k l) (min k l) w
  rcases le_total l k with o | o
  --> o : l ≤ k
  · rw [max_eq_left o, min_eq_right o, this k a l o]
  --> o : k ≤ l
  · rw [max_eq_right o, min_eq_left o, sy, this l b k o]
lemma ip_phi (h) : ip (phi h) (phi h) = prim h 0 := prim_of ip ip_comm ip_pm 0 h fun k a l b j => by
  --> ⊢ (ip (gk k)) ((pm (PP j)) (gk l)) = S44 k l ↑j * if 0 = 0 then 1 else H44 0 k l ↑j - EU
  obtain ⟨g, e⟩ := gp_p (b.trans_lt a) j
  --> g : GP (pA l ↑j) (fun a => s4 l (pt (↑j) a)) (pb l ↑j) (q4 l)
  --> e : (pm (PP j)) (gk l) = g4 (MX4 (pA l ↑j)) (V4 fun a => s4 l (pt (↑j) a))
  rw [e, gk, ip_g4 (gp_k a) g, S44_eq b, if_pos rfl, mul_one]
lemma HH_phi (h) : HH (phi h) (phi h) - EU * ip (phi h) (phi h) = prim h 1 := prim_of (HH - EU • ip) (fun f g => by simp [HH_comm f, ip_comm f]) (by simp [HH_pm, ip_pm]) 1 h fun k a l b j => by
  --> ⊢ ((HH - EU • ip) (gk k)) ((pm (PP j)) (gk l)) = S44 k l ↑j * if 1 = 0 then 1 else H44 0 k l ↑j - EU
  obtain ⟨g, e⟩ := gp_p (b.trans_lt a) j
  --> g : GP (pA l ↑j) (fun a => s4 l (pt (↑j) a)) (pb l ↑j) (q4 l)
  --> e : (pm (PP j)) (gk l) = g4 (MX4 (pA l ↑j)) (V4 fun a => s4 l (pt (↑j) a))
  simp only [LinearMap.sub_apply, LinearMap.smul_apply, smul_eq_mul]
  --> ⊢ (HH (gk k)) ((pm (PP j)) (gk l)) - EU * (ip (gk k)) ((pm (PP j)) (gk l)) = …
  rw [e, gk, ip_g4 (gp_k a) g, HH_g4 (gp_k a) g rfl rfl, S44_eq b, if_neg one_ne_zero, mul_sub, mul_comm EU]; rfl

def bA (u v a b : ℕ) : ℝ := if a < 2 ∧ b < 2 then dp u (a + b) else if 2 ≤ a ∧ 2 ≤ b then dp v (a + b - 4) else 0
def bs (u v a : ℕ) : ℝ := if a < 2 then dp u (a + 3) else dp v (a + 1)
def g22 (u v : ℕ) : Fn 4 := g4 (MX4 (bA u v)) (V4 (bs u v))
lemma gp_b {u v} (hu : u < 2 * KG) (hv : v < 2 * KG) : GP (bA u v) (bs u v) (fun a => if a < 2 then b2 u a else b2 v (a - 2)) (q2 u + q2 v) := by
  refine ⟨?_, ?_, ?_⟩
  --> ⊢ PosDef (MX4 (bA u v))
  · refine PosDef.of_dotProduct_mulVec_pos (by ext i j; simp [MX4, bA, and_comm, add_comm]) fun x hx => ?_
    --> x : Fin 4 → ℝ;  hx : x ≠ 0  ⊢ 0 < star x ⬝ᵥ MX4 (bA u v) *ᵥ x
    rw [show star x ⬝ᵥ MX4 (bA u v) *ᵥ x = star ![x 0, x 1] ⬝ᵥ M2 (dp u 0) (dp u 1) (dp u 2) *ᵥ ![x 0, x 1] + star ![x 2, x 3] ⬝ᵥ M2 (dp v 0) (dp v 1) (dp v 2) *ᵥ ![x 2, x 3] by
      simp [dotProduct, mulVec, Fin.sum_univ_four, MX4, bA, M2]; /-> ⊢ x 0 * (dp u 0 * x 0 + dp u 1 * x 1) + x 1 * (dp u 1 * x 0 + dp u 2 * x 1) + x 2 * (dp v 0 * x 2 + dp v 1 * x 3) + x 3 * (dp v 1 * x 2 + dp v 2 * x 3) = x 0 * (dp u 0 * x 0 + dp u 1 * x 1) + x 1 * (dp u 1 * x 0 + dp u 2 * x 1) + (x 2 * (dp v 0 * x 2 + dp v 1 * x 3) + x 3 * (dp v 1 * x 2 + dp v 2 * x 3)) -/ ring]
    --> ⊢ 0 < star ![x 0, x 1] ⬝ᵥ M2 (dp u 0) (dp u 1) (dp u 2) *ᵥ ![x 0, x 1] + star ![x 2, x 3] ⬝ᵥ M2 (dp v 0) (dp v 1) (dp v 2) *ᵥ ![x 2, x 3]
    by_cases e : ![x 0, x 1] = 0
    --> e : ![x 0, x 1] = 0
    · refine add_pos_of_nonneg_of_pos (by simp [e]) ((pd2 (pd_dp hv)).dotProduct_mulVec_pos fun f => hx (funext fun i => ?_))
      --> f : ![x 2, x 3] = 0;  i : Fin 4  ⊢ x i = 0 i
      fin_cases i; /-> ⊢ x ((fun i => i) ⟨0, ⋯⟩) = 0 ((fun i => i) ⟨0, ⋯⟩) -/ exacts [congrFun e 0, congrFun e 1, congrFun f 0, congrFun f 1]
    --> e : ¬![x 0, x 1] = 0
    · exact add_pos_of_pos_of_nonneg ((pd2 (pd_dp hu)).dotProduct_mulVec_pos e) ((pd2 (pd_dp hv)).posSemidef.dotProduct_mulVec_nonneg _)
  --> ⊢ MX4 (bA u v) *ᵥ V4 (bs u v) = V4 fun a => if a < 2 then b2 u a else b2 v (a - 2)
  · rw [MX4_mul]; ext i; /-> i : Fin 4  ⊢ V4 (fun i => ∑ j ∈ range 4, bA u v i j * bs u v j) i = V4 (fun a => if a < 2 then b2 u a else b2 v (a - 2)) i -/ fin_cases i <;> simp [V4, sum_range_succ, bA, bs, b2]
  --> ⊢ (V4 (bs u v) ⬝ᵥ V4 fun a => if a < 2 then b2 u a else b2 v (a - 2)) = q2 u + q2 v
  · simp [V4_dot, sum_range_succ, bs, q2]; /-> ⊢ dp u 3 * b2 u 0 + dp u 4 * b2 u 1 + dp v 3 * b2 v 0 + dp v 4 * b2 v 1 = dp u 3 * b2 u 0 + dp u 4 * b2 u 1 + (dp v 3 * b2 v 0 + dp v 4 * b2 v 1) -/ ring
lemma c4_g22 {u v} (hu : u < 2 * KG) (hv : v < 2 * KG) (r s p q) : c4 (g22 u v) r s p q = cf r s (dg 0 u) * cf p q (dg 0 v) := by
  rw [c4, ← smul_eq_mul, ← map_smul]; congr 1; ext y
  --> y : X 2  ⊢ ↑((cc s) ((cc r) (g22 u v))) y = ↑((cf r s) (dg 0 u) • dg 0 v) y
  simp only [Fn.smul_apply, ← cf_def, e1_eq, cc, ctr_apply, ct, ← integral_mul_const, mul_assoc]
  --> ⊢ ∫ (u_1 : X 1), ↑↑(fr s) u_1 * ∫ (u_2 : X 1), ↑↑(fr r) u_2 * ↑(g22 u v) (jn u_2 (jn u_1 y)) = ∫ (a : X 1), ↑↑(fr s) a * ∫ (a_1 : X 1), ↑↑(fr r) a_1 * (↑(dg 0 u) (jn a_1 (jn a fun i => i.elim0)) * ↑(dg 0 v) y)
  congr 1; ext a; congr 2; ext b; congr 1
  --> a b : X 1  ⊢ ↑(g22 u v) (jn b (jn a y)) = ↑(dg 0 u) (jn b (jn a fun i => i.elim0)) * ↑(dg 0 v) y
  simp only [g22, g4_eq (gp_b hu hv).pd, dg, g2, pg_eq (pd2 (pd_dp hu)), pg_eq (pd2 (pd_dp hv)), YY_zero, one_mul, gs, qf, ← exp_add, ← neg_add, ← sum_add_distrib]
  --> ⊢ rexp (-∑ k, cx (V4 (bs u v)) (jn b (jn a y)) k ⬝ᵥ MX4 (bA u v) *ᵥ cx (V4 (bs u v)) (jn b (jn a y)) k) = rexp (-∑ x, (cx ![dp u 3, dp u 4] (jn b (jn a fun i => i.elim0)) x ⬝ᵥ M2 (dp u 0) (dp u 1) (dp u 2) *ᵥ cx ![dp u 3, dp u 4] (jn b (jn a fun i => i.elim0)) x + cx ![dp v 3, dp v 4] y x ⬝ᵥ M2 (dp v 0) (dp v 1) (dp v 2) *ᵥ cx ![dp v 3, dp v 4] y x))
  congr 3; ext k
  --> k : Fin 3
  --> ⊢ … = cx ![dp u 3, dp u 4] (jn b (jn a fun i => i.elim0)) k ⬝ᵥ M2 (dp u 0) (dp u 1) (dp u 2) *ᵥ cx ![dp u 3, dp u 4] (jn b (jn a fun i => i.elim0)) k + cx ![dp v 3, dp v 4] y k ⬝ᵥ M2 (dp v 0) (dp v 1) (dp v 2) *ᵥ cx ![dp v 3, dp v 4] y k
  rw [show jn b (jn a y) = ![b 0, a 0, y 0, y 1] from funext fun i => by fin_cases i <;> rfl, show jn b (jn a fun i : Fin 0 => i.elim0) = ![b 0, a 0] from rfl]
  --> ⊢ cx (V4 (bs u v)) ![b 0, a 0, y 0, y 1] k ⬝ᵥ MX4 (bA u v) *ᵥ cx (V4 (bs u v)) ![b 0, a 0, y 0, y 1] k = cx ![dp u 3, dp u 4] ![b 0, a 0] k ⬝ᵥ M2 (dp u 0) (dp u 1) (dp u 2) *ᵥ cx ![dp u 3, dp u 4] ![b 0, a 0] k + …
  simp [dotProduct, mulVec, Fin.sum_univ_four, MX4, bA, M2, cx, V4, bs]; ring
theorem over_lim {h} (hh : h < 2) : Tendsto (fun N => S4 N fun r s p q => TG 4 (Av h) r s p q * c4 (phi h) r s p q) atTop (𝓝 (Numerics.over h)) := by
  simp only [TG, sum_mul, S4_sum]; refine tendsto_finset_sum _ fun t ht => ?_
  --> t : ℕ;  ht : t ∈ range (nt 4)
  --> ⊢ Tendsto (fun N => S4 N fun r s p q => tm (ts 4 t) (txj 0 4 t) (txj 1 4 t) (Av h t 0) (Av h t 1) r s p q * c4 (phi h) r s p q) atTop (𝓝 (∑ u ∈ range (fl (jb (vj h t 0))), fc (jb (vj h t 0)) u * ∑ v ∈ range (fl (jb (vj h t 1))), fc (jb (vj h t 1)) v * ∑ l ∈ range KP, co4 h l * G22m (vo t + u * fl (jb (vj h t 1)) + v) (vy t) (flo (jb (vj h t 0)) + u) (flo (jb (vj h t 1)) + v) l))
  replace ht : t < NV := mem_range.1 ht
  have J := he.1.2.2.2.1.1 h hh t ht
  --> J : ∀ e < 2, vy t < 3 ∧ vj h t e < NF ∧ fk (vj h t e) = 0 ∧ sg (jb (vj h t e)) = ts 4 t
  have lt : ∀ e < 2, ∀ u ∈ range (fl (jb (vj h t e))), 2 * (flo (jb (vj h t e)) + u) < 2 * KG := fun e a u hu => by
    --> e : ℕ;  a : e < 2;  u : ℕ;  hu : u ∈ range (fl (jb (vj h t e)))
    --> ⊢ 2 * (flo (jb (vj h t e)) + u) < 2 * KG
    have := (hc.1.2.1 _ (NFA (J e a).2.1)).2.2; have := mem_range.1 hu; /-> this✝ : flo (jb (vj h t e)) + fl (jb (vj h t e)) ≤ KG;  this : u < fl (jb (vj h t e)) -/ omega
  have hf : ∀ e < 2, half (vj h t e) = ∑ u ∈ range (fl (jb (vj h t e))), fc (jb (vj h t e)) u • dg 0 (2 * (flo (jb (vj h t e)) + u)) := fun e a =>
    sumc fun u _ => by simp [dg, de, dp, (J e a).2.2.1]
  let L : Fn 4 →ₗ[ℝ] Fn 4 := (1 + ts 4 t • pm (swap 0 1)) ∘ₗ (1 + ts 4 t • pm (swap 2 3)) ∘ₗ ((4 * txj 0 4 t) • 1 + (2 * txj 1 4 t) • pm (swap 1 2))
  have e1 : ∀ N, S4 N (fun r s p q => tm (ts 4 t) (txj 0 4 t) (txj 1 4 t) (Av h t 0) (Av h t 1) r s p q * c4 (phi h) r s p q) =
      S4 N fun r s p q => cf r s (half (vj h t 0)) * (cf p q (half (vj h t 1)) * c4 (L (phi h)) r s p q) := fun N => by
    --> N : ℕ
    --> ⊢ (S4 N …) = S4 N fun r s p q => (cf r s) (half (vj h t 0)) * ((cf p q) (half (vj h t 1)) * c4 (L (phi h)) r s p q)
    rw [(goodv hh ht).dot (FS_phi h).sy]; refine by24 fun r s p q => ?_
    --> r s p q : ℕ
    --> ⊢ sy8 (sy3 fun r s p q => Av h t 0 r s * Av h t 1 p q * (4 * txj 0 4 t * c4 (phi h) r s p q + 2 * txj 1 4 t * c4 (phi h) r p s q)) r s p q = sy8 (sy3 …) r s p q
    have : ∀ e < 2, ∀ p q, Av h t e p q = cf p q (half (vj h t e)) + ts 4 t * cf q p (half (vj h t e)) := fun e a p q => by
      --> e : ℕ;  a : e < 2  ⊢ Av h t e p q = (cf p q) (half (vj h t e)) + ts 4 t * (cf q p) (half (vj h t e))
      rw [Av, F2_half (NFA (J e a).2.1), (J e a).2.2.2, map_add, map_smul, cf_swap]; /-> ⊢ (cf p q) (half (vj h t e)) + ts 4 t • (cf q p) (half (vj h t e)) = … -/ rfl
    simp only [L, LinearMap.comp_apply, LinearMap.add_apply, LinearMap.smul_apply, Module.End.one_apply, c4_add, c4_smul, c4_01, c4_12, c4_23, this 0 two_pos, this 1 one_lt_two]
    simp only [sy8, sy3]; ring
  have e2 : ∀ f g, ip f (L (YS yo g)) = ∑ j : Fin 24, pW (vy t) j * ip f (pm (PP j) g) := fun f g => by
    --> f g : Fn 4  ⊢ (ip f) (L (YS yo g)) = ∑ j, pW (vy t) ↑j * (ip f) ((pm (PP j)) g)
    obtain ⟨σ, x, y, a, b, c, d⟩ : ∃ σ x y : ℤ, ts 4 t = σ ∧ 4 * txj 0 4 t = x ∧ 2 * txj 1 4 t = y ∧ (vy t = 0 ∧ σ = 1 ∧ x = 4 ∧ y = 0 ∨ vy t = 1 ∧ σ = -1 ∧ x = 4 ∧ y = 0 ∨ vy t = 2 ∧ σ = -1 ∧ x = 0 ∧ y = 4) := by
      obtain e | e | e : vy t = 0 ∨ vy t = 1 ∨ vy t = 2 := by have := (J 0 two_pos).1; /-> this : vy t < 3 -/ omega
      · use 1, 4, 0; /-> ⊢ ts 4 t = ↑1 ∧ 4 * txj 0 4 t = ↑4 ∧ 2 * txj 1 4 t = ↑0 ∧ (vy t = 0 ∧ 1 = 1 ∧ 4 = 4 ∧ 0 = 0 ∨ vy t = 1 ∧ 1 = -1 ∧ 4 = 4 ∧ 0 = 0 ∨ vy t = 2 ∧ 1 = -1 ∧ 4 = 0 ∧ 0 = 4) -/ norm_num [txj, xj, ts, tx, e]
      · use -1, 4, 0; /-> ⊢ ts 4 t = ↑(-1) ∧ 4 * txj 0 4 t = ↑4 ∧ 2 * txj 1 4 t = ↑0 ∧ (vy t = 0 ∧ -1 = 1 ∧ 4 = 4 ∧ 0 = 0 ∨ vy t = 1 ∧ -1 = -1 ∧ 4 = 4 ∧ 0 = 0 ∨ vy t = 2 ∧ -1 = -1 ∧ 4 = 0 ∧ 0 = 4) -/ norm_num [txj, xj, ts, tx, e]
      · use -1, 0, 4; /-> ⊢ ts 4 t = ↑(-1) ∧ 4 * txj 0 4 t = ↑0 ∧ 2 * txj 1 4 t = ↑4 ∧ (vy t = 0 ∧ -1 = 1 ∧ 0 = 4 ∧ 4 = 0 ∨ vy t = 1 ∧ -1 = -1 ∧ 0 = 4 ∧ 4 = 0 ∨ vy t = 2 ∧ -1 = -1 ∧ 0 = 0 ∧ 4 = 4) -/ norm_num [txj, xj, ts, tx, e]
    simp only [L, LinearMap.comp_apply, LinearMap.add_apply, LinearMap.smul_apply, Module.End.one_apply, a, b, c, sw_YS, YS_mul, YS_add]
    --> ⊢ (ip f) (YS (fun σ_1 => x * yo σ_1 + y * yo (⇑(Equiv.swap 1 2) ∘ σ_1) + σ * (x * yo (⇑(Equiv.swap 2 3) ∘ σ_1) + y * yo (⇑(Equiv.swap 1 2) ∘ ⇑(Equiv.swap 2 3) ∘ σ_1)) + σ * (x * yo (⇑(Equiv.swap 0 1) ∘ σ_1) + y * yo (⇑(Equiv.swap 1 2) ∘ ⇑(Equiv.swap 0 1) ∘ σ_1) + σ * (x * yo (⇑(Equiv.swap 2 3) ∘ ⇑(Equiv.swap 0 1) ∘ σ_1) + y * yo (⇑(Equiv.swap 1 2) ∘ ⇑(Equiv.swap 2 3) ∘ ⇑(Equiv.swap 0 1) ∘ σ_1)))) g) = …
    rcases d with ⟨e, rfl, rfl, rfl⟩ | ⟨e, rfl, rfl, rfl⟩ | ⟨e, rfl, rfl, rfl⟩ <;> rw [e] <;> exact B_YS ip _ (by decide +kernel) f g
  simp only [e1, hf 0 two_pos, map_sum, map_smul, smul_eq_mul, sum_mul, S4_sum, mul_assoc, S4_mul]
  --> ⊢ Tendsto (fun N => ∑ x ∈ range (fl (jb (vj h t 0))), fc (jb (vj h t 0)) x * S4 N fun r s p q => (cf r s) (dg 0 (2 * (flo (jb (vj h t 0)) + x))) * ((cf p q) (half (vj h t 1)) * c4 (L (phi h)) r s p q)) atTop …
  refine tendsto_finset_sum _ fun u hu => .const_mul _ ?_
  --> u : ℕ;  hu : u ∈ range (fl (jb (vj h t 0)))
  --> ⊢ Tendsto (fun N => S4 N fun r s p q => (cf r s) (dg 0 (2 * (flo (jb (vj h t 0)) + u))) * …) atTop (𝓝 (∑ v ∈ range (fl (jb (vj h t 1))), …))
  simp only [mul_left_comm (cf _ _ (dg _ _)) (cf _ _ (half _))]
  --> ⊢ Tendsto (fun N => S4 N fun r s p q => (cf p q) (half (vj h t 1)) * (… * c4 (L (phi h)) r s p q)) atTop …
  simp only [hf 1 one_lt_two, map_sum, map_smul, smul_eq_mul, sum_mul, S4_sum, mul_assoc, S4_mul]
  --> ⊢ Tendsto (fun N => ∑ x ∈ range (fl (jb (vj h t 1))), fc (jb (vj h t 1)) x * S4 N fun r s p q => (cf p q) (dg 0 (2 * (flo (jb (vj h t 1)) + x))) * …) atTop …
  refine tendsto_finset_sum _ fun v hv => .const_mul _ ?_
  --> v : ℕ;  hv : v ∈ range (fl (jb (vj h t 1)))
  --> ⊢ Tendsto (fun N => S4 N fun r s p q => (cf p q) (dg 0 (2 * (flo (jb (vj h t 1)) + v))) * …) atTop (𝓝 (∑ l ∈ range KP, …))
  have a := lt 0 two_pos u hu; have b := lt 1 one_lt_two v hv
  --> a : 2 * (flo (jb (vj h t 0)) + u) < 2 * KG;  b : 2 * (flo (jb (vj h t 1)) + v) < 2 * KG
  refine (congrArg (fun x => Tendsto _ atTop (𝓝 x)) ?_).mp ((lim4 (g22 _ _) (L (phi h))).congr fun N => S4e fun r s p q => by rw [c4_g22 a b]; /-> N r s p q : ℕ  ⊢ … * (cf p q) (dg 0 (2 * (flo (jb (vj h t 1)) + v))) * c4 (L (phi h)) r s p q = (cf p q) (dg 0 (2 * (flo (jb (vj h t 1)) + v))) * ((cf r s) (dg 0 (2 * (flo (jb (vj h t 0)) + u))) * c4 (L (phi h)) r s p q) -/ ring)
  --> ⊢ (ip (g22 (2 * (flo (jb (vj h t 0)) + u)) (2 * (flo (jb (vj h t 1)) + v)))) (L (phi h)) = ∑ l ∈ range KP, …
  rw [phi, map_sum, map_sum]; refine sumc fun l hl => ?_
  --> l : ℕ;  hl : l < KP  ⊢ … (L (co4 h l • YS yo (gk l))) = …
  rw [map_smul, map_smul, e2, show ∀ x t u v, G22m x t u v l = G22 t u v l from fun x t u v => by rw [G22m]; split_ifs with e; simp only [G22t, e]; rfl, G22, sum_range]
  --> ⊢ co4 h l • ∑ j, pW (vy t) ↑j * … ((pm (PP j)) (gk l)) = co4 h l * ∑ i, pW (vy t) ↑i * S22 (2 * (flo (jb (vj h t 0)) + u)) (2 * (flo (jb (vj h t 1)) + v)) l ↑i
  refine congrArg _ (sum_congr rfl fun j _ => ?_)
  --> j : Fin 24;  x✝ : j ∈ univ
  --> ⊢ … = pW (vy t) ↑j * S22 (2 * (flo (jb (vj h t 0)) + u)) (2 * (flo (jb (vj h t 1)) + v)) l ↑j
  obtain ⟨g, e⟩ := gp_p hl j
  --> g : GP (pA l ↑j) (fun a => s4 l (pt (↑j) a)) (pb l ↑j) (q4 l)
  --> e : (pm (PP j)) (gk l) = g4 (MX4 (pA l ↑j)) (V4 fun a => s4 l (pt (↑j) a))
  rw [e, g22, ip_g4 (gp_b a b) g]; /-> ⊢ pW (vy t) ↑j * Z4 (bA (2 * (flo (jb (vj h t 0)) + u)) (2 * (flo (jb (vj h t 1)) + v)) + pA l ↑j) ((fun a => if a < 2 then b2 (2 * (flo (jb (vj h t 0)) + u)) a else b2 (2 * (flo (jb (vj h t 1)) + v)) (a - 2)) + pb l ↑j) (q2 (2 * (flo (jb (vj h t 0)) + u)) + q2 (2 * (flo (jb (vj h t 1)) + v)) + q4 l) = … -/ simp [Z4, S22, bA]
end

section
open Numerics hiding RR ZZ
lemma horner_err (i) {d : ℝ} (h : |d| ≤ 0.13) : |boys 0 (bx i - d) - horner i d| ≤ 1e-17 := by
  have I : ∀ f : ℝ → ℝ, Continuous f → IntervalIntegrable f volume 0 1 := fun f h => h.intervalIntegrable _ _
  rw [show horner i d = ∑ n ∈ range 11, d^n / n.factorial * boys n (bx i) by simp only [horner, bt, sum_range_succ, sum_range_zero]; ring]
  --> ⊢ |boys 0 (bx i - d) - ∑ n ∈ range 11, d ^ n / ↑n.factorial * boys n (bx i)| ≤ 1e-17
  simp only [boys, ← intervalIntegral.integral_const_mul]
  rw [← intervalIntegral.integral_finset_sum fun k _ => I _ (by fun_prop), ← intervalIntegral.integral_sub (I _ (by fun_prop)) (I _ (by fun_prop)), ← Real.norm_eq_abs]
  refine (intervalIntegral.norm_integral_le_of_norm_le_const (C := 1e-17) fun u hu => ?_).trans (by simp)
  --> u : ℝ;  hu : u ∈ Set.uIoc 0 1
  --> ⊢ ‖u ^ (2 * 0) * rexp (-(bx i - d) * u ^ 2) - ∑ i_1 ∈ range 11, d ^ i_1 / ↑i_1.factorial * (u ^ (2 * i_1) * rexp (-bx i * u ^ 2))‖ ≤ 1e-17
  rw [Set.uIoc_of_le zero_le_one] at hu
  --> hu : u ∈ Set.Ioc 0 1
  have a : |d * u^2| ≤ 0.13 := by rw [abs_mul, abs_sq]; /-> ⊢ |d| * u ^ 2 ≤ 0.13 -/ exact (mul_le_of_le_one_right (abs_nonneg d) (pow_le_one₀ hu.1.le hu.2)).trans h
  have b : rexp (-bx i * u^2) ≤ 1 := exp_le_one_iff.2 (by rw [neg_mul, neg_nonpos, bx]; /-> ⊢ 0 ≤ ↑i / 4 * u ^ 2 -/ positivity)
  have c : |rexp (d * u^2) - ∑ n ∈ range 11, (d * u^2)^n / n.factorial| ≤ 1e-17 := (Real.exp_bound (a.trans (by norm_num)) (by norm_num)).trans (by grw [a]; /-> ⊢ 0.13 ^ 11 * (↑(Nat.succ 11) / (↑(Nat.factorial 11) * ↑11)) ≤ 1e-17 -/ norm_num [Nat.factorial])
  refine le_trans (le_of_eq ?_) ((mul_le_of_le_one_left (abs_nonneg _) b).trans c)
  --> ⊢ … = rexp (-bx i * u ^ 2) * |rexp (d * u ^ 2) - ∑ n ∈ range 11, (d * u ^ 2) ^ n / ↑n.factorial|
  conv_rhs => rw [← abs_exp (-bx i * u^2), ← abs_mul, mul_sub, ← exp_add, mul_sum]
  --> ⊢ … = |rexp (-bx i * u ^ 2 + d * u ^ 2) - ∑ i_1 ∈ range 11, rexp (-bx i * u ^ 2) * ((d * u ^ 2) ^ i_1 / ↑i_1.factorial)|
  exact congrArg abs (congrArg₂ _ (by simp; ring) (sumc fun n _ => by rw [mul_pow]; /-> n : ℕ;  x✝ : n < 11  ⊢ d ^ n / ↑n.factorial * (u ^ (2 * n) * rexp (-bx i * u ^ 2)) = rexp (-bx i * u ^ 2) * (d ^ n * (u ^ 2) ^ n / ↑n.factorial) -/ ring))
lemma fa_err (t r) : |fa 0 t r / r - fa 1 t r / r| ≤ 1e-14 := by
  simp only [fa, zero_ne_one, false_and, if_false, true_and]; generalize Numerics.find 9 0 _ = i
  --> i : ℕ
  --> ⊢ |fb t / r - (if |bx i - t * t| < 0.129876 ∧ 1e-3 < r then horner i (bx i - t * t) else fb t) / r| ≤ 1e-14
  split_ifs with h
  --> h : |bx i - t * t| < 0.129876 ∧ 1e-3 < r  ⊢ |fb t / r - horner i (bx i - t * t) / r| ≤ 1e-14
  · have := horner_err i (h.1.le.trans (by norm_num))
    --> this : |boys 0 (bx i - (bx i - t * t)) - horner i (bx i - t * t)| ≤ 1e-17
    have r0 : 0 < r := by linarith [h.2]
    rw [sub_sub_cancel] at this; rw [← sub_div, abs_div, abs_of_pos r0, div_le_iff₀ r0, fb_eq, sq]; /-> this : |boys 0 (t * t) - horner i (bx i - t * t)| ≤ 1e-17  ⊢ |boys 0 (t * t) - horner i (bx i - t * t)| ≤ 1e-14 * r -/ linarith [h.2]
  --> h : ¬(|bx i - t * t| < 0.129876 ∧ 1e-3 < r)  ⊢ |fb t / r - fb t / r| ≤ 1e-14
  · norm_num
lemma sum_err {n} {f g b : ℕ → ℝ} (h : ∀ i < n, |f i - g i| ≤ b i) : |∑ i ∈ range n, f i - ∑ i ∈ range n, g i| ≤ ∑ i ∈ range n, b i := by
  rw [← sum_sub_distrib]; exact (abs_sum_le_sum_abs _ _).trans (suml h)
lemma H44_err (k l j) : |H44 0 k l j - H44 1 k l j| ≤ 0.000000000001 := by
  have s : 0.5 ≤ sp2 := by rw [sp2, sp]; /-> ⊢ 0.5 ≤ √π / 2 -/ linarith [one_le_sqrt.2 (show 1 ≤ π by linarith [two_le_pi])]
  have : ∀ (i : ℕ) (A c x : ℝ) (d y : ℕ → ℝ), |A + (∑ a ∈ range i, vee 0 (d a) (y a) - vne 0 c x) / sp2 - (A + (∑ a ∈ range i, vee 1 (d a) (y a) - vne 1 c x) / sp2)| ≤ (i + 9) * 2e-14 := fun i A c x d y => by
    --> i : ℕ;  A c x : ℝ;  d y : ℕ → ℝ
    --> ⊢ |A + (∑ a ∈ range i, vee 0 (d a) (y a) - vne 0 c x) / sp2 - (A + (∑ a ∈ range i, vee 1 (d a) (y a) - vne 1 c x) / sp2)| ≤ (↑i + 9) * 2e-14
    have a : |∑ a ∈ range i, vee 0 (d a) (y a) - ∑ a ∈ range i, vee 1 (d a) (y a)| ≤ i * 1e-14 := (sum_err fun _ _ => fa_err _ _).trans (by simp)
    have b : |vne 0 c x - vne 1 c x| ≤ 9e-14 := by
      simp only [vne, sum_div, mul_div_assoc, nZZ]
      --> ⊢ |∑ x_1 ∈ range 5, ZZ x_1 * (fa 0 ((x - Numerics.RR x_1) / √c) √c / √c) - ∑ x_1 ∈ range 5, ZZ x_1 * (fa 1 ((x - Numerics.RR x_1) / √c) √c / √c)| ≤ 9e-14
      refine (sum_err (b := fun n => ZZ n * 1e-14) fun n _ => ?_).trans (by norm_num [sum_range_succ, ZZ])
      --> n : ℕ;  x✝ : n < 5
      --> ⊢ |ZZ n * (fa 0 ((x - Numerics.RR n) / √c) √c / √c) - ZZ n * (fa 1 ((x - Numerics.RR n) / √c) √c / √c)| ≤ ZZ n * 1e-14
      rw [← mul_sub, abs_mul, abs_of_pos (ZZ_pos n)]; /-> ⊢ ZZ n * |fa 0 ((x - Numerics.RR n) / √c) √c / √c - fa 1 ((x - Numerics.RR n) / √c) √c / √c| ≤ ZZ n * 1e-14 -/ exact mul_le_mul_of_nonneg_left (fa_err _ _) (ZZ_pos n).le
    rw [add_sub_add_left_eq_sub, ← sub_div, abs_div, abs_of_pos (a := sp2) (by linarith), div_le_iff₀ (by linarith), sub_sub_sub_comm]
    --> ⊢ |∑ a ∈ range i, vee 0 (d a) (y a) - ∑ a ∈ range i, vee 1 (d a) (y a) - (vne 0 c x - vne 1 c x)| ≤ (↑i + 9) * 2e-14 * sp2
    refine (abs_sub _ _).trans ?_
    --> ⊢ |…| + |vne 0 c x - vne 1 c x| ≤ (↑i + 9) * 2e-14 * sp2
    grw [← s]; /-> ⊢ … ≤ (↑i + 9) * 2e-14 * 0.5 -/ linarith
  exact (sum_err (b := fun i => (i + 9) * 2e-14) fun i _ => this i _ _ _ _ _).trans (by norm_num [sum_range_succ])
lemma prima0 (h) : prima h 0 = prim h 0 := by simp [prima, prim, G44a, mul_sum, mul_assoc]
lemma prima1 (h) : prim h 1 ≤ prima h 1 := suml fun k _ => by
  --> ⊢ co4 h k * ∑ l ∈ range KP, co4 h l * G44 (max k l) (min k l) 1 ≤ ∑ l ∈ range KP, (co4 h k * co4 h l * G44a (max k l) (min k l) 1 + ↑1 * (|co4 h k * co4 h l| * G44a (max k l) (min k l) 2))
  rw [mul_sum]; refine suml fun l _ => ?_
  --> l : ℕ;  x✝ : l < KP  ⊢ co4 h k * (co4 h l * G44 (max k l) (min k l) 1) ≤ … + …
  have : ∀ k l, |G44 k l 1 - G44a k l 1| ≤ G44a k l 2 := fun k l => by
    --> x✝¹ : k✝ < KP;  x✝ : l✝ < KP  ⊢ |G44 k l 1 - G44a k l 1| ≤ G44a k l 2
    simp only [G44, G44a, one_ne_zero, OfNat.ofNat_ne_zero, OfNat.ofNat_ne_one, if_true, if_false]; split_ifs
    --> h✝ : l ≤ k
    --> ⊢ |∑ x ∈ range 24, pW 0 x * (S44 k l x * (H44 0 k l x - EU)) - ∑ x ∈ range 24, pW 0 x * (S44 k l x * (H44 1 k l x - EU))| ≤ ∑ x ∈ range 24, |pW 0 x * S44 k l x| * 1e-12
    · refine sum_err fun j _ => ?_
      --> j : ℕ;  x✝ : j < 24
      --> ⊢ |pW 0 j * (S44 k l j * (H44 0 k l j - EU)) - pW 0 j * (S44 k l j * (H44 1 k l j - EU))| ≤ |pW 0 j * S44 k l j| * 1e-12
      rw [← mul_sub, ← mul_sub, sub_sub_sub_cancel_right, ← mul_assoc, abs_mul]; /-> ⊢ |pW 0 j * S44 k l j| * |H44 0 k l j - H44 1 k l j| ≤ |pW 0 j * S44 k l j| * 1e-12 -/ exact mul_le_mul_of_nonneg_left (H44_err ..) (abs_nonneg _)
    --> h✝ : ¬l ≤ k  ⊢ |0 - 0| ≤ 0
    · simp
  have := mul_le_mul_of_nonneg_left (this (max k l) (min k l)) (abs_nonneg (co4 h k * co4 h l))
  --> this : |co4 h k * co4 h l| * |G44 (max k l) (min k l) 1 - G44a (max k l) (min k l) 1| ≤ |co4 h k * co4 h l| * G44a (max k l) (min k l) 2
  rw [← abs_mul] at this; push_cast; /-> this : |co4 h k * co4 h l * (G44 (max k l) (min k l) 1 - G44a (max k l) (min k l) 1)| ≤ …  ⊢ co4 h k * (co4 h l * G44 (max k l) (min k l) 1) ≤ co4 h k * co4 h l * G44a (max k l) (min k l) 1 + 1 * (|co4 h k * co4 h l| * G44a (max k l) (min k l) 2) -/ linarith [le_of_abs_le this]
end

section
open Numerics hiding RR ZZ
open Equiv (swap)
open scoped ContDiff
lemma dec_cs {n} {f : X n → ℝ} (c : Continuous f) (s : HasCompactSupport f) : Dec f := by
  obtain ⟨C, hC⟩ := (s.mul_right (f' := fun x => rexp (sq2 x))).exists_bound_of_continuous (c.mul (by fun_prop))
  --> C : ℝ;  hC : ∀ (x : X n), ‖(f * fun x => rexp (sq2 x)) x‖ ≤ C
  refine ⟨c, 1, one_pos, C, (norm_nonneg _).trans (hC 0), fun x => ?_⟩
  --> x : X n  ⊢ ‖f x‖ ≤ C * rexp (-1 * sq2 x)
  rw [neg_one_mul, exp_neg, le_mul_inv_iff₀ (exp_pos _)]; /-> ⊢ ‖f x‖ * rexp (sq2 x) ≤ C -/ simpa using hC x
lemma hd_sm {n} {f : X n → ℝ} (c : ContDiff ℝ ∞ f) (v) : HD f (fun x => fderiv ℝ f x v) v := fun x => (c.differentiable (by simp) x).hasFDerivAt.hasLineDerivAt v
lemma nice_cs {n} {f : X n → ℝ} (c : ContDiff ℝ ∞ f) (s : HasCompactSupport f) : Nice f :=
  ⟨dec_cs c.continuous s, fun v => ⟨_, dec_cs ((c.continuous_fderiv (by simp)).clm_apply continuous_const) (s.fderiv_apply ℝ v), hd_sm c v⟩⟩
abbrev mol := molecule 4 2 nuclei
lemma energy_eq (f : Fn 4) (c : ContDiff ℝ ∞ f.fn) : mol.energy f = HH f f + nuclearRepulsion nuclei * ip f f := by
  have sum : ∀ {ι : Type} (s : Finset ι) {F : ι → X 4 → ℝ} {a : ι → ℝ}, (∀ i, Integrable (F i) ∧ ∫ x, F i x = a i) → Integrable (fun x => ∑ i ∈ s, F i x) ∧ ∫ x, ∑ i ∈ s, F i x = ∑ i ∈ s, a i :=
    fun s F a h => ⟨integrable_finset_sum _ fun i _ => (h i).1, (integral_finset_sum _ fun i _ => (h i).1).trans (sum_congr rfl fun i _ => (h i).2)⟩
  have V := fun w R => And.intro (wt_coul w R _ (f.dec.mul f.dec)) (cv_def w R f f).symm
  --> V : ∀ (w : Fin 4 → ℝ) (R : ℝ), Integrable (fun x => (fun x => (√(r2 w R x))⁻¹) x * (↑f x * ↑f x)) volume ∧ ∫ (x : X 4), (√(r2 w R x))⁻¹ * (↑f x * ↑f x) = ((cv w R) f) f
  refine int_fin (int_add2 (sum univ fun i => int_add2 (int_cmul (sum univ fun k => ⟨((f.ddec _).mul (f.ddec _)).int, (kd_def (ev i k) f f).symm⟩) (1/2))
    (int_add2 (sum (Iio i) fun j => V (un i - un j) 0) (int_cmul (sum (range 5) fun a => int_cmul (V (un i) (RR a)) (ZZ a)) (-1))))
    (int_cmul ⟨(f.dec.mul f.dec).int, (ip_def f f).symm⟩ (nuclearRepulsion nuclei))) (fun x => ?_) (by simp only [HH_def, kin_def, vn_def, ve, neg_one_mul, sub_eq_add_neg])
  --> x : X 4
  --> ⊢ kinetic mol.mass (↑f) x + mol.potential x * ↑f x ^ 2 = ∑ i, (1 / 2 * ∑ i_1, f.d (ev i i_1) x * f.d (ev i i_1) x + (∑ i_1 < i, (fun x => (√(r2 (un i - un i_1) 0 x))⁻¹) x * (↑f x * ↑f x) + -1 * ∑ i_1 ∈ range 5, ZZ i_1 * ((fun x => (√(r2 (un i) (RR i_1) x))⁻¹) x * (↑f x * ↑f x)))) + nuclearRepulsion nuclei * (↑f x * ↑f x)
  have a : ∀ i j, √(r2 (un i - un j) 0 x) = ‖x i - x j‖ := fun i j => by simp [r2, lf, un, EuclideanSpace.norm_eq, sub_mul, Pi.single_apply]
  have b : ∀ i R, √(r2 (un i) R x) = ‖x i - !₂[0, 0, R]‖ := fun i R => by simp [r2, lf, un, EuclideanSpace.norm_eq, Pi.single_apply, Fin.sum_univ_three, ez]
  simp only [molecule, kinetic, coulomb, a, b, Fn.d_eq (hd_sm c _)]
  rw [add_mul, ← add_assoc, sum_mul, ← sum_add_distrib, sq (f x)]; congr 1; refine sum_congr rfl fun i _ => ?_
  --> i : Fin 4;  x✝ : i ∈ univ
  --> ⊢ ∑ x_1, (fderiv ℝ (↑f) x) (Pi.single i (EuclideanSpace.single x_1 1)) ^ 2 / (2 * 1) + (∑ j < i, 1 / ‖x i - x j‖ - (List.map (fun n => n.1 / ‖x i - n.2‖) nuclei).sum) * (↑f x * ↑f x) = 1 / 2 * ∑ x_1, (fderiv ℝ (↑f) x) (ev i x_1) * (fderiv ℝ (↑f) x) (ev i x_1) + (∑ x_1 < i, ‖x i - x x_1‖⁻¹ * (↑f x * ↑f x) + -1 * ∑ x_1 ∈ range 5, ZZ x_1 * (‖x i - !₂[0, 0, RR x_1]‖⁻¹ * (↑f x * ↑f x)))
  simp only [← sum_mul, Fin.sum_univ_three]; simp [nuclei, sum_range_succ, ZZ, RR, ev]; ring

lemma cutoff (f : Fn 4) (c : ContDiff ℝ ∞ f.fn) (p : Pauli 2 f) : ∃ g : ℕ → Fn 4, (∀ n, ContDiff ℝ ∞ (g n).fn ∧ HasCompactSupport (g n).fn ∧ Pauli 2 (g n)) ∧
    Tendsto (fun n => ip (g n) (g n)) atTop (𝓝 (ip f f)) ∧ Tendsto (fun n => HH (g n) (g n)) atTop (𝓝 (HH f f)) := by
  let β : ContDiffBump (0:ℝ) := ⟨1, 2, one_pos, one_lt_two⟩
  let χ : X 4 → ℝ := fun x => β (sq2 x)
  have χs : ContDiff ℝ ∞ χ := β.contDiff.comp (by unfold sq2; /-> ⊢ ContDiff ℝ ∞ fun x => ∑ i, ∑ k, (x i).ofLp k ^ 2 -/ fun_prop)
  have χc : HasCompactSupport χ := .intro (isCompact_closedBall 0 2) fun x hx => β.zero_of_le_dist (by
    --> x : X 4;  hx : x ∉ Metric.closedBall 0 2  ⊢ β.rOut ≤ dist (sq2 x) 0
    rw [mem_closedBall_zero_iff, pi_norm_le_iff_of_nonneg zero_le_two] at hx; push Not at hx
    --> hx : ∃ i, 2 < ‖x i‖
    obtain ⟨i, hi⟩ := hx
    --> i : Fin 4;  hi : 2 < ‖x i‖
    have := single_le_sum (f := fun i => ‖x i‖^2) (fun _ _ => by positivity) (mem_univ i)
    --> this : ‖x i‖ ^ 2 ≤ ∑ x_1, ‖x x_1‖ ^ 2
    rw [dist_zero_right, Real.norm_of_nonneg (sq2_nonneg x), sq2_eq]; show (2:ℝ) ≤ _; /-> ⊢ 2 ≤ ∑ i, ‖x i‖ ^ 2 -/ nlinarith)
  have χ0 : χ 0 = 1 := β.one_of_mem_closedBall (by simp [sq2, β])
  have χp : ∀ x (σ : Equiv.Perm (Fin 4)), χ (x ∘ σ) = χ x := fun x σ => congrArg β (Equiv.sum_comp σ fun i => ∑ k, x i k ^ 2)
  clear_value χ
  let t : ℕ → ℝ := fun n => 1 / (n + 1)
  have t0 : ∀ n, 0 < t n := fun n => by positivity
  have tl : Tendsto t atTop (𝓝 0) := tendsto_one_div_add_atTop_nhds_zero_nat
  have sm : ∀ n, ContDiff ℝ ∞ fun x => χ (t n • x) * f x := fun n => (χs.comp (contDiff_const_smul _)).mul c
  have cs : ∀ n, HasCompactSupport fun x => χ (t n • x) * f x := fun n => (χc.comp_smul (t0 n).ne').mul_right
  let g := fun n => Fn.mk _ (nice_cs (sm n) (cs n))
  let K := Fn.mk χ (nice_cs χs χc)
  have B : ∀ {u : X 4 → ℝ}, Dec u → ∀ {F : X 4 → ℝ}, Integrable F → (∀ n, Integrable (fun x => u (t n • x) * F x) ∧ ∫ x, u (t n • x) * F x = ∫ x, u (t n • x) * F x) ∧
      Tendsto (fun n => ∫ x, u (t n • x) * F x) atTop (𝓝 (u 0 * ∫ x, F x)) := fun {u} hu F hF => by
    --> u : X 4 → ℝ;  hu : Dec u;  F : X 4 → ℝ;  hF : Integrable F volume
    --> ⊢ (∀ (n : ℕ), Integrable (fun x => u (t n • x) * F x) volume ∧ ∫ (x : X 4), u (t n • x) * F x = ∫ (x : X 4), u (t n • x) * F x) ∧ Tendsto (fun n => ∫ (x : X 4), u (t n • x) * F x) atTop (𝓝 (u 0 * ∫ (x : X 4), F x))
    obtain ⟨hc, a, a0, C, C0, hC⟩ := hu
    --> hc : Continuous u;  a : ℝ;  a0 : a > 0;  C : ℝ;  C0 : 0 ≤ C
    --> hC : ∀ (x : X 4), ‖u x‖ ≤ C * rexp (-a * sq2 x)
    have b : ∀ x, ‖u x‖ ≤ C := fun x => (hC _).trans (mul_le_of_le_one_right C0 (gauss_le a0 _))
    have I : ∀ n, Integrable fun x => u (t n • x) * F x := fun n => hF.bdd_mul (Continuous.aestronglyMeasurable (by fun_prop)) (.of_forall fun x => b _)
    refine ⟨fun n => ⟨I n, rfl⟩, ?_⟩
    --> ⊢ Tendsto (fun n => ∫ (x : X 4), u (t n • x) * F x) atTop (𝓝 (u 0 * ∫ (x : X 4), F x))
    rw [← integral_const_mul]
    --> ⊢ Tendsto (fun n => ∫ (x : X 4), u (t n • x) * F x) atTop (𝓝 (∫ (a : X 4), u 0 * F a))
    exact tendsto_integral_of_dominated_convergence _ (fun n => (I n).1) (hF.norm.const_mul C) (fun n => .of_forall fun x => by rw [norm_mul]; gcongr; /-> n : ℕ;  x : X 4  ⊢ ‖u (t n • x)‖ ≤ C -/ exact b _)
      (.of_forall fun x => ((hc.tendsto 0).comp (by simpa using tl.smul_const x)).mul_const _)
  have W : ∀ W : X 4 → ℝ, Wt W → Tendsto (fun n => ∫ x, W x * (g n x * g n x)) atTop (𝓝 (∫ x, W x * (f x * f x))) := fun W hW => by
    --> W : X 4 → ℝ;  hW : Wt W
    --> ⊢ Tendsto (fun n => ∫ (x : X 4), W x * (↑(g n) x * ↑(g n) x)) atTop (𝓝 (∫ (x : X 4), W x * (↑f x * ↑f x)))
    have := (B (K.dec.mul K.dec) (hW _ (f.dec.mul f.dec))).2
    --> this : Tendsto (fun n => ∫ (x : X 4), ↑K (t n • x) * ↑K (t n • x) * (W x * (↑f x * ↑f x))) atTop (𝓝 (↑K 0 * ↑K 0 * ∫ (x : X 4), W x * (↑f x * ↑f x)))
    simp only [K, Fn.mk_apply, χ0, one_mul] at this
    --> this : Tendsto (fun n => ∫ (x : X 4), χ (t n • x) * χ (t n • x) * (W x * (↑f x * ↑f x))) atTop (𝓝 (∫ (x : X 4), W x * (↑f x * ↑f x)))
    exact this.congr fun n => by congr 1; ext x; simp only [g, Fn.mk_apply]; /-> n : ℕ;  x : X 4  ⊢ χ (t n • x) * χ (t n • x) * (W x * (↑f x * ↑f x)) = W x * (χ (t n • x) * ↑f x * (χ (t n • x) * ↑f x)) -/ ring
  have D : ∀ v, Tendsto (fun n => kd v (g n) (g n)) atTop (𝓝 (kd v f f)) := fun v => by
    --> v : X 4  ⊢ Tendsto (fun n => ((kd v) (g n)) (g n)) atTop (𝓝 (((kd v) f) f))
    have a := B (K.dec.mul K.dec) ((f.ddec v).mul (f.ddec v)).int
    --> a : (∀ (n : ℕ), Integrable (fun x => ↑K (t n • x) * ↑K (t n • x) * (f.d v x * f.d v x)) volume ∧ ∫ (x : X 4), ↑K (t n • x) * ↑K (t n • x) * (f.d v x * f.d v x) = ∫ (x : X 4), ↑K (t n • x) * ↑K (t n • x) * (f.d v x * f.d v x)) ∧ Tendsto (fun n => ∫ (x : X 4), ↑K (t n • x) * ↑K (t n • x) * (f.d v x * f.d v x)) atTop (𝓝 (↑K 0 * ↑K 0 * ∫ (x : X 4), f.d v x * f.d v x))
    have b := B (K.dec.mul (K.ddec v)) (f.dec.mul (f.ddec v)).int
    --> b : (∀ (n : ℕ), Integrable (fun x => ↑K (t n • x) * K.d v (t n • x) * (↑f x * f.d v x)) volume ∧ ∫ (x : X 4), ↑K (t n • x) * K.d v (t n • x) * (↑f x * f.d v x) = ∫ (x : X 4), ↑K (t n • x) * K.d v (t n • x) * (↑f x * f.d v x)) ∧ Tendsto (fun n => ∫ (x : X 4), ↑K (t n • x) * K.d v (t n • x) * (↑f x * f.d v x)) atTop (𝓝 (↑K 0 * K.d v 0 * ∫ (x : X 4), ↑f x * f.d v x))
    have e := B ((K.ddec v).mul (K.ddec v)) (f.dec.mul f.dec).int
    --> e : (∀ (n : ℕ), Integrable (fun x => K.d v (t n • x) * K.d v (t n • x) * (↑f x * ↑f x)) volume ∧ ∫ (x : X 4), K.d v (t n • x) * K.d v (t n • x) * (↑f x * ↑f x) = ∫ (x : X 4), K.d v (t n • x) * K.d v (t n • x) * (↑f x * ↑f x)) ∧ Tendsto (fun n => ∫ (x : X 4), K.d v (t n • x) * K.d v (t n • x) * (↑f x * ↑f x)) atTop (𝓝 (K.d v 0 * K.d v 0 * ∫ (x : X 4), ↑f x * ↑f x))
    have := a.2.add (tl.mul ((b.2.const_mul 2).add (tl.mul e.2)))
    rw [show K 0 = 1 from χ0, zero_mul, add_zero, one_mul, one_mul, ← kd_def] at this
    --> this : Tendsto (fun x => (∫ (x_1 : X 4), ↑K (t x • x_1) * ↑K (t x • x_1) * (f.d v x_1 * f.d v x_1)) + t x * ((2 * ∫ (x_1 : X 4), ↑K (t x • x_1) * K.d v (t x • x_1) * (↑f x_1 * f.d v x_1)) + t x * ∫ (x_1 : X 4), K.d v (t x • x_1) * K.d v (t x • x_1) * (↑f x_1 * ↑f x_1))) atTop (𝓝 (((kd v) f) f))
    refine this.congr fun n => Eq.symm ((kd_def ..).trans (int_fin (int_add2 (a.1 n) (int_cmul (int_add2 (int_cmul (b.1 n) 2) (int_cmul (e.1 n) (t n))) (t n))) (fun x => ?_) rfl))
    --> n : ℕ;  x : X 4
    --> ⊢ (g n).d v x * (g n).d v x = ↑K (t n • x) * ↑K (t n • x) * (f.d v x * f.d v x) + t n * (2 * (↑K (t n • x) * K.d v (t n • x) * (↑f x * f.d v x)) + t n * (K.d v (t n • x) * K.d v (t n • x) * (↑f x * ↑f x)))
    have h : HD (fun x => K (t n • x)) (fun x => K.d v (t n • x) * t n) v := fun x =>
      ((K.hd v (t n • x)).comp_of_eq 0 (hasDerivAt_mul_const (t n)) (by simp)).congr_of_eventuallyEq (.of_forall fun s => by simp [smul_smul, mul_comm])
    rw [Fn.d_eq (f := g n) (h.mul (f.hd v))]; /-> ⊢ (K.d v (t n • x) * t n * ↑f x + ↑K (t n • x) * f.d v x) * (K.d v (t n • x) * t n * ↑f x + ↑K (t n • x) * f.d v x) = … -/ ring
  refine ⟨g, fun n => ⟨sm n, cs n, fun i j a b x => ?_⟩, W _ (Pol.const 1).wt, ?_⟩
  --> n : ℕ;  i j : Fin 4;  a : i ≠ j;  b : ↑i < 2 ↔ ↑j < 2;  x : Fin 4 → Space
  --> ⊢ ↑(g n) (x ∘ ⇑(swap i j)) = -↑(g n) x
  · exact (congrArg₂ (· * ·) (χp (t n • x) (swap i j)) (p i j a b x)).trans (mul_neg ..)
  --> ⊢ Tendsto (fun n => (HH (g n)) (g n)) atTop (𝓝 ((HH f) f))
  · simp only [HH_def, kin_def, vn_def]
    --> ⊢ Tendsto (fun n => ∑ x, (1 / 2 * ∑ k, ((kd (ev x k)) (g n)) (g n) + (∑ j < x, ((ve x j) (g n)) (g n) - ∑ a ∈ range 5, ZZ a * ((cv (un x) (RR a)) (g n)) (g n)))) atTop (𝓝 (∑ x, (1 / 2 * ∑ k, ((kd (ev x k)) f) f + (∑ j < x, ((ve x j) f) f - ∑ a ∈ range 5, ZZ a * ((cv (un x) (RR a)) f) f))))
    exact tendsto_finset_sum _ fun i _ => ((tendsto_finset_sum _ fun k _ => D _).const_mul _).add ((tendsto_finset_sum _ fun j _ => W _ (wt_coul _ _)).sub (tendsto_finset_sum _ fun a _ => (W _ (wt_coul _ _)).const_mul _))

structure Ad (f : Fn 4) : Prop where
  s : ContDiff ℝ ∞ f.fn
  a : pm (swap 0 2) f = -f
  b : pm (swap 1 3) f = -f
lemma sm_pm {f : Fn 4} (c : ContDiff ℝ ∞ f.fn) (σ) : ContDiff ℝ ∞ (pm σ f).fn := c.comp (contDiff_pi.2 fun i => contDiff_apply ℝ Space (σ i))
lemma pm_sw (i j) (f : Fn 4) : pm (swap i j) (pm (swap i j) f) = f := by rw [pm_pm, Equiv.swap_mul_self]; rfl
lemma pauli_iff (f : Fn 4) : Pauli 2 (pm (swap 1 2) f) ↔ pm (swap 0 2) f = -f ∧ pm (swap 1 3) f = -f := by
  have : ∀ i j : Fin 4, (∀ x, pm (swap 1 2) f (x ∘ swap i j) = - pm (swap 1 2) f x) ↔ pm (swap 1 2 * (swap i j * swap 1 2)) f = -f := fun i j => by
    --> i j : Fin 4
    --> ⊢ (∀ (x : Fin 4 → Space), ↑((pm (swap 1 2)) f) (x ∘ ⇑(swap i j)) = -↑((pm (swap 1 2)) f) x) ↔ (pm (swap 1 2 * (swap i j * swap 1 2))) f = -f
    rw [← pm_pm, ← pm_pm, Function.Involutive.eq_iff (f := pm (swap (1 : Fin 4) 2)) (pm_sw 1 2), Fn.ext_iff]; /-> ⊢ … ↔ ∀ (x : X 4), ↑((pm (swap i j)) ((pm (swap 1 2)) f)) x = ↑((pm (swap 1 2)) (-f)) x -/ rfl
  simp only [Pauli, this]
  --> ⊢ (∀ (i j : Fin 4), i ≠ j → (↑i < 2 ↔ ↑j < 2) → (pm (swap 1 2 * (swap i j * swap 1 2))) f = -f) ↔ …
  have e : ∀ i j : Fin 4, i ≠ j → (i.val < 2 ↔ j.val < 2) → swap 1 2 * (swap i j * swap 1 2) = swap 0 2 ∨ swap 1 2 * (swap i j * swap 1 2) = swap 1 3 := by decide +kernel
  refine ⟨fun h => ⟨?_, ?_⟩, fun h i j a b => by rcases e i j a b with e | e <;> rw [e]; /-> h : (pm (swap 0 2)) f = -f ∧ (pm (swap 1 3)) f = -f;  i j : Fin 4;  a : i ≠ j;  b : ↑i < 2 ↔ ↑j < 2;  e : swap 1 2 * (swap i j * swap 1 2) = swap 0 2  ⊢ (pm (swap 0 2)) f = -f -/ exacts [h.1, h.2]⟩
  --> h : ∀ (i j : Fin 4), i ≠ j → (↑i < 2 ↔ ↑j < 2) → (pm (swap 1 2 * (swap i j * swap 1 2))) f = -f
  --> ⊢ (pm (swap 0 2)) f = -f
  · exact (congrArg (pm · f) (by decide)).trans (h 0 1 (by decide) (by decide))
  --> h : ∀ (i j : Fin 4), i ≠ j → (↑i < 2 ↔ ↑j < 2) → (pm (swap 1 2 * (swap i j * swap 1 2))) f = -f
  --> ⊢ (pm (swap 1 3)) f = -f
  · exact (congrArg (pm · f) (by decide)).trans (h 2 3 (by decide) (by decide))
lemma Ad.lin {f g} (h : Ad f) (k : Ad g) (s t : ℝ) : Ad (s • f + t • g) := by
  refine ⟨(h.s.const_smul s).add (k.s.const_smul t), ?_, ?_⟩ <;> simp only [map_add, map_smul, h.a, h.b, k.a, k.b] <;> module
def E0 : ℝ := mol.groundEnergy - nuclearRepulsion nuclei
def QF : BF 4 := HH - E0 • ip
lemma QF_def (f g) : QF f g = HH f g - E0 * ip f g := rfl
lemma state_of {f : Fn 4} (c : ContDiff ℝ ∞ f.fn) (s : HasCompactSupport f.fn) (p : Pauli 2 f) (n : 0 < ip f f) : ∃ ψ, mol.IsState ψ ∧ mol.energy ψ = HH f f / ip f f + nuclearRepulsion nuclei := by
  have e : ∀ B : BF 4, B ((√(ip f f))⁻¹ • f) ((√(ip f f))⁻¹ • f) = B f f / ip f f := fun B => by
    --> B : BF 4  ⊢ (B ((√((ip f) f))⁻¹ • f)) ((√((ip f) f))⁻¹ • f) = (B f) f / (ip f) f
    simp only [map_smul, LinearMap.smul_apply, smul_eq_mul]; /-> ⊢ (√((ip f) f))⁻¹ * ((√((ip f) f))⁻¹ * (B f) f) = (B f) f / (ip f) f -/ rw [← mul_assoc, ← mul_inv, mul_self_sqrt n.le, inv_mul_eq_div]
  refine ⟨((√(ip f f))⁻¹ • f).fn, ⟨c.const_smul (√(ip f f))⁻¹, s.mul_left, fun i j a b x => by simp [p i j a b x], ?_⟩, ?_⟩
  --> ⊢ ∫ (x : Fin 4 → Space), ↑((√((ip f) f))⁻¹ • f) x ^ 2 = 1
  · simp only [sq]; /-> ⊢ ∫ (x : Fin 4 → Space), ↑((√((ip f) f))⁻¹ • f) x * ↑((√((ip f) f))⁻¹ • f) x = 1 -/ rw [← ip_def, e, div_self n.ne']
  --> ⊢ mol.energy ↑((√((ip f) f))⁻¹ • f) = (HH f) f / (ip f) f + nuclearRepulsion nuclei
  · rw [energy_eq ((√(ip f f))⁻¹ • f) (c.const_smul (√(ip f f))⁻¹), e, e, div_self n.ne', mul_one]
lemma state_fn {ψ} (h : mol.IsState ψ) : ∃ f, Ad f ∧ ψ = (pm (swap 1 2) f).fn ∧ ip f f = 1 ∧ mol.energy ψ = HH f f + nuclearRepulsion nuclei := by
  let f := Fn.mk ψ (nice_cs h.1 h.2.1)
  have p := (pauli_iff (pm (swap 1 2) f)).1 (by rw [pm_sw]; /-> ⊢ Pauli 2 ↑f -/ exact h.2.2.1)
  --> p : (pm (swap 0 2)) ((pm (swap 1 2)) f) = -(pm (swap 1 2)) f ∧ (pm (swap 1 3)) ((pm (swap 1 2)) f) = -(pm (swap 1 2)) f
  have n : ip f f = 1 := by rw [ip_def, ← h.2.2.2]; simp only [sq]; /-> ⊢ ∫ (x : X 4), ↑f x * ↑f x = ∫ (x : Fin 4 → Space), ψ x * ψ x -/ rfl
  exact ⟨pm (swap 1 2) f, ⟨sm_pm (f := f) h.1 _, p.1, p.2⟩, by rw [pm_sw]; rfl, by rw [ip_pm, n], (energy_eq f h.1).trans (by rw [HH_pm, n, mul_one])⟩

variable [hb : Fact FactsNb] [hc : Fact FactsNc] [hd : Fact FactsNd] [he : Fact FactsNe] [hf : Fact FactsNf]
lemma bddE : BddBelow (mol.energy '' {ψ | mol.IsState ψ}) := by
  obtain ⟨C, hC⟩ : ∃ C, ∀ u : Fn 1, 0 ≤ aa 0 u u + C * ip u u := ⟨∑ p ∈ range M, |be p|, fun u => by
    --> u : Fn 1  ⊢ 0 ≤ ((aa 0) u) u + (∑ p ∈ range M, |be p|) * (ip u) u
    have a := alp_nn u
    --> a : 0 ≤ alp u
    have b : 0 ≤ ∑ p ∈ range M, (be p * e1 p u * e1 p u + |be p| * ip u u) := sumn fun p hp => by
      --> p : ℕ;  hp : p < M  ⊢ 0 ≤ be p * (e1 p) u * (e1 p) u + |be p| * (ip u) u
      have := (single_le_sum (fun p _ => sq_nonneg (e1 p u)) (mem_range.2 hp)).trans ((up1 u).1 M).2
      --> this : (e1 p) u ^ 2 ≤ (ip u) u
      nlinarith [abs_nonneg (be p), neg_abs_le (be p), sq_nonneg (e1 p u)]
    rw [sum_add_distrib, ← sum_mul] at b; rw [alp, BB] at a
    --> a : 0 ≤ ((aa 0) u) u - (∑ p ∈ range M, be p * (e1 p) u * (e1 p) u + ∑ i ∈ range 2, (∑ p ∈ range M, uu i p * (e1 p) u) * ∑ p ∈ range M, uu i p * (e1 p) u)
    --> b : 0 ≤ ∑ x ∈ range M, be x * (e1 x) u * (e1 x) u + (∑ i ∈ range M, |be i|) * (ip u) u
    linarith [sumn (n := 2) fun i _ => mul_self_nonneg (∑ p ∈ range M, uu i p * e1 p u)]⟩
  have H := fun {n} (i : Fin n) f => (hs_aa i f).add ((hs_ip f).mul_left C)
  --> H : ∀ {n : ℕ} (i : Fin n) (f : Fn (n + 1)), HasSum (fun b => ((aa i) ((cc b) f)) ((cc b) f) + C * (ip ((cc b) f)) ((cc b) f)) (((aa i.succ) f) f + C * (ip f) f)
  have A : ∀ i (f : Fn 4), 0 ≤ aa i f f + C * ip f f := fun i f => by
    --> i : Fin 4;  f : Fn 4  ⊢ 0 ≤ ((aa i) f) f + C * (ip f) f
    rw [aa, ← op_pm (swap i 3), ← ip_pm (swap i 3), Equiv.swap_apply_left]
    --> ⊢ 0 ≤ ((op 1 1.65 ZZ 3) ((pm (swap i 3)) f)) ((pm (swap i 3)) f) + C * (ip ((pm (swap i 3)) f)) ((pm (swap i 3)) f)
    exact (H (Fin.succ (Fin.succ 0)) _).nonneg fun _ => (H _ _).nonneg fun _ => (H 0 _).nonneg fun _ => hC _
  refine ⟨∑ _i : Fin 4, (-C - 1.65) + nuclearRepulsion nuclei, ?_⟩
  --> ⊢ ∑ _i, (-C - 1.65) + nuclearRepulsion nuclei ∈ lowerBounds (mol.energy '' {ψ | mol.IsState ψ})
  rintro _ ⟨ψ, h, rfl⟩
  --> ψ : (Fin 4 → Space) → ℝ;  h : ψ ∈ {ψ | mol.IsState ψ}
  --> ⊢ ∑ _i, (-C - 1.65) + nuclearRepulsion nuclei ≤ mol.energy ψ
  obtain ⟨f, -, -, n, e⟩ := state_fn h
  --> f : Fn 4;  n : (ip f) f = 1;  e : mol.energy ψ = (HH f) f + nuclearRepulsion nuclei
  rw [e, HH_def]; refine add_le_add (sum_le_sum fun i _ => ?_) le_rfl
  --> i : Fin 4;  x✝ : i ∈ univ  ⊢ -C - 1.65 ≤ ((kin i) f) f + (∑ j < i, ((ve i j) f) f - ((vn ZZ i) f) f)
  have := A i f
  --> this : 0 ≤ ((aa i) f) f + C * (ip f) f
  rw [aa, op_def, n] at this; /-> this : 0 ≤ 1 * ((kin i) f) f + 1.65 * 1 - ((vn ZZ i) f) f + C * 1 -/ linarith [show 0 ≤ ∑ j ∈ Iio i, ve i j f f from sum_nonneg fun _ _ => cv_nn ..]
lemma QF_nn {f} (h : Ad f) : 0 ≤ QF f f := by
  obtain ⟨g, a, b, c⟩ := cutoff _ (sm_pm h.s _) ((pauli_iff f).2 ⟨h.a, h.b⟩)
  --> g : ℕ → Fn 4;  a : ∀ (n : ℕ), ContDiff ℝ ∞ ↑(g n) ∧ HasCompactSupport ↑(g n) ∧ Pauli 2 ↑(g n)
  --> b : Tendsto (fun n => (ip (g n)) (g n)) atTop (𝓝 ((ip ((pm (swap 1 2)) f)) ((pm (swap 1 2)) f)))
  --> c : Tendsto (fun n => (HH (g n)) (g n)) atTop (𝓝 ((HH ((pm (swap 1 2)) f)) ((pm (swap 1 2)) f)))
  rw [ip_pm] at b; rw [HH_pm] at c
  --> b : Tendsto (fun n => (ip (g n)) (g n)) atTop (𝓝 ((ip f) f))
  --> c : Tendsto (fun n => (HH (g n)) (g n)) atTop (𝓝 ((HH f) f))
  refine ge_of_tendsto' (c.sub (b.const_mul E0)) fun n => ?_
  --> n : ℕ  ⊢ 0 ≤ (HH (g n)) (g n) - E0 * (ip (g n)) (g n)
  rcases (ip_nn (g n)).eq_or_lt with z | z
  --> z : 0 = (ip (g n)) (g n)
  · have := ((g n).dec.mul (g n).dec).1.ae_eq_iff_eq volume continuous_const |>.1 ((integral_eq_zero_iff_of_nonneg (fun x => mul_self_nonneg (g n x)) ((g n).dec.mul (g n).dec).int).1 (by rw [← ip_def, ← z]))
    --> this : (fun x => ↑(g n) x * ↑(g n) x) = fun x => Real.zero✝
    rw [show g n = 0 from Fn.ext fun x => mul_self_eq_zero.1 (congrFun this x)]; /-> ⊢ 0 ≤ (HH 0) 0 - E0 * (ip 0) 0 -/ simp
  --> z : 0 < (ip (g n)) (g n)
  · obtain ⟨ψ, s, e⟩ := state_of (a n).1 (a n).2.1 (a n).2.2 z
    --> ψ : (Fin 4 → Space) → ℝ;  s : mol.IsState ψ
    --> e : mol.energy ψ = (HH (g n)) (g n) / (ip (g n)) (g n) + nuclearRepulsion nuclei
    have : mol.groundEnergy ≤ _ := csInf_le bddE ⟨ψ, s, e⟩
    --> this : mol.groundEnergy ≤ (HH (g n)) (g n) / (ip (g n)) (g n) + nuclearRepulsion nuclei
    rw [sub_nonneg, ← le_div_iff₀ z, E0]; /-> ⊢ mol.groundEnergy - nuclearRepulsion nuclei ≤ (HH (g n)) (g n) / (ip (g n)) (g n) -/ linarith
lemma Ad_phi (h) : Ad (phi h) := by
  refine ⟨?_, (FS_phi h).a, (FS_phi h).b⟩
  --> ⊢ ContDiff ℝ ∞ ↑(phi h)
  have S : ∀ {ι : Type} (s : Finset ι) (c : ι → ℝ) (f : ι → Fn 4), (∀ i ∈ s, ContDiff ℝ ∞ (f i).fn) → ContDiff ℝ ∞ (∑ i ∈ s, c i • f i).fn := fun s c f h => by
    --> ι✝ : Type;  s : Finset ι✝;  c : ι✝ → ℝ;  f : ι✝ → Fn 4;  h : ∀ i ∈ s, ContDiff ℝ ∞ ↑(f i)
    --> ⊢ ContDiff ℝ ∞ ↑(∑ i ∈ s, c i • f i)
    rw [funext (Fn.sum_apply s _)]; /-> ⊢ ContDiff ℝ ∞ fun x => ∑ i ∈ s, ↑(c i • f i) x -/ exact ContDiff.sum fun i hi => (h i hi).const_smul (c i)
  refine S _ _ _ fun k hk => S _ _ _ fun σ _ => sm_pm ?_ σ
  --> k : ℕ;  hk : k ∈ range KP;  σ : Equiv.Perm (Fin 4);  x✝ : σ ∈ univ  ⊢ ContDiff ℝ ∞ ↑(gk k)
  rw [gk, g4_eq (gp_k (mem_range.1 hk)).pd]; unfold gs qf cx; simp only [dotProduct, Matrix.mulVec]; /-> ⊢ ContDiff ℝ ∞ fun x => rexp (-∑ k_1, ∑ x_1, ((x x_1).ofLp k_1 - V4 (s4 k) x_1 * ez k_1) * ∑ x_2, MX4 (A4 k) x_1 x_2 * ((x x_2).ofLp k_1 - V4 (s4 k) x_2 * ez k_1)) -/ fun_prop
lemma E0_lt : E0 ≤ EU ∧ 0 < ip (phi 2) (phi 2) := by
  have a := QF_nn (Ad_phi 2); have b := (prima1 2).trans_lt hf.1.2.1
  --> a : 0 ≤ (QF (phi 2)) (phi 2);  b : prim 2 1 < 0
  rw [← HH_phi] at b; rw [QF_def] at a
  --> a : 0 ≤ (HH (phi 2)) (phi 2) - E0 * (ip (phi 2)) (phi 2)
  --> b : (HH (phi 2)) (phi 2) - EU * (ip (phi 2)) (phi 2) < 0
  have n := ip_nn (phi 2)
  --> n : 0 ≤ (ip (phi 2)) (phi 2)
  exact ⟨by by_contra! e; nlinarith, n.lt_of_ne fun e => by rw [← e] at a b; /-> a : 0 ≤ (HH (phi 2)) (phi 2) - E0 * 0;  b : (HH (phi 2)) (phi 2) - EU * 0 < 0;  e : 0 = (ip (phi 2)) (phi 2)  ⊢ False -/ linarith⟩
lemma exE : (mol.energy '' {ψ | mol.IsState ψ}).Nonempty := by
  obtain ⟨g, a, b, -⟩ := cutoff _ (sm_pm (Ad_phi 2).s _) ((pauli_iff _).2 ⟨(Ad_phi 2).a, (Ad_phi 2).b⟩)
  --> g : ℕ → Fn 4;  a : ∀ (n : ℕ), ContDiff ℝ ∞ ↑(g n) ∧ HasCompactSupport ↑(g n) ∧ Pauli 2 ↑(g n)
  --> b : Tendsto (fun n => (ip (g n)) (g n)) atTop (𝓝 ((ip ((pm (swap 1 2)) (phi 2))) ((pm (swap 1 2)) (phi 2))))
  rw [ip_pm] at b
  --> b : Tendsto (fun n => (ip (g n)) (g n)) atTop (𝓝 ((ip (phi 2)) (phi 2)))
  obtain ⟨n, z⟩ := (b.eventually_const_lt E0_lt.2).exists
  --> n : ℕ;  z : 0 < (ip (g n)) (g n)
  obtain ⟨ψ, s, e⟩ := state_of (a n).1 (a n).2.1 (a n).2.2 z
  --> ψ : (Fin 4 → Space) → ℝ;  s : mol.IsState ψ
  --> e : mol.energy ψ = (HH (g n)) (g n) / (ip (g n)) (g n) + nuclearRepulsion nuclei
  exact ⟨_, ψ, s, e⟩
lemma wlv_smul (a : ℝ) (u l) : wlv (a • u) l = a^2 * wlv u l := tendsto_nhds_unique (wlv_lim _ l) (((wlv_lim u l).const_mul _).congr fun N => by
  --> ⊢ a ^ 2 * WL N (c4 u) l = WL N (c4 (a • u)) l
  simp only [WL, ← S4_mul, c4_smul]; /-> ⊢ (S4 N fun r s p q => a ^ 2 * ((if lv r s p q = l then 1 else 0) * c4 u r s p q ^ 2)) = S4 N fun r s p q => (if lv r s p q = l then 1 else 0) * (a * c4 u r s p q) ^ 2 -/ exact S4e fun _ _ _ _ => by ring)
lemma ref_le {σ u} (k : FS σ u) : 4 * c4 u 0 0 1 1 ^ 2 ≤ ip u u := le_trans (by
  --> ⊢ 4 * c4 u 0 0 1 1 ^ 2 ≤ (fun N => S4 N fun r s p q => c4 u r s p q ^ 2) 2
  simp [S4, S2, sum2, k.sy.z1, k.sy.z2, k.sy.a 0 _ 1, k.sy.b _ 0 _ 1]; linarith) ((up4 u).1 2).2
lemma QF_comm (f g) : QF f g = QF g f := by rw [QF_def, QF_def, HH_comm, ip_comm]
lemma key {h} (hh : h < 2) : ∃ C, ∀ u, FS 1 u → c4 u 0 0 1 1 ≠ 0 → ∑ l ∈ range 5, kk h l * wlv u l ≤ QF u u + C * (c4 u 0 0 1 1 * QF u (phi h)) := by
  have M2 := M2le
  --> M2 : 2 ≤ M
  obtain ⟨n, d⟩ := hf.1.2.2.1 h hh
  --> n : prima h 0 < 4 * ten h 0 0 0 1 1 ^ 2;  d : prima h 1 + (rp h 0 * prima h 0 + 2 * «over» h) ≤ dual h
  rw [← TT_in hh (by omega) (by omega) (by omega) (by omega) (by omega)] at n
  --> n : prima h 0 < 4 * TT h 0 0 0 1 1 ^ 2
  replace d := (add_le_add (prima1 h) le_rfl).trans d
  --> d : prim h 1 + (rp h 0 * prima h 0 + 2 * «over» h) ≤ dual h
  rw [prima0, ← ip_phi] at n d; rw [← HH_phi] at d
  --> n : (ip (phi h)) (phi h) < 4 * TT h 0 0 0 1 1 ^ 2
  --> d : (HH (phi h)) (phi h) - EU * (ip (phi h)) (phi h) + (rp h 0 * (ip (phi h)) (phi h) + 2 * «over» h) ≤ dual h
  have e : c4 (phi h) 0 0 1 1 + TT h 0 0 0 1 1 ≠ 0 := fun e => by have := ref_le (FS_phi h); rw [eq_neg_of_add_eq_zero_left e] at this; /-> e : c4 (phi h) 0 0 1 1 + TT h 0 0 0 1 1 = 0;  this : 4 * (-TT h 0 0 0 1 1) ^ 2 ≤ (ip (phi h)) (phi h)  ⊢ False -/ linarith
  refine ⟨-2 / (c4 (phi h) 0 0 1 1 + TT h 0 0 0 1 1), fun u k z => ?_⟩
  --> u : Fn 4;  k : FS 1 u;  z : c4 u 0 0 1 1 ≠ 0
  --> ⊢ ∑ l ∈ range 5, kk h l * wlv u l ≤ (QF u) u + -2 / (c4 (phi h) 0 0 1 1 + TT h 0 0 0 1 1) * (c4 u 0 0 1 1 * (QF u) (phi h))
  obtain ⟨t, v, rfl, kv, zv⟩ : ∃ (t : ℝ) (v : Fn 4), u = t • v ∧ FS 1 v ∧ c4 v 0 0 1 1 = c4 (phi h) 0 0 1 1 + TT h 0 0 0 1 1 :=
    ⟨_, _, (inv_smul_smul₀ (div_ne_zero e z) u).symm, k.smul _, by rw [c4_smul, div_mul_cancel₀ _ z]⟩
  --> ⊢ ∑ l ∈ range 5, kk h l * wlv (t • v) l ≤ (QF (t • v)) (t • v) + … * (c4 (t • v) 0 0 1 1 * (QF (t • v)) (phi h))
  have kΨ := kv.sub (FS_phi h)
  --> kΨ : FS 1 (v - phi h)
  have zΨ : c4 (v - phi h) 0 0 1 1 = TT h 0 0 0 1 1 := by rw [c4_sub, zv]; /-> ⊢ c4 (phi h) 0 0 1 1 + TT h 0 0 0 1 1 - c4 (phi h) 0 0 1 1 = TT h 0 0 0 1 1 -/ ring
  have a := dual_lb hh kΨ (FS_phi h) zΨ (over_lim hh)
  --> a : dual h + ∑ l ∈ range 5, kk h l * wlv (phi h + (v - phi h)) l ≤ EE (v - phi h) + rp h 0 * (ip (phi h)) (phi h) + 2 * «over» h
  have b := mul_nonneg (sub_nonneg.2 E0_lt.1) (sub_nonneg.2 (n.le.trans (zΨ ▸ ref_le kΨ)))
  --> b : 0 ≤ (EU - E0) * ((ip (v - phi h)) (v - phi h) - (ip (phi h)) (phi h))
  rw [add_sub_cancel, HH_EE kΨ (one_mul 1)] at a
  --> a : dual h + ∑ l ∈ range 5, kk h l * wlv v l ≤ (HH (v - phi h)) (v - phi h) - EU * (ip (v - phi h)) (v - phi h) + rp h 0 * (ip (phi h)) (phi h) + 2 * «over» h
  simp only [map_sub, LinearMap.sub_apply, HH_comm (phi h) v, ip_comm (phi h) v] at a b
  --> a : … ≤ (HH v) v - (HH v) (phi h) - ((HH v) (phi h) - (HH (phi h)) (phi h)) - EU * ((ip v) v - (ip v) (phi h) - ((ip v) (phi h) - (ip (phi h)) (phi h))) + rp h 0 * (ip (phi h)) (phi h) + 2 * «over» h
  --> b : 0 ≤ (EU - E0) * ((ip v) v - (ip v) (phi h) - ((ip v) (phi h) - (ip (phi h)) (phi h)) - (ip (phi h)) (phi h))
  have c : ∑ l ∈ range 5, kk h l * wlv v l ≤ QF v v - 2 * QF v (phi h) := by simp only [QF_def]; /-> ⊢ ∑ l ∈ range 5, kk h l * wlv v l ≤ (HH v) v - E0 * (ip v) v - 2 * ((HH v) (phi h) - E0 * (ip v) (phi h)) -/ linarith
  simp only [wlv_smul, mul_left_comm (kk h _), ← mul_sum, map_smul, LinearMap.smul_apply, smul_eq_mul, c4_smul, zv]
  --> ⊢ t ^ 2 * ∑ i ∈ range 5, kk h i * wlv v i ≤ t * (t * (QF v) v) + … * (t * (c4 (phi h) 0 0 1 1 + TT h 0 0 0 1 1) * (t * (QF v) (phi h)))
  exact (mul_le_mul_of_nonneg_left c (sq_nonneg t)).trans_eq (by field_simp; /-> ⊢ t ^ 2 * ((QF v) v - 2 * (QF v) (phi h)) = t ^ 2 * ((QF v) v + -(2 * (QF v) (phi h))) -/ ring)
lemma gapQ {σ u} (k : FS σ u) (s2 : σ * σ = 1) (z : c4 u 0 0 1 1 = 0) : ip u u ≤ 1000 * QF u u := by
  have := gap_lb two_pos k s2 z
  --> this : 1e-3 * (ip u) u ≤ EE u
  rw [HH_EE k s2] at this; rw [QF_def]; /-> this : 1e-3 * (ip u) u ≤ (HH u) u - EU * (ip u) u  ⊢ (ip u) u ≤ 1000 * ((HH u) u - E0 * (ip u) u) -/ linarith [mul_le_mul_of_nonneg_right E0_lt.1 (ip_nn u)]
lemma par_ok {h} (hh : h < 2) : Par (ob4 h 1) (ob4 h 2) (ob4 h 3) := by
  obtain ⟨-, a, b, c, d, e, -⟩ := hf.1.2.2.2.1 h hh; /-> a : 0 < ob4 h 1;  b : ob4 h 1 < 1;  c : 0 < ob4 h 2;  d : 0 < ob4 h 3;  e : 1 / ob4 h 2 + 4 / (3 * ob4 h 3) ≤ 1 -/ exact ⟨a, b, c, d, e⟩
lemma real_fin {w : ℕ → ℝ} (w0 : ∀ l, 0 ≤ w l) (n : NN w = 1) (k : ∀ h < 2, ∑ l ∈ range 5, kk h l * w l ≤ 0) :
    8 - LO (ob4 0 1) (ob4 0 2) (ob4 0 3) w ≤ bd 0 ∧ HI (ob4 1 1) (ob4 1 2) (ob4 1 3) w - 8 ≤ bd 1 := by
  have F := hf.1.2.2.2.1
  --> F : ∀ h < 2, 0 ≤ ob4 h 0 ∧ 0 < ob4 h 1 ∧ ob4 h 1 < 1 ∧ 0 < ob4 h 2 ∧ 0 < ob4 h 3 ∧ 1 / ob4 h 2 + 4 / (3 * ob4 h 3) ≤ 1 ∧ 0 ≤ ob4 h 4 ∧ ∀ l < 5, kap h l ≤ bd h + ob4 h 0 * kk h l
  have n' : ∑ l ∈ range 5, w l = 1 := by simpa [sum_range_succ, NN] using n
  have X0 : 0 ≤ XN w := by rw [XN]; /-> ⊢ 0 ≤ w 1 + 2 * w 2 + 3 * w 3 + 4 * w 4 -/ linarith [w0 1, w0 2, w0 3, w0 4]
  have X : XN w ≤ ob4 2 0 := by
    have := suml fun l a => mul_le_mul_of_nonneg_right (hf.1.2.2.2.2.1 l a) (w0 l)
    --> this : ∑ i ∈ range 5, ↑i * w i ≤ ∑ i ∈ range 5, (ob4 2 0 + ob4 0 4 * kk 0 i + ob4 1 4 * kk 1 i) * w i
    simp only [add_mul, sum_add_distrib, mul_assoc, ← mul_sum, n'] at this
    --> this : ∑ i ∈ range 5, ↑i * w i ≤ ob4 2 0 * 1 + ob4 0 4 * ∑ i ∈ range 5, kk 0 i * w i + ob4 1 4 * ∑ i ∈ range 5, kk 1 i * w i
    rw [show XN w = ∑ l ∈ range 5, l * w l by simp [sum_range_succ, XN]]
    --> ⊢ ∑ l ∈ range 5, ↑l * w l ≤ ob4 2 0
    linarith [mul_nonpos_of_nonneg_of_nonpos (F 0 two_pos).2.2.2.2.2.2.1 (k 0 two_pos), mul_nonpos_of_nonneg_of_nonpos (F 1 one_lt_two).2.2.2.2.2.2.1 (k 1 one_lt_two)]
  have K : ∀ h < 2, ∑ l ∈ range 5, kap h l * w l ≤ bd h := fun h hh => by
    --> h : ℕ;  hh : h < 2  ⊢ ∑ l ∈ range 5, kap h l * w l ≤ bd h
    have := suml fun l a => mul_le_mul_of_nonneg_right ((F h hh).2.2.2.2.2.2.2 l a) (w0 l)
    --> this : ∑ i ∈ range 5, kap h i * w i ≤ ∑ i ∈ range 5, (bd h + ob4 h 0 * kk h i) * w i
    simp only [add_mul, sum_add_distrib, mul_assoc, ← mul_sum, n'] at this
    --> this : ∑ i ∈ range 5, kap h i * w i ≤ bd h * 1 + ob4 h 0 * ∑ i ∈ range 5, kk h i * w i
    linarith [mul_nonpos_of_nonneg_of_nonpos (F h hh).1 (k h hh)]
  have R : ∀ {s α β}, Par s α β → 0 ≤ 1 / s - 1 ∧ RS α β w ≤ ob4 2 0 * (6 * α * w 1 + 6 * β * w 3) := fun {s α β} ⟨a, b, c, d, _⟩ => by
    --> s α β : ℝ;  x✝ : Par s α β;  a : 0 < s;  b : s < 1;  c : 0 < α;  d : 0 < β
    --> ab✝ : 1 / α + 4 / (3 * β) ≤ 1  ⊢ 0 ≤ 1 / s - 1 ∧ RS α β w ≤ ob4 2 0 * (6 * α * w 1 + 6 * β * w 3)
    have := w0 1; have := w0 2; have := w0 3; have := w0 4
    --> this✝² : 0 ≤ w 1;  this✝¹ : 0 ≤ w 2;  this✝ : 0 ≤ w 3;  this : 0 ≤ w 4
    refine ⟨by rw [sub_nonneg, le_div_iff₀ a]; linarith, le_trans ?_ (mul_le_mul_of_nonneg_right X (by positivity))⟩
    --> ⊢ RS α β w ≤ XN w * (6 * α * w 1 + 6 * β * w 3)
    rw [RS, XN]; /-> ⊢ 12 * α * (w 1 * w 2) + 12 * β * (w 2 * w 3) + 24 * β * (w 3 * w 4) ≤ (w 1 + 2 * w 2 + 3 * w 3 + 4 * w 4) * (6 * α * w 1 + 6 * β * w 3) -/ linarith [show 0 ≤ α * w 1 * (w 1 + 3 * w 3 + 4 * w 4) + β * w 3 * (w 1 + 3 * w 3) by positivity]
  constructor
  --> ⊢ 8 - LO (ob4 0 1) (ob4 0 2) (ob4 0 3) w ≤ bd 0
  · have P := par_ok two_pos
    --> P : Par (ob4 0 1) (ob4 0 2) (ob4 0 3)
    have a := K 0 two_pos
    --> a : ∑ l ∈ range 5, kap 0 l * w l ≤ bd 0
    have b := mul_le_mul_of_nonneg_left (R P).2 (R P).1
    --> b : (1 / ob4 0 1 - 1) * RS (ob4 0 2) (ob4 0 3) w ≤ (1 / ob4 0 1 - 1) * (ob4 2 0 * (6 * ob4 0 2 * w 1 + 6 * ob4 0 3 * w 3))
    have c := mul_nonneg (mul_nonneg (sub_nonneg.2 P.s1.le) (w0 1)) (show 0 ≤ w 0 - 1 + ob4 2 0 by rw [NN] at n; rw [XN] at X; /-> n : w 0 + w 1 + w 2 + w 3 + w 4 = 1;  X : w 1 + 2 * w 2 + 3 * w 3 + 4 * w 4 ≤ ob4 2 0 -/ linarith [w0 2, w0 3, w0 4])
    --> c : 0 ≤ (1 - ob4 0 1) * w 1 * (w 0 - 1 + ob4 2 0)
    have d := sq_nonneg (XN w - ob4 2 1)
    --> d : 0 ≤ (XN w - ob4 2 1) ^ 2
    have e := congrArg (ob4 2 1 ^ 2 * ·) n
    --> e : ob4 2 1 ^ 2 * NN w = ob4 2 1 ^ 2 * 1
    rw [LO, n]; simp [sum_range_succ, kap] at a; simp only [XN, NN, one_div] at b d e ⊢; linarith
  --> ⊢ HI (ob4 1 1) (ob4 1 2) (ob4 1 3) w - 8 ≤ bd 1
  · have P := par_ok one_lt_two
    --> P : Par (ob4 1 1) (ob4 1 2) (ob4 1 3)
    have a := K 1 one_lt_two
    --> a : ∑ l ∈ range 5, kap 1 l * w l ≤ bd 1
    have b := mul_le_mul_of_nonneg_left (R P).2 (add_nonneg (R P).1 zero_le_two)
    --> b : (1 / ob4 1 1 - 1 + 2) * RS (ob4 1 2) (ob4 1 3) w ≤ (1 / ob4 1 1 - 1 + 2) * (ob4 2 0 * (6 * ob4 1 2 * w 1 + 6 * ob4 1 3 * w 3))
    have c := mul_nonneg (mul_nonneg (add_nonneg zero_le_one P.s0.le) (w0 1)) (show 0 ≤ 1 - w 0 by rw [NN] at n; /-> n : w 0 + w 1 + w 2 + w 3 + w 4 = 1 -/ linarith [w0 1, w0 2, w0 3, w0 4])
    --> c : 0 ≤ (1 + ob4 1 1) * w 1 * (1 - w 0)
    have Y : ob4 2 2 ≤ XN w := by
      obtain ⟨m0, m1, m⟩ := hf.1.2.2.2.2.2.1
      --> m0 : 0 ≤ ob4 2 3;  m1 : 0 ≤ ob4 2 4;  m : ∀ l < 5, ob4 2 2 ≤ ↑l + ob4 2 3 * kk 0 l + ob4 2 4 * kk 1 l
      have := suml fun l a => mul_le_mul_of_nonneg_right (m l a) (w0 l)
      --> this : ∑ i ∈ range 5, ob4 2 2 * w i ≤ ∑ i ∈ range 5, (↑i + ob4 2 3 * kk 0 i + ob4 2 4 * kk 1 i) * w i
      simp only [add_mul, sum_add_distrib, mul_assoc, ← mul_sum, n'] at this
      --> this : ob4 2 2 * 1 ≤ ∑ x ∈ range 5, ↑x * w x + ob4 2 3 * ∑ i ∈ range 5, kk 0 i * w i + ob4 2 4 * ∑ i ∈ range 5, kk 1 i * w i
      rw [show XN w = ∑ l ∈ range 5, l * w l by simp [sum_range_succ, XN]]
      --> ⊢ ob4 2 2 ≤ ∑ l ∈ range 5, ↑l * w l
      linarith [mul_nonpos_of_nonneg_of_nonpos m0 (k 0 two_pos), mul_nonpos_of_nonneg_of_nonpos m1 (k 1 one_lt_two)]
    have d := mul_le_mul_of_nonneg_left X (sub_nonneg.2 Y)
    --> d : (XN w - ob4 2 2) * XN w ≤ (XN w - ob4 2 2) * ob4 2 0
    have e := congrArg (ob4 2 0 * ob4 2 2 * ·) n
    --> e : ob4 2 0 * ob4 2 2 * NN w = ob4 2 0 * ob4 2 2 * 1
    rw [HI, n]; simp [sum_range_succ, kap] at a; simp only [XN, NN, one_div] at b d e ⊢; linarith

lemma seq_fin (f : ℕ → Fn 4) (A : ∀ k, Ad (f k)) (n : ∀ k, ip (f k) (f k) = 1) (q : Tendsto (fun k => QF (f k) (f k)) atTop (𝓝 0)) {ε : ℝ} (hε : 0 < ε) :
    ∃ k, -bd 1 - ε ≤ unpaired (pm (swap 1 2) (f k)) ∧ unpaired (pm (swap 1 2) (f k)) ≤ bd 0 + ε := by
  have S : ∀ k, ∃ u v, f k = u + v ∧ FS 1 u ∧ FS (-1) v ∧ Ad u ∧ Ad v := fun k => by
    --> k : ℕ  ⊢ ∃ u v, f k = u + v ∧ FS 1 u ∧ FS (-1) v ∧ Ad u ∧ Ad v
    have B : Ad (pm flp (f k)) := ⟨sm_pm (A k).s _, by rw [pm_pm, show swap 0 2 * flp = flp * swap 1 3 by decide, ← pm_pm, (A k).b, map_neg],
      by rw [pm_pm, show swap 1 3 * flp = flp * swap 0 2 by decide, ← pm_pm, (A k).a, map_neg]⟩
    have a := (A k).lin B (1/2) (1/2); have b := (A k).lin B (1/2) (-1/2)
    --> a : Ad ((1 / 2) • f k + (1 / 2) • (pm flp) (f k));  b : Ad ((1 / 2) • f k + (-1 / 2) • (pm flp) (f k))
    have i : pm flp (pm flp (f k)) = f k := by rw [pm_pm, show flp * flp = 1 by decide]; /-> ⊢ (pm 1) (f k) = f k -/ rfl
    refine ⟨_, _, ?_, ⟨a.a, a.b, ?_⟩, ⟨b.a, b.b, ?_⟩, a, b⟩
    --> ⊢ f k = (1 / 2) • f k + (1 / 2) • (pm flp) (f k) + ((1 / 2) • f k + (-1 / 2) • (pm flp) (f k))
    · module
    --> ⊢ (pm flp) ((1 / 2) • f k + (1 / 2) • (pm flp) (f k)) = 1 • ((1 / 2) • f k + (1 / 2) • (pm flp) (f k))
    all_goals simp only [map_add, map_smul, i]; module
  choose u v e ku kv au av using S
  --> u v : ℕ → Fn 4;  e : ∀ (k : ℕ), f k = u k + v k;  ku : ∀ (k : ℕ), FS 1 (u k)
  --> kv : ∀ (k : ℕ), FS (-1) (v k);  au : ∀ (k : ℕ), Ad (u k);  av : ∀ (k : ℕ), Ad (v k)
  have sp : ∀ B : BF 4, (∀ f g, B (pm flp f) (pm flp g) = B f g) → ∀ k, B (f k) (f k) = B (u k) (u k) + B (v k) (v k) := fun B h k => by
    --> B : BF 4;  h : ∀ (f g : Fn 4), (B ((pm flp) f)) ((pm flp) g) = (B f) g;  k : ℕ
    --> ⊢ (B (f k)) (f k) = (B (u k)) (u k) + (B (v k)) (v k)
    have a := h (u k) (v k); have b := h (v k) (u k)
    --> a : (B ((pm flp) (u k))) ((pm flp) (v k)) = (B (u k)) (v k)
    --> b : (B ((pm flp) (v k))) ((pm flp) (u k)) = (B (v k)) (u k)
    simp only [e, (ku k).f, (kv k).f, map_add, map_smul, LinearMap.add_apply, LinearMap.smul_apply, smul_eq_mul] at a b ⊢; /-> a : -1 * (1 * (B (u k)) (v k)) = (B (u k)) (v k);  b : 1 * (-1 * (B (v k)) (u k)) = (B (v k)) (u k)  ⊢ (B (u k)) (u k) + (B (v k)) (u k) + ((B (u k)) (v k) + (B (v k)) (v k)) = (B (u k)) (u k) + (B (v k)) (v k) -/ linarith
  have sq' := sp QF fun f g => by simp only [QF_def, HH_pm, ip_pm]
  --> sq' : ∀ (k : ℕ), (QF (f k)) (f k) = (QF (u k)) (u k) + (QF (v k)) (v k)
  have si := sp ip (ip_pm _)
  --> si : ∀ (k : ℕ), (ip (f k)) (f k) = (ip (u k)) (u k) + (ip (v k)) (v k)
  have qu : Tendsto (fun k => QF (u k) (u k)) atTop (𝓝 0) := squeeze_zero (fun k => QF_nn (au k)) (fun k => by linarith [sq' k, QF_nn (av k)]) q
  have nv : Tendsto (fun k => ip (v k) (v k)) atTop (𝓝 0) := squeeze_zero (g := fun k => 1000 * QF (f k) (f k)) (fun k => ip_nn _)
    (fun k => by linarith [sq' k, QF_nn (au k), gapQ (kv k) (by simp) (by linarith [(kv k).sy.f 0 0 1 1])]) (by simpa using q.const_mul 1000)
  have nu : Tendsto (fun k => ip (u k) (u k)) atTop (𝓝 1) := by simpa using (nv.const_sub 1).congr (f₂ := fun k => ip (u k) (u k)) fun k => by linarith [si k, n k]
  have u1 : ∀ k, ip (u k) (u k) ≤ 1 := fun k => by linarith [si k, n k, ip_nn (v k)]
  obtain ⟨w, hw, j, mj, L⟩ := (isCompact_Icc (a := (0 : ℕ → ℝ)) (b := 1)).tendsto_subseq (x := fun k => wlv (u k)) fun k => ⟨wlv_nn _, fun l =>
    le_of_tendsto' (wlv_lim _ l) fun N => le_trans (S4l fun _ _ _ _ => by split_ifs <;> simp [sq_nonneg]) (((up4 (u k)).1 N).2.trans (u1 k))⟩
  --> w : ℕ → ℝ;  hw : w ∈ Set.Icc 0 1;  j : ℕ → ℕ;  mj : StrictMono j
  --> L : Tendsto ((fun k => wlv (u k)) ∘ j) atTop (𝓝 w)
  have J := mj.tendsto_atTop
  --> J : Tendsto j atTop atTop
  have LC : ∀ {F : (ℕ → ℝ) → ℝ}, Continuous F → Tendsto (fun k => F (wlv (u (j k)))) atTop (𝓝 (F w)) := fun h => (h.tendsto w).comp L
  obtain ⟨r0, r1⟩ := real_fin (w := w) hw.1 (tendsto_nhds_unique (LC NN_cont) ((nu.comp J).congr fun k => (wlv_tot _).symm)) fun h hh => by
    --> h : ℕ;  hh : h < 2  ⊢ ∑ l ∈ range 5, kk h l * w l ≤ 0
    obtain ⟨C, hC⟩ := key hh
    --> C : ℝ
    --> hC : ∀ (u : Fn 4), FS 1 u → c4 u 0 0 1 1 ≠ 0 → ∑ l ∈ range 5, kk h l * wlv u l ≤ (QF u) u + C * (c4 u 0 0 1 1 * (QF u) (phi h))
    have x : Tendsto (fun k => c4 (u k) 0 0 1 1 * QF (u k) (phi h)) atTop (𝓝 0) := squeeze_zero_norm (a := fun k => √(QF (u k) (u k) * QF (phi h) (phi h))) (fun k => abs_le_sqrt (by
      --> k : ℕ  ⊢ (c4 (u k) 0 0 1 1 * (QF (u k)) (phi h)) ^ 2 ≤ (QF (u k)) (u k) * (QF (phi h)) (phi h)
      have d := discrim_le_zero (a := QF (phi h) (phi h)) (b := 2 * QF (u k) (phi h)) (c := QF (u k) (u k)) fun t => by
        --> t : ℝ  ⊢ 0 ≤ (QF (phi h)) (phi h) * (t * t) + 2 * (QF (u k)) (phi h) * t + (QF (u k)) (u k)
        have := QF_nn ((au k).lin (Ad_phi h) 1 t)
        --> this : 0 ≤ (QF (1 • u k + t • phi h)) (1 • u k + t • phi h)
        simp only [map_add, map_smul, LinearMap.add_apply, LinearMap.smul_apply, smul_eq_mul, QF_comm (phi h) (u k)] at this; /-> this : 0 ≤ 1 * (1 * (QF (u k)) (u k) + t * (QF (u k)) (phi h)) + t * (1 * (QF (u k)) (phi h) + t * (QF (phi h)) (phi h)) -/ linarith
      --> d : discrim ((QF (phi h)) (phi h)) (2 * (QF (u k)) (phi h)) ((QF (u k)) (u k)) ≤ 0
      rw [discrim] at d
      --> d : (2 * (QF (u k)) (phi h)) ^ 2 - 4 * (QF (phi h)) (phi h) * (QF (u k)) (u k) ≤ 0
      linarith [mul_le_mul_of_nonneg_right ((ref_le (ku k)).trans (u1 k)) (sq_nonneg (QF (u k) (phi h))), sq_nonneg (QF (u k) (phi h))])) (by simpa using (qu.mul_const _).sqrt)
    refine le_of_tendsto_of_tendsto (LC (F := fun w => ∑ l ∈ range 5, kk h l * w l) (by fun_prop)) (by simpa [Function.comp_def] using (qu.add (x.const_mul C)).comp J)
      ((J.eventually ((qu.const_mul 1000).eventually_lt nu (by simp))).mono fun k hk => hC _ (ku _) fun z => hk.not_ge (gapQ (ku _) (one_mul 1) z))
  --> r0 : 8 - LO (ob4 0 1) (ob4 0 2) (ob4 0 3) w ≤ bd 0
  --> r1 : HI (ob4 1 1) (ob4 1 2) (ob4 1 3) w - 8 ≤ bd 1
  have E := (((((nu.pow 2).add_const 1).add nv).const_mul 32).mul nv).comp J
  --> E : Tendsto ((fun x => 32 * ((ip (u x)) (u x) ^ 2 + 1 + (ip (v x)) (v x)) * (ip (v x)) (v x)) ∘ j) atTop (𝓝 (32 * (1 ^ 2 + 1 + 0) * 0))
  obtain ⟨k, a, b⟩ := ((((LC (LO_cont (ob4 0 1) (ob4 0 2) (ob4 0 3))).sub E).eventually_const_lt (u := 8 - bd 0 - ε) (by linarith)).and
    (((LC (HI_cont (ob4 1 1) (ob4 1 2) (ob4 1 3))).add E).eventually_lt_const (u := 8 + bd 1 + ε) (by linarith))).exists
  --> k : ℕ
  --> a : 8 - bd 0 - ε < LO (ob4 0 1) (ob4 0 2) (ob4 0 3) (wlv (u (j k))) - ((fun x => 32 * ((ip (u x)) (u x) ^ 2 + 1 + (ip (v x)) (v x)) * (ip (v x)) (v x)) ∘ j) k
  --> b : HI (ob4 1 1) (ob4 1 2) (ob4 1 3) (wlv (u (j k))) + ((fun x => 32 * ((ip (u x)) (u x) ^ 2 + 1 + (ip (v x)) (v x)) * (ip (v x)) (v x)) ∘ j) k < 8 + bd 1 + ε
  refine ⟨j k, ?_⟩
  --> ⊢ -bd 1 - ε ≤ unpaired ↑((pm (swap 1 2)) (f (j k))) ∧ unpaired ↑((pm (swap 1 2)) (f (j k))) ≤ bd 0 + ε
  simp only [Function.comp_apply] at a b
  --> a : 8 - bd 0 - ε < … - 32 * ((ip (u (j k))) (u (j k)) ^ 2 + 1 + (ip (v (j k))) (v (j k))) * (ip (v (j k))) (v (j k))
  --> b : … + 32 * ((ip (u (j k))) (u (j k)) ^ 2 + 1 + (ip (v (j k))) (v (j k))) * (ip (v (j k))) (v (j k)) < 8 + bd 1 + ε
  rw [e]; /-> ⊢ -bd 1 - ε ≤ unpaired ↑((pm (swap 1 2)) (u (j k) + v (j k))) ∧ unpaired ↑((pm (swap 1 2)) (u (j k) + v (j k))) ≤ bd 0 + ε -/ constructor <;> linarith [(obs (ku (j k)) (kv (j k)) (par_ok two_pos)).1, (obs (ku (j k)) (kv (j k)) (par_ok one_lt_two)).2]

theorem bounds : -bd 1 ≤ quantity ∧ quantity ≤ bd 0 := by
  have A : ∀ ε > 0, ∃ δ > 0, ∀ ψ, mol.IsState ψ → mol.energy ψ ≤ mol.groundEnergy + δ → -bd 1 - ε ≤ unpaired ψ ∧ unpaired ψ ≤ bd 0 + ε := fun ε hε => by
    --> ε : ℝ;  hε : ε > 0
    --> ⊢ ∃ δ > 0, ∀ (ψ : (Fin 4 → Space) → ℝ), mol.IsState ψ → mol.energy ψ ≤ mol.groundEnergy + δ → -bd 1 - ε ≤ unpaired ψ ∧ unpaired ψ ≤ bd 0 + ε
    by_contra! c
    --> c : ∀ δ > 0, ∃ ψ, mol.IsState ψ ∧ mol.energy ψ ≤ mol.groundEnergy + δ ∧ (-bd 1 - ε ≤ unpaired ψ → bd 0 + ε < unpaired ψ)
    --> ⊢ False
    choose ψ s e b using fun k : ℕ => c (1 / (k + 1)) (by positivity)
    --> ψ : ℕ → (Fin 4 → Space) → ℝ;  s : ∀ (k : ℕ), mol.IsState (ψ k)
    --> e : ∀ (k : ℕ), mol.energy (ψ k) ≤ mol.groundEnergy + 1 / (↑k + 1)
    --> b : ∀ (k : ℕ), -bd 1 - ε ≤ unpaired (ψ k) → bd 0 + ε < unpaired (ψ k)
    choose f a p n en using fun k => state_fn (s k)
    --> f : ℕ → Fn 4;  a : ∀ (k : ℕ), Ad (f k);  p : ∀ (k : ℕ), ψ k = ↑((pm (swap 1 2)) (f k))
    --> n : ∀ (k : ℕ), (ip (f k)) (f k) = 1
    --> en : ∀ (k : ℕ), mol.energy (ψ k) = (HH (f k)) (f k) + nuclearRepulsion nuclei
    obtain ⟨k, x, y⟩ := seq_fin f a n (squeeze_zero (fun k => QF_nn (a k)) (fun k => by rw [QF_def, n, E0]; linarith [e k, en k]) tendsto_one_div_add_atTop_nhds_zero_nat) hε
    --> k : ℕ;  x : -bd 1 - ε ≤ unpaired ↑((pm (swap 1 2)) (f k))
    --> y : unpaired ↑((pm (swap 1 2)) (f k)) ≤ bd 0 + ε
    rw [← p] at x y; /-> x : -bd 1 - ε ≤ unpaired (ψ k);  y : unpaired (ψ k) ≤ bd 0 + ε -/ exact (b k x).not_ge y
  have U : ∀ a ∈ {a | ∃ ε > 0, ∀ ψ, mol.IsState ψ → mol.energy ψ ≤ mol.groundEnergy + ε → a ≤ unpaired ψ}, a ≤ bd 0 := fun a ⟨η, η0, h⟩ => le_of_forall_pos_le_add fun ε hε => by
    --> a : ℝ
    --> x✝ : a ∈ {a | ∃ ε > 0, ∀ (ψ : (Fin 4 → Space) → ℝ), mol.IsState ψ → mol.energy ψ ≤ mol.groundEnergy + ε → a ≤ unpaired ψ}
    --> η : ℝ;  η0 : η > 0
    --> h : ∀ (ψ : (Fin 4 → Space) → ℝ), mol.IsState ψ → mol.energy ψ ≤ mol.groundEnergy + η → a ≤ unpaired ψ
    --> ε : ℝ;  hε : 0 < ε  ⊢ a ≤ bd 0 + ε
    obtain ⟨δ, δ0, k⟩ := A ε hε
    --> δ : ℝ;  δ0 : δ > 0
    --> k : ∀ (ψ : (Fin 4 → Space) → ℝ), mol.IsState ψ → mol.energy ψ ≤ mol.groundEnergy + δ → -bd 1 - ε ≤ unpaired ψ ∧ unpaired ψ ≤ bd 0 + ε
    obtain ⟨_, ⟨ψ, s, rfl⟩, l⟩ := exists_lt_of_csInf_lt exE (lt_add_of_pos_right mol.groundEnergy (lt_min η0 δ0))
    --> ψ : (Fin 4 → Space) → ℝ;  s : ψ ∈ {ψ | mol.IsState ψ};  l : mol.energy ψ < mol.groundEnergy + min η δ
    exact (h ψ s (by linarith [min_le_left η δ])).trans (k ψ s (by linarith [min_le_right η δ])).2
  have B : ∀ ε > 0, -bd 1 - ε ∈ {a | ∃ ε > 0, ∀ ψ, mol.IsState ψ → mol.energy ψ ≤ mol.groundEnergy + ε → a ≤ unpaired ψ} := fun ε hε =>
    (A ε hε).imp fun δ h => ⟨h.1, fun ψ s e => (h.2 ψ s e).1⟩
  exact ⟨le_of_forall_pos_le_add fun ε hε => sub_le_iff_le_add.1 (le_csSup ⟨_, U⟩ (B ε hε)), csSup_le ⟨_, B 1 one_pos⟩ U⟩
end
end S
end

theorem main : Facts → Claim (0.07376421) ∧ ¬Claim (0.07820712) := by
  rintro ⟨h0, h1, h2, h3, h4, h5, h6, h7, h8, h9, h10, h11, h12, h13, h14, h15, h16, h17, h18, h19, h20, h21, h22, h23, h24, h25, h26, h27, h28, h29, h30, h31, h32, h33, h34, h35, h36, h37, h38, h39, h40, h41, -⟩
  --> h0 : ∀ m < 6, ∀ i < Numerics.NX m, 0 < Numerics.al m i
  --> h1 : ∀ m < 6, Numerics.NP m ≤ Numerics.NX m ∧ Numerics.NO m ≤ Numerics.NC 5 m ∧ ∀ l < Numerics.NO m, ∀ i < Numerics.NX m, i < Numerics.NP m ∨ Numerics.Pb m l i = 0
  --> h2 : Numerics.st 0 = 0 ∧ 2 ≤ Numerics.M ∧ ∀ c < 11, Numerics.st (c + 1) = Numerics.st c + Numerics.NO (Numerics.mc c) ∧ ∀ l < Numerics.NO (Numerics.mc c), Numerics.cl (Numerics.st c + l) = c
  --> h3 : ∀ p < Numerics.M, Numerics.cl p < 11 ∧ Numerics.st (Numerics.cl p) ≤ p ∧ p < Numerics.st (Numerics.cl p) + Numerics.NO (Numerics.mc (Numerics.cl p)) ∧ Numerics.st (Numerics.cl p) + Numerics.NO (Numerics.mc (Numerics.cl p)) ≤ Numerics.M
  --> h4 : ∀ i < 2, ∀ c < 11, ∀ l < Numerics.NO (Numerics.mc c), c = 0 ∨ Numerics.uu i (Numerics.st c + l) = 0
  --> h5 : (∀ s < 6, 0 < Numerics.sth s ∧ 0 < Numerics.snu s ∧ 0 < Numerics.seta s) ∧ Numerics.sth 5 = 1
  --> h6 : ∑ a ∈ range 5, Numerics.sth a ≤ 1 ∧ ∑ a ∈ range 5, (Numerics.sc a + Numerics.seta a) + Numerics.seta 5 ≤ 1.65 ∧ ∀ a < 5, (1.04 + Numerics.snu 5) * Numerics.ZZ a ≤ (1 - Numerics.snu a) * Numerics.sz a a
  --> h7 : ∀ a < 5, (∑ i ∈ range (Numerics.sd a), ∑ j ∈ range (Numerics.sd a), ∑ k ∈ range (Numerics.sd a), ∑ e ∈ range 2, if i + j + k + e < Numerics.sd a then 1 else 0) = ∑ c ∈ range 11, Numerics.NC a (Numerics.mc c)
  --> h8 : ∀ s < 5, ∀ m < 6, Numerics.psd (Numerics.NC s m) fun j l => -Numerics.XA s m j l - Numerics.XE s m j l - if j = l then 1e-6 else 0
  --> h9 : ∀ m < 6, Numerics.psd (Numerics.NC 5 m) fun j l => Numerics.PX m j l - if j = l then 1e-6 else 0
  --> h11 : ∀ m < 6, Numerics.psd (Numerics.NO m) fun j l => (if j = l then 1 else 0) - ∑ i ∈ range (Numerics.NP m), Numerics.Pb m j i * Numerics.SP m l i
  --> h12 : ∀ u < Numerics.KG, 0 < Numerics.gp u 0 ∧ Numerics.gp u 1 * Numerics.gp u 1 < Numerics.gp u 0 * Numerics.gp u 2
  --> h13 : ∀ k < Numerics.NA, Numerics.fk k < 11 ∧ Numerics.fm (Numerics.jb k) = Numerics.mc (Numerics.fk k) ∧ Numerics.flo (Numerics.jb k) + Numerics.fl (Numerics.jb k) ≤ Numerics.KG
  --> h14 : Numerics.NF ≤ Numerics.NA ∧ ∀ k < Numerics.NF, Numerics.fm (Numerics.jb k) < 4 ∧ ∀ u < Numerics.fl (Numerics.jb k), Numerics.gm (Numerics.flo (Numerics.jb k) + u) = Numerics.fm (Numerics.jb k)
  --> h15 : ∀ l < 4, ∀ m < 6, ∀ b < 2, 6 ≤ Numerics.mn l m b ∨ ∀ i < Numerics.NP m, ∀ j < Numerics.NP (Numerics.mn l m b), ∀ t < 4, Numerics.xd l (Numerics.xo l m (Numerics.mn l m b) + i * Numerics.NP (Numerics.mn l m b) + j) t = if t = 0 then m else if t = 1 then Numerics.mn l m b else if t = 2 then i else j
  --> h16 : ∀ c < 12, ∀ p < Numerics.M, Numerics.wl c p + Numerics.wn c p ≤ Numerics.M ∧ ∀ q < Numerics.M, Numerics.okt c p q = 0 ∨ Numerics.wl c p ≤ q ∧ q < Numerics.wl c p + Numerics.wn c p
  --> h17 : ∀ k < Numerics.NF, ∀ p < Numerics.M, ∀ q < Numerics.M, Numerics.okt (Numerics.fk k) p q ≠ 0 ∨ Numerics.FP k p q = 0
  --> h18 : ∀ L < 2, Numerics.llo L + Numerics.lln L ≤ Numerics.NF ∧ Numerics.psd (Numerics.lln L) fun a b => (if a = b then 1 else 0) - Numerics.GLs 1 L a b
  --> h19 : ∀ t < Numerics.NTY, Numerics.gL t < 2 ∧ 0 < Numerics.gb t ∧ (∀ g < Numerics.NG, ∀ f < Numerics.NG, g < 3 ∧ f < 3 ∨ Numerics.gJ t g f < 0) ∧ (Numerics.gx t = 1 ∨ ∀ k < 4, ∀ I < Numerics.NL * Numerics.NL, Numerics.gY t I k = 0) ∧ Numerics.psd (Numerics.NL * Numerics.NL) fun I J => Numerics.gM t I J
  --> h21 : ∀ d < 4, ∀ t < 14, (Numerics.dj d t < if t < 3 then Numerics.NF else Numerics.NA) ∧ Numerics.fk (Numerics.dj d t) = 0 ∧ Numerics.fs (Numerics.jb (Numerics.dj d t)) = if t < 9 then 0 else 1
  --> h22 : ∀ d < 4, 0 < Numerics.dpar d 0 ∧ Numerics.dpar d 0 < 1 ∧ 0 < Numerics.dpar d 1 ∧ (Numerics.psd 3 fun s t => Numerics.dQ d (Numerics.dga d Numerics.M) (Numerics.dpar d 1) 1 s t) ∧ Numerics.psd (3 * Numerics.M) fun i j => Numerics.dP d (i % 3) (i / 3) (j % 3) (j / 3)
  --> h23 : ∀ t < Numerics.NT, ∀ h < 2, ∀ e < 2, ∀ p < Numerics.M, ∀ q < Numerics.M, Numerics.Pd h t e q p = Numerics.ps t * Numerics.Pd h t e p q
  --> h24 : ∀ p < Numerics.M, ∀ h < 2, ∀ k < 5, ∀ t < Numerics.nt k, ∀ e < 2, ∀ q < Numerics.M, Numerics.okt 0 p q ≠ 0 ∨ Numerics.TM h k t e p q = 0
  --> h25 : ∀ p < Numerics.M, ∀ q < Numerics.M, ∀ s < Numerics.M, Numerics.okt 0 p q ≠ 0 ∨ Numerics.okt 0 p s = 0 ∨ Numerics.okt 0 q s = 0
  --> h26 : (∀ h < 2, ∀ t < Numerics.NV, ∀ e < 2, Numerics.vy t < 3 ∧ Numerics.vj h t e < Numerics.NF ∧ Numerics.fk (Numerics.vj h t e) = 0 ∧ Numerics.sg (Numerics.jb (Numerics.vj h t e)) = Numerics.ts 4 t) ∧ ∀ k < Numerics.lln 0, Numerics.sg (Numerics.jb (Numerics.llo 0 + k)) = 1 ∧ Numerics.fk (Numerics.llo 0 + k) = 0
  --> h27 : ∀ s < Numerics.M, Numerics.sr (Numerics.cl s) 0 + Numerics.sr (Numerics.cl s) 1 ≤ Numerics.lln 1 ∧ ∀ h < 2, ∀ y < 2, ∀ r < 2, ∀ k < Numerics.lln 1, Numerics.sr (Numerics.cl s) 0 ≤ k ∧ k < Numerics.sr (Numerics.cl s) 0 + Numerics.sr (Numerics.cl s) 1 ∧ Numerics.sup (Numerics.fk (Numerics.llo 1 + k)) = Numerics.sr (Numerics.cl s) 2 ∨ Numerics.Tp h y r s k = 0
  --> h28 : ∀ h < 2, ∀ y < 2, ∀ a < 5, ∀ b < 5, Numerics.ty h y a b < Numerics.NTY ∧ (Numerics.gL (Numerics.ty h y a b) = if a < 2 then 1 else 0) ∧ 0 ≤ Numerics.omg y a b ∧ 0 < Numerics.bl h y a b
  --> h29 : ∀ x < 10, ∀ b < 5, ∀ c < 5, c < b ∨ Numerics.psd Numerics.M fun p q => Numerics.OB (x / 5) (x % 5) b c p q + Numerics.OB (x / 5) (x % 5) c b p q
  --> h30 : ∀ s < Numerics.M + 1, ∀ h < 2, ∀ r < 2, ∀ p < Numerics.M + 1, ∀ q < Numerics.M + 1, q < s ∨ Numerics.dmin h (Numerics.lev r s p q) (if s < Numerics.M ∧ p < Numerics.M ∧ q < Numerics.M then 0 else 1) ≤ Numerics.dd h r s p q
  --> h31 : ∀ h < 2, ∀ a < 5, ∀ b < 5, ∀ p < Numerics.M + 1, ∀ q < Numerics.M + 1, a < 2 ∨ b < 2 ∨ p < 2 ∨ q < 2 ∨ 2 * Numerics.rp h 1 ≤ Numerics.Dt h 0 a b p q + Numerics.Dt h 0 b a q p
  --> h32 : ∀ h < 2, 0 ≤ Numerics.rp h 2 ∧ (∀ g < 2, Numerics.dmin h 4 g ≤ Numerics.rp h 1) ∧ ∀ l < 5, Numerics.kk h l < Numerics.rp h 0 ∧ (∀ g < 2, 1e-3 ≤ Numerics.dmin h l g ∧ Numerics.kk h l * Numerics.kk h l < (Numerics.dmin h l g - Numerics.kk h l) * (Numerics.rp h 0 - Numerics.kk h l)) ∧ -Numerics.rp h 2 ≤ Numerics.lag (Numerics.dmin h l 1) (Numerics.kk h l) (Numerics.rp h 0) 0 0 0 1
  --> h33 : ∀ d < 4, ∀ p < Numerics.M + 1, 0 ≤ Numerics.dga d p ∧ (p = Numerics.M ∨ 0 ≤ Numerics.dW d p)
  --> h34 : ∀ p < Numerics.M, ∀ q < Numerics.M, ∀ c < 11, Numerics.sln c p q ≤ Numerics.sr c 1 ∧ ∀ k < Numerics.sr c 1, k < Numerics.sln c p q ∨ Numerics.FT p q (Numerics.sr c 0 + k) = 0
  --> h35 : ∀ k < Numerics.KP, (∀ a < 4, ∀ b < 4, Numerics.A4 k a b = Numerics.A4 k b a) ∧ Numerics.psd 4 fun a b => Numerics.A4 k a b - if a = b then 1e-6 else 0
  --> h36 : Numerics.prima 2 1 < 0
  --> h37 : ∀ h < 2, Numerics.prima h 0 < 4 * Numerics.ten h 0 0 0 1 1 ^ 2 ∧ Numerics.prima h 1 + (Numerics.rp h 0 * Numerics.prima h 0 + 2 * Numerics.over h) ≤ Numerics.dual h
  --> h38 : ∀ h < 2, 0 ≤ Numerics.ob4 h 0 ∧ 0 < Numerics.ob4 h 1 ∧ Numerics.ob4 h 1 < 1 ∧ 0 < Numerics.ob4 h 2 ∧ 0 < Numerics.ob4 h 3 ∧ 1 / Numerics.ob4 h 2 + 4 / (3 * Numerics.ob4 h 3) ≤ 1 ∧ 0 ≤ Numerics.ob4 h 4 ∧ ∀ l < 5, Numerics.kap h l ≤ Numerics.bd h + Numerics.ob4 h 0 * Numerics.kk h l
  --> h39 : ∀ l < 5, ↑l ≤ Numerics.ob4 2 0 + Numerics.ob4 0 4 * Numerics.kk 0 l + Numerics.ob4 1 4 * Numerics.kk 1 l
  --> h40 : 0 ≤ Numerics.ob4 2 3 ∧ 0 ≤ Numerics.ob4 2 4 ∧ ∀ l < 5, Numerics.ob4 2 2 ≤ ↑l + Numerics.ob4 2 3 * Numerics.kk 0 l + Numerics.ob4 2 4 * Numerics.kk 1 l
  --> h41 : 7376421e-8 ≤ -Numerics.bd 1 ∧ Numerics.bd 0 < 7820712e-8
  have : Fact FactsNb := ⟨⟨h0, h1, h2, h3, h4, h5, h6, h7, h8, h9, h10, h11, trivial⟩⟩
  have : Fact FactsNc := ⟨⟨h12, h13, h14, h15, h16, h17, trivial⟩⟩
  have : Fact FactsNd := ⟨⟨h18, h19, h20, h21, h22, trivial⟩⟩
  have : Fact FactsNe := ⟨⟨h23, h24, h25, h26, h27, h28, h29, h30, h31, h32, h33, h34, trivial⟩⟩
  have : Fact FactsNf := ⟨⟨h35, h36, h37, h38, h39, h40, trivial⟩⟩
  exact ⟨h41.1.trans S.bounds.1, (S.bounds.2.trans_lt h41.2).not_ge⟩
```
